# Self-diffusion constant of a lattice gas in two dimensions: bounds proved in Lean

## Problem

In the symmetric exclusion process on the square lattice, each particle hops to each empty neighbouring site at rate 1. One particle is tagged, and every other site is occupied independently with probability 3/5. The number is the self-diffusion constant D, for which the variance of the tagged particle's first coordinate grows as 2Dt. It is defined here by Spohn's variational formula, an infimum over functions of finitely many sites.

## Result

The exact value is between 0.2625040998189 and 0.26250409984255. The gap is 9.0e-11 of its size. This result is probabilistic: some of the numerical facts use random numbers, and the proof shows that the chance of a false bound passing is at most 10⁻⁹.

## The claim in Lean 4

```lean
import Mathlib

namespace Problem

noncomputable section

abbrev Site := ℤ × ℤ

/-- The sites around the tagged particle, which is at the origin. -/
def box (n : ℕ) : Finset Site := (Finset.Icc (-(n : ℤ)) n ×ˢ Finset.Icc (-(n : ℤ)) n).erase 0

/-- The mean of `g S`, where the set `S` of occupied sites contains each site of `box n`
independently with probability 3/5. -/
def mean (n : ℕ) (g : Finset Site → ℝ) : ℝ :=
  ∑ S ∈ (box n).powerset, (3 / 5) ^ S.card * (2 / 5) ^ ((box n).card - S.card) * g S

/-- The tagged particle hops by `e`, so the others, seen from it, move by `-e`. -/
def taggedHops (f : Finset Site → ℝ) (S : Finset Site) : ℝ :=
  ∑ e ∈ ({(1, 0), (-1, 0), (0, 1), (0, -1)} : Finset Site),
    if e ∈ S then 0 else ((e.1 : ℝ) + f (S.image (· - e)) - f S) ^ 2

/-- Two neighbouring sites of `box n` exchange their contents. -/
def otherHops (n : ℕ) (f : Finset Site → ℝ) (S : Finset Site) : ℝ :=
  ∑ x ∈ box n, ∑ y ∈ {x + (1, 0), x + (0, 1)} ∩ box n, (f (S.image (Equiv.swap x y)) - f S) ^ 2

/-- For a function of the sites of `box n`, only the sites of `box (n + 1)` matter. -/
def energy (n : ℕ) (f : Finset Site → ℝ) : ℝ :=
  let g := fun S => f (S ∩ box n)
  mean (n + 1) fun S => (taggedHops g S + otherHops (n + 1) g S) / 2

end

end Problem

noncomputable def value : ℝ :=
  sInf {r : ℝ | ∃ n f, r = Problem.energy n f}

def Lower (b : ℝ) : Prop := b ≤ value

def Upper (b : ℝ) : Prop := value ≤ b
```

## Numerical facts for the lower bound

The proof assumes some finite numerical facts, as the proposition `Facts`, with their definitions in the namespace `Numerics`. They were checked in ball arithmetic by a generated program, which isn't shown.

Some assertions are random. `Passes d` says that those hold for a draw `d` of independent uniform numbers, whose law is `Chance.law`. Of them, `Facts` says only that they hold with probability above 10⁻⁹.

## Proof for the lower bound

Comments that start with `-->` or `/->` are Lean's own output: what is new in the first goal and its hypotheses before the next tactic, apart from very long entries. In them, … is a subterm that hasn't changed since that goal or hypothesis was last shown.

```lean
section

open Lean Elab Tactic Meta in
/-- `rfl`, checked by the kernel only. -/
elab "krfl" : tactic => liftMetaFinishingTactic fun g => do
  let some (_, a, _) := (← instantiateMVars (← g.getType)).consumeMData.eq? | throwError "not an equation"
  g.assign (← mkExpectedTypeHint (← mkEqRefl a) (← g.getType))

theorem SD.check_iff {x : ℕ} {p : Prop} [Decidable p] (h : x = if p then 1 else 0) : x = 1 ↔ p := by simp [h]

open Lean Elab Tactic Meta in
/-- `rfl`, after unfolding the given macros and generalising all other names of the program. -/
elab "khot " s:str : tactic => liftMetaFinishingTactic fun g => do
  let some (_, a, b) := (← instantiateMVars (← g.getType)).consumeMData.eq? | throwError "not an equation"
  let ms := (s.getString.splitOn " ").map (Name.str `Numerics)
  let e ← deltaExpand (← mkEq ((← delta? a (`Numerics).isPrefixOf).getD a) b) ms.contains
  let cs := (e.getUsedConstants.filter (`Numerics).isPrefixOf).map (Expr.const · [])
  withLocalDeclsD (cs.map fun c => (`x, fun _ => inferType c)) fun xs => do
    let e := e.replace fun c => if c.isConst then (cs.idxOf? c).map (xs[·]!) else none
    g.assign (mkAppN (← mkLambdaFVars xs (← mkExpectedTypeHint (← mkEqRefl e.appArg!) e)) cs)

open Lean Elab Tactic Meta in
/-- Replaces the sealed copies `Prog.x`, which no kernel can start to evaluate, by `Numerics.x`. -/
elab "reveal" : tactic => liftMetaTactic1 fun g => do
  let env ← getEnv
  let box := fun c : Name => c.getPrefix == `Prog && env.contains (c.str "box")
  let e ← deltaExpand (← instantiateMVars (← g.getType)) fun c => c.getPrefix == `Prog && !box c
  let cs := e.getUsedConstants.filter box
  let put := fun xs : Array Expr => e.replace fun c => (c.constName?.bind cs.idxOf?).map (xs[·]!)
  let real := fun c : Name => Lean.mkConst (c.replacePrefix `Prog `Numerics)
  let f ← withLocalDeclsD (cs.map fun c => (`x, fun _ => inferType (real c))) fun xs => mkLambdaFVars xs (put xs)
  let p ← cs.foldlM (init := ← mkEqRefl f) fun p c => do
    mkCongr p (← mkExpectedTypeHint (.proj ``Subtype 1 (.const (c.str "box") [])) (← mkEq (.const c []) (real c)))
  let n ← mkFreshExprSyntheticOpaqueMVar (put (cs.map real))
  g.assign (← mkEqMPR p n)
  return n.mvarId!
end
section

/-! Generated by pp.py: each function equals its source, with the macros unexpanded. -/
set_option allowUnsafeReducibility true
abbrev Prog.psd := Numerics.psd
noncomputable opaque Prog.«b_blocks».box : {x // x = Numerics.«b_blocks»} := ⟨_, rfl⟩
@[irreducible] noncomputable def Prog.«b_blocks» := Prog.«b_blocks».box.1
noncomputable opaque Prog.«boxn».box : {x // x = Numerics.«boxn»} := ⟨_, rfl⟩
@[irreducible] noncomputable def Prog.«boxn» := Prog.«boxn».box.1
noncomputable opaque Prog.«P256».box : {x // x = Numerics.«P256»} := ⟨_, rfl⟩
@[irreducible] noncomputable def Prog.«P256» := Prog.«P256».box.1
noncomputable opaque Prog.«ltr».box : {x // x = Numerics.«ltr»} := ⟨_, rfl⟩
@[irreducible] noncomputable def Prog.«ltr» := Prog.«ltr».box.1
noncomputable opaque Prog.«okHalf».box : {x // x = Numerics.«okHalf»} := ⟨_, rfl⟩
@[irreducible] noncomputable def Prog.«okHalf» := Prog.«okHalf».box.1
noncomputable opaque Prog.«mask».box : {x // x = Numerics.«mask»} := ⟨_, rfl⟩
@[irreducible] noncomputable def Prog.«mask» := Prog.«mask».box.1
noncomputable opaque Prog.«swapped».box : {x // x = Numerics.«swapped»} := ⟨_, rfl⟩
@[irreducible] noncomputable def Prog.«swapped» := Prog.«swapped».box.1
noncomputable opaque Prog.«b_mask».box : {x // x = Numerics.«b_mask»} := ⟨_, rfl⟩
@[irreducible] noncomputable def Prog.«b_mask» := Prog.«b_mask».box.1

-- Left out here: 774 repetitive declarations (box, mask2, box, …, P256_eq).
theorem Prog.ltr_eq («x» : ℕ) («k» : ℕ) : Prog.«ltr» «x» «k» = ((if («k» = (0 : ℕ)) then (0 : ℕ) else ((«x» / (Prog.«P256» («k» - (1 : ℕ)))) % (256 : ℕ)))) := by reveal; /-> ⊢ Numerics.ltr x k = if k = 0 then 0 else x / Numerics.P256 (k - 1) % 256 -/ khot "usum8 b_mask CO_in findw_T_in SIG_in HO_in b_rn b_rc b_ra b_amp other lazy b_lt UO_in JO_in TO_in sel inrange EXP_in b_mw b_oi b_op adiff RE_in b_r0 b_si dSL_in mulhi b_sflip b_el b_ecid ecf b_erank b_ess b_ecoef b_esy b_esx b_rlen b_ew b_ws b_flen b_sm b_ssc b_scls b_fx b_fy b_fw b_rsum b_pat dBT_in fdeg QB_in sel4 b_qc b_qf bin8 b_band b_handle dQF_in S8_in b_mult sgn bin7 bin6 bin5 bin4 bin3 bin2 bin1 bin0 S0_in hop at0 S7_in S6_in S5_in S4_in S3_in S2_in lanes coefs mag mags b_mb dDK_in pnt2 cri usum9 dup relax binG atG diagOf SG_in loop seek MB_in isAt rot rk9 upto enc flipp swapp findq_T_in b_find bel0 bel1 b_dq LO_in times spread0 el0_1 spread1 el1_1 at2 el0_2 el1_2 el0_3 el1_3 at3 el0_4 el1_4 el0_5 el1_5 at4 el0_6 el1_6 el0_7 el1_7 at5 el0_8 el1_8 el0_9 el1_9 at6 el0_10 el1_10 at7 el0_11 el1_11 at8 el0_12 el1_12 el0_13 el1_13 lane b_xs b_lane tilecov b_word b_xv raw b_fine fv cv b_ok col addr vat b_ewt b_ep kindOk quad mean memoh rsum pterm pel pxel pyel b_wt wt sample mayhold step2 carries step3 jump2 okWt fterm fxel fyel b_big gterm2 size b_rough b_skip dweight field hint half search trial qsum probe chunk isbig"
theorem Prog.okHalf_eq («x» : ℕ) : Prog.«okHalf» «x» = 1 ↔ ((((«x» / (72057594037927936 : ℕ)) < (256 : ℕ)) ∧ (∀ «k» : ℕ, «k» < (8 : ℕ) → (((Prog.«ltr» «x» («k» + (1 : ℕ))) + (3 : ℕ)) < (Prog.«boxn» («k» + (1 : ℕ))))))) := SD.check_iff (by reveal; krfl)
noncomputable def Prog.«usum8» («f» : ℕ → ℕ) : ℕ := (((((«f» (0 : ℕ)) + («f» (1 : ℕ))) + ((«f» (2 : ℕ)) + («f» (3 : ℕ)))) + (((«f» (4 : ℕ)) + («f» (5 : ℕ))) + ((«f» (6 : ℕ)) + («f» (7 : ℕ))))))
theorem Prog.mask_eq («x» : ℕ) : Prog.«mask» «x» = ((Prog.«usum8» (fun («k» : ℕ) => ((min ((«x» / ((256 : ℕ) ^ «k»)) % (256 : ℕ)) (1 : ℕ)) * ((2 : ℕ) ^ «k»))))) := by reveal; krfl
theorem Prog.swapped_eq («x» : ℕ) («y» : ℕ) : Prog.«swapped» «x» «y» = ((if (((Prog.«mask» «x») < (Prog.«mask» «y»)) ∨ (((Prog.«mask» «x») = (Prog.«mask» «y»)) ∧ («x» < «y»))) then (1 : ℕ) else (0 : ℕ))) := by reveal; krfl
theorem Prog.mask2_eq («x» : ℕ) («y» : ℕ) : Prog.«mask2» «x» «y» = ((((256 : ℕ) * (Prog.«mask» «x»)) + (Prog.«mask» «y»))) := by reveal; krfl
theorem Prog.NR_eq : Prog.«NR» = Prog.«b_nr» := by reveal; /-> ⊢ Numerics.NR = Numerics.b_nr -/ krfl

-- Left out here: 11 repetitive declarations (okRow_eq, rx_eq, ry_eq, …, QQ_eq).
theorem Prog.BETA_eq : Prog.«BETA» = (Real.exp ((Real.log (2 : ℝ)) / (32 : ℝ))) := by reveal; /-> ⊢ Numerics.BETA = Real.exp (Real.log 2 / 32) -/ krfl
theorem Prog.below_eq («x» : ℕ) («y» : ℕ) : Prog.«below» «x» «y» = ((Prog.«usum8» (fun («k» : ℕ) => (if ((«x» % ((256 : ℕ) ^ «k»)) < «y») then (1 : ℕ) else (0 : ℕ))))) := by reveal; krfl
theorem Prog.HH_eq («j» : ℕ) («k» : ℕ) («l» : ℕ) : Prog.«HH» «j» «k» «l» = ((if («l» = (0 : ℕ)) then (1 : ℝ) else (Real.exp (Prog.«b_h» «j» «k» «l»)))) := by reveal; krfl
theorem Prog.href_eq («role» : ℕ) («k» : ℕ) («l» : ℕ) : Prog.«href» «role» «k» «l» = ((if ((«role» = (1 : ℕ)) ∧ («l» = (1 : ℕ))) then (1 : ℝ) else (Prog.«HH» (0 : ℕ) «k» «l»))) := by reveal; krfl
theorem Prog.EX_eq («u» : ℕ) («j» : ℕ) : Prog.«EX» «u» «j» = ((Real.exp (-((Prog.«b_utime» «u») * (Prog.«b_mu» (Prog.«b_ukind» «u») «j»))))) := by reveal; krfl
theorem Prog.ET_eq («i» : ℕ) : Prog.«ET» «i» = (let «c» : ℕ := (Prog.«b_edec» «i»); let «u» : ℕ := («c» / (16384 : ℕ)); let «y» : ℕ := (Prog.«b_ukind» «u»); (∑ «j» ∈ Finset.range (Prog.«boxn» («y» / (4 : ℕ))), (((Prog.«EX» «u» «j») * (Prog.«b_W» «y» «j» ((«c» / (128 : ℕ)) % (128 : ℕ)))) * (Prog.«b_W» «y» «j» («c» % (128 : ℕ)))))) := by reveal; krfl
theorem Prog.EE_eq («u» : ℕ) («l» : ℕ) («i» : ℕ) : Prog.«EE» «u» «l» «i» = ((if ((((Prog.«b_ukind» «u») % (2 : ℕ)) ≤ (min «l» «i»)) ∧ ((max «l» «i») < (Prog.«boxn» ((Prog.«b_ukind» «u») / (4 : ℕ))))) then (Prog.«ET» (Prog.«b_eidx» «u» (max «l» «i») (min «l» «i»))) else (0 : ℝ))) := by reveal; krfl
theorem Prog.RR_eq : Prog.«RR» = (100000000000000.0 : ℝ) := by reveal; /-> ⊢ Numerics.RR = 100000000000000.0 -/ krfl

-- Left out here: 24 repetitive declarations (cell_eq, zz_eq, cc_eq, …, SO_eq).
theorem Prog.NJ_eq : Prog.«NJ» = (if (Prog.«SIDE» = (1 : ℕ)) then (4 : ℕ) else (2 : ℕ)) := by reveal; /-> ⊢ Numerics.NJ = if Numerics.SIDE = 1 then 4 else 2 -/ krfl

-- Left out here: 45 repetitive declarations (alpha_eq, HN_eq, turn_eq, …, pat).
theorem Prog.NQ_eq : Prog.«NQ» = Prog.«b_nq» := by reveal; /-> ⊢ Numerics.NQ = Numerics.b_nq -/ krfl
theorem Prog.fdeg_eq («F» : ℕ) : Prog.«fdeg» «F» = ((«F» / (1099511627776 : ℕ))) := by reveal; krfl
theorem Prog.P16_eq («k» : ℕ) : Prog.«P16» «k» = (((16 : ℕ) ^ «k»)) := by reveal; krfl
theorem Prog.dig_eq («x» : ℕ) («i» : ℕ) : Prog.«dig» «x» «i» = (((«x» / (Prog.«P16» «i»)) % (16 : ℕ))) := by reveal; /-> ⊢ Numerics.dig x i = x / Numerics.P16 i % 16 -/ khot "usum8 b_mask CO_in findw_T_in SIG_in HO_in b_rn b_rc b_ra b_amp other lazy b_lt UO_in JO_in TO_in sel inrange EXP_in b_mw b_oi b_op adiff RE_in b_r0 b_si dSL_in mulhi b_sflip b_el b_ecid ecf b_erank b_ess b_ecoef b_esy b_esx b_rlen b_ew b_ws b_flen b_sm b_ssc b_scls b_fx b_fy b_fw b_rsum b_pat dBT_in fdeg QB_in sel4 b_qc b_qf bin8 b_band b_handle dQF_in S8_in b_mult sgn bin7 bin6 bin5 bin4 bin3 bin2 bin1 bin0 S0_in hop at0 S7_in S6_in S5_in S4_in S3_in S2_in lanes coefs mag mags b_mb dDK_in pnt2 cri usum9 dup relax binG atG diagOf SG_in loop seek MB_in isAt rot rk9 upto enc flipp swapp findq_T_in b_find bel0 bel1 b_dq LO_in times spread0 el0_1 spread1 el1_1 at2 el0_2 el1_2 el0_3 el1_3 at3 el0_4 el1_4 el0_5 el1_5 at4 el0_6 el1_6 el0_7 el1_7 at5 el0_8 el1_8 el0_9 el1_9 at6 el0_10 el1_10 at7 el0_11 el1_11 at8 el0_12 el1_12 el0_13 el1_13 lane b_xs b_lane tilecov b_word b_xv raw b_fine fv cv b_ok col addr vat b_ewt b_ep kindOk quad mean memoh rsum pterm pel pxel pyel b_wt wt sample mayhold step2 carries step3 jump2 okWt fterm fxel fyel b_big gterm2 size b_rough b_skip dweight field hint half search trial qsum probe chunk isbig"

-- Left out here: 12 repetitive declarations (sel4_eq, qsig_eq, extent_eq, …, usum9).
theorem Prog.finv_eq («F» : ℕ) («r» : ℕ) : Prog.«finv» «F» «r» = ((Prog.«usum9» (fun («i» : ℕ) => (if («i» ≤ (Prog.«fdeg» «F»)) then («i» * ((1 : ℕ) - (min (((((«F» / ((16 : ℕ) ^ «i»)) % (16 : ℕ)) + (16 : ℕ)) - («r» % (16 : ℕ))) % (16 : ℕ)) (1 : ℕ)))) else (0 : ℕ))))) := by reveal; khot "usum8 b_mask CO_in findw_T_in SIG_in HO_in b_rn b_rc b_ra b_amp other lazy b_lt UO_in JO_in TO_in sel inrange EXP_in b_mw b_oi b_op adiff RE_in b_r0 b_si dSL_in mulhi b_sflip b_el b_ecid ecf b_erank b_ess b_ecoef b_esy b_esx b_rlen b_ew b_ws b_flen b_sm b_ssc b_scls b_fx b_fy b_fw b_rsum b_pat dBT_in fdeg QB_in sel4 b_qc b_qf bin8 b_band b_handle dQF_in S8_in b_mult sgn bin7 bin6 bin5 bin4 bin3 bin2 bin1 bin0 S0_in hop at0 S7_in S6_in S5_in S4_in S3_in S2_in lanes coefs mag mags b_mb dDK_in pnt2 cri usum9 dup relax binG atG diagOf SG_in loop seek MB_in isAt rot rk9 upto enc flipp swapp findq_T_in b_find bel0 bel1 b_dq LO_in times spread0 el0_1 spread1 el1_1 at2 el0_2 el1_2 el0_3 el1_3 at3 el0_4 el1_4 el0_5 el1_5 at4 el0_6 el1_6 el0_7 el1_7 at5 el0_8 el1_8 el0_9 el1_9 at6 el0_10 el1_10 at7 el0_11 el1_11 at8 el0_12 el1_12 el0_13 el1_13 lane b_xs b_lane tilecov b_word b_xv raw b_fine fv cv b_ok col addr vat b_ewt b_ep kindOk quad mean memoh rsum pterm pel pxel pyel b_wt wt sample mayhold step2 carries step3 jump2 okWt fterm fxel fyel b_big gterm2 size b_rough b_skip dweight field hint half search trial qsum probe chunk isbig"

-- Left out here: 14 repetitive declarations (diagOf, DT_eq, loop, …, enc).
theorem Prog.flip2_eq («fl» : ℕ) («p» : ℕ) : Prog.«flip2» «fl» «p» = ((((64 : ℕ) * (Prog.«sel» («fl» % (2 : ℕ)) («p» / (64 : ℕ)) ((64 : ℕ) - («p» / (64 : ℕ))))) + (Prog.«sel» («fl» / (2 : ℕ)) («p» % (64 : ℕ)) ((64 : ℕ) - («p» % (64 : ℕ)))))) := by reveal; /-> ⊢ Numerics.flip2 fl p = 64 * Numerics.sel (fl % 2) (p / 64) (64 - p / 64) + Numerics.sel (fl / 2) (p % 64) (64 - p % 64) -/ khot "usum8 b_mask CO_in findw_T_in SIG_in HO_in b_rn b_rc b_ra b_amp other lazy b_lt UO_in JO_in TO_in sel inrange EXP_in b_mw b_oi b_op adiff RE_in b_r0 b_si dSL_in mulhi b_sflip b_el b_ecid ecf b_erank b_ess b_ecoef b_esy b_esx b_rlen b_ew b_ws b_flen b_sm b_ssc b_scls b_fx b_fy b_fw b_rsum b_pat dBT_in fdeg QB_in sel4 b_qc b_qf bin8 b_band b_handle dQF_in S8_in b_mult sgn bin7 bin6 bin5 bin4 bin3 bin2 bin1 bin0 S0_in hop at0 S7_in S6_in S5_in S4_in S3_in S2_in lanes coefs mag mags b_mb dDK_in pnt2 cri usum9 dup relax binG atG diagOf SG_in loop seek MB_in isAt rot rk9 upto enc flipp swapp findq_T_in b_find bel0 bel1 b_dq LO_in times spread0 el0_1 spread1 el1_1 at2 el0_2 el1_2 el0_3 el1_3 at3 el0_4 el1_4 el0_5 el1_5 at4 el0_6 el1_6 el0_7 el1_7 at5 el0_8 el1_8 el0_9 el1_9 at6 el0_10 el1_10 at7 el0_11 el1_11 at8 el0_12 el1_12 el0_13 el1_13 lane b_xs b_lane tilecov b_word b_xv raw b_fine fv cv b_ok col addr vat b_ewt b_ep kindOk quad mean memoh rsum pterm pel pxel pyel b_wt wt sample mayhold step2 carries step3 jump2 okWt fterm fxel fyel b_big gterm2 size b_rough b_skip dweight field hint half search trial qsum probe chunk isbig"

-- Left out here: 52 repetitive declarations (flipp_eq, swapp_eq, mvf2_eq, …, p1).
theorem Prog.MU0_eq : Prog.«MU0» = (0.00000000000000000000000000000000000000000001 : ℝ) := by reveal; /-> ⊢ Numerics.MU0 = 1e-44 -/ krfl

-- Left out here: 16 repetitive declarations (DD_eq, DW_eq, p2, …, mean).
theorem Prog.UNIT_eq : Prog.«UNIT» = ((1 : ℝ) / (((2 : ℝ)) ^ (65 : ℕ))) := by reveal; /-> ⊢ Numerics.UNIT = 1 / 2 ^ 65 -/ krfl
theorem Prog.memoh_eq («z» : ℕ) («el» : ℕ) : Prog.«memoh» «z» «el» = ((Prog.«MH» ((Prog.«b_mb» «z») + (Prog.«b_ess» «el»)))) := by reveal; krfl
theorem Prog.far_eq («F» : ℕ) («ax» : ℕ) («r» : ℕ) («t» : ℕ) («ss» : ℕ) : Prog.«far» «F» «ax» «r» «t» «ss» = ((if ((Prog.«b_ra» «t») < (Prog.«b_nlive» (Prog.«ndeg» (Prog.«fdeg» «F») ((Prog.«b_sm» (Prog.«b_si» (Prog.«fdeg» «F») (Prog.«b_rc» «r») «ss»)) / (2 : ℕ))) (Prog.«b_rc» «t»))) then … (the rest restates the numerics in Lean)
theorem Prog.eterm_eq («sq» : ℕ) («ax» : ℕ) («e» : ℕ) («v» : ℕ) : Prog.«eterm» «sq» «ax» «e» «v» = (let «x» : ℕ := (Prog.«adiff» «v» (9223372036854775808 : ℕ)); let «el» : ℕ := (Prog.«b_el» «e»); (if («sq» = (1 : ℕ)) then (((|((Prog.«ecf» «e») * (Nat.cast «x» : ℝ))|) * (Nat.cast «x» : ℝ)) / … (the rest restates the numerics in Lean)
theorem Prog.esum_eq («F» : ℕ) («q» : ℕ) («ax» : ℕ) («r» : ℕ) («t» : ℕ) («sq» : ℕ) («k» : ℕ) («s» : ℕ) («g» : ℕ) : Prog.«esum» «F» «q» «ax» «r» «t» «sq» «k» «s» «g» = (let «e» : ℕ := ((Prog.«b_r0» «r») + («k» - (1 : ℕ))); let «el» : ℕ := (Prog.«b_el» «e»); let «h» : ℕ := (if («k» = (0 : ℕ)) then … (the rest restates the numerics in Lean)
theorem Prog.rsum_eq («F» : ℕ) («q» : ℕ) («ax» : ℕ) («r» : ℕ) («t» : ℕ) : Prog.«rsum» «F» «q» «ax» «r» «t» = ((Prog.«esum» «F» «q» «ax» «r» «t» (0 : ℕ) (Prog.«b_flen» «r») (0 : ℕ) (0 : ℕ))) := by reveal; krfl
theorem Prog.ZR_eq : Prog.«ZR» = ((9223372036854775808 : ℝ)) := by reveal; /-> ⊢ Numerics.ZR = 9223372036854775808 -/ krfl

-- Left out here: 55 repetitive declarations (resid_eq, squash_eq, pot_eq, …, rceil_eq).
theorem Prog.KF_eq : Prog.«KF» = (((Nat.cast Prog.«b_kf» : ℝ)) * (1073741824 : ℝ)) := by reveal; /-> ⊢ Numerics.KF = ↑Numerics.b_kf * 1073741824 -/ krfl

-- Left out here: 33 repetitive declarations (mass_eq, omeg_eq, lead_eq, …, ceiling_eq).
theorem Prog.U40_eq : Prog.«U40» = (Prog.«UNIT» * (33554432 : ℝ)) := by reveal; /-> ⊢ Numerics.U40 = Numerics.UNIT * 33554432 -/ krfl

-- Left out here: 8 repetitive declarations (lrOf_eq, heat_eq, leg_eq, …, score_eq).
theorem Prog.UNIT2_eq : Prog.«UNIT2» = (Prog.«UNIT» * Prog.«UNIT») := by reveal; /-> ⊢ Numerics.UNIT2 = Numerics.UNIT * Numerics.UNIT -/ krfl

-- Left out here: 20 repetitive declarations (qsum_eq, intensity_eq, hit_eq, …, passes_eq).
theorem Facts.chance (h : Facts) : (1 : ℝ) / 10 ^ 9 < Chance.law.real {d | Passes d} := h.2.2.2.2.2.2.2.2.2.2.2.2.2.2.2.2.2.2.2.2.2.2.2.2.2.2.2.2.2.2.2.2.2.2.2.2.2.1
theorem Prog.SIDE_eq : Prog.«SIDE» = 0 := by reveal; /-> ⊢ Numerics.SIDE = 0 -/ krfl
attribute [irreducible] Facts Passes
end
section

/-! Configurations, their frames (the two pinwheel orders of the points) and their words (the gaps). -/
namespace SD
open Finset Problem
noncomputable section

abbrev Dir := Fin 4
abbrev Gap := Dir × ℕ
abbrev Wd := Gap → ℕ

def ev : Dir → Site := ![(1, 0), (0, 1), (-1, 0), (0, -1)]
def ht (d : Dir) (x : Site) : ℤ := (ev d).1 * x.1 + (ev d).2 * x.2

@[simp] lemma ht_zero (d) : ht d 0 = 0 := by simp [ht]
@[simp] lemma ht_add (d x y) : ht d (x + y) = ht d x + ht d y := by simp [ht]; /-> ⊢ (ev d).1 * (x.1 + y.1) + (ev d).2 * (x.2 + y.2) = (ev d).1 * x.1 + (ev d).2 * x.2 + ((ev d).1 * y.1 + (ev d).2 * y.2) -/ ring
@[simp] lemma ht_sub (d x y) : ht d (x - y) = ht d x - ht d y := by simp [ht]; /-> ⊢ (ev d).1 * (x.1 - y.1) + (ev d).2 * (x.2 - y.2) = (ev d).1 * x.1 + (ev d).2 * x.2 - ((ev d).1 * y.1 + (ev d).2 * y.2) -/ ring
@[simp] lemma ht_neg (d x) : ht d (-x) = -ht d x := by simp [ht]; /-> ⊢ -((ev d).1 * x.1) + -((ev d).2 * x.2) = -((ev d).2 * x.2) + -((ev d).1 * x.1) -/ ring
@[simp] lemma ev_opp : ∀ d, ev (d + 2) = -ev d := by decide
@[simp] lemma ev_ne : ∀ d, ev d ≠ 0 := by decide
@[simp] lemma ht_opp (d x) : ht (d + 2) x = -ht d x := by simp [ht]; ring
@[simp] lemma ht_ev : ∀ d, ht d (ev d) = 1 := by decide
lemma ht_ev' : ∀ d' d, d' ≠ d → d' ≠ d + 2 → ht d' (ev d) = 0 := by decide
@[simp] lemma opp_opp : ∀ d : Dir, d + 2 + 2 = d := by decide
lemma rot_rot : ∀ d : Dir, d + 1 + 1 = d + 2 := by decide

lemma ht_ext (d) {x y : Site} (h : ht d x = ht d y) (h' : ht (d + 1) x = ht (d + 1) y) : x = y := by
  fin_cases d <;> simp_all [ht, ev, Prod.ext_iff]

def Lt (d : Dir) (x y : Site) : Prop := ht d x < ht d y ∨ ht d x = ht d y ∧ ht (d + 1) x < ht (d + 1) y
instance (d x y) : Decidable (Lt d x y) := by unfold Lt; /-> ⊢ Decidable (ht d x < ht d y ∨ ht d x = ht d y ∧ ht (d + 1) x < ht (d + 1) y) -/ infer_instance

lemma Lt.trans {d x y z} : Lt d x y → Lt d y z → Lt d x z := by unfold Lt; /-> ⊢ ht d x < ht d y ∨ ht d x = ht d y ∧ ht (d + 1) x < ht (d + 1) y → ht d y < ht d z ∨ ht d y = ht d z ∧ ht (d + 1) y < ht (d + 1) z → ht d x < ht d z ∨ ht d x = ht d z ∧ ht (d + 1) x < ht (d + 1) z -/ omega
lemma Lt.le {d x y} : Lt d x y → ht d x ≤ ht d y := by unfold Lt; /-> ⊢ ht d x < ht d y ∨ ht d x = ht d y ∧ ht (d + 1) x < ht (d + 1) y → ht d x ≤ ht d y -/ omega
lemma Lt.asymm {d x y} : Lt d x y → ¬ Lt d y x := by unfold Lt; /-> ⊢ ht d x < ht d y ∨ ht d x = ht d y ∧ ht (d + 1) x < ht (d + 1) y → ¬(ht d y < ht d x ∨ ht d y = ht d x ∧ ht (d + 1) y < ht (d + 1) x) -/ omega
@[simp] lemma Lt.irrefl {d x} : ¬ Lt d x x := by unfold Lt; /-> ⊢ ¬(ht d x < ht d x ∨ ht d x = ht d x ∧ ht (d + 1) x < ht (d + 1) x) -/ omega
lemma Lt.tri (d x y) : Lt d x y ∨ x = y ∨ Lt d y x := by
  have := @ht_ext d x y
  --> this : ht d x = ht d y → ht (d + 1) x = ht (d + 1) y → x = y
  unfold Lt; /-> ⊢ (ht d x < ht d y ∨ ht d x = ht d y ∧ ht (d + 1) x < ht (d + 1) y) ∨ x = y ∨ ht d y < ht d x ∨ ht d y = ht d x ∧ ht (d + 1) y < ht (d + 1) x -/ grind
@[simp] lemma Lt.opp {d x y} : Lt (d + 2) x y ↔ Lt d y x := by
  unfold Lt; rw [add_right_comm]; simp only [ht_opp]; /-> ⊢ -ht d x < -ht d y ∨ -ht d x = -ht d y ∧ -ht (d + 1) x < -ht (d + 1) y ↔ ht d y < ht d x ∨ ht d y = ht d x ∧ ht (d + 1) y < ht (d + 1) x -/ omega

@[ext] structure Cfg where
  s : Finset Site
  z : 0 ∈ s

instance : DecidableEq Cfg := Classical.decEq _
attribute [simp] Cfg.z
def cfg (s : Finset Site) : Cfg := ⟨insert 0 s, by simp⟩
def Cfg.map (A : Cfg) (θ : Site → Site) : Cfg := cfg (A.s.image θ)

variable {A B C : Cfg} {d : Dir} {x y : Site} {i j k : ℕ} {θ : Site → Site} {w : Wd}

lemma cfg_s {s : Finset Site} (h : 0 ∈ s) : (cfg s).s = s := insert_eq_of_mem h
lemma map_s (h : θ 0 = 0) : (A.map θ).s = A.s.image θ := cfg_s (mem_image.2 ⟨0, A.z, h⟩)
lemma mem_map_of (h : x ∈ A.s) : θ x ∈ (A.map θ).s := mem_insert_of_mem (mem_image_of_mem _ h)
lemma map_congr {θ'} (h : ∀ x ∈ A.s, θ x = θ' x) : A.map θ = A.map θ' := congrArg cfg (image_congr h)
lemma map_self (h : ∀ x ∈ A.s, θ x = x) : A.map θ = A := by
  rw [map_congr h]; ext1; rw [map_s rfl]; /-> ⊢ image (fun x => x) A.s = A.s -/ simp
lemma map_comp {θ'} (h : θ 0 = 0) : (A.map θ).map θ' = A.map fun x => θ' (θ x) := by
  rw [Cfg.map, map_s h, image_image]; /-> ⊢ cfg (image (θ' ∘ θ) A.s) = A.map fun x => θ' (θ x) -/ rfl

def deg (A : Cfg) : ℕ := #A.s - 1
lemma card_s (A : Cfg) : #A.s = deg A + 1 := by
  have := card_pos.2 ⟨0, A.z⟩
  --> this : 0 < #A.s
  unfold deg; /-> ⊢ #A.s = #A.s - 1 + 1 -/ omega

def rk (A : Cfg) (d : Dir) (x : Site) : ℕ := #{y ∈ A.s | Lt d x y}
def cnt (A : Cfg) (d : Dir) (t : ℤ) : ℕ := #{y ∈ A.s | t < ht d y}

lemma rk_lt_of (hy : y ∈ A.s) (h : Lt d x y) : rk A d y < rk A d x :=
  card_lt_card ⟨fun z => by simpa using fun a b => ⟨a, h.trans b⟩,
    fun H => by simpa using H (mem_filter.2 ⟨hy, h⟩)⟩

lemma rk_lt (hx : x ∈ A.s) (hy : y ∈ A.s) : rk A d y < rk A d x ↔ Lt d x y := by
  have := Lt.tri d x y
  --> this : Lt d x y ∨ x = y ∨ Lt d y x
  have := @rk_lt_of A d x y hy
  --> this : Lt d x y → rk A d y < rk A d x
  have := @rk_lt_of A d y x hx
  --> this : Lt d y x → rk A d x < rk A d y
  grind

lemma rk_inj (hx : x ∈ A.s) (hy : y ∈ A.s) (h : rk A d x = rk A d y) : x = y := by
  simpa [← rk_lt hx hy, ← rk_lt hy hx, h] using Lt.tri d x y

lemma rk_opp (d) (hx : x ∈ A.s) : rk A d x + rk A (d + 2) x = deg A := by
  rw [deg, ← card_erase_of_mem hx, ← filter_ne]
  --> ⊢ rk A d x + rk A (d + 2) x = #({a ∈ A.s | x ≠ a})
  simp only [rk, card_filter, ← sum_add_distrib, Lt.opp]
  --> ⊢ ∑ x_1 ∈ A.s, ((if Lt d x x_1 then 1 else 0) + if Lt d x_1 x then 1 else 0) = ∑ i ∈ A.s, if x ≠ i then 1 else 0
  refine sum_congr rfl fun y _ => ?_
  --> y : Site;  x✝ : y ∈ A.s
  --> ⊢ ((if Lt d x y then 1 else 0) + if Lt d y x then 1 else 0) = if x ≠ y then 1 else 0
  have := Lt.tri d x y
  --> this : Lt d x y ∨ x = y ∨ Lt d y x
  have := @Lt.asymm d x y
  --> this : Lt d x y → ¬Lt d y x
  grind

lemma rk_le (d) (hx : x ∈ A.s) : rk A d x ≤ deg A := by have := rk_opp d hx; /-> this : rk A d x + rk A (d + 2) x = deg A -/ omega

lemma rk_image (A d) : A.s.image (rk A d) = range (deg A + 1) := by
  refine eq_of_subset_of_card_le (image_subset_iff.2 fun x hx => mem_range_succ_iff.2 (rk_le d hx)) ?_
  --> ⊢ #(range (deg A + 1)) ≤ #(image (rk A d) A.s)
  rw [card_image_of_injOn fun x hx y hy => rk_inj hx hy, card_s, card_range]

lemma rk_surj (d) (h : i ≤ deg A) : ∃ x ∈ A.s, rk A d x = i :=
  mem_image.1 (rk_image A d ▸ mem_range_succ_iff.2 h)

def pt (A : Cfg) (d : Dir) (i : ℕ) : Site := if h : i ≤ deg A then (rk_surj d h).choose else 0

@[simp] lemma pt_mem : pt A d i ∈ A.s := by
  unfold pt; split_ifs with h
  --> h : i ≤ deg A  ⊢ ⋯.choose ∈ A.s
  exacts [(rk_surj d h).choose_spec.1, A.z]
lemma rk_pt (h : i ≤ deg A) : rk A d (pt A d i) = i := by
  rw [pt, dif_pos h]; /-> ⊢ rk A d ⋯.choose = i -/ exact (rk_surj d h).choose_spec.2
lemma pt_rk (hx : x ∈ A.s) : pt A d (rk A d x) = x := rk_inj pt_mem hx (rk_pt (rk_le d hx))
lemma pt_big (h : deg A < i) : pt A d i = 0 := dif_neg (by omega)
lemma pt_lt (h : i < j) (hj : j ≤ deg A) : Lt d (pt A d j) (pt A d i) := by
  rwa [← rk_lt pt_mem pt_mem, rk_pt hj, rk_pt (by omega)]
lemma pt_opp (h : i + j = deg A) : pt A (d + 2) j = pt A d i := by
  have := rk_opp d (@pt_mem A d i)
  --> this : rk A d (pt A d i) + rk A (d + 2) (pt A d i) = deg A
  rw [rk_pt (by omega)] at this
  --> this : i + rk A (d + 2) (pt A d i) = deg A
  exact rk_inj (d := d + 2) pt_mem pt_mem (by rw [rk_pt (by omega)]; /-> ⊢ j = rk A (d + 2) (pt A d i) -/ omega)

lemma sum_pt {M} [AddCommMonoid M] (d) (f : Site → M) :
    ∑ x ∈ A.s, f x = ∑ i ∈ range (deg A + 1), f (pt A d i) := by
  rw [← rk_image A d, sum_image fun x hx y hy => rk_inj hx hy]
  --> ⊢ ∑ x ∈ A.s, f x = ∑ x ∈ A.s, f (pt A d (rk A d x))
  exact sum_congr rfl fun x hx => by rw [pt_rk hx]

lemma rk_lt_cnt {t} (hx : x ∈ A.s) : rk A d x < cnt A d t ↔ t < ht d x := by
  refine ⟨fun h => ?_, fun h => card_lt_card ⟨fun z => ?_, fun H => ?_⟩⟩
  --> h : rk A d x < cnt A d t  ⊢ t < ht d x
  · contrapose! h
    --> h : ht d x ≤ t  ⊢ cnt A d t ≤ rk A d x
    exact card_le_card fun z => by simpa using fun a b => ⟨a, Or.inl (by omega)⟩
  --> h : t < ht d x;  z : Site  ⊢ z ∈ {y ∈ A.s | Lt d x y} → z ∈ {y ∈ A.s | t < ht d y}
  · simp only [mem_filter]; /-> ⊢ z ∈ A.s ∧ Lt d x z → z ∈ A.s ∧ t < ht d z -/ exact fun a => ⟨a.1, h.trans_le a.2.le⟩
  --> h : t < ht d x;  H : {y ∈ A.s | t < ht d y} ⊆ {y ∈ A.s | Lt d x y}  ⊢ False
  · simpa using H (mem_filter.2 ⟨hx, h⟩)

lemma cnt_le_rk {t} (h : 0 ≤ t) : cnt A d t ≤ rk A d 0 := by
  rw [← not_lt, rk_lt_cnt A.z]; /-> ⊢ ¬t < ht d 0 -/ simpa

def lam (A : Cfg) (d : Dir) (i : ℕ) : ℕ := (ht d (pt A d i)).toNat

lemma lt_lam {t : ℕ} : t < lam A d i ↔ i < cnt A d t := by
  rcases le_or_gt i (deg A) with h | h
  --> h : i ≤ deg A
  · have := @rk_lt_cnt A d (pt A d i) t pt_mem
    --> this : rk A d (pt A d i) < cnt A d ↑t ↔ ↑t < ht d (pt A d i)
    rw [rk_pt h] at this; /-> this : i < cnt A d ↑t ↔ ↑t < ht d (pt A d i) -/ simp [this, lam]
  --> h : deg A < i
  · have := @cnt_le_rk A d t (by omega)
    --> this : cnt A d ↑t ≤ rk A d 0
    have := rk_le d A.z
    --> this : rk A d 0 ≤ deg A
    simp [lam, pt_big h]; /-> ⊢ cnt A d ↑t ≤ i -/ omega

lemma lam_anti (h : i ≤ j) : lam A d j ≤ lam A d i :=
  le_of_forall_lt fun t => by simp only [lt_lam]; /-> ⊢ j < cnt A d ↑t → i < cnt A d ↑t -/ omega
lemma lam_zero (h : rk A d 0 ≤ i) : lam A d i = 0 := by
  simpa [lam, pt_rk] using @lam_anti A d _ _ h

def word (A : Cfg) : Wd := fun g => lam A g.1 (g.2 - 1) - lam A g.1 g.2

def tail (n : ℕ) (w : Wd) (d : Dir) (i : ℕ) : ℕ := ∑ k ∈ Ico i n, w (d, k + 1)

lemma tail_succ {n} (h : i < n) : tail n w d i = w (d, i + 1) + tail n w d (i + 1) :=
  sum_eq_sum_Ico_succ_bot h _

lemma tail_word {n} (h : deg A ≤ n) : tail n (word A) d i = lam A d i := by
  have := rk_le d A.z
  --> this : rk A d 0 ≤ deg A
  induction' e : n - i with k ih generalizing i
  --> e : n - i = 0
  · rw [lam_zero (by omega), tail, Ico_eq_empty (by omega)]; /-> ⊢ ∑ k ∈ ∅, word A (d, k + 1) = 0 -/ rfl
  --> k : ℕ;  ih : ∀ {i : ℕ}, n - i = k → tail n (word A) d i = lam A d i;  e : n - i = k + 1
  · have := @lam_anti A d i (i + 1)
    --> this : i ≤ i + 1 → lam A d (i + 1) ≤ lam A d i
    rw [tail_succ (by omega), ih (by omega)]; simp [word]; /-> ⊢ lam A d i - lam A d (i + 1) + lam A d (i + 1) = lam A d i -/ omega

def ofHt (T : Dir → ℕ) : Site := ((T 0 : ℤ) - T 2, (T 1 : ℤ) - T 3)
lemma ht_ofHt (d T) : ht d (ofHt T) = (T d : ℤ) - T (d + 2) := by
  fin_cases d <;> simp [ht, ev, ofHt]

def place (A : Cfg) (w : Wd) (x : Site) : Site := ofHt fun d => tail (deg A) w d (rk A d x)

lemma place_word (hx : x ∈ A.s) : place A (word A) x = x := by
  have this (d) : ht d (place A (word A) x) = ht d x := by
    simp only [place, ht_ofHt, tail_word le_rfl, lam, pt_rk hx, ht_opp]; /-> ⊢ ↑(ht d x).toNat - ↑(-ht d x).toNat = ht d x -/ omega
  exact ht_ext 0 (this _) (this _)

@[ext] structure Fr where
  n : ℕ
  m : Dir → ℕ
  perm : Dir → ℕ → ℕ
  rew : Wd → Cfg

instance : DecidableEq Fr := Classical.decEq _

def fr (A : Cfg) : Fr := ⟨deg A, (rk A · 0), fun d i => rk A (d + 1) (pt A d i), fun w => A.map (place A w)⟩

abbrev Fr.act (F : Fr) (g : Gap) : Prop := g.2 ≠ 0 ∧ g.2 ≤ F.m g.1
abbrev Fr.lo (F : Fr) (g : Gap) : Prop := F.perm g.1 g.2 < F.perm g.1 (g.2 - 1)
def Fr.Adm (F : Fr) (w : Wd) : Prop := ∀ g, (w g ≠ 0 → F.act g) ∧ (F.act g → F.lo g → w g ≠ 0)

lemma fr_m : (fr A).m d = rk A d 0 := rfl
lemma m_le (A d) : (fr A).m d ≤ deg A := rk_le d A.z
lemma m_opp (A d) : (fr A).m d + (fr A).m (d + 2) = deg A := rk_opp d A.z
lemma deg_of_fr (h : fr A = fr B) : deg A = deg B := congrArg Fr.n h
lemma lo_iff : (fr A).lo (d, k + 1) ↔ Lt (d + 1) (pt A d k) (pt A d (k + 1)) := rk_lt pt_mem pt_mem

lemma lam_eq (h : i ≤ rk A d 0) : (lam A d i : ℤ) = ht d (pt A d i) := by
  refine Int.toNat_of_nonneg ?_
  --> ⊢ 0 ≤ ht d (pt A d i)
  rcases h.eq_or_lt with rfl | h
  --> h : rk A d 0 ≤ rk A d 0  ⊢ 0 ≤ ht d (pt A d (rk A d 0))
  · simp [pt_rk]
  --> h : i < rk A d 0
  · simpa [pt_rk] using (pt_lt (d := d) h (rk_le d A.z)).le

@[simp] lemma word_zero : word A (d, 0) = 0 := by simp [word]

lemma adm_word (A) : (fr A).Adm (word A) := by
  rintro ⟨d, _ | k⟩
  --> d : Dir
  --> ⊢ (word A (d, 0) ≠ 0 → (fr A).act (d, 0)) ∧ ((fr A).act (d, 0) → (fr A).lo (d, 0) → word A (d, 0) ≠ 0)
  · simp [Fr.act]
  --> d : Dir;  k : ℕ
  --> ⊢ (word A (d, k + 1) ≠ 0 → (fr A).act (d, k + 1)) ∧ ((fr A).act (d, k + 1) → (fr A).lo (d, k + 1) → word A (d, k + 1) ≠ 0)
  have := @lam_zero A d k
  --> this : rk A d 0 ≤ k → lam A d k = 0
  have := rk_le d A.z
  --> this : rk A d 0 ≤ deg A
  have := @lam_eq A d k
  --> this : k ≤ rk A d 0 → ↑(lam A d k) = ht d (pt A d k)
  have := @lam_eq A d (k + 1)
  --> this : k + 1 ≤ rk A d 0 → ↑(lam A d (k + 1)) = ht d (pt A d (k + 1))
  have := @pt_lt A d k (k + 1)
  --> this : k < k + 1 → k + 1 ≤ deg A → Lt d (pt A d (k + 1)) (pt A d k)
  simp only [lo_iff, Fr.act, fr_m, word, Nat.add_sub_cancel, Lt] at *
  --> this : k < k + 1 → k + 1 ≤ deg A → ht d (pt A d (k + 1)) < ht d (pt A d k) ∨ ht d (pt A d (k + 1)) = ht d (pt A d k) ∧ ht (d + 1) (pt A d (k + 1)) < ht (d + 1) (pt A d k)
  --> ⊢ (lam A d k - lam A d (k + 1) ≠ 0 → k + 1 ≠ 0 ∧ k + 1 ≤ rk A d 0) ∧ (k + 1 ≠ 0 ∧ k + 1 ≤ rk A d 0 → ht (d + 1) (pt A d k) < ht (d + 1) (pt A d (k + 1)) ∨ ht (d + 1) (pt A d k) = ht (d + 1) (pt A d (k + 1)) ∧ ht (d + 1 + 1) (pt A d k) < ht (d + 1 + 1) (pt A d (k + 1)) → lam A d k - lam A d (k + 1) ≠ 0)
  omega

@[simp] lemma rew_word (A) : (fr A).rew (word A) = A := map_self fun _ => place_word

lemma cfg_ext (h : fr A = fr B) (h' : word A = word B) : A = B := by
  rw [← rew_word A, h, h', rew_word]

structure Iso (A : Cfg) (θ : Site → Site) : Prop where
  z : θ 0 = 0
  mono : ∀ d, ∀ x ∈ A.s, ∀ y ∈ A.s, Lt d x y → Lt d (θ x) (θ y)

namespace Iso
variable (h : Iso A θ)
include h
lemma inj : Set.InjOn θ A.s := fun x hx y hy e => by
  --> ⊢ x = y
  have := Lt.tri 0 x y
  --> this : Lt 0 x y ∨ x = y ∨ Lt 0 y x
  have := h.mono 0 x hx y hy
  --> this : Lt 0 x y → Lt 0 (θ x) (θ y)
  have := h.mono 0 y hy x hx
  --> this : Lt 0 y x → Lt 0 (θ y) (θ x)
  simp_all
lemma lt (hx : x ∈ A.s) (hy : y ∈ A.s) : Lt d (θ x) (θ y) ↔ Lt d x y := by
  refine ⟨fun e => ?_, h.mono d x hx y hy⟩
  --> e : Lt d (θ x) (θ y)  ⊢ Lt d x y
  rcases Lt.tri d x y with a | rfl | a
  --> a : Lt d x y
  exacts [a, (e.asymm e).elim, (e.asymm (h.mono d y hy x hx a)).elim]
lemma count (P : Site → Prop) [DecidablePred P] : #{y ∈ (A.map θ).s | P y} = #{y ∈ A.s | P (θ y)} := by
  rw [map_s h.z, card_filter, sum_image h.inj, card_filter]
lemma rk (hx : x ∈ A.s) : rk (A.map θ) d (θ x) = rk A d x :=
  (h.count _).trans (congrArg card (filter_congr fun _ => h.lt hx))
lemma deg : deg (A.map θ) = deg A := by simp [SD.deg, map_s h.z, card_image_of_injOn h.inj]
lemma pt : pt (A.map θ) d i = θ (pt A d i) := by
  rcases le_or_gt i (SD.deg A) with e | e
  --> e : i ≤ SD.deg A
  · rw [← pt_rk (d := d) (mem_map_of (θ := θ) (@pt_mem A d i)), h.rk pt_mem, rk_pt e]
  --> e : SD.deg A < i
  · rw [pt_big e, pt_big (h.deg ▸ e), h.z]
lemma fr : fr (A.map θ) = fr A := by
  refine Fr.ext h.deg (funext fun d => ?_) (funext₂ fun d i => ?_) (funext fun w => ?_)
  --> d : Dir  ⊢ (SD.fr (A.map θ)).m d = (SD.fr A).m d
  · simpa [h.z, fr_m] using h.rk (d := d) A.z
  --> d : Dir;  i : ℕ  ⊢ (SD.fr (A.map θ)).perm d i = (SD.fr A).perm d i
  · simp [SD.fr, h.pt, h.rk]
  --> w : Wd  ⊢ (SD.fr (A.map θ)).rew w = (SD.fr A).rew w
  · exact (map_comp h.z).trans (map_congr fun x hx => by simp [place, h.deg, h.rk hx])
end Iso

lemma Fr.Adm.tail_zero (h : (fr A).Adm w) (hi : rk A d 0 ≤ i) {n} : tail n w d i = 0 :=
  sum_eq_zero fun k hk => by
    --> ⊢ w (d, k + 1) = 0
    have := (h (d, k + 1)).1
    --> this : w (d, k + 1) ≠ 0 → (fr A).act (d, k + 1)
    simp only [Fr.act, fr_m, mem_Ico] at *; /-> this : w (d, k + 1) ≠ 0 → k + 1 ≠ 0 ∧ k + 1 ≤ rk A d 0;  hk : i ≤ k ∧ k < n -/ omega

lemma place_step (h : (fr A).Adm w) (d) (hk : k < deg A) :
    ht d (place A w (pt A d (k + 1))) < ht d (place A w (pt A d k)) ∨
    ht d (place A w (pt A d (k + 1))) = ht d (place A w (pt A d k)) ∧ Lt (d + 1) (pt A d (k + 1)) (pt A d k) := by
  obtain ⟨j, hj⟩ := Nat.exists_eq_add_of_lt hk
  --> j : ℕ;  hj : deg A = k + j + 1
  have e1 : pt A (d + 2) j = pt A d (k + 1) := pt_opp (by omega)
  have e2 : pt A (d + 2) (j + 1) = pt A d k := pt_opp (by omega)
  have r1 := e1 ▸ @rk_pt A (d + 2) j (by omega)
  --> r1 : rk A (d + 2) (pt A d (k + 1)) = j
  have r2 := e2 ▸ @rk_pt A (d + 2) (j + 1) (by omega)
  --> r2 : rk A (d + 2) (pt A d k) = j + 1
  have a := (h (d, k + 1)).2
  --> a : (fr A).act (d, k + 1) → (fr A).lo (d, k + 1) → w (d, k + 1) ≠ 0
  have b := (h (d + 2, j + 1)).2
  --> b : (fr A).act (d + 2, j + 1) → (fr A).lo (d + 2, j + 1) → w (d + 2, j + 1) ≠ 0
  rw [lo_iff] at a b
  --> a : (fr A).act (d, k + 1) → Lt (d + 1) (pt A d k) (pt A d (k + 1)) → w (d, k + 1) ≠ 0
  --> b : (fr A).act (d + 2, j + 1) → Lt (d + 2 + 1) (pt A (d + 2) j) (pt A (d + 2) (j + 1)) → w (d + 2, j + 1) ≠ 0
  rw [e1, e2, add_right_comm, Lt.opp] at b
  --> b : (fr A).act (d + 2, j + 1) → Lt (d + 1) (pt A d k) (pt A d (k + 1)) → w (d + 2, j + 1) ≠ 0
  simp only [place, ht_ofHt, r1, r2, rk_pt hk.le, rk_pt (Nat.add_one_le_of_lt hk)]
  --> ⊢ ↑(tail (deg A) w d (k + 1)) - ↑(tail (deg A) w (d + 2) j) < ↑(tail (deg A) w d k) - ↑(tail (deg A) w (d + 2) (j + 1)) ∨ ↑(tail (deg A) w d (k + 1)) - ↑(tail (deg A) w (d + 2) j) = ↑(tail (deg A) w d k) - ↑(tail (deg A) w (d + 2) (j + 1)) ∧ …
  rw [tail_succ hk, tail_succ (i := j) (by omega)]
  --> ⊢ ↑(tail (deg A) w d (k + 1)) - ↑(w (d + 2, j + 1) + tail (deg A) w (d + 2) (j + 1)) < ↑(w (d, k + 1) + tail (deg A) w d (k + 1)) - ↑(tail (deg A) w (d + 2) (j + 1)) ∨ ↑(tail (deg A) w d (k + 1)) - ↑(w (d + 2, j + 1) + tail (deg A) w (d + 2) (j + 1)) = ↑(w (d, k + 1) + tail (deg A) w d (k + 1)) - ↑(tail (deg A) w (d + 2) (j + 1)) ∧ …
  have := rk_opp d A.z
  --> this : rk A d 0 + rk A (d + 2) 0 = deg A
  rcases Lt.tri (d + 1) (pt A d k) (pt A d (k + 1)) with c | c | c
  --> c : Lt (d + 1) (pt A d k) (pt A d (k + 1))
  · simp only [c, Fr.act, fr_m, true_implies] at a b; left; /-> a : k + 1 ≠ 0 ∧ k + 1 ≤ rk A d 0 → w (d, k + 1) ≠ 0;  b : j + 1 ≠ 0 ∧ j + 1 ≤ rk A (d + 2) 0 → w (d + 2, j + 1) ≠ 0  ⊢ ↑(tail (deg A) w d (k + 1)) - ↑(w (d + 2, j + 1) + tail (deg A) w (d + 2) (j + 1)) < ↑(w (d, k + 1) + tail (deg A) w d (k + 1)) - ↑(tail (deg A) w (d + 2) (j + 1)) -/ omega
  --> c : pt A d k = pt A d (k + 1)
  · simpa [c] using @pt_lt A d k (k + 1) (by omega) hk
  --> c : Lt (d + 1) (pt A d (k + 1)) (pt A d k)
  · simp only [c, and_true]; /-> ⊢ ↑(tail (deg A) w d (k + 1)) - ↑(w (d + 2, j + 1) + tail (deg A) w (d + 2) (j + 1)) < ↑(w (d, k + 1) + tail (deg A) w d (k + 1)) - ↑(tail (deg A) w (d + 2) (j + 1)) ∨ ↑(tail (deg A) w d (k + 1)) - ↑(w (d + 2, j + 1) + tail (deg A) w (d + 2) (j + 1)) = ↑(w (d, k + 1) + tail (deg A) w d (k + 1)) - ↑(tail (deg A) w (d + 2) (j + 1)) -/ omega

lemma place_le (h : (fr A).Adm w) (hx : x ∈ A.s) (hy : y ∈ A.s) (e : Lt d x y) :
    ht d (place A w x) < ht d (place A w y) ∨ ht d (place A w x) = ht d (place A w y) ∧ Lt (d + 1) x y := by
  rw [← pt_rk (d := d) hx, ← pt_rk (d := d) hy]
  --> ⊢ ht d (place A w (pt A d (rk A d x))) < ht d (place A w (pt A d (rk A d y))) ∨ ht d (place A w (pt A d (rk A d x))) = ht d (place A w (pt A d (rk A d y))) ∧ Lt (d + 1) (pt A d (rk A d x)) (pt A d (rk A d y))
  rw [← rk_lt hx hy] at e
  --> e : rk A d y < rk A d x
  have hj := rk_le d hx
  --> hj : rk A d x ≤ deg A
  generalize rk A d x = j at *
  --> j : ℕ;  e : rk A d y < j;  hj : j ≤ deg A
  --> ⊢ ht d (place A w (pt A d j)) < … ∨ ht d (place A w (pt A d j)) = … ∧ Lt (d + 1) (pt A d j) (pt A d (rk A d y))
  induction j, e using Nat.le_induction with
  --> hj : (rk A d y).succ ≤ deg A
  --> ⊢ ht d (place A w (pt A d (rk A d y).succ)) < … ∨ ht d (place A w (pt A d (rk A d y).succ)) = … ∧ Lt (d + 1) (pt A d (rk A d y).succ) (pt A d (rk A d y))
  | base => exact place_step h d hj
  | succ j _ ih =>
    --> hmn✝ : (rk A d y).succ ≤ j
    --> ih : j ≤ deg A → ht d (place A w (pt A d j)) < ht d (place A w (pt A d (rk A d y))) ∨ ht d (place A w (pt A d j)) = ht d (place A w (pt A d (rk A d y))) ∧ Lt (d + 1) (pt A d j) (pt A d (rk A d y))
    --> hj : j + 1 ≤ deg A
    --> ⊢ ht d (place A w (pt A d (j + 1))) < … ∨ ht d (place A w (pt A d (j + 1))) = … ∧ Lt (d + 1) (pt A d (j + 1)) (pt A d (rk A d y))
    rcases ih (by omega) with a | a <;> rcases place_step h d hj with b | b
    --> a : ht d (place A w (pt A d j)) < ht d (place A w (pt A d (rk A d y)))
    --> b : ht d (place A w (pt A d (j + 1))) < ht d (place A w (pt A d j))
    iterate 3 left; omega
    --> a : ht d (place A w (pt A d j)) = ht d (place A w (pt A d (rk A d y))) ∧ Lt (d + 1) (pt A d j) (pt A d (rk A d y))
    --> b : ht d (place A w (pt A d (j + 1))) = ht d (place A w (pt A d j)) ∧ Lt (d + 1) (pt A d (j + 1)) (pt A d j)
    exact .inr ⟨by omega, b.2.trans a.2⟩

lemma iso_place (h : (fr A).Adm w) : Iso A (place A w) := by
  refine ⟨by simp [place, ofHt, h.tail_zero], fun d x hx y hy e => ?_⟩
  --> d : Dir;  x : Site;  hx : x ∈ A.s;  y : Site;  hy : y ∈ A.s;  e : Lt d x y
  --> ⊢ Lt d (place A w x) (place A w y)
  refine (place_le h hx hy e).imp id fun a => ⟨a.1, (place_le h hx hy a.2).resolve_right fun b => ?_⟩
  --> a : ht d (place A w x) = ht d (place A w y) ∧ Lt (d + 1) x y
  --> b : ht (d + 1) (place A w x) = ht (d + 1) (place A w y) ∧ Lt (d + 1 + 1) x y  ⊢ False
  rw [rot_rot, Lt.opp] at b
  --> b : ht (d + 1) (place A w x) = ht (d + 1) (place A w y) ∧ Lt d y x
  exact e.asymm b.2

lemma fr_rew (h : (fr A).Adm w) : fr ((fr A).rew w) = fr A := (iso_place h).fr

lemma word_rew (h : (fr A).Adm w) : word ((fr A).rew w) = w := by
  have e (d i) : lam ((fr A).rew w) d i = tail (deg A) w d i := by
    have m := rk_opp d A.z
    --> m : rk A d 0 + rk A (d + 2) 0 = deg A
    have z := @Fr.Adm.tail_zero A d i w h
    --> z : rk A d 0 ≤ i → ∀ {n : ℕ}, tail n w d i = 0
    simp only [lam, fr, (iso_place h).pt]
    --> ⊢ (ht d (place A w (pt A d i))).toNat = tail (deg A) w d i
    rcases le_or_gt i (deg A) with e | e
    --> e : i ≤ deg A
    · have := rk_opp d (@pt_mem A d i)
      --> this : rk A d (pt A d i) + rk A (d + 2) (pt A d i) = deg A
      simp only [place, ht_ofHt, rk_pt e] at this ⊢
      --> this : i + rk A (d + 2) (pt A d i) = deg A
      --> ⊢ (↑(tail (deg A) w d i) - ↑(tail (deg A) w (d + 2) (rk A (d + 2) (pt A d i)))).toNat = tail (deg A) w d i
      rcases le_or_gt (rk A d 0) i with a | a
      --> a : rk A d 0 ≤ i
      · simp [z a]
      --> a : i < rk A d 0
      · rw [h.tail_zero (d := d + 2) (by omega)]; /-> ⊢ (↑(tail (deg A) w d i) - ↑0).toNat = tail (deg A) w d i -/ simp
    --> e : deg A < i
    · simp [pt_big e, (iso_place h).z, z (by omega)]
  ext ⟨d, _ | k⟩
  --> d : Dir  ⊢ word ((fr A).rew w) (d, 0) = w (d, 0)
  · simpa [Fr.act, eq_comm] using (h (d, 0)).1
  --> d : Dir;  k : ℕ  ⊢ word ((fr A).rew w) (d, k + 1) = w (d, k + 1)
  simp only [word, e, Nat.add_sub_cancel]
  --> ⊢ tail (deg A) w d k - tail (deg A) w d (k + 1) = w (d, k + 1)
  have := rk_le d A.z
  --> this : rk A d 0 ≤ deg A
  rcases le_or_gt (rk A d 0) k with a | a
  --> a : rk A d 0 ≤ k
  · have := (h (d, k + 1)).1
    --> this : w (d, k + 1) ≠ 0 → (fr A).act (d, k + 1)
    simp only [h.tail_zero a, Fr.act, fr_m] at *; /-> this : w (d, k + 1) ≠ 0 → k + 1 ≠ 0 ∧ k + 1 ≤ rk A d 0  ⊢ 0 - tail (deg A) w d (k + 1) = w (d, k + 1) -/ omega
  --> a : k < rk A d 0
  · rw [tail_succ (by omega)]; /-> ⊢ w (d, k + 1) + tail (deg A) w d (k + 1) - tail (deg A) w d (k + 1) = w (d, k + 1) -/ omega

def SameMask (v w : Wd) : Prop := ∀ g, v g = 0 ↔ w g = 0
lemma SameMask.adm {v} {F : Fr} (h : SameMask v w) (a : F.Adm v) : F.Adm w := fun g => by
  --> ⊢ (w g ≠ 0 → F.act g) ∧ (F.act g → F.lo g → w g ≠ 0)
  simpa only [ne_eq, h g] using a g

structure SimOn (s : Finset Site) (θ : Site → Site) : Prop where
  z : θ 0 = 0
  lt : ∀ d, ∀ x ∈ s, ∀ y ∈ s, ht d (θ x) < ht d (θ y) ↔ ht d x < ht d y

lemma SimOn.iso (h : SimOn A.s θ) : Iso A θ := ⟨h.z, fun d x hx y hy => by
  --> ⊢ Lt d x y → Lt d (θ x) (θ y)
  have := h.lt d x hx y hy
  --> this : ht d (θ x) < ht d (θ y) ↔ ht d x < ht d y
  have := h.lt d y hy x hx
  --> this : ht d (θ y) < ht d (θ x) ↔ ht d y < ht d x
  have := h.lt (d + 1) x hx y hy
  --> this : ht (d + 1) (θ x) < ht (d + 1) (θ y) ↔ ht (d + 1) x < ht (d + 1) y
  unfold Lt; /-> ⊢ ht d x < ht d y ∨ ht d x = ht d y ∧ ht (d + 1) x < ht (d + 1) y → ht d (θ x) < ht d (θ y) ∨ ht d (θ x) = ht d (θ y) ∧ ht (d + 1) (θ x) < ht (d + 1) (θ y) -/ omega⟩

lemma SimOn.pos (h : SimOn A.s θ) (d) (hx : x ∈ A.s) : 0 < ht d (θ x) ↔ 0 < ht d x := by
  simpa [h.z] using h.lt d 0 A.z x hx

/-- The same order type, ties included. -/
def Sim (A B : Cfg) : Prop := fr A = fr B ∧ SameMask (word A) (word B)

lemma Sim.refl (A) : Sim A A := ⟨rfl, fun _ => Iff.rfl⟩
lemma Sim.symm (h : Sim A B) : Sim B A := ⟨h.1.symm, fun g => (h.2 g).symm⟩
lemma Sim.trans (h : Sim A B) (k : Sim B C) : Sim A C := ⟨h.1.trans k.1, fun g => (h.2 g).trans (k.2 g)⟩

lemma SimOn.sim (h : SimOn A.s θ) : Sim A (A.map θ) := ⟨h.iso.fr.symm, fun g => by
  --> ⊢ word A g = 0 ↔ word (A.map θ) g = 0
  have := h.lt g.1 (pt A g.1 g.2) pt_mem (pt A g.1 (g.2 - 1)) pt_mem
  --> this : ht g.1 (θ (pt A g.1 g.2)) < ht g.1 (θ (pt A g.1 (g.2 - 1))) ↔ ht g.1 (pt A g.1 g.2) < ht g.1 (pt A g.1 (g.2 - 1))
  have := h.pos g.1 (@pt_mem A g.1 (g.2 - 1))
  --> this : 0 < ht g.1 (θ (pt A g.1 (g.2 - 1))) ↔ 0 < ht g.1 (pt A g.1 (g.2 - 1))
  simp only [word, lam, h.iso.pt]; /-> ⊢ (ht g.1 (pt A g.1 (g.2 - 1))).toNat - (ht g.1 (pt A g.1 g.2)).toNat = 0 ↔ (ht g.1 (θ (pt A g.1 (g.2 - 1)))).toNat - (ht g.1 (θ (pt A g.1 g.2))).toNat = 0 -/ omega⟩

lemma sim_rew (h : SameMask (word A) w) : Sim A ((fr A).rew w) :=
  ⟨(fr_rew (h.adm (adm_word A))).symm, by rwa [word_rew (h.adm (adm_word A))]⟩

lemma lam_lt : lam A d j < lam A d i ↔ ∃ k, i ≤ k ∧ k < j ∧ word A (d, k + 1) ≠ 0 := by
  simp only [word, Nat.add_sub_cancel]
  --> ⊢ lam A d j < lam A d i ↔ ∃ k, i ≤ k ∧ k < j ∧ lam A d k - lam A d (k + 1) ≠ 0
  refine ⟨fun h => ?_, fun ⟨k, a, b, c⟩ => ?_⟩
  --> h : lam A d j < lam A d i  ⊢ ∃ k, i ≤ k ∧ k < j ∧ lam A d k - lam A d (k + 1) ≠ 0
  · induction' j with j ih
    --> h : lam A d 0 < lam A d i  ⊢ ∃ k, i ≤ k ∧ k < 0 ∧ lam A d k - lam A d (k + 1) ≠ 0
    · have := @lam_anti A d 0 i; /-> this : 0 ≤ i → lam A d i ≤ lam A d 0 -/ omega
    --> ih : lam A d j < lam A d i → ∃ k, i ≤ k ∧ k < j ∧ lam A d k - lam A d (k + 1) ≠ 0
    --> h : lam A d (j + 1) < lam A d i  ⊢ ∃ k, i ≤ k ∧ k < j + 1 ∧ lam A d k - lam A d (k + 1) ≠ 0
    · have := @lam_anti A d (j + 1) i
      --> this : j + 1 ≤ i → lam A d i ≤ lam A d (j + 1)
      by_cases e : lam A d j < lam A d i
      --> e : lam A d j < lam A d i
      · exact (ih e).imp fun k _ => by omega
      --> e : ¬lam A d j < lam A d i
      · exact ⟨j, by omega⟩
  --> x✝ : ∃ k, i ≤ k ∧ k < j ∧ lam A d k - lam A d (k + 1) ≠ 0;  k : ℕ;  a : i ≤ k;  b : k < j
  --> c : lam A d k - lam A d (k + 1) ≠ 0  ⊢ lam A d j < lam A d i
  · have := @lam_anti A d i k
    --> this : i ≤ k → lam A d k ≤ lam A d i
    have := @lam_anti A d (k + 1) j
    --> this : k + 1 ≤ j → lam A d j ≤ lam A d (k + 1)
    omega

lemma Sim.ex (h : Sim A B) : ∃ θ, SimOn A.s θ ∧ B = A.map θ := by
  have I := iso_place (h.1 ▸ adm_word B : (fr A).Adm _)
  --> I : Iso A (place A (word B))
  have e : A.map (place A (word B)) = B := (congrArg (·.rew (word B)) h.1).trans (rew_word B)
  generalize place A (word B) = θ at *
  --> θ : Site → Site;  I : Iso A θ;  e : A.map θ = B
  subst e
  --> h : Sim A (A.map θ)  ⊢ ∃ θ_1, SimOn A.s θ_1 ∧ A.map θ = A.map θ_1
  refine ⟨θ, ⟨I.z, fun d x hx y hy => ?_⟩, rfl⟩
  --> d : Dir;  x : Site;  hx : x ∈ A.s;  y : Site;  hy : y ∈ A.s
  --> ⊢ ht d (θ x) < ht d (θ y) ↔ ht d x < ht d y
  have k (d i j) : lam (A.map θ) d j < lam (A.map θ) d i ↔ lam A d j < lam A d i := by
    simp only [lam_lt, ne_eq, h.2 _]
  have a := k d (rk A d y) (rk A d x)
  --> a : lam (A.map θ) d (rk A d x) < lam (A.map θ) d (rk A d y) ↔ lam A d (rk A d x) < lam A d (rk A d y)
  have b := k (d + 2) (rk A (d + 2) x) (rk A (d + 2) y)
  --> b : lam (A.map θ) (d + 2) (rk A (d + 2) y) < lam (A.map θ) (d + 2) (rk A (d + 2) x) ↔ lam A (d + 2) (rk A (d + 2) y) < lam A (d + 2) (rk A (d + 2) x)
  simp only [lam, I.pt, pt_rk hx, pt_rk hy, ht_opp] at a b
  --> a : (ht d (θ x)).toNat < (ht d (θ y)).toNat ↔ (ht d x).toNat < (ht d y).toNat
  --> b : (-ht d (θ y)).toNat < (-ht d (θ x)).toNat ↔ (-ht d y).toNat < (-ht d x).toNat
  omega

lemma word_act {g} (h : word A g ≠ 0) : g.2 ≠ 0 ∧ g.2 ≤ deg A :=
  ((adm_word A g).1 h).imp id fun a => a.trans (m_le _ _)

lemma ball_finite (n R : ℕ) : {A | deg A ≤ n ∧ ∀ g, word A g ≤ R}.Finite := by
  refine ((Icc (-(n * R : ℤ)) (n * R) ×ˢ Icc (-(n * R : ℤ)) (n * R)).powerset.finite_toSet.preimage
    (f := Cfg.s) fun _ _ _ _ => Cfg.ext).subset fun A h => mem_powerset.2 fun x hx => ?_
  --> A : Cfg;  h : A ∈ {A | deg A ≤ n ∧ ∀ (g : Gap), word A g ≤ R};  x : ℤ × ℤ;  hx : x ∈ A.s
  --> ⊢ x ∈ Icc (-(↑n * ↑R)) (↑n * ↑R) ×ˢ Icc (-(↑n * ↑R)) (↑n * ↑R)
  have a (d) : ht d x ≤ n * R := by
    have : tail n (word A) d (rk A d x) ≤ n * R :=
      (sum_le_card_nsmul _ _ R fun _ _ => h.2 _).trans (Nat.mul_le_mul_right _ (by simp))
    simpa [tail_word h.1, lam, pt_rk hx] using this
  simp [Fin.forall_fin_succ, ht, ev] at a
  --> a : x.1 ≤ ↑n * ↑R ∧ x.2 ≤ ↑n * ↑R ∧ -x.1 ≤ ↑n * ↑R ∧ -x.2 ≤ ↑n * ↑R
  simp only [mem_product, mem_Icc]; /-> ⊢ (-(↑n * ↑R) ≤ x.1 ∧ x.1 ≤ ↑n * ↑R) ∧ -(↑n * ↑R) ≤ x.2 ∧ x.2 ≤ ↑n * ↑R -/ omega

def ball (n R : ℕ) : Finset Cfg := (ball_finite n R).toFinset
lemma mem_ball {n R} : A ∈ ball n R ↔ deg A ≤ n ∧ ∀ g, word A g ≤ R := by simp [ball]

lemma ev_word (A) : ∀ᶠ R in Filter.atTop, ∀ g, word A g ≤ R := by
  filter_upwards [Filter.eventually_all.2 fun d => Filter.eventually_ge_atTop (lam A d 0)] with R h g
  --> R : ℕ;  h : ∀ (i : Dir), lam A i 0 ≤ R;  g : Gap
  exact (Nat.sub_le _ _).trans ((lam_anti (Nat.zero_le _)).trans (h _))
end
end SD
end
section

/-! The moves of the generator in the Walsh basis, and what they do to frames and words. -/
namespace SD
open Finset Problem
open scoped symmDiff
noncomputable section

/-- The point `p` looks in direction `d`; the site there is toggled, then swapped with `p`. -/
@[ext] structure Mv where
  d : Dir
  p : Site
  tog : Bool
  sw : Bool
deriving DecidableEq

abbrev Mv.t (m : Mv) : Site := m.p + ev m.d
def swp (p t : Site) (sw : Bool) (x : Site) : Site := if sw then if x = p then t else if x = t then p else x else x
def tgt (A : Cfg) (p t : Site) (tog sw : Bool) : Cfg :=
  cfg ((if tog then A.s ∆ {t} else A.s).image fun x => swp p t sw x - swp p t sw 0)
def tg (A : Cfg) (m : Mv) : Cfg := tgt A m.p m.t m.tog m.sw

def chi : ℝ := √0.24
lemma chi_pos : 0 < chi := Real.sqrt_pos.2 (by norm_num)
lemma chi_sq : chi ^ 2 = 0.24 := Real.sq_sqrt (by norm_num)

def Ok (A : Cfg) (m : Mv) : Prop := m.p ∈ A.s ∧ if m.p = 0 then m.tog ∨ m.sw else m.t ∉ A.s ∧ m.tog = false ∧ m.sw
instance (A m) : Decidable (Ok A m) := by unfold Ok; /-> ⊢ Decidable (m.p ∈ A.s ∧ if m.p = 0 then m.tog = true ∨ m.sw = true else m.t ∉ A.s ∧ m.tog = false ∧ m.sw = true) -/ infer_instance
/-- Whether the moves of the tagged particle that involve degrees above 8 are left out. By default they are not. -/
class Cut where
  top : Bool
instance (priority := low) full : Cut := ⟨false⟩
abbrev trim : Cut := ⟨true⟩
def kept [Cut] (A : Cfg) (t : Site) : ℝ := if Cut.top ∧ 8 + (if t ∈ A.s then 1 else 0) ≤ deg A then 0 else 1
@[simp] lemma kept_full {A t} : kept A t = 1 := by simp [kept, Cut.top]
def co [Cut] (A : Cfg) (m : Mv) : ℝ := if Ok A m then
  if m.p = 0 then kept A m.t * if m.tog then if m.sw then chi else -chi else if m.t ∈ A.s then -0.6 else -0.4 else -1 else 0
lemma co_def {A m} : co A m = if Ok A m then
    if m.p = 0 then if m.tog then if m.sw then chi else -chi else if m.t ∈ A.s then -0.6 else -0.4 else -1 else 0 := by rw [co, kept_full, one_mul]

def mvs (A : Cfg) : Finset Mv :=
  (univ ×ˢ A.s ×ˢ univ ×ˢ univ).image fun x : Dir × Site × Bool × Bool => ⟨x.1, x.2.1, x.2.2.1, x.2.2.2⟩
def dg [Cut] (A : Cfg) : ℝ := -∑ m ∈ mvs A, if m.tog then 0 else co A m
def Hr [Cut] (F : Cfg → ℝ) (A : Cfg) : ℝ := dg A * F A + ∑ m ∈ mvs A, co A m * F (tg A m)

def Mv.rev (m : Mv) : Mv := ⟨if m.sw then m.d + 2 else m.d, if m.p = 0 then 0 else m.t, m.tog, m.sw⟩
@[simps] def Mv.map (m : Mv) (θ : Site → Site) : Mv := { m with p := θ m.p }

variable {A B C : Cfg} {d : Dir} {x y p t t' : Site} {i j k : ℕ} {θ : Site → Site} {w : Wd} {m : Mv} {tog sw : Bool}

@[simp] lemma mem_mvs : m ∈ mvs A ↔ m.p ∈ A.s :=
  ⟨fun h => by obtain ⟨x, a, rfl⟩ := mem_image.1 h; /-> x : Dir × Site × Bool × Bool;  a : x ∈ univ ×ˢ A.s ×ˢ univ ×ˢ univ;  h : { d := x.1, p := x.2.1, tog := x.2.2.1, sw := x.2.2.2 } ∈ mvs A  ⊢ { d := x.1, p := x.2.1, tog := x.2.2.1, sw := x.2.2.2 }.p ∈ A.s -/ exact (mem_product.1 (mem_product.1 a).2).1,
    fun h => mem_image.2 ⟨(m.d, m.p, m.tog, m.sw), by simp [h], rfl⟩⟩

lemma sum_mvs (f : Mv → ℝ) : ∑ m ∈ mvs A, f m = ∑ d, ∑ p ∈ A.s, ∑ a, ∑ b, f ⟨d, p, a, b⟩ := by
  rw [mvs, sum_image fun a _ b _ h => by simpa [Prod.ext_iff] using h]
  --> ⊢ ∑ x ∈ univ ×ˢ A.s ×ˢ univ ×ˢ univ, f { d := x.1, p := x.2.1, tog := x.2.2.1, sw := x.2.2.2 } = …
  simp only [sum_product]

lemma sum_mvs' (f : Mv → ℝ) (h : ∀ m, ¬ Ok A m → f m = 0) : ∑ m ∈ mvs A, f m = ∑ d,
    (∑ p ∈ A.s.erase 0, f ⟨d, p, false, true⟩ + (f ⟨d, 0, false, true⟩ + f ⟨d, 0, true, false⟩ + f ⟨d, 0, true, true⟩)) := by
  refine (sum_mvs f).trans (sum_congr rfl fun d _ => ?_)
  --> d : Dir;  x✝ : d ∈ univ  ⊢ ∑ p ∈ A.s, ∑ a, ∑ b, f { d := d, p := p, tog := a, sw := b } = … + …
  rw [← sum_erase_add _ _ A.z]
  --> ⊢ ∑ x ∈ A.s.erase 0, ∑ a, ∑ b, f { d := d, p := x, tog := a, sw := b } + ∑ a, ∑ b, f { d := d, p := 0, tog := a, sw := b } = …
  congr 1
  --> ⊢ ∑ x ∈ A.s.erase 0, ∑ a, ∑ b, f { d := d, p := x, tog := a, sw := b } = ∑ p ∈ A.s.erase 0, f { d := d, p := p, tog := false, sw := true }
  · refine sum_congr rfl fun p hp => ?_
    --> p : Site;  hp : p ∈ A.s.erase 0
    --> ⊢ ∑ a, ∑ b, f { d := d, p := p, tog := a, sw := b } = f { d := d, p := p, tog := false, sw := true }
    have := ne_of_mem_erase hp
    --> this : p ≠ 0
    simp [h ⟨d, p, true, _⟩, h ⟨d, p, _, false⟩, Ok, this, h]
  --> ⊢ ∑ a, ∑ b, f { d := d, p := 0, tog := a, sw := b } = f { d := d, p := 0, tog := false, sw := true } + f { d := d, p := 0, tog := true, sw := false } + f { d := d, p := 0, tog := true, sw := true }
  · simp [h ⟨d, 0, false, false⟩ (by simp [Ok])]; /-> ⊢ … + f { d := d, p := 0, tog := true, sw := false } + f { d := d, p := 0, tog := false, sw := true } = f { d := d, p := 0, tog := false, sw := true } + f { d := d, p := 0, tog := true, sw := false } + f { d := d, p := 0, tog := true, sw := true } -/ ring

lemma ok_of_co [Cut] (h : co A m ≠ 0) : Ok A m := by_contra fun a => h (if_neg a)
lemma Ok.t0 (h : Ok A m) : m.t ≠ 0 := by
  have := h.2
  --> this : if m.p = 0 then m.tog = true ∨ m.sw = true else m.t ∉ A.s ∧ m.tog = false ∧ m.sw = true
  split_ifs at this with e
  --> e : m.p = 0;  this : m.tog = true ∨ m.sw = true
  · simp [Mv.t, e]
  --> e : ¬m.p = 0;  this : m.t ∉ A.s ∧ m.tog = false ∧ m.sw = true
  · exact fun e => this.1 (e ▸ A.z)
@[simp] lemma ev_ne' : 0 ≠ ev d := (ev_ne d).symm
lemma Mv.t_ne (m : Mv) : m.t ≠ m.p := by simp

lemma swp_swp : swp p t sw (swp p t sw x) = x := by unfold swp; /-> ⊢ (if sw = true then if (if sw = true then if x = p then t else if x = t then p else x else x) = p then t else if (if sw = true then if x = p then t else if x = t then p else x else x) = t then p else if sw = true then if x = p then t else if x = t then p else x else x else if sw = true then if x = p then t else if x = t then p else x else x) = x -/ grind

lemma tgt_s (h : t ≠ 0) : (tgt A p t tog sw).s =
    (if tog then A.s ∆ {t} else A.s).image fun x => swp p t sw x - swp p t sw 0 :=
  cfg_s (mem_image.2 ⟨0, by cases tog <;> simp [mem_symmDiff, h.symm], by simp⟩)

lemma mem_tgt (h : t ≠ 0) : y ∈ (tgt A p t tog sw).s ↔
    swp p t sw (y + swp p t sw 0) ∈ if tog then A.s ∆ {t} else A.s := by
  rw [tgt_s h, mem_image]
  --> ⊢ (∃ a ∈ …, swp p t sw a - swp p t sw 0 = y) ↔ swp p t sw (y + swp p t sw 0) ∈ if tog = true then A.s ∆ {t} else A.s
  exact ⟨by rintro ⟨x, a, rfl⟩; simpa [swp_swp] using a, fun a => ⟨_, a, by simp [swp_swp]⟩⟩

lemma Ok.cases {P : Mv → Prop} (h : Ok A m)
    (hop : ∀ d p, p ∈ A.s → p ≠ 0 → p + ev d ∉ A.s → p + ev d ≠ 0 → P ⟨d, p, false, true⟩)
    (stay : ∀ d, P ⟨d, 0, true, false⟩) (go : ∀ d tog, P ⟨d, 0, tog, true⟩) : P m := by
  have t := h.t0
  --> t : m.t ≠ 0
  obtain ⟨d, p, tog, sw⟩ := m
  --> d : Dir;  p : Site;  tog sw : Bool;  h : Ok A { d := d, p := p, tog := tog, sw := sw }
  --> t : { d := d, p := p, tog := tog, sw := sw }.t ≠ 0  ⊢ P { d := d, p := p, tog := tog, sw := sw }
  obtain ⟨a, b⟩ := h
  --> a : { d := d, p := p, tog := tog, sw := sw }.p ∈ A.s
  --> b : if { d := d, p := p, tog := tog, sw := sw }.p = 0 then { d := d, p := p, tog := tog, sw := sw }.tog = true ∨ { d := d, p := p, tog := tog, sw := sw }.sw = true else { d := d, p := p, tog := tog, sw := sw }.t ∉ A.s ∧ { d := d, p := p, tog := tog, sw := sw }.tog = false ∧ { d := d, p := p, tog := tog, sw := sw }.sw = true
  by_cases e : p = 0
  --> e : p = 0
  · subst e; cases sw
    --> t : { d := d, p := 0, tog := tog, sw := false }.t ≠ 0
    --> a : { d := d, p := 0, tog := tog, sw := false }.p ∈ A.s
    --> b : if { d := d, p := 0, tog := tog, sw := false }.p = 0 then { d := d, p := 0, tog := tog, sw := false }.tog = true ∨ { d := d, p := 0, tog := tog, sw := false }.sw = true else { d := d, p := 0, tog := tog, sw := false }.t ∉ A.s ∧ { d := d, p := 0, tog := tog, sw := false }.tog = false ∧ { d := d, p := 0, tog := tog, sw := false }.sw = true
    --> ⊢ P { d := d, p := 0, tog := tog, sw := false }
    · simp at b; /-> b : tog = true -/ exact b ▸ stay d
    --> t : { d := d, p := 0, tog := tog, sw := true }.t ≠ 0
    --> a : { d := d, p := 0, tog := tog, sw := true }.p ∈ A.s
    --> b : if { d := d, p := 0, tog := tog, sw := true }.p = 0 then { d := d, p := 0, tog := tog, sw := true }.tog = true ∨ { d := d, p := 0, tog := tog, sw := true }.sw = true else { d := d, p := 0, tog := tog, sw := true }.t ∉ A.s ∧ { d := d, p := 0, tog := tog, sw := true }.tog = false ∧ { d := d, p := 0, tog := tog, sw := true }.sw = true
    --> ⊢ P { d := d, p := 0, tog := tog, sw := true }
    · exact go _ _
  --> e : ¬p = 0
  · obtain ⟨b, rfl, rfl⟩ := by simpa [e] using b
    --> t : { d := d, p := p, tog := false, sw := true }.t ≠ 0
    --> a : { d := d, p := p, tog := false, sw := true }.p ∈ A.s
    --> b✝ : if { d := d, p := p, tog := false, sw := true }.p = 0 then { d := d, p := p, tog := false, sw := true }.tog = true ∨ { d := d, p := p, tog := false, sw := true }.sw = true else { d := d, p := p, tog := false, sw := true }.t ∉ A.s ∧ { d := d, p := p, tog := false, sw := true }.tog = false ∧ { d := d, p := p, tog := false, sw := true }.sw = true
    --> b : { d := d, p := p, tog := false, sw := true }.t ∉ A.s
    --> ⊢ P { d := d, p := p, tog := false, sw := true }
    exact hop d p a e b t

lemma Ok.rev (h : Ok A m) : Ok (tg A m) m.rev ∧ ((m.rev.t ∈ (tg A m).s ↔ (m.t ∈ A.s ↔ ¬ m.tog)) ∧ (m.rev.p = 0 ↔ m.p = 0)) ∧ m.rev.rev = m := by
  apply h.cases
  · intro d p a b c e
    --> d : Dir;  p : Site;  a : p ∈ A.s;  b : p ≠ 0;  c : p + ev d ∉ A.s;  e : p + ev d ≠ 0  ⊢ (long)
    simp [Ok, co, Mv.rev, tg, Mv.t, mem_tgt e, swp, a, b, c, e, b.symm, e.symm]
  · simp [Ok, Mv.rev, tg, Mv.t, mem_tgt, swp, mem_symmDiff]
  · rintro d (_ | _) <;> simp [Ok, co, Mv.rev, tg, Mv.t, mem_tgt, swp, mem_symmDiff]

lemma Ok.tg_rev (h : Ok A m) : tg (tg A m) m.rev = A := by
  ext y
  --> y : Site  ⊢ y ∈ (tg (tg A m) m.rev).s ↔ y ∈ A.s
  rw [tg, mem_tgt h.rev.1.t0]
  --> ⊢ (swp m.rev.p m.rev.t m.rev.sw (y + swp m.rev.p m.rev.t m.rev.sw 0) ∈ if m.rev.tog = true then (tg A m).s ∆ {m.rev.t} else (tg A m).s) ↔ y ∈ A.s
  apply h.cases
  · intro d p a b c e
    --> d : Dir;  p : Site;  a : p ∈ A.s;  b : p ≠ 0;  c : p + ev d ∉ A.s;  e : p + ev d ≠ 0  ⊢ (long)
    simp [Mv.rev, tg, Mv.t, mem_tgt e, swp, b, b.symm, e.symm]; /-> ⊢ (if ¬y = p + ev d → (if y = p then p + ev d else y) = p then p + ev d else if (if y = p + ev d then p else if y = p then p + ev d else y) = p + ev d then p else if y = p + ev d then p else if y = p then p + ev d else y) ∈ A.s ↔ y ∈ A.s -/ grind
  · simp [Mv.rev, tg, Mv.t, mem_tgt, swp, mem_symmDiff]; /-> ⊢ ∀ (d : Dir), (y ∈ A.s ∧ ¬y = ev d ∨ y = ev d ∧ y ∉ A.s) ∧ ¬y = ev d ∨ y = ev d ∧ (y ∈ A.s → y = ev d) ∧ (y = ev d → y ∈ A.s) ↔ y ∈ A.s -/ grind
  · intro d tog
    --> d : Dir;  tog : Bool  ⊢ (long)
    have e : swp 0 (ev d) true (swp 0 (-ev d) true (y + swp 0 (-ev d) true 0) + swp 0 (ev d) true 0) = y := by
      simp [swp]; /-> ⊢ (if (if y + -ev d = 0 then -ev d else if y = 0 then 0 else y + -ev d) + ev d = 0 then ev d else if (if y + -ev d = 0 then -ev d else if y = 0 then 0 else y + -ev d) = 0 then 0 else (if y + -ev d = 0 then -ev d else if y = 0 then 0 else y + -ev d) + ev d) = y -/ split_ifs <;> simp_all [add_neg_eq_zero]
    have e' : swp 0 (-ev d) true (y + swp 0 (-ev d) true 0) = -ev d ↔ y = ev d := by
      simp [swp]; /-> ⊢ ¬y + -ev d = 0 → (if y = 0 then 0 else y + -ev d) = -ev d ↔ y = ev d -/ split_ifs <;> simp_all [add_neg_eq_zero]
    cases tog <;> simp [Mv.rev, tg, Mv.t, mem_tgt, mem_symmDiff, e, e']; /-> ⊢ (y ∈ A.s ∧ ¬y = ev d ∨ y = ev d ∧ y ∉ A.s) ∧ ¬y = ev d ∨ y = ev d ∧ (y ∈ A.s → y = ev d) ∧ (y = ev d → y ∈ A.s) ↔ y ∈ A.s -/ tauto

lemma Ok.cnt (h : Ok A m) (d : Dir) (s : ℤ) : let I := fun x => if s + ht d (swp m.p m.t m.sw 0) < ht d x then 1 else 0
    cnt (tg A m) d s + I m.p + (if m.t ∈ A.s then I m.t else 0) = cnt A d (s + ht d (swp m.p m.t m.sw 0)) +
      I (if m.sw then m.t else m.p) + if m.t ∈ A.s ↔ m.tog then 0 else I (if m.sw then m.p else m.t) := by
  intro I
  --> I : Site → ℕ
  --> ⊢ (SD.cnt (tg A m) d s + I m.p + if m.t ∈ A.s then I m.t else 0) = SD.cnt A d (s + ht d (swp m.p m.t m.sw 0)) + I (if m.sw = true then m.t else m.p) + if m.t ∈ A.s ↔ m.tog = true then 0 else I (if m.sw = true then m.p else m.t)
  have n := m.t_ne
  --> n : m.t ≠ m.p
  have k (S : Finset Site) (f : Site → ℕ) (hp : m.p ∈ S) :
      ∑ x ∈ S, f x = ∑ x ∈ (S.erase m.p).erase m.t, f x + (if m.t ∈ S then f m.t else 0) + f m.p := by
    rw [← sum_erase_add _ _ hp]; split_ifs with e
    --> e : m.t ∈ S  ⊢ ∑ x ∈ S.erase m.p, f x + f m.p = ∑ x ∈ (S.erase m.p).erase m.t, f x + f m.t + f m.p
    · rw [sum_erase_add (S.erase _) _ (mem_erase.2 ⟨n, e⟩)]
    --> e : m.t ∉ S  ⊢ ∑ x ∈ S.erase m.p, f x + f m.p = ∑ x ∈ (S.erase m.p).erase m.t, f x + 0 + f m.p
    · rw [erase_eq_of_notMem (a := m.t) (by simp [e]), add_zero]
  rw [SD.cnt, SD.cnt, tg, tgt_s h.t0, card_filter, card_filter, sum_image fun x _ y _ e => by
    --> x : Site;  x✝¹ : x ∈ ↑(if m.tog = true then A.s ∆ {m.t} else A.s);  y : Site
    --> x✝ : y ∈ ↑(if m.tog = true then A.s ∆ {m.t} else A.s)
    --> e : swp m.p m.t m.sw x - swp m.p m.t m.sw 0 = swp m.p m.t m.sw y - swp m.p m.t m.sw 0  ⊢ x = y
    simpa [swp_swp] using congrArg (swp m.p m.t m.sw) (sub_left_inj.1 e)]
  --> ⊢ ((∑ x ∈ if m.tog = true then A.s ∆ {m.t} else A.s, if s < ht d (swp m.p m.t m.sw x - swp m.p m.t m.sw 0) then 1 else 0) + I m.p + if m.t ∈ A.s then I m.t else 0) = (∑ i ∈ A.s, if s + ht d (swp m.p m.t m.sw 0) < ht d i then 1 else 0) + … + …
  have hp := h.1
  --> hp : m.p ∈ A.s
  simp only [ht_sub, lt_sub_iff_add_lt]
  --> ⊢ ((∑ x ∈ …, if s + ht d (swp m.p m.t m.sw 0) < ht d (swp m.p m.t m.sw x) then 1 else 0) + I m.p + if m.t ∈ A.s then I m.t else 0) = …
  change ∑ x ∈ _, I (swp m.p m.t m.sw x) + _ + _ = ∑ x ∈ _, I x + _ + _
  --> ⊢ (∑ x ∈ …, I (swp m.p m.t m.sw x) + I m.p + if m.t ∈ A.s then I m.t else 0) = ∑ x ∈ A.s, I x + … + …
  clear_value I
  generalize m.t = t at *
  --> t : Site;  n : t ≠ m.p
  --> k : ∀ (S : Finset Site) (f : Site → ℕ), m.p ∈ S → ∑ x ∈ S, f x = (∑ x ∈ (S.erase m.p).erase t, f x + if t ∈ S then f t else 0) + f m.p
  --> ⊢ (∑ x ∈ if m.tog = true then A.s ∆ {t} else A.s, I (swp m.p t m.sw x) + I m.p + if t ∈ A.s then I t else 0) = ∑ x ∈ A.s, I x + I (if m.sw = true then t else m.p) + if t ∈ A.s ↔ m.tog = true then 0 else I (if m.sw = true then m.p else t)
  rw [k A.s _ hp, k _ _ (by split_ifs <;> simp [mem_symmDiff, hp, n.symm]),
    sum_congr (s₂ := (A.s.erase m.p).erase t) (g := fun x => I x) (by ext; split_ifs <;> simp [mem_symmDiff]; /-> h✝ : m.tog = true  ⊢ ¬a✝ = t → ¬a✝ = m.p → (a✝ ∈ A.s ∧ ¬a✝ = t ∨ a✝ = t ∧ a✝ ∉ A.s ↔ a✝ ∈ A.s) -/ tauto)
      (by simp +contextual [swp, -Prod.forall])]
  --> ⊢ ((∑ x ∈ (A.s.erase m.p).erase t, I x + if t ∈ … then I (swp m.p t m.sw t) else 0) + I (swp m.p t m.sw m.p) + I m.p + if t ∈ A.s then I t else 0) = (∑ x ∈ (A.s.erase m.p).erase t, I x + if t ∈ A.s then I t else 0) + I m.p + I (if m.sw = true then t else m.p) + …
  cases m.tog <;> cases m.sw <;> by_cases e : t ∈ A.s <;> simp [swp, mem_symmDiff, n, e] <;> omega

lemma Ok.deg (h : Ok A m) : deg (tg A m) + (if m.t ∈ A.s then 1 else 0) = deg A + if m.t ∈ A.s ↔ m.tog then 0 else 1 := by
  have a := card_s (tg A m)
  --> a : #(tg A m).s = SD.deg (tg A m) + 1
  have b := card_s A
  --> b : #A.s = SD.deg A + 1
  nth_rw 1 [tg, tgt_s h.t0, card_image_of_injective _ fun x y e => by
    --> a : #(image (fun x => swp m.p m.t m.sw x - swp m.p m.t m.sw 0) (if m.tog = true then A.s ∆ {m.t} else A.s)) = SD.deg (tg A m) + 1
    --> x y : Site;  e : swp m.p m.t m.sw x - swp m.p m.t m.sw 0 = swp m.p m.t m.sw y - swp m.p m.t m.sw 0
    --> ⊢ x = y
    simpa [swp_swp] using congrArg (swp m.p m.t m.sw) (sub_left_inj.1 e)] at a
  --> a : #(if m.tog = true then A.s ∆ {m.t} else A.s) = SD.deg (tg A m) + 1
  generalize m.t = t at *
  --> t : Site;  a : #(if m.tog = true then A.s ∆ {t} else A.s) = SD.deg (tg A m) + 1
  --> ⊢ (SD.deg (tg A m) + if t ∈ A.s then 1 else 0) = SD.deg A + if t ∈ A.s ↔ m.tog = true then 0 else 1
  have : A.s ∆ {t} = if t ∈ A.s then A.s.erase t else insert t A.s := by
    ext; /-> ⊢ a✝ ∈ A.s ∆ {t} ↔ a✝ ∈ if t ∈ A.s then A.s.erase t else insert t A.s -/ split_ifs <;> simp [mem_symmDiff] <;> grind
  grind

lemma cnt_opp (A d t) : cnt A d t + cnt A (d + 2) (-t - 1) = deg A + 1 := by
  rw [← card_s, ← card_filter_add_card_filter_not (s := A.s) (t < ht d ·)]
  --> ⊢ cnt A d t + cnt A (d + 2) (-t - 1) = #({x ∈ A.s | t < ht d x}) + #({a ∈ A.s | ¬t < ht d a})
  unfold cnt; congr 3; ext; /-> x✝ : Site  ⊢ -t - 1 < ht (d + 2) x✝ ↔ ¬t < ht d x✝ -/ simp

def dec (A : Cfg) (m : Mv) : Gap :=
  if 0 ≤ ht m.d m.p then (m.d, cnt A m.d (ht m.d m.p)) else (m.d + 2, cnt A (m.d + 2) (-ht m.d m.p - 1))
def inc (A : Cfg) (m : Mv) : Gap := dec (tg A m) m.rev

lemma Ok.inc (h : Ok A m) : inc A m = let c := (dec A m).2; let oc := if m.t ∈ A.s ↔ m.tog then 0 else 1
    if m.p = 0 then if m.sw then (m.d + 2, SD.deg A + oc - c) else (m.d, c + oc - if m.t ∈ A.s then 1 else 0)
    else if 0 ≤ ht m.d m.p then (m.d, c + 1) else (m.d + 2, c - 1) := by
  have a := h.cnt
  --> a : ∀ (d : Dir) (s : ℤ), have I := fun x => if s + ht d (swp m.p m.t m.sw 0) < ht d x then 1 else 0; (SD.cnt (tg A m) d s + I m.p + if m.t ∈ A.s then I m.t else 0) = SD.cnt A d (s + ht d (swp m.p m.t m.sw 0)) + I (if m.sw = true then m.t else m.p) + if m.t ∈ A.s ↔ m.tog = true then 0 else I (if m.sw = true then m.p else m.t)
  revert a
  --> ⊢ (∀ (d : Dir) (s : ℤ), have I := fun x => if s + ht d (swp m.p m.t m.sw 0) < ht d x then 1 else 0; (SD.cnt (tg A m) d s + I m.p + if m.t ∈ A.s then I m.t else 0) = SD.cnt A d (s + ht d (swp m.p m.t m.sw 0)) + I (if m.sw = true then m.t else m.p) + if m.t ∈ A.s ↔ m.tog = true then 0 else I (if m.sw = true then m.p else m.t)) → …
  apply h.cases
  · intro d p _ b c e a
    --> d : Dir;  p : Site;  a✝ : p ∈ A.s;  b : p ≠ 0;  c : p + ev d ∉ A.s;  e : p + ev d ≠ 0  ⊢ (long)
    have a1 := a d (ht d p)
    have a2 := a (d + 2) (-ht d p - 1)
    simp [SD.inc, dec, Mv.rev, Mv.t, swp, b, c, b.symm, e.symm] at a1 a2 ⊢
    --> a1 : SD.cnt (tg A { d := d, p := p, tog := false, sw := true }) d (ht d p) = SD.cnt A d (ht d p) + 1
    --> a2 : SD.cnt (tg A { d := d, p := p, tog := false, sw := true }) (d + 2) (-ht d p - 1) + 1 = SD.cnt A (d + 2) (-ht d p - 1)
    --> ⊢ (long)
    grind
  · intro d a
    --> d : Dir  ⊢ (long)
    have a := a d 0
    simp [SD.inc, dec, Mv.rev, Mv.t, swp] at a ⊢; /-> a : (SD.cnt (tg A { d := d, p := 0, tog := true, sw := false }) d 0 + if ev d ∈ A.s then 1 else 0) = SD.cnt A d 0 + if ev d ∈ A.s then 0 else 1  ⊢ SD.cnt (tg A { d := d, p := 0, tog := true, sw := false }) d 0 = (SD.cnt A d 0 + if ev d ∈ A.s then 0 else 1) - if ev d ∈ A.s then 1 else 0 -/ omega
  · intro d tog a
    --> d : Dir;  tog : Bool  ⊢ (long)
    have a := a (d + 2) 0
    have b := cnt_opp A d 0
    --> b : SD.cnt A d 0 + SD.cnt A (d + 2) (-0 - 1) = SD.deg A + 1  ⊢ (long)
    simp [SD.inc, dec, Mv.rev, Mv.t, swp] at a b ⊢; /-> a : SD.cnt (tg A { d := d, p := 0, tog := tog, sw := true }) (d + 2) 0 + 1 = SD.cnt A (d + 2) (-1) + if ev d ∈ A.s ↔ tog = true then 0 else 1;  b : SD.cnt A d 0 + SD.cnt A (d + 2) (-1) = SD.deg A + 1  ⊢ SD.cnt (tg A { d := d, p := 0, tog := tog, sw := true }) (d + 2) 0 = (SD.deg A + if ev d ∈ A.s ↔ tog = true then 0 else 1) - SD.cnt A d 0 -/ omega

lemma word_cnt {T} (h : lam A d 0 ≤ T) : word A (d, k + 1) = ∑ t ∈ range T, if cnt A d t = k + 1 then 1 else 0 := by
  rw [← card_filter, word, ← Nat.card_Ico]
  --> ⊢ #(Ico (lam A (d, k + 1).1 (d, k + 1).2) (lam A (d, k + 1).1 ((d, k + 1).2 - 1))) = #({i ∈ range T | cnt A d ↑i = k + 1})
  congr 1; ext t
  --> t : ℕ  ⊢ t ∈ Ico (lam A (d, k + 1).1 (d, k + 1).2) … ↔ t ∈ {i ∈ range T | cnt A d ↑i = k + 1}
  have := @lt_lam A d k t
  --> this : t < lam A d k ↔ k < cnt A d ↑t
  have := @lt_lam A d (k + 1) t
  --> this : t < lam A d (k + 1) ↔ k + 1 < cnt A d ↑t
  have := @lam_anti A d 0 k
  --> this : 0 ≤ k → lam A d k ≤ lam A d 0
  simp; /-> ⊢ lam A d (k + 1) ≤ t ∧ t < lam A d k ↔ t < T ∧ cnt A d ↑t = k + 1 -/ omega

lemma word_off (s : ℕ) (h : ∀ t : ℕ, t ≠ s → cnt B d t = cnt A d t) :
    word B (d, k + 1) + (if cnt A d s = k + 1 then 1 else 0) = word A (d, k + 1) + if cnt B d s = k + 1 then 1 else 0 := by
  let T := lam A d 0 + lam B d 0 + s + 1
  have : s ∈ range T := mem_range.2 (by omega)
  rw [word_cnt (T := T) (by omega), word_cnt (T := T) (by omega), ← sum_erase_add _ _ this,
    ← sum_erase_add _ _ this, sum_congr rfl fun t a => by rw [h t (ne_of_mem_erase a)]]
  --> ⊢ (((∑ t ∈ (range T).erase s, if cnt A d ↑t = k + 1 then 1 else 0) + if cnt B d ↑s = k + 1 then 1 else 0) + if cnt A d ↑s = k + 1 then 1 else 0) = ((∑ x ∈ (range T).erase s, if cnt A d ↑x = k + 1 then 1 else 0) + if cnt A d ↑s = k + 1 then 1 else 0) + if cnt B d ↑s = k + 1 then 1 else 0
  omega

lemma word_same {d'} (h : ∀ t : ℕ, cnt B d' t = cnt A d t) : word B (d', k) = word A (d, k) := by
  have this (i) : lam B d' i = lam A d i := eq_of_forall_lt_iff fun t => by simp only [lt_lam, h]
  simp [word, this]

lemma word_shift (h : ∀ t : ℕ, cnt B d (t + 1) = cnt A d t) :
    word B (d, k + 1) = word A (d, k + 1) + if cnt B d 0 = k + 1 then 1 else 0 := by
  rw [word_cnt (T := lam A d 0 + lam B d 0 + 1) (by omega), word_cnt (T := lam A d 0 + lam B d 0) (by omega), sum_range_succ']
  --> ⊢ ((∑ k_1 ∈ range (lam A d 0 + lam B d 0), if cnt B d ↑(k_1 + 1) = k + 1 then 1 else 0) + if cnt B d ↑0 = k + 1 then 1 else 0) = (∑ t ∈ range (lam A d 0 + lam B d 0), if cnt A d ↑t = k + 1 then 1 else 0) + if cnt B d 0 = k + 1 then 1 else 0
  push_cast; /-> ⊢ ((∑ x ∈ range (lam A d 0 + lam B d 0), if cnt B d (↑x + 1) = k + 1 then 1 else 0) + if cnt B d 0 = k + 1 then 1 else 0) = … -/ simp only [h]

lemma dir_cases : ∀ d' d : Dir, d' = d ∨ d' = d + 2 ∨ d ≠ d' ∧ d + 2 ≠ d' ∧ ht d' (ev d) = 0 := by decide

lemma Ok.word (h : Ok A m) (g : Gap) (hg : g.2 ≠ 0) :
    word (tg A m) g + (if dec A m = g then 1 else 0) = word A g + if SD.inc A m = g then 1 else 0 := by
  obtain ⟨d', _ | k⟩ := g
  --> d' : Dir;  hg : (d', 0).2 ≠ 0
  --> ⊢ (SD.word (tg A m) (d', 0) + if dec A m = (d', 0) then 1 else 0) = SD.word A (d', 0) + if SD.inc A m = (d', 0) then 1 else 0
  · simp at hg
  --> d' : Dir;  k : ℕ;  hg : (d', k + 1).2 ≠ 0
  --> ⊢ (SD.word (tg A m) (d', k + 1) + if dec A m = (d', k + 1) then 1 else 0) = SD.word A (d', k + 1) + if SD.inc A m = (d', k + 1) then 1 else 0
  have a := h.cnt d'
  --> a : ∀ (s : ℤ), have I := fun x => if s + ht d' (swp m.p m.t m.sw 0) < ht d' x then 1 else 0; (SD.cnt (tg A m) d' s + I m.p + if m.t ∈ A.s then I m.t else 0) = SD.cnt A d' (s + ht d' (swp m.p m.t m.sw 0)) + I (if m.sw = true then m.t else m.p) + if m.t ∈ A.s ↔ m.tog = true then 0 else I (if m.sw = true then m.p else m.t)
  unfold SD.inc
  --> ⊢ … = SD.word A (d', k + 1) + if dec (tg A m) m.rev = (d', k + 1) then 1 else 0
  generalize tg A m = B at *
  --> B : Cfg;  a : ∀ (s : ℤ), have I := …; (SD.cnt B d' s + I m.p + if m.t ∈ A.s then I m.t else 0) = …
  --> ⊢ (SD.word B (d', k + 1) + …) = SD.word A (d', k + 1) + if dec B m.rev = (d', k + 1) then 1 else 0
  revert a
  --> ⊢ (∀ (s : ℤ), have I := fun x => if s + ht d' (swp m.p m.t m.sw 0) < ht d' x then 1 else 0; (SD.cnt B d' s + I m.p + if m.t ∈ A.s then I m.t else 0) = SD.cnt A d' (s + ht d' (swp m.p m.t m.sw 0)) + I (if m.sw = true then m.t else m.p) + if m.t ∈ A.s ↔ m.tog = true then 0 else I (if m.sw = true then m.p else m.t)) → …
  apply h.cases
  · intro d p _ b c e a
    --> d : Dir;  p : Site;  a✝ : p ∈ A.s;  b : p ≠ 0;  c : p + ev d ∉ A.s;  e : p + ev d ≠ 0
    --> ⊢ (SD.word B (d', k + 1) + if dec A { d := d, p := p, tog := false, sw := true } = (d', k + 1) then 1 else 0) = SD.word A (d', k + 1) + if dec B { d := d, p := p, tog := false, sw := true }.rev = (d', k + 1) then 1 else 0
    simp [dec, Mv.rev, Mv.t, swp, b, c, b.symm, e.symm] at a ⊢
    --> a : ∀ (s : ℤ), (SD.cnt B d' s + if s < ht d' p then 1 else 0) = SD.cnt A d' s + if s < ht d' p + ht d' (ev d) then 1 else 0
    --> ⊢ (SD.word B (d', k + 1) + if (if 0 ≤ ht d p then (d, SD.cnt A d (ht d p)) else (d + 2, SD.cnt A (d + 2) (-ht d p - 1))) = (d', k + 1) then 1 else 0) = SD.word A (d', k + 1) + if (if 1 ≤ -ht d p then (d + 2, SD.cnt B (d + 2) (-ht d p + -1)) else (d, SD.cnt B d (ht d p))) = (d', k + 1) then 1 else 0
    rcases dir_cases d' d with rfl | rfl | e
    --> c : p + ev d' ∉ A.s;  e : p + ev d' ≠ 0
    --> a : ∀ (s : ℤ), … = SD.cnt A d' s + if s < ht d' p + ht d' (ev d') then 1 else 0
    --> ⊢ (SD.word B (d', k + 1) + if (if 0 ≤ ht d' p then (d', SD.cnt A d' (ht d' p)) else (d' + 2, SD.cnt A (d' + 2) (-ht d' p - 1))) = (d', k + 1) then 1 else 0) = SD.word A (d', k + 1) + if (if 1 ≤ -ht d' p then (d' + 2, SD.cnt B (d' + 2) (-ht d' p + -1)) else (d', SD.cnt B d' (ht d' p))) = (d', k + 1) then 1 else 0
    · rcases le_or_gt 0 (ht d' p) with s | s
      --> s : 0 ≤ ht d' p
      · obtain ⟨s, hs⟩ := Int.eq_ofNat_of_zero_le s
        --> s : ℕ;  hs : ht d' p = ↑s
        have := @word_off A B d' k s fun t _ => by have := a t; simp at this; /-> t : ℕ;  x✝ : t ≠ s;  this : (SD.cnt B d' ↑t + if ↑t < ht d' p then 1 else 0) = SD.cnt A d' ↑t + if ↑t ≤ ht d' p then 1 else 0  ⊢ SD.cnt B d' ↑t = SD.cnt A d' ↑t -/ grind
        --> this : (SD.word B (d', k + 1) + if SD.cnt A d' ↑s = k + 1 then 1 else 0) = SD.word A (d', k + 1) + if SD.cnt B d' ↑s = k + 1 then 1 else 0
        simpa [hs, show ¬ 1 ≤ -(s : ℤ) by omega] using this
      --> s : ht d' p < 0
      · have := @word_same A B d' (k + 1) d' fun t => by have := a t; simp at this; /-> t : ℕ;  this : (SD.cnt B d' ↑t + if ↑t < ht d' p then 1 else 0) = SD.cnt A d' ↑t + if ↑t ≤ ht d' p then 1 else 0  ⊢ SD.cnt B d' ↑t = SD.cnt A d' ↑t -/ grind
        --> this : SD.word B (d', k + 1) = SD.word A (d', k + 1)
        simpa [s.not_ge, show 1 ≤ -ht d' p by omega] using this
    --> hg : (d + 2, k + 1).2 ≠ 0
    --> a : ∀ (s : ℤ), (SD.cnt B (d + 2) s + if s < ht (d + 2) p then 1 else 0) = SD.cnt A (d + 2) s + if s < ht (d + 2) p + ht (d + 2) (ev d) then 1 else 0
    --> ⊢ (SD.word B (d + 2, k + 1) + if … = (d + 2, k + 1) then 1 else 0) = SD.word A (d + 2, k + 1) + if … = (d + 2, k + 1) then 1 else 0
    · rcases le_or_gt 0 (ht d p) with s | s
      --> s : 0 ≤ ht d p
      · have := @word_same A B (d + 2) (k + 1) (d + 2) fun t => by have := a t; simp at this; /-> t : ℕ;  this : (SD.cnt B (d + 2) ↑t + if ↑t < -ht d p then 1 else 0) = SD.cnt A (d + 2) ↑t + if ↑t + 1 < -ht d p then 1 else 0  ⊢ SD.cnt B (d + 2) ↑t = SD.cnt A (d + 2) ↑t -/ grind
        --> this : SD.word B (d + 2, k + 1) = SD.word A (d + 2, k + 1)
        simpa [s, show ¬ 1 ≤ -ht d p by omega] using this
      --> s : ht d p < 0
      · obtain ⟨u, hs⟩ := Int.eq_ofNat_of_zero_le (a := -ht d p - 1) (by omega)
        --> u : ℕ;  hs : -ht d p - 1 = ↑u
        have := @word_off A B (d + 2) k u fun t _ => by have := a t; simp at this; /-> t : ℕ;  x✝ : t ≠ u;  this : (SD.cnt B (d + 2) ↑t + if ↑t < -ht d p then 1 else 0) = SD.cnt A (d + 2) ↑t + if ↑t + 1 < -ht d p then 1 else 0  ⊢ SD.cnt B (d + 2) ↑t = SD.cnt A (d + 2) ↑t -/ grind
        --> this : (SD.word B (d + 2, k + 1) + if SD.cnt A (d + 2) ↑u = k + 1 then 1 else 0) = SD.word A (d + 2, k + 1) + if SD.cnt B (d + 2) ↑u = k + 1 then 1 else 0
        simpa [hs, s.not_ge, show 1 ≤ -ht d p by omega, show -ht d p + -1 = u by omega] using this
    --> e : d ≠ d' ∧ d + 2 ≠ d' ∧ ht d' (ev d) = 0
    · have := @word_same A B d' (k + 1) d' fun t => by simpa [e] using a t
      --> this : SD.word B (d', k + 1) = SD.word A (d', k + 1)
      grind
  · intro d a
    --> d : Dir
    --> ⊢ (SD.word B (d', k + 1) + if dec A { d := d, p := 0, tog := true, sw := false } = (d', k + 1) then 1 else 0) = SD.word A (d', k + 1) + if dec B { d := d, p := 0, tog := true, sw := false }.rev = (d', k + 1) then 1 else 0
    simp [dec, Mv.rev, Mv.t, swp] at a ⊢
    --> a : ∀ (s : ℤ), ((SD.cnt B d' s + if s < 0 then 1 else 0) + if ev d ∈ A.s then if s < ht d' (ev d) then 1 else 0 else 0) = (SD.cnt A d' s + if s < 0 then 1 else 0) + if ev d ∈ A.s then 0 else if s < ht d' (ev d) then 1 else 0
    --> ⊢ (SD.word B (d', k + 1) + if d = d' ∧ SD.cnt A d 0 = k + 1 then 1 else 0) = SD.word A (d', k + 1) + if d = d' ∧ SD.cnt B d 0 = k + 1 then 1 else 0
    by_cases e : d = d'
    --> e : d = d'
    · subst e
      --> hg : (d, k + 1).2 ≠ 0
      --> a : ∀ (s : ℤ), ((SD.cnt B d s + if s < 0 then 1 else 0) + if ev d ∈ A.s then if s < ht d (ev d) then 1 else 0 else 0) = (SD.cnt A d s + if s < 0 then 1 else 0) + if ev d ∈ A.s then 0 else if s < ht d (ev d) then 1 else 0
      --> ⊢ (SD.word B (d, k + 1) + if d = d ∧ SD.cnt A d 0 = k + 1 then 1 else 0) = SD.word A (d, k + 1) + if d = d ∧ SD.cnt B d 0 = k + 1 then 1 else 0
      simpa using @word_off A B d k 0 fun t _ => by have := a t; simp at this; /-> t : ℕ;  x✝ : t ≠ 0;  this : ((SD.cnt B d ↑t + if ↑t < 0 then 1 else 0) + if ev d ∈ A.s then if t = 0 then 1 else 0 else 0) = (SD.cnt A d ↑t + if ↑t < 0 then 1 else 0) + if ev d ∈ A.s then 0 else if t = 0 then 1 else 0  ⊢ SD.cnt B d ↑t = SD.cnt A d ↑t -/ grind
    --> e : ¬d = d'
    · have : ht d' (ev d) ≤ 0 := by clear a hg; revert d d'; /-> ⊢ ∀ (d' d : Dir), ¬d = d' → ht d' (ev d) ≤ 0 -/ decide
      simpa [e] using @word_same A B d' (k + 1) d' fun t => by have := a t; /-> t : ℕ;  this : ((SD.cnt B d' ↑t + if ↑t < 0 then 1 else 0) + if ev d ∈ A.s then if ↑t < ht d' (ev d) then 1 else 0 else 0) = (SD.cnt A d' ↑t + if ↑t < 0 then 1 else 0) + if ev d ∈ A.s then 0 else if ↑t < ht d' (ev d) then 1 else 0  ⊢ SD.cnt B d' ↑t = SD.cnt A d' ↑t -/ grind
  · intro d tog a
    --> d : Dir;  tog : Bool
    --> ⊢ (SD.word B (d', k + 1) + if dec A { d := d, p := 0, tog := tog, sw := true } = (d', k + 1) then 1 else 0) = SD.word A (d', k + 1) + if dec B { d := d, p := 0, tog := tog, sw := true }.rev = (d', k + 1) then 1 else 0
    simp [dec, Mv.rev, Mv.t, swp] at a ⊢
    --> a : ∀ (s : ℤ), ((SD.cnt B d' s + if s + ht d' (ev d) < 0 then 1 else 0) + if ev d ∈ A.s then if s < 0 then 1 else 0 else 0) = (SD.cnt A d' (s + ht d' (ev d)) + if s < 0 then 1 else 0) + if ev d ∈ A.s ↔ tog = true then 0 else if s + ht d' (ev d) < 0 then 1 else 0
    --> ⊢ (SD.word B (d', k + 1) + if d = d' ∧ SD.cnt A d 0 = k + 1 then 1 else 0) = SD.word A (d', k + 1) + if d + 2 = d' ∧ SD.cnt B (d + 2) 0 = k + 1 then 1 else 0
    rcases dir_cases d' d with rfl | rfl | e
    --> a : ∀ (s : ℤ), ((SD.cnt B d' s + if s + ht d' (ev d') < 0 then 1 else 0) + if ev d' ∈ A.s then if s < 0 then 1 else 0 else 0) = (SD.cnt A d' (s + ht d' (ev d')) + if s < 0 then 1 else 0) + if ev d' ∈ A.s ↔ tog = true then 0 else if s + ht d' (ev d') < 0 then 1 else 0
    --> ⊢ (SD.word B (d', k + 1) + if d' = d' ∧ SD.cnt A d' 0 = k + 1 then 1 else 0) = SD.word A (d', k + 1) + if d' + 2 = d' ∧ SD.cnt B (d' + 2) 0 = k + 1 then 1 else 0
    · simpa using (@word_shift B A d' k fun t => by have := a t; simp at this; grind).symm
    --> hg : (d + 2, k + 1).2 ≠ 0
    --> a : ∀ (s : ℤ), ((SD.cnt B (d + 2) s + if s + ht (d + 2) (ev d) < 0 then 1 else 0) + …) = (SD.cnt A (d + 2) (s + ht (d + 2) (ev d)) + if s < 0 then 1 else 0) + if ev d ∈ A.s ↔ tog = true then 0 else if s + ht (d + 2) (ev d) < 0 then 1 else 0
    --> ⊢ (SD.word B (d + 2, k + 1) + if d = d + 2 ∧ SD.cnt A d 0 = k + 1 then 1 else 0) = SD.word A (d + 2, k + 1) + if d + 2 = d + 2 ∧ SD.cnt B (d + 2) 0 = k + 1 then 1 else 0
    · simpa using @word_shift A B (d + 2) k fun t => by have := a (t + 1); simp at this; /-> t : ℕ;  this : ((SD.cnt B (d + 2) (↑t + 1) + if ↑t < 0 then 1 else 0) + if ev d ∈ A.s then if ↑t + 1 < 0 then 1 else 0 else 0) = (SD.cnt A (d + 2) ↑t + if ↑t + 1 < 0 then 1 else 0) + if ev d ∈ A.s ↔ tog = true then 0 else if ↑t < 0 then 1 else 0  ⊢ SD.cnt B (d + 2) (↑t + 1) = SD.cnt A (d + 2) ↑t -/ grind
    --> e : d ≠ d' ∧ d + 2 ≠ d' ∧ ht d' (ev d) = 0
    · simpa [e] using @word_same A B d' (k + 1) d' fun t => by have := a t; simp [e] at this; /-> t : ℕ;  this : ((SD.cnt B d' ↑t + if ↑t < 0 then 1 else 0) + if ev d ∈ A.s then if ↑t < 0 then 1 else 0 else 0) = (SD.cnt A d' ↑t + if ↑t < 0 then 1 else 0) + if ev d ∈ A.s ↔ tog = true then 0 else if ↑t < 0 then 1 else 0  ⊢ SD.cnt B d' ↑t = SD.cnt A d' ↑t -/ grind

/-- The gap `dec` is the distance to the next occupied line. -/
lemma dec_spec (hp : m.p ∈ A.s) : ((dec A m).2 = 0 ∧ ∀ q ∈ A.s, ht m.d q ≤ ht m.d m.p) ∨
    word A (dec A m) ≠ 0 ∧ ∃ r ∈ A.s, ht m.d r = ht m.d m.p + word A (dec A m) ∧
      ∀ q ∈ A.s, ht m.d m.p < ht m.d q → ht m.d r ≤ ht m.d q := by
  obtain ⟨d, p, _, _⟩ := m
  --> d : Dir;  p : Site;  tog✝ sw✝ : Bool;  hp : { d := d, p := p, tog := tog✝, sw := sw✝ }.p ∈ A.s
  --> ⊢ (long)
  have key (d) (t c : ℕ) (h : cnt A d t = c + 1) : ∃ r ∈ A.s, ∃ r' ∈ A.s, t < ht d r ∧ ht d r' ≤ t ∧
      ht d r = ht d r' + word A (d, c + 1) ∧ ∀ q ∈ A.s, ht d r ≤ ht d q ∨ ht d q ≤ ht d r' := by
    have := @lt_lam A d c t
    --> this : t < lam A d c ↔ c < cnt A d ↑t
    have := @lt_lam A d (c + 1) t
    --> this : t < lam A d (c + 1) ↔ c + 1 < cnt A d ↑t
    have := @cnt_le_rk A d t
    --> this : 0 ≤ ↑t → cnt A d ↑t ≤ rk A d 0
    have := @lam_eq A d c
    --> this : c ≤ rk A d 0 → ↑(lam A d c) = ht d (pt A d c)
    have := @lam_eq A d (c + 1)
    --> this : c + 1 ≤ rk A d 0 → ↑(lam A d (c + 1)) = ht d (pt A d (c + 1))
    refine ⟨pt A d c, pt_mem, pt A d (c + 1), pt_mem, by omega, by omega, by simp [word]; omega, fun q hq => ?_⟩
    --> q : Site;  hq : q ∈ A.s  ⊢ ht d (pt A d c) ≤ ht d q ∨ ht d q ≤ ht d (pt A d (c + 1))
    have := @lam_anti A d (rk A d q) c
    --> this : rk A d q ≤ c → lam A d c ≤ lam A d (rk A d q)
    have := @lam_anti A d (c + 1) (rk A d q)
    --> this : c + 1 ≤ rk A d q → lam A d (rk A d q) ≤ lam A d (c + 1)
    have : lam A d (rk A d q) = (ht d q).toNat := by rw [lam, pt_rk hq]
    omega
  simp only [dec] at hp ⊢
  --> hp : p ∈ A.s
  --> ⊢ ((if 0 ≤ ht d p then (d, cnt A d (ht d p)) else (d + 2, cnt A (d + 2) (-ht d p - 1))).2 = 0 ∧ ∀ q ∈ A.s, ht d q ≤ ht d p) ∨ word A (if 0 ≤ ht d p then (d, cnt A d (ht d p)) else (d + 2, cnt A (d + 2) (-ht d p - 1))) ≠ 0 ∧ ∃ r ∈ A.s, ht d r = ht d p + ↑(word A (if 0 ≤ ht d p then (d, cnt A d (ht d p)) else (d + 2, cnt A (d + 2) (-ht d p - 1)))) ∧ ∀ q ∈ A.s, ht d p < ht d q → ht d r ≤ ht d q
  split_ifs with s
  --> s : 0 ≤ ht d p
  --> ⊢ ((d, cnt A d (ht d p)).2 = 0 ∧ ∀ q ∈ A.s, ht d q ≤ ht d p) ∨ word A (d, cnt A d (ht d p)) ≠ 0 ∧ ∃ r ∈ A.s, ht d r = ht d p + ↑(word A (d, cnt A d (ht d p))) ∧ …
  · obtain ⟨s, hs⟩ := Int.eq_ofNat_of_zero_le s
    --> s : ℕ;  hs : ht d p = ↑s
    rcases e : cnt A d (ht d p) with _ | c
    --> e : cnt A d (ht d p) = 0
    --> ⊢ ((d, 0).2 = 0 ∧ ∀ q ∈ A.s, ht d q ≤ ht d p) ∨ word A (d, 0) ≠ 0 ∧ ∃ r ∈ A.s, ht d r = ht d p + ↑(word A (d, 0)) ∧ …
    · exact .inl ⟨rfl, fun q hq => by rw [← not_lt, ← rk_lt_cnt hq]; /-> q : Site;  hq : q ∈ A.s  ⊢ ¬rk A d q < cnt A d (ht d p) -/ omega⟩
    --> c : ℕ;  e : cnt A d (ht d p) = c + 1
    --> ⊢ ((d, c + 1).2 = 0 ∧ ∀ q ∈ A.s, ht d q ≤ ht d p) ∨ word A (d, c + 1) ≠ 0 ∧ ∃ r ∈ A.s, ht d r = ht d p + ↑(word A (d, c + 1)) ∧ …
    obtain ⟨r, hr, r', _, _, _, _, H⟩ := key d s c (hs ▸ e)
    --> r : Site;  hr : r ∈ A.s;  r' : Site;  left✝³ : r' ∈ A.s;  left✝² : ↑s < ht d r;  left✝¹ : ht d r' ≤ ↑s
    --> left✝ : ht d r = ht d r' + ↑(word A (d, c + 1));  H : ∀ q ∈ A.s, ht d r ≤ ht d q ∨ ht d q ≤ ht d r'
    have := H p hp
    --> this : ht d r ≤ ht d p ∨ ht d p ≤ ht d r'
    exact .inr ⟨by omega, r, hr, by omega, fun q hq => by have := H q hq; /-> q : Site;  hq : q ∈ A.s;  this : ht d r ≤ ht d q ∨ ht d q ≤ ht d r' -/ omega⟩
  --> s : ¬0 ≤ ht d p
  --> ⊢ (….2 = 0 ∧ ∀ q ∈ A.s, ht d q ≤ ht d p) ∨ word A … ≠ 0 ∧ ∃ r ∈ A.s, ht d r = ht d p + ↑(word A …) ∧ …
  · obtain ⟨u, hs⟩ := Int.eq_ofNat_of_zero_le (a := -ht d p - 1) (by omega)
    --> u : ℕ;  hs : -ht d p - 1 = ↑u
    rw [hs]
    --> ⊢ ((d + 2, cnt A (d + 2) ↑u).2 = 0 ∧ ∀ q ∈ A.s, ht d q ≤ ht d p) ∨ word A (d + 2, cnt A (d + 2) ↑u) ≠ 0 ∧ ∃ r ∈ A.s, ht d r = ht d p + ↑(word A (d + 2, cnt A (d + 2) ↑u)) ∧ …
    rcases e : cnt A (d + 2) u with _ | c
    --> e : cnt A (d + 2) ↑u = 0
    --> ⊢ ((d + 2, 0).2 = 0 ∧ ∀ q ∈ A.s, ht d q ≤ ht d p) ∨ word A (d + 2, 0) ≠ 0 ∧ ∃ r ∈ A.s, ht d r = ht d p + ↑(word A (d + 2, 0)) ∧ …
    · have := @rk_lt_cnt A (d + 2) p u hp; simp at this; /-> this : rk A (d + 2) p < cnt A (d + 2) ↑u ↔ ↑u < -ht d p -/ omega
    --> c : ℕ;  e : cnt A (d + 2) ↑u = c + 1
    --> ⊢ ((d + 2, c + 1).2 = 0 ∧ ∀ q ∈ A.s, ht d q ≤ ht d p) ∨ word A (d + 2, c + 1) ≠ 0 ∧ ∃ r ∈ A.s, ht d r = ht d p + ↑(word A (d + 2, c + 1)) ∧ …
    obtain ⟨r, _, r', hr, a, b, c, H⟩ := key _ u c e
    --> e : cnt A (d + 2) ↑u = c✝ + 1;  r : Site;  left✝ : r ∈ A.s;  r' : Site;  hr : r' ∈ A.s
    --> a : ↑u < ht (d + 2) r;  b : ht (d + 2) r' ≤ ↑u
    --> c : ht (d + 2) r = ht (d + 2) r' + ↑(word A (d + 2, c✝ + 1))
    --> H : ∀ q ∈ A.s, ht (d + 2) r ≤ ht (d + 2) q ∨ ht (d + 2) q ≤ ht (d + 2) r'
    --> ⊢ ((d + 2, c✝ + 1).2 = 0 ∧ ∀ q ∈ A.s, ht d q ≤ ht d p) ∨ word A (d + 2, c✝ + 1) ≠ 0 ∧ ∃ r ∈ A.s, ht d r = ht d p + ↑(word A (d + 2, c✝ + 1)) ∧ …
    simp only [ht_opp] at a b c H
    --> a : ↑u < -ht d r;  b : -ht d r' ≤ ↑u;  c : -ht d r = -ht d r' + ↑(word A (d + 2, c✝ + 1))
    --> H : ∀ q ∈ A.s, -ht d r ≤ -ht d q ∨ -ht d q ≤ -ht d r'
    have := H p hp
    --> this : -ht d r ≤ -ht d p ∨ -ht d p ≤ -ht d r'
    exact .inr ⟨by omega, r', hr, by omega, fun q hq => by have := H q hq; /-> q : Site;  hq : q ∈ A.s;  this : -ht d r ≤ -ht d q ∨ -ht d q ≤ -ht d r'  ⊢ ht d p < ht d q → ht d r' ≤ ht d q -/ omega⟩

lemma word_dummy {g : Gap} (h : g.2 = 0) : word A g = 0 := by simp [word, h]

lemma dec_zero (hp : m.p ∈ A.s) : word A (dec A m) = 0 ↔ (dec A m).2 = 0 :=
  ⟨fun h => (dec_spec hp).elim (·.1) (·.1 h |>.elim), word_dummy⟩

lemma Ok.ne (h : Ok A m) : dec A m ≠ SD.inc A m := by
  have a := @rk_lt_cnt A (m.d + 2) m.p (-ht m.d m.p - 1) h.1
  --> a : rk A (m.d + 2) m.p < SD.cnt A (m.d + 2) (-ht m.d m.p - 1) ↔ -ht m.d m.p - 1 < ht (m.d + 2) m.p
  have b := @rk_lt_cnt A m.d m.t 0
  --> b : m.t ∈ A.s → (rk A m.d m.t < SD.cnt A m.d 0 ↔ 0 < ht m.d m.t)
  have := h.2
  --> this : if m.p = 0 then m.tog = true ∨ m.sw = true else m.t ∉ A.s ∧ m.tog = false ∧ m.sw = true
  rw [h.inc, dec]
  by_cases e : m.p = 0
  --> e : m.p = 0  ⊢ (long)
  · by_cases o : ev m.d ∈ A.s <;> cases s : m.sw <;> simp_all [Mv.t]; /-> a : rk A (m.d + 2) 0 < SD.cnt A (m.d + 2) (-1);  b : rk A m.d (ev m.d) < SD.cnt A m.d 0;  this : m.tog = true;  o : ev m.d ∈ A.s;  s : m.sw = false  ⊢ ¬SD.cnt A m.d 0 = SD.cnt A m.d 0 - 1 -/ omega
  --> e : ¬m.p = 0  ⊢ (long)
  · split_ifs <;> simp_all; /-> a : rk A (m.d + 2) m.p < SD.cnt A (m.d + 2) (-ht m.d m.p - 1);  this : m.tog = false ∧ m.sw = true;  h✝¹ : ht m.d m.p < 0;  h✝ : m.t ∉ A.s  ⊢ ¬SD.cnt A (m.d + 2) (-ht m.d m.p - 1) = SD.cnt A (m.d + 2) (-ht m.d m.p - 1) - 1 -/ omega

lemma Ok.kept [Cut] (h : Ok A m) : kept (tg A m) m.rev.t = kept A m.t := by
  have a := h.deg; have b := h.rev.2.1.1
  --> a : (SD.deg (tg A m) + if m.t ∈ A.s then 1 else 0) = SD.deg A + if m.t ∈ A.s ↔ m.tog = true then 0 else 1
  --> b : m.rev.t ∈ (tg A m).s ↔ (m.t ∈ A.s ↔ ¬m.tog = true)
  exact if_congr (and_congr_right' (by clear * - a b; grind)) rfl rfl
lemma Ok.co_rev [Cut] (h : Ok A m) : co (tg A m) m.rev = co A m := by
  simp only [co, h, h.rev, h.kept]; /-> ⊢ (if True then if m.p = 0 then SD.kept A m.t * if m.rev.tog = true then if m.rev.sw = true then chi else -chi else if m.t ∈ A.s ↔ ¬m.tog = true then -0.6 else -0.4 else -1 else 0) = if True then if m.p = 0 then SD.kept A m.t * if m.tog = true then if m.sw = true then chi else -chi else if m.t ∈ A.s then -0.6 else -0.4 else -1 else 0 -/ cases e : m.tog <;> simp [Mv.rev, e]

lemma SimOn.eq {s} (h : SimOn s θ) (hx : x ∈ s) (hy : y ∈ s) : θ x = θ y ↔ x = y := by
  refine ⟨fun e => ?_, congrArg θ⟩
  --> e : θ x = θ y  ⊢ x = y
  have this (d) : ht d x = ht d y := by
    have := h.lt d x hx y hy
    --> this : ht d (θ x) < ht d (θ y) ↔ ht d x < ht d y
    have := h.lt d y hy x hx
    --> this : ht d (θ y) < ht d (θ x) ↔ ht d y < ht d x
    simp_all; /-> this✝ : ht d y ≤ ht d x;  this : ht d x ≤ ht d y -/ omega
  exact ht_ext 0 (this _) (this _)

lemma SimOn.extend (h : SimOn A.s θ) (e : ∀ d, ∀ q ∈ A.s, ht d t' < ht d (θ q) ↔ ht d t < ht d q) :
    ∃ θ', SimOn (insert t A.s) θ' ∧ θ' t = t' ∧ ∀ x ∈ A.s, θ x = θ' x := by
  have e' (d q hq) := e (d + 2) q hq
  --> e' : ∀ (d : Dir), ∀ q ∈ A.s, ht (d + 2) t' < ht (d + 2) (θ q) ↔ ht (d + 2) t < ht (d + 2) q
  simp only [ht_opp, neg_lt_neg_iff] at e'
  --> e' : ∀ (d : Dir), ∀ q ∈ A.s, ht d (θ q) < ht d t' ↔ ht d q < ht d t
  have a : ∀ x ∈ A.s, θ x = Function.update θ t t' x := fun x hx => by
    --> x : Site;  hx : x ∈ A.s  ⊢ θ x = Function.update θ t t' x
    rcases eq_or_ne x t with rfl | n
    --> e : ∀ (d : Dir), ∀ q ∈ A.s, ht d t' < ht d (θ q) ↔ ht d x < ht d q
    --> e' : ∀ (d : Dir), ∀ q ∈ A.s, ht d (θ q) < ht d t' ↔ ht d q < ht d x  ⊢ θ x = Function.update θ x t' x
    · have this (d) : ht d (θ x) = ht d t' := by have := e d x hx; have := e' d x hx; /-> this✝ : ht d t' < ht d (θ x) ↔ ht d x < ht d x;  this : ht d (θ x) < ht d t' ↔ ht d x < ht d x -/ omega
      simpa using ht_ext 0 (this _) (this _)
    --> n : x ≠ t
    · simp [n]
  refine ⟨_, ⟨by rw [← a 0 A.z, h.z], fun d x hx y hy => ?_⟩, by simp, a⟩
  --> d : Dir;  x : Site;  hx : x ∈ insert t A.s;  y : Site;  hy : y ∈ insert t A.s
  --> ⊢ ht d (Function.update θ t t' x) < ht d (Function.update θ t t' y) ↔ ht d x < ht d y
  rw [mem_insert] at hx hy
  --> hx : x = t ∨ x ∈ A.s;  hy : y = t ∨ y ∈ A.s
  rcases hx with rfl | hx <;> rcases hy with rfl | hy
  --> e : ∀ (d : Dir), ∀ q ∈ A.s, ht d t' < ht d (θ q) ↔ ht d y < ht d q
  --> e' : ∀ (d : Dir), ∀ q ∈ A.s, ht d (θ q) < ht d t' ↔ ht d q < ht d y
  --> a : ∀ x ∈ A.s, θ x = Function.update θ y t' x
  --> ⊢ ht d (Function.update θ y t' y) < ht d (Function.update θ y t' y) ↔ ht d y < ht d y
  · simp
  --> e : ∀ (d : Dir), ∀ q ∈ A.s, ht d t' < ht d (θ q) ↔ ht d x < ht d q
  --> e' : ∀ (d : Dir), ∀ q ∈ A.s, ht d (θ q) < ht d t' ↔ ht d q < ht d x
  --> a : ∀ x_1 ∈ A.s, θ x_1 = Function.update θ x t' x_1;  hy : y ∈ A.s
  --> ⊢ ht d (Function.update θ x t' x) < ht d (Function.update θ x t' y) ↔ ht d x < ht d y
  · simp [← a y hy, e d y hy]
  --> hx : x ∈ A.s;  e : ∀ (d : Dir), ∀ q ∈ A.s, ht d t' < ht d (θ q) ↔ ht d y < ht d q
  --> e' : ∀ (d : Dir), ∀ q ∈ A.s, ht d (θ q) < ht d t' ↔ ht d q < ht d y
  --> a : ∀ x ∈ A.s, θ x = Function.update θ y t' x
  --> ⊢ ht d (Function.update θ y t' x) < ht d (Function.update θ y t' y) ↔ ht d x < ht d y
  · simp [← a x hx, e' d x hx]
  --> hx : x ∈ A.s;  hy : y ∈ A.s
  · simp [← a x hx, ← a y hy, h.lt d x hx y hy]

lemma SimOn.tgt (h : SimOn (insert t A.s) θ) (hp : p ∈ A.s) (n : t ≠ 0) (tog sw) : ∃ θ', SimOn (tgt A p t tog sw).s θ' ∧
    tgt (A.map θ) (θ p) (θ t) tog sw = (tgt A p t tog sw).map θ' ∧ (p ≠ 0 → θ' t = θ t) := by
  have i0 : 0 ∈ insert t A.s := by simp
  have it : t ∈ insert t A.s := by simp
  have ip : p ∈ insert t A.s := by simp [hp]
  have a (x) (hx : x ∈ insert t A.s) : swp (θ p) (θ t) sw (θ x) = θ (swp p t sw x) := by
    simp only [swp, h.eq hx ip, h.eq hx it, apply_ite θ]
  have b : (if tog then A.s ∆ {t} else A.s) ⊆ insert t A.s := fun x => by
    --> x : Site  ⊢ (x ∈ if tog = true then A.s ∆ {t} else A.s) → x ∈ insert t A.s
    split_ifs <;> simp [mem_symmDiff] <;> tauto
  have c (x) (hx : x ∈ (SD.tgt A p t tog sw).s) : x + swp p t sw 0 ∈ insert t A.s := by
    have := b ((mem_tgt n).1 hx)
    --> this : swp p t sw (x + swp p t sw 0) ∈ insert t A.s
    generalize x + swp p t sw 0 = y at *
    --> y : Site;  this : swp p t sw y ∈ insert t A.s  ⊢ y ∈ insert t A.s
    unfold swp at this; /-> this : (if sw = true then if y = p then t else if y = t then p else y else y) ∈ insert t A.s -/ split_ifs at this <;> simp_all only
  refine ⟨fun x => θ (x + swp p t sw 0) - θ (swp p t sw 0), ⟨by simp, fun d x hx y hy => ?_⟩, ?_, fun e => ?_⟩
  --> d : Dir;  x : Site;  hx : x ∈ (SD.tgt A p t tog sw).s;  y : Site;  hy : y ∈ (SD.tgt A p t tog sw).s
  --> ⊢ ht d (θ (x + swp p t sw 0) - θ (swp p t sw 0)) < ht d (θ (y + swp p t sw 0) - θ (swp p t sw 0)) ↔ ht d x < ht d y
  · simpa using h.lt d _ (c x hx) _ (c y hy)
  --> ⊢ SD.tgt (A.map θ) (θ p) (θ t) tog sw = (SD.tgt A p t tog sw).map fun x => θ (x + swp p t sw 0) - θ (swp p t sw 0)
  · have : (if tog then (A.map θ).s ∆ {θ t} else (A.map θ).s) = (if tog then A.s ∆ {t} else A.s).image θ := by
      have this (x) (hx : x ∈ A.s) := h.eq (mem_insert_of_mem hx) it
      --> this : ∀ x ∈ A.s, θ x = θ t ↔ x = t
      rw [map_s h.z]; split_ifs
      --> h✝ : tog = true  ⊢ image θ A.s ∆ {θ t} = image θ (A.s ∆ {t})
      · ext y; simp only [mem_symmDiff, mem_image, mem_singleton]; clear a b c; /-> y : Site  ⊢ ((∃ a ∈ A.s, θ a = y) ∧ ¬y = θ t ∨ y = θ t ∧ ¬∃ a ∈ A.s, θ a = y) ↔ ∃ a, (a ∈ A.s ∧ ¬a = t ∨ a = t ∧ a ∉ A.s) ∧ θ a = y -/ grind
      --> h✝ : ¬tog = true  ⊢ image θ A.s = image θ A.s
      · rfl
    rw [SD.tgt, this, Cfg.map, tgt_s n, image_image, image_image]
    --> ⊢ cfg (image ((fun x => swp (θ p) (θ t) sw x - swp (θ p) (θ t) sw 0) ∘ θ) (if tog = true then A.s ∆ {t} else A.s)) = cfg (image ((fun x => …) ∘ fun x => swp p t sw x - swp p t sw 0) (if tog = true then A.s ∆ {t} else A.s))
    refine congrArg cfg (image_congr fun x hx => ?_)
    --> x : Site;  hx : x ∈ ↑(if tog = true then A.s ∆ {t} else A.s)
    --> ⊢ ((fun x => swp (θ p) (θ t) sw x - swp (θ p) (θ t) sw 0) ∘ θ) x = ((fun x => θ (x + swp p t sw 0) - θ (swp p t sw 0)) ∘ fun x => swp p t sw x - swp p t sw 0) x
    simp [a x (b hx), ← a 0 i0, h.z]
  --> e : p ≠ 0  ⊢ (fun x => θ (x + swp p t sw 0) - θ (swp p t sw 0)) t = θ t
  · simp [swp, e.symm, n.symm, h.z]

lemma SimOn.dec (h : SimOn A.s θ) (hp : m.p ∈ A.s) : dec (A.map θ) (m.map θ) = dec A m := by
  have a : 0 ≤ ht m.d (θ m.p) ↔ 0 ≤ ht m.d m.p := by simpa using (h.pos (m.d + 2) hp).not
  simp only [SD.dec, Mv.map_d, Mv.map_p, a, cnt, h.iso.count]
  --> ⊢ (if 0 ≤ ht m.d m.p then (m.d, #({y ∈ A.s | ht m.d (θ m.p) < ht m.d (θ y)})) else (m.d + 2, #({y ∈ A.s | -ht m.d (θ m.p) - 1 < ht (m.d + 2) (θ y)}))) = if 0 ≤ ht m.d m.p then (m.d, #({y ∈ A.s | ht m.d m.p < ht m.d y})) else (m.d + 2, #({y ∈ A.s | -ht m.d m.p - 1 < ht (m.d + 2) y}))
  congr 3 <;> refine filter_congr fun x hx => ?_ <;> have := h.lt m.d _ hp x hx
  --> x : Site;  hx : x ∈ A.s;  this : ht m.d (θ m.p) < ht m.d (θ x) ↔ ht m.d m.p < ht m.d x
  --> ⊢ ht m.d (θ m.p) < ht m.d (θ x) ↔ ht m.d m.p < ht m.d x
  · exact this
  --> x : Site;  hx : x ∈ A.s;  this : ht m.d (θ m.p) < ht m.d (θ x) ↔ ht m.d m.p < ht m.d x
  --> ⊢ -ht m.d (θ m.p) - 1 < ht (m.d + 2) (θ x) ↔ -ht m.d m.p - 1 < ht (m.d + 2) x
  · simp; /-> ⊢ ht m.d (θ x) ≤ ht m.d (θ m.p) ↔ ht m.d x ≤ ht m.d m.p -/ omega

lemma SimOn.move [Cut] (h : SimOn A.s θ) (hp : m.p ∈ A.s) (e : word A (SD.dec A m) = 1 ↔ word (A.map θ) (SD.dec A m) = 1) :
    ((m.map θ).t ∈ (A.map θ).s ↔ m.t ∈ A.s) ∧ (Ok (A.map θ) (m.map θ) ↔ Ok A m) ∧ co (A.map θ) (m.map θ) = co A m ∧
    (Ok A m → ∃ θ', SimOn (tg A m).s θ' ∧ tg (A.map θ) (m.map θ) = (tg A m).map θ' ∧ (m.map θ).rev = m.rev.map θ') := by
  obtain ⟨θ', s, t, q⟩ := h.extend (t := m.t) (t' := (m.map θ).t) fun d q hq => by
    --> d : Dir;  q : Site;  hq : q ∈ A.s  ⊢ ht d (m.map θ).t < ht d (θ q) ↔ ht d m.t < ht d q
    have a := h.lt d _ hp q hq
    --> a : ht d (θ m.p) < ht d (θ q) ↔ ht d m.p < ht d q
    rcases dir_cases d m.d with rfl | rfl | c
    --> a : ht m.d (θ m.p) < ht m.d (θ q) ↔ ht m.d m.p < ht m.d q
    --> ⊢ ht m.d (m.map θ).t < ht m.d (θ q) ↔ ht m.d m.t < ht m.d q
    · have b := @dec_spec (A.map θ) (m.map θ) (mem_map_of hp)
      --> b : ((SD.dec (A.map θ) (m.map θ)).2 = 0 ∧ ∀ q ∈ (A.map θ).s, ht (m.map θ).d q ≤ ht (m.map θ).d (m.map θ).p) ∨ word (A.map θ) (SD.dec (A.map θ) (m.map θ)) ≠ 0 ∧ ∃ r ∈ (A.map θ).s, ht (m.map θ).d r = ht (m.map θ).d (m.map θ).p + ↑(word (A.map θ) (SD.dec (A.map θ) (m.map θ))) ∧ ∀ q ∈ (A.map θ).s, ht (m.map θ).d (m.map θ).p < ht (m.map θ).d q → ht (m.map θ).d r ≤ ht (m.map θ).d q
      simp only [h.dec hp, map_s h.z, forall_mem_image, exists_mem_image, Mv.map_d, Mv.map_p] at b
      --> b : ((SD.dec A m).2 = 0 ∧ ∀ ⦃x : Site⦄, x ∈ A.s → ht m.d (θ x) ≤ ht m.d (θ m.p)) ∨ word (A.map θ) (SD.dec A m) ≠ 0 ∧ ∃ x ∈ A.s, ht m.d (θ x) = ht m.d (θ m.p) + ↑(word (A.map θ) (SD.dec A m)) ∧ ∀ ⦃x_1 : Site⦄, x_1 ∈ A.s → ht m.d (θ m.p) < ht m.d (θ x_1) → ht m.d (θ x) ≤ ht m.d (θ x_1)
      simp only [Mv.t, Mv.map_d, Mv.map_p, ht_add, ht_ev]
      --> ⊢ ht m.d (θ m.p) + 1 < ht m.d (θ q) ↔ ht m.d m.p + 1 < ht m.d q
      rcases b with b | ⟨_, r', hr', _, b⟩
      --> b : (SD.dec A m).2 = 0 ∧ ∀ ⦃x : Site⦄, x ∈ A.s → ht m.d (θ x) ≤ ht m.d (θ m.p)
      · have := b.2 hq; /-> this : ht m.d (θ q) ≤ ht m.d (θ m.p) -/ omega
      --> left✝¹ : word (A.map θ) (SD.dec A m) ≠ 0;  r' : Site;  hr' : r' ∈ A.s
      --> left✝ : ht m.d (θ r') = ht m.d (θ m.p) + ↑(word (A.map θ) (SD.dec A m))
      --> b : ∀ ⦃x : Site⦄, x ∈ A.s → ht m.d (θ m.p) < ht m.d (θ x) → ht m.d (θ r') ≤ ht m.d (θ x)
      rcases dec_spec hp with c | ⟨_, r, hr, _, c⟩
      --> c : (SD.dec A m).2 = 0 ∧ ∀ q ∈ A.s, ht m.d q ≤ ht m.d m.p
      · have := c.2 q hq; /-> this : ht m.d q ≤ ht m.d m.p -/ omega
      --> left✝¹ : word A (SD.dec A m) ≠ 0;  r : Site;  hr : r ∈ A.s
      --> left✝ : ht m.d r = ht m.d m.p + ↑(word A (SD.dec A m))
      --> c : ∀ q ∈ A.s, ht m.d m.p < ht m.d q → ht m.d r ≤ ht m.d q
      have := h.lt m.d _ hp r hr
      --> this : ht m.d (θ m.p) < ht m.d (θ r) ↔ ht m.d m.p < ht m.d r
      have := h.lt m.d _ hp r' hr'
      --> this : ht m.d (θ m.p) < ht m.d (θ r') ↔ ht m.d m.p < ht m.d r'
      have := h.lt m.d r hr r' hr'
      --> this : ht m.d (θ r) < ht m.d (θ r') ↔ ht m.d r < ht m.d r'
      have := h.lt m.d r' hr' q hq
      --> this : ht m.d (θ r') < ht m.d (θ q) ↔ ht m.d r' < ht m.d q
      have := b hr
      --> this : ht m.d (θ m.p) < ht m.d (θ r) → ht m.d (θ r') ≤ ht m.d (θ r)
      have := b hq
      --> this : ht m.d (θ m.p) < ht m.d (θ q) → ht m.d (θ r') ≤ ht m.d (θ q)
      have := c _ hr'
      --> this : ht m.d m.p < ht m.d r' → ht m.d r ≤ ht m.d r'
      have := c _ hq
      --> this : ht m.d m.p < ht m.d q → ht m.d r ≤ ht m.d q
      omega
    --> a : ht (m.d + 2) (θ m.p) < ht (m.d + 2) (θ q) ↔ ht (m.d + 2) m.p < ht (m.d + 2) q
    --> ⊢ ht (m.d + 2) (m.map θ).t < ht (m.d + 2) (θ q) ↔ ht (m.d + 2) m.t < ht (m.d + 2) q
    · have := h.lt m.d _ hp q hq
      --> this : ht m.d (θ m.p) < ht m.d (θ q) ↔ ht m.d m.p < ht m.d q
      simp; /-> ⊢ ht m.d (θ q) ≤ ht m.d (θ m.p) ↔ ht m.d q ≤ ht m.d m.p -/ omega
    --> c : m.d ≠ d ∧ m.d + 2 ≠ d ∧ ht d (ev m.d) = 0
    · simpa [c] using a
  --> θ' : Site → Site;  s : SimOn (insert m.t A.s) θ';  t : θ' m.t = (m.map θ).t
  --> q : ∀ x ∈ A.s, θ x = θ' x
  have z : θ m.p = 0 ↔ m.p = 0 := by simpa [h.z] using h.eq hp A.z
  have o : (m.map θ).t ∈ (A.map θ).s ↔ m.t ∈ A.s := by
    rw [map_congr q, ← t]
    --> ⊢ θ' m.t ∈ (A.map θ').s ↔ m.t ∈ A.s
    refine ⟨fun a => ?_, mem_map_of⟩
    --> a : θ' m.t ∈ (A.map θ').s  ⊢ m.t ∈ A.s
    obtain ⟨x, a, b⟩ := mem_image.1 (map_s s.z ▸ a)
    --> x : Site;  a : x ∈ A.s;  b : θ' x = θ' m.t
    rwa [← (s.eq (by simp [a]) (by simp)).1 b]
  have k : Ok (A.map θ) (m.map θ) ↔ Ok A m := by
    simp only [Ok, o, Mv.map_p, Mv.map_tog, Mv.map_sw, z, hp, mem_map_of hp]
  refine ⟨o, k, by simp only [co, kept, deg_of_fr h.sim.1, k, o, Mv.map_p, Mv.map_tog, Mv.map_sw, z], fun ok => ?_⟩
  --> ok : Ok A m
  --> ⊢ ∃ θ', SimOn (tg A m).s θ' ∧ tg (A.map θ) (m.map θ) = (tg A m).map θ' ∧ (m.map θ).rev = m.rev.map θ'
  obtain ⟨ψ, a, b, c⟩ := s.tgt hp ok.t0 m.tog m.sw
  --> ψ : Site → Site;  a : SimOn (SD.tgt A m.p m.t m.tog m.sw).s ψ
  --> b : SD.tgt (A.map θ') (θ' m.p) (θ' m.t) m.tog m.sw = (SD.tgt A m.p m.t m.tog m.sw).map ψ
  --> c : m.p ≠ 0 → ψ m.t = θ' m.t
  refine ⟨ψ, a, by rw [tg, tg, ← b, t, ← q _ hp, map_congr q]; rfl, Mv.ext rfl ?_ rfl rfl⟩
  --> ⊢ (m.map θ).rev.p = (m.rev.map ψ).p
  simp only [Mv.rev, Mv.map_p, z]
  --> ⊢ (if m.p = 0 then 0 else (m.map θ).t) = ψ (if m.p = 0 then 0 else m.t)
  split_ifs with n
  --> n : m.p = 0  ⊢ 0 = ψ 0
  exacts [a.z.symm, by rw [c n, t]]

lemma Iso.sum_mvs (h : Iso A θ) (f : Mv → ℝ) : ∑ m ∈ mvs (A.map θ), f m = ∑ m ∈ mvs A, f (m.map θ) := by
  simp only [SD.sum_mvs, map_s h.z, sum_image h.inj]; /-> ⊢ ∑ x, ∑ x_1 ∈ A.s, ∑ a, ∑ b, f { d := x, p := θ x_1, tog := a, sw := b } = ∑ d, ∑ p ∈ A.s, ∑ a, ∑ b, f ({ d := d, p := p, tog := a, sw := b }.map θ) -/ rfl

/-! Reflections. -/

def fl (a : Dir) (x : Site) : Site := if a.val % 2 = 0 then (-x.1, x.2) else (x.1, -x.2)
def fd (a d : Dir) : Dir := if d.val % 2 = a.val % 2 then d + 2 else d
@[simps] def fg (a : Dir) (g : Gap) : Gap := (fd a g.1, g.2)
def Cfg.flip (a : Dir) (A : Cfg) : Cfg := A.map (fl a)
@[simps] def Mv.flip (a : Dir) (m : Mv) : Mv := ⟨fd a m.d, fl a m.p, m.tog, m.sw⟩

variable {a : Dir}
@[simp] lemma fl_fl : fl a (fl a x) = x := by unfold fl; /-> ⊢ (if ↑a % 2 = 0 then (-(if ↑a % 2 = 0 then (-x.1, x.2) else (x.1, -x.2)).1, (if ↑a % 2 = 0 then (-x.1, x.2) else (x.1, -x.2)).2) else ((if ↑a % 2 = 0 then (-x.1, x.2) else (x.1, -x.2)).1, -(if ↑a % 2 = 0 then (-x.1, x.2) else (x.1, -x.2)).2)) = x -/ split_ifs <;> simp
@[simp] lemma fl_zero : fl a 0 = 0 := by simp [fl]
@[simp] lemma fl_inj : fl a x = fl a y ↔ x = y := ⟨fun h => by simpa using congrArg (fl a) h, congrArg _⟩
@[simp] lemma fl_eq_zero : fl a x = 0 ↔ x = 0 := by rw [← @fl_inj x 0 a, fl_zero]
@[simp] lemma fd_fd : ∀ a d, fd a (fd a d) = d := by decide
@[simp] lemma fg_fg {g} : fg a (fg a g) = g := by simp [fg]
lemma fd_opp : ∀ a d, fd a d + 2 = fd a (d + 2) := by decide
@[simp] lemma fd_ax : ∀ a d, (fd a d).val % 2 = d.val % 2 := by decide
lemma ev_fd : ∀ a d, ev (fd a d) = fl a (ev d) := by decide
lemma fl_add : fl a x + fl a y = fl a (x + y) := by unfold fl; /-> ⊢ ((if ↑a % 2 = 0 then (-x.1, x.2) else (x.1, -x.2)) + if ↑a % 2 = 0 then (-y.1, y.2) else (y.1, -y.2)) = if ↑a % 2 = 0 then (-(x + y).1, (x + y).2) else ((x + y).1, -(x + y).2) -/ split_ifs <;> simp [add_comm]
@[simp] lemma ht_fl : ht d (fl a x) = ht (fd a d) x := by
  fin_cases a <;> fin_cases d <;> simp [ht, ev, fl, fd]
lemma flip_s : (A.flip a).s = A.s.image (fl a) := map_s fl_zero
@[simp] lemma mem_flip : x ∈ (A.flip a).s ↔ fl a x ∈ A.s := by
  rw [flip_s, mem_image]; /-> ⊢ (∃ a_1 ∈ A.s, fl a a_1 = x) ↔ fl a x ∈ A.s -/ exact ⟨by rintro ⟨y, h, rfl⟩; simpa, fun h => ⟨_, h, fl_fl⟩⟩
@[simp] lemma flip_flip : (A.flip a).flip a = A := by ext; /-> a✝ : Site  ⊢ a✝ ∈ (Cfg.flip a (Cfg.flip a A)).s ↔ a✝ ∈ A.s -/ simp
lemma flip_comm {b} : (A.flip a).flip b = (A.flip b).flip a := by
  ext; simp only [mem_flip, fl]; /-> a✝ : Site  ⊢ (long) -/ split_ifs <;> rfl
lemma sum_flip_s {M} [AddCommMonoid M] (f : Site → M) : ∑ x ∈ (A.flip a).s, f x = ∑ x ∈ A.s, f (fl a x) := by
  rw [flip_s, sum_image fun _ _ _ _ => fl_inj.1]
@[simp] lemma deg_flip : deg (A.flip a) = deg A := by simp only [deg, card_eq_sum_ones, sum_flip_s]
@[simp] lemma cnt_flip {t} : cnt (A.flip a) d t = cnt A (fd a d) t := by simp only [cnt, card_filter, sum_flip_s, ht_fl]
lemma word_flip {g} : word (A.flip a) g = word A (fg a g) := word_same fun _ => cnt_flip
@[simp] lemma Mv.flip_t : (m.flip a).t = fl a m.t := by simp [Mv.t, ev_fd, fl_add]
lemma co_flip [Cut] : co (A.flip a) (m.flip a) = co A m := by simp [co, Ok, kept]
lemma dec_flip : dec (A.flip a) (m.flip a) = fg a (dec A m) := by simp [dec, fd_opp, apply_ite (fg a)]; /-> ⊢ (if 0 ≤ ht m.d m.p then (fd a m.d, cnt A m.d (ht m.d m.p)) else (fd a (m.d + 2), cnt A (m.d + 2) (-ht m.d m.p - 1))) = if 0 ≤ ht m.d m.p then fg a (m.d, cnt A m.d (ht m.d m.p)) else fg a (m.d + 2, cnt A (m.d + 2) (-ht m.d m.p - 1)) -/ rfl
lemma sum_mvs_flip (f : Mv → ℝ) : ∑ m ∈ mvs (A.flip a), f m = ∑ m ∈ mvs A, f (m.flip a) :=
  sum_nbij' (.flip a) (.flip a) (by simp) (by simp) (by simp [Mv.flip]) (by simp [Mv.flip]) (by simp [Mv.flip])
@[simp] lemma dg_flip [Cut] : dg (A.flip a) = dg A := by simp [dg, sum_mvs_flip, co_flip]

lemma Ok.tg_flip (h : Ok A m) : tg (A.flip a) (m.flip a) = (tg A m).flip a := by
  have s (x) : swp (fl a m.p) (fl a m.t) m.sw x = fl a (swp m.p m.t m.sw (fl a x)) := by
    simp only [swp, apply_ite (fl a), fl_fl, ← @fl_inj x _ a]
  ext y
  --> y : Site  ⊢ y ∈ (tg (Cfg.flip a A) (Mv.flip a m)).s ↔ y ∈ (Cfg.flip a (tg A m)).s
  rw [tg, Mv.flip_t, mem_tgt (by simpa using h.t0), mem_flip, tg, mem_tgt h.t0]
  --> ⊢ (swp (Mv.flip a m).p (fl a m.t) (Mv.flip a m).sw (y + swp (Mv.flip a m).p (fl a m.t) (Mv.flip a m).sw 0) ∈ if (Mv.flip a m).tog = true then (Cfg.flip a A).s ∆ {fl a m.t} else (Cfg.flip a A).s) ↔ swp m.p m.t m.sw (fl a y + swp m.p m.t m.sw 0) ∈ if m.tog = true then A.s ∆ {m.t} else A.s
  simp only [Mv.flip_p, Mv.flip_sw, Mv.flip_tog, s, ← @fl_add y, fl_fl, fl_zero]
  --> ⊢ (fl a (swp m.p m.t m.sw (fl a y + swp m.p m.t m.sw 0)) ∈ if m.tog = true then (Cfg.flip a A).s ∆ {fl a m.t} else (Cfg.flip a A).s) ↔ …
  cases m.tog <;> simp [mem_symmDiff]

lemma Ok.inc_flip (h : Ok A m) : SD.inc (A.flip a) (m.flip a) = fg a (SD.inc A m) := by
  rw [SD.inc, SD.inc, h.tg_flip, ← dec_flip]
  --> ⊢ dec (Cfg.flip a (tg A m)) (Mv.flip a m).rev = dec (Cfg.flip a (tg A m)) (Mv.flip a m.rev)
  congr 1
  --> ⊢ (Mv.flip a m).rev = Mv.flip a m.rev
  refine Mv.ext ?_ ?_ rfl rfl <;> simp [Mv.rev, fd_opp, apply_ite (fd a), apply_ite (fl a)]

lemma Sim.flip (h : Sim A B) : Sim (A.flip a) (B.flip a) := by
  obtain ⟨θ, s, rfl⟩ := h.ex
  --> θ : Site → Site;  s : SimOn A.s θ;  h : Sim A (A.map θ)  ⊢ Sim (Cfg.flip a A) (Cfg.flip a (A.map θ))
  have : SimOn (A.flip a).s fun x => fl a (θ (fl a x)) := ⟨by simp [s.z], fun d x hx y hy => by
    --> d : Dir;  x : Site;  hx : x ∈ (Cfg.flip a A).s;  y : Site;  hy : y ∈ (Cfg.flip a A).s
    --> ⊢ ht d (fl a (θ (fl a x))) < ht d (fl a (θ (fl a y))) ↔ ht d x < ht d y
    simpa using s.lt (fd a d) _ (mem_flip.1 hx) _ (mem_flip.1 hy)⟩
  simpa [Cfg.flip, map_comp, s.z] using this.sim
end
end SD
end
section

/-! Finitely supported functions, summation by parts, and the generator as a quadratic form. -/
namespace SD
open Finset Problem
noncomputable section

variable {A B : Cfg} {F G : Cfg → ℝ} {d : Dir} {m : Mv} {x : Site}

@[fun_prop] def Fs (F : Cfg → ℝ) : Prop := ∃ s : Finset Cfg, ∀ A ∉ s, F A = 0
lemma Fs.hs (h : Fs F) : HasSum F (∑' A, F A) := h.elim fun _ a => (summable_of_ne_finset_zero a).hasSum
lemma hsum (F : Cfg → ℝ) (h : Fs F := by fun_prop) : HasSum F (∑' A, F A) := h.hs
lemma Fs.mono (h : Fs F) (e : ∀ A, F A = 0 → G A = 0) : Fs G := h.imp fun _ a A b => e A (a A b)
lemma Fs.mono₂ {H} (h : Fs F) (k : Fs G) (e : ∀ A, F A = 0 → G A = 0 → H A = 0) : Fs H := by
  obtain ⟨s, a⟩ := h; obtain ⟨t, b⟩ := k
  --> s : Finset Cfg;  a : ∀ A ∉ s, F A = 0;  t : Finset Cfg;  b : ∀ A ∉ t, G A = 0
  exact ⟨s ∪ t, by grind⟩
@[fun_prop] lemma Fs.zero : Fs fun _ => 0 := ⟨∅, by simp⟩
@[fun_prop] lemma Fs.add (h : Fs F) (k : Fs G) : Fs fun A => F A + G A := h.mono₂ k (by simp +contextual)
@[fun_prop] lemma Fs.sub (h : Fs F) (k : Fs G) : Fs fun A => F A - G A := h.mono₂ k (by simp +contextual)
@[fun_prop] lemma Fs.neg (h : Fs F) : Fs fun A => -F A := h.mono (by simp)
@[fun_prop] lemma Fs.sq (h : Fs F) : Fs fun A => F A ^ 2 := h.mono (by simp)
@[fun_prop] lemma Fs.mul (h : Fs F) : Fs fun A => F A * G A := h.mono (by simp +contextual)
@[fun_prop] lemma Fs.mul' (h : Fs G) : Fs fun A => F A * G A := h.mono (by simp +contextual)
@[fun_prop] lemma Fs.div (h : Fs F) : Fs fun A => F A / G A := h.mono (by simp +contextual)
@[fun_prop] lemma Fs.sum {ι} {s : Finset ι} {F : ι → Cfg → ℝ} (h : ∀ i, Fs (F i)) : Fs fun A => ∑ i ∈ s, F i A := by
  choose t h using h
  --> t : ι → Finset Cfg;  h : ∀ (i : ι), ∀ A ∉ t i, F i A = 0
  exact ⟨s.biUnion t, fun A a => sum_eq_zero (by grind)⟩
lemma Fs.comp (h : Fs F) {θ θ' : Cfg → Cfg} (l : ∀ A, θ' (θ A) = A) : Fs fun A => F (θ A) :=
  h.elim fun s a => ⟨s.image θ', fun A b => a _ fun c => b (mem_image.2 ⟨_, c, l A⟩)⟩
lemma Fs.flip (h : Fs F) : Fs fun A => F (A.flip d) := h.comp fun _ => flip_flip

def dl (B A : Cfg) : ℝ := if A = B then 1 else 0
@[fun_prop] lemma fs_dl : Fs (dl B) := ⟨{B}, by simp [dl]⟩
lemma hs_dl (B) (F : Cfg → ℝ) : HasSum (fun A => dl B A * F A) (F B) := by
  convert hasSum_ite_eq B (F B) using 2; unfold dl; /-> ⊢ (if x✝ = B then 1 else 0) * F x✝ = if x✝ = B then F B else 0 -/ split_ifs <;> simp [*]

lemma hs_congr {ι a b} {F G : ι → ℝ} (h : HasSum F a) (e : ∀ A, F A = G A) (k : a = b) : HasSum G b := k ▸ funext e ▸ h
lemma hs_eq {ι a b} {F G : ι → ℝ} (h : HasSum F a) (k : HasSum G b) (e : ∀ A, F A = G A) : a = b := h.unique (funext e ▸ k)
lemma tsum_inv (F : Cfg → ℝ) {θ θ' : Cfg → Cfg} (l : ∀ A, θ' (θ A) = A) (r : ∀ A, θ (θ' A) = A) :
    ∑' A, F (θ A) = ∑' A, F A := Equiv.tsum_eq ⟨θ, θ', l, r⟩ F
lemma Fs.null (h : Fs F) {θ θ' : Cfg → Cfg} (l : ∀ A, θ' (θ A) = A) (r : ∀ A, θ (θ' A) = A) :
    HasSum (fun A => F (θ A) - F A) 0 := by simpa [tsum_inv F l r] using (h.comp l).hs.sub h.hs

def ip (F G : Cfg → ℝ) : ℝ := ∑' A, F A * G A
lemma ip_comm (F G) : ip F G = ip G F := by simp [ip, mul_comm]
lemma Fs.ip (h : Fs F) (G) : HasSum (fun A => F A * G A) (ip F G) := h.mul.hs

def Net {ι} (s : Cfg → Finset ι) (t : Cfg → ι → Cfg) (r : Cfg → ι → ι) : Prop :=
  ∀ A, ∀ i ∈ s A, r A i ∈ s (t A i) ∧ t (t A i) (r A i) = A ∧ r (t A i) (r A i) = i

lemma Net.fs {ι s t r} (n : @Net ι s t r) (h : Fs F) (e : ∀ A, F A = 0 → (∀ i ∈ s A, F (t A i) = 0) → G A = 0) : Fs G := by
  obtain ⟨S, h⟩ := h
  --> S : Finset Cfg;  h : ∀ A ∉ S, F A = 0
  refine ⟨S ∪ S.biUnion fun A => (s A).image (t A), fun A a => e A (by grind) fun i b => h _ fun c => a ?_⟩
  --> A : Cfg;  a : A ∉ S ∪ S.biUnion fun A => image (t A) (s A);  i : ι;  b : i ∈ s A;  c : t A i ∈ S
  --> ⊢ A ∈ S ∪ S.biUnion fun A => image (t A) (s A)
  exact mem_union_right _ (mem_biUnion.2 ⟨_, c, mem_image.2 ⟨_, (n A i b).1, (n A i b).2.1⟩⟩)

lemma Net.null {ι s t r} (n : @Net ι s t r) (h : Fs F) (φ : Cfg → ι → ℝ) :
    HasSum (fun A => ∑ i ∈ s A, (F (t A i) * φ (t A i) (r A i) - F A * φ A i)) 0 := by
  obtain ⟨S, h⟩ : Fs fun A => if F A = 0 ∧ ∀ i ∈ s A, F (t A i) = 0 then 0 else 1 :=
    n.fs h fun A a b => if_pos ⟨a, b⟩
  simp only [ite_eq_left_iff, one_ne_zero, imp_false, not_not] at h
  --> h : ∀ A ∉ S, F A = 0 ∧ ∀ i ∈ s A, F (t A i) = 0
  convert hasSum_sum_of_ne_finset_zero (s := S) (L := .unconditional _) fun A a => sum_eq_zero fun i b => ?_
  swap; /-> A : Cfg;  a : A ∉ S;  i : ι;  b : i ∈ s A  ⊢ F (t A i) * φ (t A i) (r A i) - F A * φ A i = 0 -/ simp [(h A a).1, (h A a).2 i b]
  --> ⊢ 0 = ∑ b ∈ S, ∑ x ∈ s b, (F (t b x) * φ (t b x) (r b x) - F b * φ b x)
  simp only [sum_sub_distrib, sum_sigma']
  --> ⊢ 0 = ∑ x ∈ S.sigma s, F (t x.fst x.snd) * φ (t x.fst x.snd) (r x.fst x.snd) - ∑ x ∈ S.sigma s, F x.fst * φ x.fst x.snd
  refine (sub_eq_zero.2 (sum_bij_ne_zero (fun a _ _ => ⟨t a.1 a.2, r a.1 a.2⟩) ?_ ?_ ?_ (by simp))).symm
  --> ⊢ ∀ a ∈ S.sigma s, F (t a.fst a.snd) * φ (t a.fst a.snd) (r a.fst a.snd) ≠ 0 → ⟨t a.fst a.snd, r a.fst a.snd⟩ ∈ S.sigma s
  · intro a b c; have := n a.1 a.2; /-> a : (_ : Cfg) × ι;  b : a ∈ S.sigma s;  c : F (t a.fst a.snd) * φ (t a.fst a.snd) (r a.fst a.snd) ≠ 0;  this : a.snd ∈ s a.fst → r a.fst a.snd ∈ s (t a.fst a.snd) ∧ t (t a.fst a.snd) (r a.fst a.snd) = a.fst ∧ r (t a.fst a.snd) (r a.fst a.snd) = a.snd -/ grind
  --> ⊢ ∀ a₁ ∈ S.sigma s, F (t a₁.fst a₁.snd) * φ (t a₁.fst a₁.snd) (r a₁.fst a₁.snd) ≠ 0 → ∀ a₂ ∈ S.sigma s, F (t a₂.fst a₂.snd) * φ (t a₂.fst a₂.snd) (r a₂.fst a₂.snd) ≠ 0 → ⟨t a₁.fst a₁.snd, r a₁.fst a₁.snd⟩ = ⟨t a₂.fst a₂.snd, r a₂.fst a₂.snd⟩ → a₁ = a₂
  · rintro ⟨A, i⟩ _ _ ⟨B, j⟩; have := n A i; have := n B j; grind
  --> ⊢ ∀ b ∈ S.sigma s, F b.fst * φ b.fst b.snd ≠ 0 → ∃ a, ∃ (_ : a ∈ S.sigma s) (_ : F (t a.fst a.snd) * φ (t a.fst a.snd) (r a.fst a.snd) ≠ 0), ⟨t a.fst a.snd, r a.fst a.snd⟩ = b
  · rintro ⟨A, i⟩ a b
    --> A : Cfg;  i : ι;  a : ⟨A, i⟩ ∈ S.sigma s;  b : F ⟨A, i⟩.fst * φ ⟨A, i⟩.fst ⟨A, i⟩.snd ≠ 0
    --> ⊢ ∃ a, ∃ (_ : a ∈ S.sigma s) (_ : …), ⟨t a.fst a.snd, r a.fst a.snd⟩ = ⟨A, i⟩
    have := n A i (mem_sigma.1 a).2
    --> this : r A i ∈ s (t A i) ∧ t (t A i) (r A i) = A ∧ r (t A i) (r A i) = i
    exact ⟨⟨t A i, r A i⟩, by grind, by simpa [this] using b, by simp [this]⟩

def hops (A : Cfg) : Finset Mv := {m ∈ mvs A | Ok A m ∧ m.p ≠ 0}
lemma mem_hops : m ∈ hops A ↔ Ok A m ∧ m.p ≠ 0 := mem_filter.trans (and_iff_right_of_imp fun h => mem_mvs.2 h.1.1)
lemma net_hops : Net hops tg fun _ m => m.rev := fun A m h => by
  --> ⊢ (fun x m => m.rev) A m ∈ hops (tg A m) ∧ tg (tg A m) ((fun x m => m.rev) A m) = A ∧ (fun x m => m.rev) (tg A m) ((fun x m => m.rev) A m) = m
  obtain ⟨a, b⟩ := mem_hops.1 h
  --> a : Ok A m;  b : m.p ≠ 0
  exact ⟨mem_hops.2 ⟨a.rev.1, by simpa [Mv.rev, b] using a.t0⟩, a.tg_rev, a.rev.2.2⟩
lemma sum_hops (f : Mv → ℝ) : ∑ m ∈ hops A, f m = ∑ d, ∑ p ∈ A.s.erase 0, if p + ev d ∈ A.s then 0 else f ⟨d, p, false, true⟩ := by
  rw [hops, sum_filter, sum_mvs' _ (by simp +contextual)]
  simp only [ne_eq, not_true, and_false, if_false, add_zero]
  --> ⊢ (∑ x, ∑ x_1 ∈ A.s.erase 0, if Ok A { d := x, p := x_1, tog := false, sw := true } ∧ ¬x_1 = 0 then f { d := x, p := x_1, tog := false, sw := true } else 0) = …
  congr! 2 with d _ p hp
  --> d : Dir;  a✝ : d ∈ univ;  p : Site;  hp : p ∈ A.s.erase 0
  --> ⊢ (if Ok A … ∧ ¬p = 0 then f { d := d, p := p, tog := false, sw := true } else 0) = if p + ev d ∈ A.s then 0 else f { d := d, p := p, tog := false, sw := true }
  simp [Ok, mem_erase.1 hp, Mv.t]

def Hh (F : Cfg → ℝ) (A : Cfg) : ℝ := ∑ m ∈ hops A, (F A - F (tg A m))
def out (F : Cfg → ℝ) (A : Cfg) : ℝ := ∑ m ∈ hops A with 0 ≤ ht m.d m.p, (F (tg A m) - F A) ^ 2

lemma hs_out (h : Fs F) : HasSum (out F) (ip F (Hh F)) := by
  convert (h.ip (Hh F)).add (net_hops.null h fun A m => if 0 ≤ ht m.d m.p then 0 else F A - F (tg A m)) using 1
  swap; /-> ⊢ ip F (Hh F) = ip F (Hh F) + 0 -/ simp
  --> ⊢ out F = fun b => F b * Hh F b + ∑ i ∈ hops b, ((F (tg b i) * if 0 ≤ ht i.rev.d i.rev.p then 0 else F (tg b i) - F (tg (tg b i) i.rev)) - F b * if 0 ≤ ht i.d i.p then 0 else F b - F (tg b i))
  ext A
  --> A : Cfg
  --> ⊢ out F A = F A * Hh F A + ∑ i ∈ hops A, ((F (tg A i) * if 0 ≤ ht i.rev.d i.rev.p then 0 else F (tg A i) - F (tg (tg A i) i.rev)) - F A * if 0 ≤ ht i.d i.p then 0 else F A - F (tg A i))
  simp only [out, Hh, sum_filter, mul_sum, ← sum_add_distrib]
  --> ⊢ (∑ a ∈ hops A, if 0 ≤ ht a.d a.p then (F (tg A a) - F A) ^ 2 else 0) = ∑ x ∈ hops A, (F A * (F A - F (tg A x)) + ((F (tg A x) * if 0 ≤ ht x.rev.d x.rev.p then 0 else F (tg A x) - F (tg (tg A x) x.rev)) - F A * if 0 ≤ ht x.d x.p then 0 else F A - F (tg A x)))
  refine sum_congr rfl fun m h => ?_
  --> m : Mv;  h : m ∈ hops A
  --> ⊢ (if 0 ≤ ht m.d m.p then (F (tg A m) - F A) ^ 2 else 0) = F A * (F A - F (tg A m)) + ((F (tg A m) * if 0 ≤ ht m.rev.d m.rev.p then 0 else F (tg A m) - F (tg (tg A m) m.rev)) - F A * if 0 ≤ ht m.d m.p then 0 else F A - F (tg A m))
  obtain ⟨a, b⟩ := mem_hops.1 h
  --> a : Ok A m;  b : m.p ≠ 0
  have : 0 ≤ ht m.rev.d m.rev.p ↔ ¬ 0 ≤ ht m.d m.p := by simp [Ok, b] at a; simp [Mv.rev, a, b]; /-> a : m.p ∈ A.s ∧ m.t ∉ A.s ∧ m.tog = false ∧ m.sw = true  ⊢ 1 ≤ -ht m.d m.p ↔ ht m.d m.p < 0 -/ omega
  simp only [a.tg_rev, this]; /-> ⊢ … = F A * (F A - F (tg A m)) + ((F (tg A m) * if ¬0 ≤ ht m.d m.p then 0 else F (tg A m) - F A) - …) -/ split_ifs <;> ring

def tgl (d : Dir) (A : Cfg) : Cfg := tg A ⟨d, 0, true, false⟩
def sft (d : Dir) (A : Cfg) : Cfg := tg A ⟨d, 0, false, true⟩
lemma mem_tgl : x ∈ (tgl d A).s ↔ (x ∈ A.s ↔ x ≠ ev d) := by
  simp [tgl, tg, mem_tgt, Mv.t, swp, mem_symmDiff]; /-> ⊢ x ∈ A.s ∧ ¬x = ev d ∨ x = ev d ∧ x ∉ A.s ↔ (x ∈ A.s ↔ ¬x = ev d) -/ tauto
lemma mem_sft : x ∈ (sft d A).s ↔ swp 0 (ev d) true (x + ev d) ∈ A.s := by simp [sft, tg, mem_tgt, Mv.t, swp]
@[simp] lemma tgl_tgl (d A) : tgl d (tgl d A) = A := by ext; simp only [mem_tgl]; /-> a✝ : Site  ⊢ ((a✝ ∈ A.s ↔ a✝ ≠ ev d) ↔ a✝ ≠ ev d) ↔ a✝ ∈ A.s -/ tauto
lemma sft_sft (d A) : sft (d + 2) (sft d A) = A := Ok.tg_rev (m := ⟨d, 0, false, true⟩) (by simp [Ok])
lemma sft_sft' (d A) : sft d (sft (d + 2) A) = A := by simpa using sft_sft (d + 2) A
lemma tg_both : tg A ⟨d, 0, true, true⟩ = sft d (tgl d A) := by
  ext; /-> a✝ : Site  ⊢ a✝ ∈ (tg A { d := d, p := 0, tog := true, sw := true }).s ↔ a✝ ∈ (sft d (tgl d A)).s -/ simp [sft, tgl, tg, mem_tgt, Mv.t, show ∀ p t x, swp p t false x = x from fun _ _ _ => rfl]
lemma tgl_sft : tgl (d + 2) (sft d A) = sft d (tgl d A) := by
  ext; simp [mem_tgl, mem_sft, swp, eq_neg_iff_add_eq_zero]; /-> a✝ : Site  ⊢ ¬a✝ + ev d = 0 → ¬(if a✝ = 0 then 0 else a✝ + ev d) = ev d -/ split_ifs <;> simp_all

def NN (d : Dir) (F : Cfg → ℝ) (A : Cfg) : ℝ := (if ev d ∈ A.s then 0.6 else 0.4) * F A - chi * F (tgl d A)
@[fun_prop] lemma Fs.NN (h : Fs F) : Fs (NN d F) := h.mul'.sub (h.comp (tgl_tgl d)).mul'

lemma Hr_eq [Cut] : Hr F A = ∑ m ∈ mvs A, co A m * (F (tg A m) - if m.tog then 0 else F A) := by
  simp only [Hr, dg, ← sum_neg_distrib, sum_mul, ← sum_add_distrib]
  --> ⊢ ∑ x ∈ mvs A, ((-if x.tog = true then 0 else co A x) * F A + co A x * F (tg A x)) = …
  congr! 1; /-> x✝ : Mv;  a✝ : x✝ ∈ mvs A  ⊢ (-if x✝.tog = true then 0 else co A x✝) * F A + co A x✝ * F (tg A x✝) = co A x✝ * (F (tg A x✝) - if x✝.tog = true then 0 else F A) -/ split_ifs <;> ring

lemma Hr_split [Cut] : Hr F A = Hh F A + ∑ d, kept A (ev d) * NN d (fun A => F A - F (sft d A)) A := by
  rw [Hr_eq, sum_mvs' _ (by simp +contextual [co]), Hh, sum_hops, ← sum_add_distrib]
  congr! 2 with d
  --> d : Dir;  a✝ : d ∈ univ
  --> ⊢ ∑ p ∈ A.s.erase 0, co A { d := d, p := p, tog := false, sw := true } * (F (tg A { d := d, p := p, tog := false, sw := true }) - if { d := d, p := p, tog := false, sw := true }.tog = true then 0 else F A) = ∑ p ∈ A.s.erase 0, if p + ev d ∈ A.s then 0 else F A - F (tg A { d := d, p := p, tog := false, sw := true })
  · refine sum_congr rfl fun p hp => ?_
    --> p : Site;  hp : p ∈ A.s.erase 0
    --> ⊢ co A { d := d, p := p, tog := false, sw := true } * (F (tg A { d := d, p := p, tog := false, sw := true }) - if { d := d, p := p, tog := false, sw := true }.tog = true then 0 else F A) = if p + ev d ∈ A.s then 0 else F A - F (tg A { d := d, p := p, tog := false, sw := true })
    simp [co, Ok, mem_erase.1 hp, Mv.t]
  --> d : Dir;  a✝ : d ∈ univ  ⊢ (long)
  · simp [co, Ok, NN, Mv.t, ← tg_both]; unfold sft tgl; split_ifs <;> ring

def one (d : Dir) : Cfg := cfg {ev d}
def src (A : Cfg) : ℝ := chi * (dl (one 2) A - dl (one 0) A)
@[fun_prop] lemma fs_src : Fs src := by unfold src; /-> ⊢ Fs fun A => chi * (dl (one 2) A - dl (one 0) A) -/ fun_prop
lemma ip_src : ip src F = chi * (F (one 2) - F (one 0)) :=
  hs_eq (fs_src.ip F) (((hs_dl _ F).sub (hs_dl _ F)).mul_left chi) fun A => by unfold src; /-> ⊢ chi * (dl (one 2) A - dl (one 0) A) * F A = chi * (dl (one 2) A * F A - dl (one 0) A * F A) -/ ring
def QF (H : (Cfg → ℝ) → Cfg → ℝ) (F : Cfg → ℝ) : ℝ := 0.4 - 2 * ip src F + ip F (H F)

def grad (d : Dir) (F : Cfg → ℝ) (A : Cfg) : ℝ := (ev d).1 * dl (cfg ∅) A + F (sft d A) - F A
@[fun_prop] lemma Fs.grad (h : Fs F) : Fs (grad d F) := (fs_dl.mul'.add (h.comp (sft_sft d))).sub h

lemma sft_nul : sft d (cfg ∅) = cfg ∅ := by simp [sft, tg, tgt, cfg]
lemma dl_inv {θ θ' : Cfg → Cfg} (l : ∀ A, θ' (θ A) = A) (r : ∀ A, θ (θ' A) = A) : dl B (θ A) = dl (θ' B) A := by
  unfold dl; /-> ⊢ (if θ A = B then 1 else 0) = if A = θ' B then 1 else 0 -/ grind

lemma tag_sq (h : Fs F) : ∑ d, ∑' A, NN d (grad d F) A ^ 2 = 2 * (QF Hr F - ip F (Hh F)) := by
  have z (d A) : dl (cfg ∅) (sft d A) = dl (cfg ∅) A := by rw [dl_inv (sft_sft d) (sft_sft' d), sft_nul]
  have o (d) : tgl d (cfg ∅) = one d := by ext; simp [mem_tgl, one, cfg]; have := ev_ne d; /-> a✝ : Site;  this : ev d ≠ 0  ⊢ (a✝ = 0 ↔ ¬a✝ = ev d) ↔ a✝ = 0 ∨ a✝ = ev d -/ grind
  have o' (d) : sft d (one d) = one (d + 2) := by rw [← o, ← tgl_sft, sft_nul, o]
  have n (d) : one d ≠ cfg ∅ := fun e => by simpa [one, cfg] using congrArg (ev d ∈ ·.s) e
  let J := fun d => NN d (grad d F)
  have a (d A) : J (d + 2) (sft d A) = -J d A := by
    simp only [J, NN, grad, tgl_sft, sft_sft, z]
    --> ⊢ (if ev (d + 2) ∈ (sft d A).s then 0.6 else 0.4) * (↑(ev (d + 2)).1 * dl (cfg ∅) A + F A - F (sft d A)) - chi * (↑(ev (d + 2)).1 * dl (cfg ∅) (tgl d A) + F (tgl d A) - F (sft d (tgl d A))) = -((if ev d ∈ A.s then 0.6 else 0.4) * (↑(ev d).1 * dl (cfg ∅) A + F (sft d A) - F A) - chi * (↑(ev d).1 * dl (cfg ∅) (tgl d A) + F (sft d (tgl d A)) - F (tgl d A)))
    simp [mem_sft, swp, -ite_mul]; /-> ⊢ (if ev d ∈ A.s then 0.6 else 0.4) * (-(↑(ev d).1 * dl (cfg ∅) A) + F A - F (sft d A)) - chi * (-(↑(ev d).1 * dl (cfg ∅) (tgl d A)) + F (tgl d A) - F (sft d (tgl d A))) = … - (if ev d ∈ A.s then 0.6 else 0.4) * (↑(ev d).1 * dl (cfg ∅) A + F (sft d A) - F A) -/ ring
  have b (d) : ∑' A, J d A ^ 2 = (ev d).1 * J d (cfg ∅) - ip F (J d) - ip F (J (d + 2)) + 0 - 0 / 2 := by
    refine hs_eq (hsum _) ((((((hs_dl _ _).mul_left _).sub (h.ip _)).sub (h.ip _)).add
      ((h.mul (G := J (d + 2))).neg.null (sft_sft d) (sft_sft' d))).sub
      ((Fs.null (F := fun A => J d A * (J d A - grad d F A)) (by fun_prop) (tgl_tgl d) (tgl_tgl d)).div_const 2)) fun A => ?_
    --> A : Cfg
    --> ⊢ J d A ^ 2 = ↑(ev d).1 * (dl (cfg ∅) A * J d A) - F A * J d A - F A * J (d + 2) A + (-(F (sft d A) * J (d + 2) (sft d A)) - -(F A * J (d + 2) A)) - (J d (tgl d A) * (J d (tgl d A) - grad d F (tgl d A)) - J d A * (J d A - grad d F A)) / 2
    rw [a, show F (sft d A) = grad d F A + F A - (ev d).1 * dl (cfg ∅) A by unfold grad; /-> ⊢ F (sft d A) = ↑(ev d).1 * dl (cfg ∅) A + F (sft d A) - F A + F A - ↑(ev d).1 * dl (cfg ∅) A -/ ring]
    --> ⊢ J d A ^ 2 = … + (-((grad d F A + F A - ↑(ev d).1 * dl (cfg ∅) A) * -J d A) - -(F A * J (d + 2) A)) - …
    by_cases e : ev d ∈ A.s <;> simp [J, NN, mem_tgl, e] <;>
      linear_combination (grad d F A ^ 2 + grad d F (tgl d A) ^ 2) / 2 * chi_sq
  have c (d) : ip F (J d) = (ev d).1 * (0.4 * F (cfg ∅) - chi * F (one d)) - ip F (NN d fun A => F A - F (sft d A)) := by
    refine hs_eq (h.ip _) (((((hs_dl _ _).mul_left _).sub ((hs_dl _ _).mul_left _)).mul_left _).sub (h.ip _)) fun A => ?_
    --> A : Cfg
    --> ⊢ F A * J d A = ↑(ev d).1 * (0.4 * (dl (cfg ∅) A * F A) - chi * (dl (one d) A * F A)) - F A * NN d (fun A => F A - F (sft d A)) A
    simp only [J, NN, grad, dl_inv (tgl_tgl d) (tgl_tgl d), o]
    --> ⊢ F A * ((if ev d ∈ A.s then 0.6 else 0.4) * (↑(ev d).1 * dl (cfg ∅) A + F (sft d A) - F A) - chi * (↑(ev d).1 * dl (one d) A + F (sft d (tgl d A)) - F (tgl d A))) = … - F A * ((if ev d ∈ A.s then 0.6 else 0.4) * (F A - F (sft d A)) - chi * (F (tgl d A) - F (sft d (tgl d A))))
    split_ifs with e
    --> e : ev d ∈ A.s  ⊢ F A * (0.6 * … - …) = … - F A * (0.6 * (F A - F (sft d A)) - …)
    · rw [show dl (cfg ∅) A = 0 from if_neg (by rintro rfl; simp [cfg] at e)]; /-> ⊢ F A * (0.6 * (↑(ev d).1 * 0 + F (sft d A) - F A) - …) = ↑(ev d).1 * (0.4 * (0 * F A) - chi * (dl (one d) A * F A)) - … -/ ring
    --> e : ev d ∉ A.s  ⊢ F A * (0.4 * … - …) = … - F A * (0.4 * (F A - F (sft d A)) - …)
    · ring
  have e (d) : J d (cfg ∅) = 0.4 * (ev d).1 - chi * (F (one (d + 2)) - F (one d)) := by
    simp [J, NN, grad, o, o', sft_nul, dl, n]; /-> ⊢ ev d ∈ (cfg ∅).s → 0.6 = 0.4 ∨ (ev d).1 = 0 -/ simp [cfg]
  have f := hs_eq (h.ip (Hr F)) ((h.ip (Hh F)).add (hasSum_sum (s := univ) fun d _ => h.ip (NN d fun A => F A - F (sft d A))))
    fun A => by simp only [Hr_split, mul_add, mul_sum, kept_full, one_mul]
  --> f : ip F (Hr F) = ip F (Hh F) + ∑ i, ip F (NN i fun A => F A - F (sft i A))
  change ∑ d, ∑' A, J d A ^ 2 = _
  --> ⊢ ∑ d, ∑' (A : Cfg), J d A ^ 2 = 2 * (QF Hr F - ip F (Hh F))
  simp [b, c, e, f, QF, ip_src, Fin.sum_univ_four, ev]; ring

lemma Fs.diff (h : Fs F) (d) : Fs (SD.NN d fun A => F A - F (sft d A)) := (h.sub (h.comp (sft_sft d))).NN
lemma tag_eq [Cut] (h : Fs F) : ip F (Hr F) = ip F (Hh F) + (∑ d, ∑' A, kept A (ev d) * NN d (fun A => F A - F (sft d A)) A ^ 2) / 2 := by
  let G := fun d A => F A - F (sft d A)
  let J := fun d A => kept A (ev d) * NN d (G d) A
  have k (d A) : kept (tgl d A) (ev d) = kept A (ev d) := by simpa [Mv.rev, Mv.t, tgl] using Ok.kept (A := A) (m := ⟨d, 0, true, false⟩) (by simp [Ok])
  have l (d A) : kept (sft d A) (ev (d + 2)) = kept A (ev d) := by simpa [Mv.rev, Mv.t, sft] using Ok.kept (A := A) (m := ⟨d, 0, false, true⟩) (by simp [Ok])
  have a (d A) : J (d + 2) (sft d A) = -J d A := by
    simp only [J, NN, G, tgl_sft, sft_sft, l]
    --> ⊢ kept A (ev d) * ((if ev (d + 2) ∈ (sft d A).s then 0.6 else 0.4) * (F (sft d A) - F A) - chi * (F (sft d (tgl d A)) - F (tgl d A))) = -(kept A (ev d) * ((if ev d ∈ A.s then 0.6 else 0.4) * (F A - F (sft d A)) - chi * (F (tgl d A) - F (sft d (tgl d A)))))
    simp [mem_sft, swp, -ite_mul]; /-> ⊢ kept A (ev d) * ((if ev d ∈ A.s then 0.6 else 0.4) * (F (sft d A) - F A) - …) = … -/ ring
  have b (d) : ∑' A, kept A (ev d) * NN d (G d) A ^ 2 = ip F (J d) + ip F (J (d + 2)) + 0 - 0 / 2 := by
    refine hs_eq (h.diff d).sq.mul'.hs ((((h.ip _).add (h.ip _)).add ((h.mul (G := J (d + 2))).null (sft_sft d) (sft_sft' d))).sub
      ((Fs.null (F := fun A => J d A * (NN d (G d) A - G d A)) (h.diff d).mul'.mul (tgl_tgl d) (tgl_tgl d)).div_const 2)) fun A => ?_
    --> A : Cfg
    --> ⊢ kept A (ev d) * NN d (fun A => F A - F (sft d A)) A ^ 2 = F A * J d A + F A * J (d + 2) A + (F (sft d A) * J (d + 2) (sft d A) - F A * J (d + 2) A) - (J d (tgl d A) * (NN d (G d) (tgl d A) - G d (tgl d A)) - J d A * (NN d (G d) A - G d A)) / 2
    rw [a, show F (sft d A) = F A - G d A by ring]
    --> ⊢ … = F A * J d A + F A * J (d + 2) A + ((F A - G d A) * -J d A - F A * J (d + 2) A) - …
    by_cases e : ev d ∈ A.s <;> simp [J, NN, mem_tgl, e, k] <;>
      linear_combination kept A (ev d) * (G d A ^ 2 + G d (tgl d A) ^ 2) / 2 * chi_sq
  rw [hs_eq (h.ip (Hr F)) ((h.ip (Hh F)).add (hasSum_sum (s := univ) fun d _ => h.ip (J d))) fun A => by rw [Hr_split, mul_add, mul_sum],
    sum_congr rfl fun d _ => b d]
  --> ⊢ ip F (Hh F) + ∑ i, ip F (J i) = ip F (Hh F) + (∑ d, (ip F (J d) + ip F (J (d + 2)) + 0 - 0 / 2)) / 2
  simp [Fin.sum_univ_four]; /-> ⊢ ip F (J 0) + ip F (J 1) + ip F (J 2) + ip F (J 3) = (ip F (J 0) + ip F (J 2) + (ip F (J 1) + ip F (J 3)) + (ip F (J 2) + ip F (J 0)) + (ip F (J 3) + ip F (J 1))) / 2 -/ ring

lemma out_le [Cut] (h : Fs F) (s : Finset Cfg) : ∑ A ∈ s, out F A ≤ ip F (Hr F) :=
  (sum_le_hasSum s (fun _ _ => by unfold out; positivity) (hs_out h)).trans (tag_eq h ▸ le_add_of_nonneg_right (by unfold kept; /-> ⊢ 0 ≤ (∑ d, ∑' (A : Cfg), (if Cut.top = true ∧ (8 + if ev d ∈ A.s then 1 else 0) ≤ deg A then 0 else 1) * NN d (fun A => F A - F (sft d A)) A ^ 2) / 2 -/ positivity))
lemma trim_le (h : Fs F) : ip F (@Hr trim F) ≤ ip F (Hr F) := by
  rw [tag_eq h, @tag_eq _ trim h]; gcongr _ + (∑ d, ?_) / _
  --> d : Dir;  a✝ : d ∈ univ
  --> ⊢ ∑' (A : Cfg), kept A (ev d) * NN d (fun A => F A - F (sft d A)) A ^ 2 ≤ ∑' (A : Cfg), kept A (ev d) * NN d (fun A => F A - F (sft d A)) A ^ 2
  exact hasSum_le (fun A => by rw [kept_full]; unfold kept; split_ifs <;> simp [sq_nonneg]) (h.diff _).sq.mul'.hs (h.diff _).sq.mul'.hs

lemma card_mvs : #(mvs A) ≤ 16 * (deg A + 1) := card_image_le.trans (by simp [card_s]; /-> ⊢ 4 * ((deg A + 1) * 4) ≤ 16 * (deg A + 1) -/ omega)
lemma abs_co [Cut] : |co A m| ≤ 1 := by
  have : |chi| ≤ 1 := (sq_le_one_iff_abs_le_one _).1 (by norm_num [chi_sq])
  unfold co kept; /-> ⊢ |if Ok A m then if m.p = 0 then (if Cut.top = true ∧ (8 + if m.t ∈ A.s then 1 else 0) ≤ deg A then 0 else 1) * if m.tog = true then if m.sw = true then chi else -chi else if m.t ∈ A.s then -0.6 else -0.4 else -1 else 0| ≤ 1 -/ split_ifs <;> norm_num [this]

def Nice (F : Cfg → ℝ) : Prop := Summable F ∧ ∃ n, ∀ A, F A ≠ 0 → deg A ≤ n
def cut (s : Finset Cfg) (F : Cfg → ℝ) (A : Cfg) : ℝ := if A ∈ s then F A else 0
lemma fs_cut {s} : Fs (cut s F) := ⟨s, fun _ h => if_neg h⟩

open Filter Topology
lemma tend_cut (F A) : Tendsto (cut · F A) atTop (𝓝 (F A)) :=
  tendsto_atTop_of_eventually_const (i₀ := {A}) fun _ h => if_pos (singleton_subset_iff.1 h)

lemma Nice.tend [Cut] (h : Nice F) : Tendsto (fun s => ip (cut s F) (Hr (cut s F))) atTop (𝓝 (ip F (Hr F))) := by
  obtain ⟨a, n, b⟩ := h
  --> a : Summable F;  n : ℕ;  b : ∀ (A : Cfg), F A ≠ 0 → deg A ≤ n
  have c (s A) : |cut s F A| ≤ |F A| := by unfold cut; /-> ⊢ |if A ∈ s then F A else 0| ≤ |F A| -/ split_ifs <;> simp
  have e (s A) := (c s A).trans (a.abs.le_tsum A (by simp))
  --> e : ∀ (s : Finset Cfg) (A : Cfg), |cut s F A| ≤ ∑' (i : Cfg), |F i|
  generalize ∑' A, |F A| = M at e
  --> M : ℝ;  e : ∀ (s : Finset Cfg) (A : Cfg), |cut s F A| ≤ M
  refine tendsto_tsum_of_dominated_convergence (a.abs.mul_right ((16 * (n + 1)) • (1 * (M + M))))
    (fun A => (tend_cut F A).mul (((tend_cut F A).const_mul _).add (tendsto_finsetSum _ fun m _ => (tend_cut F _).const_mul _)))
    (.of_forall fun s A => ?_)
  --> s : Finset Cfg;  A : Cfg  ⊢ ‖cut s F A * Hr (cut s F) A‖ ≤ |F A| * (16 * (n + 1)) • (1 * (M + M))
  by_cases z : F A = 0
  --> z : F A = 0
  · simp [cut, z]
  --> z : ¬F A = 0
  have := (abs_nonneg _).trans (e s A)
  --> this : 0 ≤ M
  rw [Real.norm_eq_abs, abs_mul, Hr_eq]
  --> ⊢ |cut s F A| * |∑ m ∈ mvs A, co A m * (cut s F (tg A m) - if m.tog = true then 0 else cut s F A)| ≤ …
  grw [c, abs_sum_le_sum_abs, sum_le_card_nsmul _ _ (1 * (M + M)), card_mvs, b A z]
  --> ⊢ ∀ x ∈ mvs A, |co A x * (cut s F (tg A x) - if x.tog = true then 0 else cut s F A)| ≤ 1 * (M + M)
  intro m _
  --> m : Mv;  a✝ : m ∈ mvs A
  --> ⊢ |co A m * (cut s F (tg A m) - if m.tog = true then 0 else cut s F A)| ≤ 1 * (M + M)
  grw [abs_mul, abs_co, abs_sub, e]
  --> ⊢ 1 * (M + |if m.tog = true then 0 else cut s F A|) ≤ 1 * (M + M)
  gcongr; /-> ⊢ |if m.tog = true then 0 else cut s F A| ≤ M -/ split_ifs <;> simp [this, e]

lemma Nice.trim_le (h : Nice F) : ip F (@Hr trim F) ≤ ip F (Hr F) :=
  le_of_tendsto_of_tendsto' (@Nice.tend _ trim h) h.tend fun _ => SD.trim_le fs_cut
lemma Nice.out_le [Cut] (h : Nice F) (s : Finset Cfg) : ∑ A ∈ s, out F A ≤ ip F (Hr F) :=
  le_of_tendsto_of_tendsto' (tendsto_finsetSum _ fun _ _ => tendsto_finsetSum _ fun _ _ =>
    ((tend_cut F _).sub (tend_cut F _)).pow 2) h.tend fun _ => SD.out_le fs_cut s
end
end SD
end
section

/-! The energy in the Walsh basis. -/
namespace SD
open Finset Problem
noncomputable section

variable {A B : Cfg} {F G : Cfg → ℝ} {d : Dir} {x y : Site} {n : ℕ} {S T a b : Finset Site}

lemma sum_pow (T : Finset Site) (f : Site → Bool → ℝ) :
    ∑ S ∈ T.powerset, ∏ x ∈ T, f x (x ∈ S) = ∏ x ∈ T, (f x true + f x false) := by
  rw [prod_add]
  --> ⊢ … = ∑ t ∈ T.powerset, (∏ i ∈ t, f i true) * ∏ i ∈ T \ t, f i false
  refine sum_congr rfl fun S h => ?_
  --> S : Finset Site;  h : S ∈ T.powerset
  --> ⊢ ∏ x ∈ T, f x (decide (x ∈ S)) = (∏ i ∈ S, f i true) * ∏ i ∈ T \ S, f i false
  rw [← prod_sdiff (mem_powerset.1 h), mul_comm]
  --> ⊢ (∏ x ∈ S, f x (decide (x ∈ S))) * ∏ x ∈ T \ S, f x (decide (x ∈ S)) = …
  congr! 3 <;> simp_all

def pw (b : Bool) : ℝ := if b then 3 / 5 else 2 / 5
def psi (a b : Bool) : ℝ := if a then (if b then 5 / 3 else -5 / 2) * chi else 1
def Psi (A : Cfg) (S : Finset Site) : ℝ := ∏ x ∈ A.s.erase 0, psi true (x ∈ S)
def Wal (F : Cfg → ℝ) (S : Finset Site) : ℝ := ip F (Psi · S)

lemma mean_prod (g) : mean n g = ∑ S ∈ (box n).powerset, (∏ x ∈ Problem.box n, pw (x ∈ S)) * g S :=
  sum_congr rfl fun S h => by
    --> ⊢ (3 / 5) ^ #S * (2 / 5) ^ (#(Problem.box n) - #S) * g S = (∏ x ∈ Problem.box n, pw (decide (x ∈ S))) * g S
    rw [mem_powerset] at h
    --> h : S ⊆ Problem.box n
    simp [pw, div_pow, prod_ite, filter_not, filter_mem_eq_inter, inter_eq_right.2 h, card_sdiff_of_subset h]

abbrev sqr := Problem.box
lemma mem_sqr : x ∈ sqr n ↔ x ≠ 0 ∧ ∀ d, ht d x ≤ n := by
  simp only [Problem.box, mem_erase, mem_product, mem_Icc]
  --> ⊢ x ≠ 0 ∧ (-↑n ≤ x.1 ∧ x.1 ≤ ↑n) ∧ -↑n ≤ x.2 ∧ x.2 ≤ ↑n ↔ x ≠ 0 ∧ ∀ (d : Dir), ht d x ≤ ↑n
  simp [Fin.forall_fin_succ, ht, ev]; /-> ⊢ ¬x = 0 → ((-↑n ≤ x.1 ∧ x.1 ≤ ↑n) ∧ -↑n ≤ x.2 ∧ x.2 ≤ ↑n ↔ x.1 ≤ ↑n ∧ x.2 ≤ ↑n ∧ -x.1 ≤ ↑n ∧ -x.2 ≤ ↑n) -/ omega
def Rad (n : ℕ) (A : Cfg) : Prop := ∀ x ∈ A.s, ∀ d, ht d x ≤ n
lemma rad_iff : Rad n A ↔ A.s.erase 0 ⊆ sqr n := by
  simp only [subset_iff, mem_erase, mem_sqr, Rad]; /-> ⊢ (∀ x ∈ A.s, ∀ (d : Dir), ht d x ≤ ↑n) ↔ ∀ ⦃x : Site⦄, x ≠ 0 ∧ x ∈ A.s → x ≠ 0 ∧ ∀ (d : Dir), ht d x ≤ ↑n -/ grind [ht_zero]
def In (n : ℕ) (F : Cfg → ℝ) : Prop := ∀ A, ¬ Rad n A → F A = 0
lemma cfg_erase (h : a ∈ (sqr n).powerset) : (cfg a).s.erase 0 = a :=
  erase_insert fun e => by simpa [mem_sqr] using mem_powerset.1 h e
lemma erase_cfg : cfg (A.s.erase 0) = A := Cfg.ext (insert_erase A.z)

lemma In.out (h : In n F) (A) (a : A ∉ (sqr n).powerset.image cfg) : F A = 0 :=
  h A fun b => a (mem_image.2 ⟨_, mem_powerset.2 (rad_iff.1 b), erase_cfg⟩)
lemma In.fs (h : In n F) : Fs F := ⟨_, h.out⟩
lemma In.ip (h : In n F) (G) : ip F G = ∑ a ∈ (sqr n).powerset, F (cfg a) * G (cfg a) :=
  (tsum_eq_sum fun A a => by rw [h.out A a, zero_mul]).trans
    (sum_image fun a ha b hb e => by rw [← cfg_erase ha, e, cfg_erase hb])

lemma Psi_cfg (h : a ∈ (sqr n).powerset) : Psi (cfg a) S = ∏ x ∈ sqr n, psi (x ∈ a) (x ∈ S) := by
  rw [Psi, cfg_erase h, ← prod_subset (mem_powerset.1 h) (by simp +contextual [psi])]
  --> ⊢ ∏ x ∈ a, psi true (decide (x ∈ S)) = ∏ x ∈ a, psi (decide (x ∈ a)) (decide (x ∈ S))
  congr! 2; /-> x✝ : Site;  a✝ : x✝ ∈ a  ⊢ true = decide (x✝ ∈ a) -/ simp [*]

lemma parseval (h : In n F) : mean n (Wal F · ^ 2) = ∑' A, F A ^ 2 := by
  simp only [sq]
  --> ⊢ (mean n fun x => Wal F x * Wal F x) = ∑' (A : Cfg), F A * F A
  change _ = ip F F
  --> ⊢ (mean n fun x => Wal F x * Wal F x) = ip F F
  simp only [mean_prod, Wal, h.ip, sum_mul_sum]
  --> ⊢ ∑ S ∈ (Problem.box n).powerset, (∏ x ∈ Problem.box n, pw (decide (x ∈ S))) * ∑ i ∈ (sqr n).powerset, ∑ j ∈ (sqr n).powerset, F (cfg i) * Psi (cfg i) S * (F (cfg j) * Psi (cfg j) S) = ∑ a ∈ (sqr n).powerset, F (cfg a) * F (cfg a)
  simp only [mul_sum]
  --> ⊢ ∑ x ∈ (Problem.box n).powerset, ∑ x_1 ∈ (sqr n).powerset, ∑ i ∈ (sqr n).powerset, (∏ x_2 ∈ Problem.box n, pw (decide (x_2 ∈ x))) * (F (cfg x_1) * Psi (cfg x_1) x * (F (cfg i) * Psi (cfg i) x)) = …
  refine sum_comm.trans (sum_congr rfl fun a ha => sum_comm.trans ?_)
  --> a : Finset Site;  ha : a ∈ (sqr n).powerset
  --> ⊢ ∑ y ∈ (sqr n).powerset, ∑ x ∈ (Problem.box n).powerset, (∏ x_1 ∈ Problem.box n, pw (decide (x_1 ∈ x))) * (F (cfg a) * Psi (cfg a) x * (F (cfg y) * Psi (cfg y) x)) = F (cfg a) * F (cfg a)
  refine (sum_congr rfl fun b hb => ?_).trans (sum_ite_eq_of_mem _ a (fun b => F (cfg a) * F (cfg b)) ha)
  --> b : Finset Site;  hb : b ∈ (sqr n).powerset
  --> ⊢ ∑ x ∈ (Problem.box n).powerset, … * (F (cfg a) * Psi (cfg a) x * (F (cfg b) * Psi (cfg b) x)) = if a = b then F (cfg a) * F (cfg b) else 0
  have k (a b) : pw true * psi a true * psi b true + pw false * psi a false * psi b false = if a = b then 1 else 0 := by
    cases a <;> cases b <;> simp [pw, psi] <;> linarith [chi_sq]
  have e := sum_pow (sqr n) fun x s => pw s * psi (x ∈ a) s * psi (x ∈ b) s
  --> e : ∑ S ∈ (sqr n).powerset, ∏ x ∈ sqr n, pw (decide (x ∈ S)) * psi (decide (x ∈ a)) (decide (x ∈ S)) * psi (decide (x ∈ b)) (decide (x ∈ S)) = ∏ x ∈ sqr n, (pw true * psi (decide (x ∈ a)) true * psi (decide (x ∈ b)) true + pw false * psi (decide (x ∈ a)) false * psi (decide (x ∈ b)) false)
  simp only [k, prod_boole, prod_mul_distrib, show (∀ x ∈ sqr n, decide (x ∈ a) = decide (x ∈ b)) ↔ a = b by grind] at e
  --> e : ∑ x ∈ (sqr n).powerset, ((∏ x_1 ∈ sqr n, pw (decide (x_1 ∈ x))) * ∏ x_1 ∈ sqr n, psi (decide (x_1 ∈ a)) (decide (x_1 ∈ x))) * ∏ x_1 ∈ sqr n, psi (decide (x_1 ∈ b)) (decide (x_1 ∈ x)) = if a = b then 1 else 0
  rw [← mul_boole, ← e, mul_sum]
  --> ⊢ … = ∑ i ∈ (sqr n).powerset, F (cfg a) * F (cfg b) * (((∏ x ∈ sqr n, pw (decide (x ∈ i))) * ∏ x ∈ sqr n, psi (decide (x ∈ a)) (decide (x ∈ i))) * ∏ x ∈ sqr n, psi (decide (x ∈ b)) (decide (x ∈ i)))
  congr! 1; rw [Psi_cfg ha, Psi_cfg hb]; /-> a✝ : x✝ ∈ (sqr n).powerset  ⊢ (∏ x ∈ Problem.box n, pw (decide (x ∈ x✝))) * ((F (cfg a) * ∏ x ∈ sqr n, psi (decide (x ∈ a)) (decide (x ∈ x✝))) * (F (cfg b) * ∏ x ∈ sqr n, psi (decide (x ∈ b)) (decide (x ∈ x✝)))) = F (cfg a) * F (cfg b) * (((∏ x ∈ sqr n, pw (decide (x ∈ x✝))) * ∏ x ∈ sqr n, psi (decide (x ∈ a)) (decide (x ∈ x✝))) * ∏ x ∈ sqr n, psi (decide (x ∈ b)) (decide (x ∈ x✝))) -/ ring

lemma complete (n) (f : Finset Site → ℝ) : ∃ F, In n F ∧ ∀ S, f (S ∩ sqr n) = Wal F S := by
  classical
  have h : In n fun A => if Rad n A then mean n fun S => Psi A S * f S else 0 := fun _ h => if_neg h
  refine ⟨_, h, fun S => .symm ?_⟩
  --> S : Finset Site
  --> ⊢ Wal (fun A => if Rad n A then mean n fun S => Psi A S * f S else 0) S = f (S ∩ sqr n)
  rw [Wal, h.ip, sum_congr rfl fun a h => by rw [if_pos (by rwa [rad_iff, cfg_erase h, ← mem_powerset]), mean_prod, sum_mul], sum_comm]
  --> ⊢ ∑ y ∈ (Problem.box n).powerset, ∑ x ∈ (sqr n).powerset, (∏ x ∈ Problem.box n, pw (decide (x ∈ y))) * (Psi (cfg x) y * f y) * Psi (cfg x) S = f (S ∩ sqr n)
  refine (sum_congr rfl fun T hT => ?_).trans (sum_ite_eq_of_mem _ _ f (mem_powerset.2 inter_subset_right))
  --> T : Finset Site;  hT : T ∈ (Problem.box n).powerset
  --> ⊢ ∑ x ∈ (sqr n).powerset, (∏ x ∈ Problem.box n, pw (decide (x ∈ T))) * (Psi (cfg x) T * f T) * Psi (cfg x) S = if S ∩ sqr n = T then f T else 0
  have k (a b) : pw a * psi true a * psi true b + pw a * psi false a * psi false b = if a = b then 1 else 0 := by
    cases a <;> cases b <;> simp [pw, psi] <;> linarith [chi_sq]
  have e := sum_pow (sqr n) fun x s => pw (x ∈ T) * psi s (x ∈ T) * psi s (x ∈ S)
  --> e : ∑ S_1 ∈ (sqr n).powerset, ∏ x ∈ sqr n, pw (decide (x ∈ T)) * psi (decide (x ∈ S_1)) (decide (x ∈ T)) * psi (decide (x ∈ S_1)) (decide (x ∈ S)) = ∏ x ∈ sqr n, (pw (decide (x ∈ T)) * psi true (decide (x ∈ T)) * psi true (decide (x ∈ S)) + pw (decide (x ∈ T)) * psi false (decide (x ∈ T)) * psi false (decide (x ∈ S)))
  simp only [k, prod_boole, prod_mul_distrib, show (∀ x ∈ sqr n, decide (x ∈ T) = decide (x ∈ S)) ↔ S ∩ sqr n = T by grind] at e
  --> e : ∑ x ∈ (sqr n).powerset, ((∏ x ∈ sqr n, pw (decide (x ∈ T))) * ∏ x_1 ∈ sqr n, psi (decide (x_1 ∈ x)) (decide (x_1 ∈ T))) * ∏ x_1 ∈ sqr n, psi (decide (x_1 ∈ x)) (decide (x_1 ∈ S)) = if S ∩ sqr n = T then 1 else 0
  rw [← mul_boole, ← e, mul_sum]
  --> ⊢ … = ∑ i ∈ (sqr n).powerset, f T * (((∏ x ∈ sqr n, pw (decide (x ∈ T))) * ∏ x ∈ sqr n, psi (decide (x ∈ i)) (decide (x ∈ T))) * ∏ x ∈ sqr n, psi (decide (x ∈ i)) (decide (x ∈ S)))
  congr! 1 with a ha; simp only [Psi_cfg ha]; /-> a : Finset Site;  ha : a ∈ (sqr n).powerset  ⊢ … * ((∏ x ∈ sqr n, psi (decide (x ∈ a)) (decide (x ∈ T))) * f T) * ∏ x ∈ sqr n, psi (decide (x ∈ a)) (decide (x ∈ S)) = f T * (((∏ x ∈ sqr n, pw (decide (x ∈ T))) * ∏ x ∈ sqr n, psi (decide (x ∈ a)) (decide (x ∈ T))) * ∏ x ∈ sqr n, psi (decide (x ∈ a)) (decide (x ∈ S))) -/ ring

lemma wal_map {θ θ' : Site → Site} (z : θ 0 = 0) (l : ∀ x, θ' (θ x) = x) (r : ∀ x, θ (θ' x) = x) :
    Wal F (S.image θ) = Wal (fun A => F (A.map θ)) S := by
  have i := Function.LeftInverse.injective l
  --> i : Function.Injective θ
  refine (tsum_inv _ (θ := (·.map θ)) (θ' := (·.map θ')) (fun A => (map_comp z).trans (map_self fun x _ => l x))
    fun A => (map_comp (by grind)).trans (map_self fun x _ => r x)).symm.trans (tsum_congr fun A => ?_)
  --> A : Cfg
  --> ⊢ F (A.map θ) * (fun x => Psi x (image θ S)) (A.map θ) = (fun A => F (A.map θ)) A * (fun x => Psi x S) A
  simp only [Psi, map_s z]
  --> ⊢ F (A.map θ) * ∏ x ∈ (image θ A.s).erase 0, psi true (decide (x ∈ image θ S)) = F (A.map θ) * ∏ x ∈ A.s.erase 0, psi true (decide (x ∈ S))
  rw [← z, ← image_erase i, z, prod_image i.injOn]
  --> ⊢ F (A.map θ) * ∏ x ∈ A.s.erase 0, psi true (decide (θ x ∈ image θ S)) = …
  simp only [i.mem_finset_image]

lemma wal_NN (h : Fs F) : Wal (NN d F) S = (if ev d ∈ S then 0 else 1) * Wal F S - chi * 0 := by
  have k (A : Cfg) (e : ev d ∉ A.s) : Psi (tgl d A) S = psi true (ev d ∈ S) * Psi A S := by
    rw [Psi, show (tgl d A).s.erase 0 = insert (ev d) (A.s.erase 0) by grind [mem_tgl, ev_ne], prod_insert (by simp [e]), Psi]
  refine hs_eq (h.NN.ip _) (((h.ip _).mul_left _).sub (((h.mul (G := fun A => Psi (tgl d A) S)).null
    (tgl_tgl d) (tgl_tgl d)).mul_left _)) fun A => ?_
  --> A : Cfg
  --> ⊢ NN d F A * Psi A S = (if ev d ∈ S then 0 else 1) * (F A * Psi A S) - chi * (F (tgl d A) * Psi (tgl d (tgl d A)) S - F A * Psi (tgl d A) S)
  have c := chi_sq
  --> c : chi ^ 2 = 0.24
  have := k A
  --> this : ev d ∉ A.s → Psi (tgl d A) S = psi true (decide (ev d ∈ S)) * Psi A S
  have := k (tgl d A)
  --> this : ev d ∉ (tgl d A).s → Psi (tgl d (tgl d A)) S = psi true (decide (ev d ∈ S)) * Psi (tgl d A) S
  clear k
  by_cases e : ev d ∈ A.s <;> by_cases s : ev d ∈ S <;> simp [NN, psi, mem_tgl, e, s] at * <;> grind

lemma wal_sub (h : Fs F) (k : Fs G) : Wal (fun A => F A - G A) S = Wal F S - Wal G S :=
  hs_eq ((h.sub k).ip _) ((h.ip _).sub (k.ip _)) fun _ => sub_mul ..

lemma wal_grad (h : Fs F) (z : 0 ∉ S) (e : ev d ∉ S) : Wal (grad d F) S = (ev d).1 + Wal F (S.image (· - ev d)) - Wal F S := by
  rw [image_congr (g := fun x => swp 0 (ev d) true x - ev d) fun x _ => by simp [swp]; /-> x : Site;  x✝ : x ∈ ↑S  ⊢ x = if x = 0 then ev d else if x = ev d then 0 else x -/ grind,
    wal_map (θ' := fun x => swp 0 (ev d) true (x + ev d)) (by simp [swp]) (by simp [swp_swp]) (by simp [swp_swp])]
  --> ⊢ Wal (grad d F) S = ↑(ev d).1 + Wal (fun A => F (A.map fun x => swp 0 (ev d) true x - ev d)) S - Wal F S
  refine (hs_eq (h.grad.ip _) ((((hs_dl (cfg ∅) (Psi · S)).mul_left ((ev d).1 : ℝ)).add ((h.comp (sft_sft d)).ip (Psi · S))).sub
    (h.ip (Psi · S))) fun A => by unfold grad; ring).trans ?_
  --> ⊢ ((↑(ev d).1 * Psi (cfg ∅) S + ip (fun A => F (sft d A)) fun x => Psi x S) - ip F fun x => Psi x S) = …
  simp [show Psi (cfg ∅) S = 1 by simp [Psi, cfg], Wal, sft, tg, tgt, Cfg.map, swp, Mv.t]

lemma ht_ev_le : ∀ d d', ht d (ev d') ≤ 1 ∧ -1 ≤ ht d (ev d') := by decide
lemma Rad.succ (h : Rad n A) : Rad (n + 1) A := fun x a d => (h x a d).trans (by simp)
lemma Rad.tgl (h : Rad (n + 1) A) : Rad (n + 1) (tgl d A) := fun x a d' => by
  --> ⊢ ht d' x ≤ ↑(n + 1)
  have := ht_ev_le d' d
  --> this : ht d' (ev d) ≤ 1 ∧ -1 ≤ ht d' (ev d)
  have := h x
  --> this : x ∈ A.s → ∀ (d : Dir), ht d x ≤ ↑(n + 1)
  rw [mem_tgl] at a; /-> a : x ∈ A.s ↔ x ≠ ev d -/ grind
lemma Rad.sft (h : Rad n A) : Rad (n + 1) (sft d A) := fun x a d' => by
  --> ⊢ ht d' x ≤ ↑(n + 1)
  have b := ht_ev_le d' d
  --> b : ht d' (ev d) ≤ 1 ∧ -1 ≤ ht d' (ev d)
  have c := h _ (mem_sft.1 a) d'
  --> c : ht d' (swp 0 (ev d) true (x + ev d)) ≤ ↑n
  have := ht_add d' x (ev d)
  --> this : ht d' (x + ev d) = ht d' x + ht d' (ev d)
  simp only [swp] at c; /-> c : ht d' (if True then if x + ev d = 0 then ev d else if x + ev d = ev d then 0 else x + ev d else x + ev d) ≤ ↑n -/ grind [ht_zero]

lemma mem_swap {z} (hx : x ≠ 0) (hy : y ≠ 0) : z ∈ (A.map (Equiv.swap x y)).s ↔ Equiv.swap x y z ∈ A.s := by
  rw [map_s (by grind), ← (Equiv.swap x y).injective.mem_finset_image (s := A.s)]; /-> ⊢ z ∈ image (⇑(Equiv.swap x y)) A.s ↔ (Equiv.swap x y) ((Equiv.swap x y) z) ∈ image (⇑(Equiv.swap x y)) A.s -/ simp only [Equiv.swap_apply_self]

lemma bond (h : In n F) (hx : x ∈ sqr n) (hy : y ∈ sqr n) : HasSum (fun A => 2 * F A * (F A - F (A.map (Equiv.swap x y))))
    (mean n fun S => (Wal F (S.image (Equiv.swap x y)) - Wal F S) ^ 2) := by
  rw [mem_sqr] at hx hy
  --> hx : x ≠ 0 ∧ ∀ (d : Dir), ht d x ≤ ↑n;  hy : y ≠ 0 ∧ ∀ (d : Dir), ht d y ≤ ↑n
  have i (A : Cfg) : (A.map (Equiv.swap x y)).map (Equiv.swap x y) = A := by ext; /-> ⊢ a✝ ∈ ((A.map ⇑(Equiv.swap x y)).map ⇑(Equiv.swap x y)).s ↔ a✝ ∈ A.s -/ simp [mem_swap hx.1 hy.1]
  have f := h.fs
  --> f : Fs F
  have g := f.comp (θ' := (·.map _)) i
  --> g : Fs fun A => F (A.map ⇑(Equiv.swap x y))
  simp only [wal_map (by grind) (Equiv.swap_apply_self x y) (Equiv.swap_apply_self x y), ← wal_sub g f]
  --> ⊢ HasSum … (mean n fun S => Wal (fun A => F (A.map ⇑(Equiv.swap x y)) - F A) S ^ 2)
  rw [parseval fun A a => by
    --> A : Cfg;  a : ¬Rad n A  ⊢ F (A.map ⇑(Equiv.swap x y)) - F A = 0
    rw [h A a, h _ fun b => a fun z c => ?_, sub_self]
    --> b : Rad n (A.map ⇑(Equiv.swap x y));  z : Site;  c : z ∈ A.s  ⊢ ∀ (d : Dir), ht d z ≤ ↑n
    have := b z; rw [mem_swap hx.1 hy.1] at this; /-> this : (Equiv.swap x y) z ∈ A.s → ∀ (d : Dir), ht d z ≤ ↑n -/ grind]
  --> ⊢ HasSum … (∑' (A : Cfg), (F (A.map ⇑(Equiv.swap x y)) - F A) ^ 2)
  exact hs_congr ((g.sub f).sq.hs.sub (f.sq.null (θ' := (·.map _)) i i)) (fun _ => by ring) (sub_zero _)

lemma bonds (h : Rad n A) (φ : Cfg → ℝ) (z : φ A = 0) :
    ∑ x ∈ sqr (n + 1), ∑ y ∈ {x + (1, 0), x + (0, 1)} ∩ sqr (n + 1), φ (A.map (Equiv.swap x y)) = ∑ m ∈ hops A, φ (tg A m) := by
  let f := fun x y => if x ∈ A.s.erase 0 then if y ∈ A.s then 0 else φ (A.map (Equiv.swap x y)) else 0
  have s := rad_iff.1 h.succ
  --> s : A.s.erase 0 ⊆ sqr (n + 1)
  have t (d x) (a : x ∈ A.s) (b : x + ev d ∉ A.s) : x + ev d ∈ sqr (n + 1) :=
    mem_sqr.2 ⟨fun e => b (e ▸ A.z), fun d' => by simpa using add_le_add (h x a d') (ht_ev_le d' d).1⟩
  have a (d) : ∑ x ∈ sqr (n + 1), (if x + ev d ∈ sqr (n + 1) then φ (A.map (Equiv.swap x (x + ev d))) else 0) =
      ∑ x ∈ sqr (n + 1), f x (x + ev d) + ∑ x ∈ sqr (n + 1), f x (x + ev (d + 2)) := by
    have t1 := t d
    --> t1 : ∀ x ∈ A.s, x + ev d ∉ A.s → x + ev d ∈ sqr (n + 1)
    have t2 := t (d + 2)
    --> t2 : ∀ x ∈ A.s, x + ev (d + 2) ∉ A.s → x + ev (d + 2) ∈ sqr (n + 1)
    rw [ev_opp] at t2 ⊢
    --> t2 : ∀ x ∈ A.s, x + -ev d ∉ A.s → x + -ev d ∈ sqr (n + 1)
    --> ⊢ … = ∑ x ∈ sqr (n + 1), f x (x + ev d) + ∑ x ∈ sqr (n + 1), f x (x + -ev d)
    rw [sum_bij_ne_zero (f := fun x => f x (x + -ev d)) (g := fun x => f (x + ev d) x) (t := sqr (n + 1)) (fun x _ _ => x + -ev d)
      (fun x _ _ => t2 x (by grind) (by grind)) (fun _ _ _ _ _ _ => add_right_cancel)
      (fun x _ e => ⟨x + ev d, s (by_contra fun c => e (if_neg c)), by simpa using e, by simp⟩) (by simp), ← sum_add_distrib]
    --> ⊢ … = ∑ x ∈ sqr (n + 1), (f x (x + ev d) + f (x + ev d) x)
    refine sum_congr rfl fun x hx => ?_
    --> x : Site;  hx : x ∈ sqr (n + 1)
    --> ⊢ (if x + ev d ∈ sqr (n + 1) then φ (A.map ⇑(Equiv.swap x (x + ev d))) else 0) = f x (x + ev d) + f (x + ev d) x
    specialize t1 x; specialize t2 (x + ev d)
    --> t2 : x + ev d ∈ A.s → x + ev d + -ev d ∉ A.s → x + ev d + -ev d ∈ sqr (n + 1)
    --> t1 : x ∈ A.s → x + ev d ∉ A.s → x + ev d ∈ sqr (n + 1)
    generalize x + ev d = y at *
    --> y : Site;  t2 : y ∈ A.s → y + -ev d ∉ A.s → y + -ev d ∈ sqr (n + 1)
    --> t1 : x ∈ A.s → y ∉ A.s → y ∈ sqr (n + 1)
    --> ⊢ (if y ∈ sqr (n + 1) then φ (A.map ⇑(Equiv.swap x y)) else 0) = f x y + f y x
    have x0 := (mem_sqr.1 hx).1
    --> x0 : x ≠ 0
    have y0 (hy : y ∈ sqr (n + 1)) := (mem_sqr.1 hy).1
    --> y0 : y ∈ sqr (n + 1) → y ≠ 0
    have : y ≠ 0 → (x ∈ A.s ↔ y ∈ A.s) → A.map (Equiv.swap x y) = A := fun a b => by
      --> a : y ≠ 0;  b : x ∈ A.s ↔ y ∈ A.s  ⊢ A.map ⇑(Equiv.swap x y) = A
      ext; rw [mem_swap x0 a, Equiv.swap_apply_def]; /-> ⊢ (if a✝ = x then y else if a✝ = y then x else a✝) ∈ A.s ↔ a✝ ∈ A.s -/ split_ifs <;> simp [*]
    have := @s y
    --> this : y ∈ A.s.erase 0 → y ∈ sqr (n + 1)
    simp only [f, Equiv.swap_comm y]
    --> ⊢ … = (if x ∈ A.s.erase 0 then if y ∈ A.s then 0 else φ (A.map ⇑(Equiv.swap x y)) else 0) + if y ∈ A.s.erase 0 then if x ∈ A.s then 0 else φ (A.map ⇑(Equiv.swap x y)) else 0
    clear t t2 s; grind
  trans ∑ d, ∑ x ∈ sqr (n + 1), f x (x + ev d)
  --> ⊢ … = ∑ d, ∑ x ∈ sqr (n + 1), f x (x + ev d)
  · rw [sum_congr rfl fun x _ => by rw [← sum_ite_mem, sum_pair (by simp)], sum_add_distrib, Fin.sum_univ_four]
    --> ⊢ ((∑ x ∈ sqr (n + 1), if x + (1, 0) ∈ sqr (n + 1) then φ (A.map ⇑(Equiv.swap x (x + (1, 0)))) else 0) + ∑ x ∈ sqr (n + 1), if x + (0, 1) ∈ sqr (n + 1) then φ (A.map ⇑(Equiv.swap x (x + (0, 1)))) else 0) = ∑ x ∈ sqr (n + 1), f x (x + ev 0) + ∑ x ∈ sqr (n + 1), f x (x + ev 1) + ∑ x ∈ sqr (n + 1), f x (x + ev 2) + ∑ x ∈ sqr (n + 1), f x (x + ev 3)
    refine (congrArg₂ (· + ·) (a 0) (a 1)).trans ?_
    --> ⊢ ∑ x ∈ sqr (n + 1), f x (x + ev 0) + ∑ x ∈ sqr (n + 1), f x (x + ev (0 + 2)) + (∑ x ∈ sqr (n + 1), f x (x + ev 1) + ∑ x ∈ sqr (n + 1), f x (x + ev (1 + 2))) = …
    simp only [Fin.reduceAdd]; /-> ⊢ ∑ x ∈ sqr (n + 1), f x (x + ev 0) + ∑ x ∈ sqr (n + 1), f x (x + ev 2) + (∑ x ∈ sqr (n + 1), f x (x + ev 1) + ∑ x ∈ sqr (n + 1), f x (x + ev 3)) = … -/ ring
  --> ⊢ ∑ d, ∑ x ∈ sqr (n + 1), f x (x + ev d) = ∑ m ∈ hops A, φ (tg A m)
  rw [sum_hops]
  --> ⊢ … = ∑ d, ∑ p ∈ A.s.erase 0, if p + ev d ∈ A.s then 0 else φ (tg A { d := d, p := p, tog := false, sw := true })
  refine sum_congr rfl fun d _ => (sum_subset_zero_on_sdiff s (fun x a => if_neg (mem_sdiff.1 a).2) fun x a => ?_).symm
  --> d : Dir;  x✝ : d ∈ univ;  x : Site;  a : x ∈ A.s.erase 0
  --> ⊢ (if x + ev d ∈ A.s then 0 else φ (tg A { d := d, p := x, tog := false, sw := true })) = if x ∈ A.s.erase 0 then if x + ev d ∈ A.s then 0 else φ (A.map ⇑(Equiv.swap x (x + ev d))) else 0
  simp only [if_pos a]
  --> ⊢ (if x + ev d ∈ A.s then 0 else φ (tg A { d := d, p := x, tog := false, sw := true })) = if x + ev d ∈ A.s then 0 else φ (A.map ⇑(Equiv.swap x (x + ev d)))
  refine ite_congr rfl (fun _ => rfl) fun b => congrArg φ ?_
  --> b : x + ev d ∉ A.s
  --> ⊢ tg A { d := d, p := x, tog := false, sw := true } = A.map ⇑(Equiv.swap x (x + ev d))
  have : 0 ≠ x + ev d := fun e => b (e ▸ A.z)
  exact congrArg cfg (image_congr fun y _ => by simp [swp, Equiv.swap_apply_def, this, (ne_of_mem_erase a).symm, Mv.t])

lemma mean_sum {ι} (s : Finset ι) (g : ι → Finset Site → ℝ) : mean n (fun S => ∑ i ∈ s, g i S) = ∑ i ∈ s, mean n (g i) := by
  simp only [mean, mul_sum]; /-> ⊢ ∑ x ∈ (Problem.box n).powerset, ∑ i ∈ s, (3 / 5) ^ #x * (2 / 5) ^ (#(Problem.box n) - #x) * g i x = ∑ i ∈ s, ∑ S ∈ (Problem.box n).powerset, (3 / 5) ^ #S * (2 / 5) ^ (#(Problem.box n) - #S) * g i S -/ exact sum_comm

lemma energy_eq (h : In n F) {f : Finset Site → ℝ} (e : ∀ S, f (S ∩ sqr n) = Wal F S) : energy n f = QF Hr F := by
  have h' : In (n + 1) F := fun A a => h A (mt Rad.succ a)
  have a : mean (n + 1) (taggedHops (Wal F)) = 2 * (QF Hr F - ip F (Hh F)) := by
    have g (d) : In (n + 1) (grad d F) := fun A a => by
      --> d : Dir;  A : Cfg;  a : ¬Rad (n + 1) A  ⊢ grad d F A = 0
      rw [grad, h' A a, h _ fun b => a (sft_sft d A ▸ b.sft), dl, if_neg fun b => a (by simp [b, rad_iff, cfg])]; /-> ⊢ ↑(ev d).1 * 0 + 0 - 0 = 0 -/ simp
    have g (d) : In (n + 1) (NN d (grad d F)) := fun A a => by
      --> d : Dir;  A : Cfg;  a : ¬Rad (n + 1) A  ⊢ NN d (grad d F) A = 0
      rw [NN, g d A a, g d _ fun b => a (tgl_tgl d A ▸ b.tgl)]; /-> ⊢ (if ev d ∈ A.s then 0.6 else 0.4) * 0 - chi * 0 = 0 -/ simp
    simp only [← tag_sq h.fs, ← parseval (g _), ← mean_sum]
    --> ⊢ mean (n + 1) (taggedHops (Wal F)) = mean (n + 1) fun S => ∑ i, Wal (NN i (grad i F)) S ^ 2
    refine sum_congr rfl fun S hS => congrArg _ ?_
    --> S : Finset Site;  hS : S ∈ (Problem.box (n + 1)).powerset
    --> ⊢ taggedHops (Wal F) S = (fun S => ∑ i, Wal (NN i (grad i F)) S ^ 2) S
    rw [taggedHops, show {(1, 0), (-1, 0), (0, 1), (0, -1)} = univ.image ev by decide, sum_image (Function.Injective.injOn (by decide))]
    --> ⊢ (∑ x, if ev x ∈ S then 0 else (↑(ev x).1 + Wal F (image (fun x_1 => x_1 - ev x) S) - Wal F S) ^ 2) = …
    refine sum_congr rfl fun d _ => ?_
    --> d : Dir;  x✝ : d ∈ univ
    --> ⊢ (if ev d ∈ S then 0 else (↑(ev d).1 + Wal F (image (fun x => x - ev d) S) - Wal F S) ^ 2) = Wal (NN d (grad d F)) S ^ 2
    rw [wal_NN h.fs.grad]; split_ifs with s
    --> s : ev d ∈ S  ⊢ 0 = (0 * Wal (grad d F) S - chi * 0) ^ 2
    · simp
    --> s : ev d ∉ S
    --> ⊢ (↑(ev d).1 + Wal F (image (fun x => x - ev d) S) - Wal F S) ^ 2 = (1 * Wal (grad d F) S - chi * 0) ^ 2
    · rw [wal_grad h.fs (by rw [← cfg_erase hS]; simp) s]; /-> ⊢ … = (1 * (↑(ev d).1 + Wal F (image (fun x => x - ev d) S) - Wal F S) - chi * 0) ^ 2 -/ ring
  have b : mean (n + 1) (otherHops (n + 1) (Wal F)) = 2 * ip F (Hh F) := by
    unfold otherHops; simp only [mean_sum]
    --> ⊢ (∑ x ∈ Problem.box (n + 1), ∑ i ∈ {x + (1, 0), x + (0, 1)} ∩ Problem.box (n + 1), mean (n + 1) fun S => (Wal F (image (⇑(Equiv.swap x i)) S) - Wal F S) ^ 2) = 2 * ip F (Hh F)
    refine hs_eq (hasSum_sum fun x hx => hasSum_sum fun y hy => bond h' hx (mem_inter.1 hy).2) ((h.fs.ip _).mul_left 2) fun A => ?_
    --> A : Cfg
    --> ⊢ ∑ i ∈ Problem.box (n + 1), ∑ i_1 ∈ {i + (1, 0), i + (0, 1)} ∩ Problem.box (n + 1), 2 * F A * (F A - F (A.map ⇑(Equiv.swap i i_1))) = 2 * (F A * Hh F A)
    simp only [← mul_sum]
    --> ⊢ 2 * F A * ∑ i ∈ Problem.box (n + 1), ∑ i_1 ∈ …, … = 2 * (F A * Hh F A)
    by_cases r : Rad n A
    --> r : Rad n A
    · rw [bonds r (F A - F ·) (sub_self _), Hh, mul_assoc]
    --> r : ¬Rad n A
    · simp [h A r]
  simp only [energy, e, mean, mul_div_assoc', mul_add, ← sum_div, sum_add_distrib] at a b ⊢
  --> a : ∑ S ∈ (Problem.box (n + 1)).powerset, (3 / 5) ^ #S * (2 / 5) ^ (#(Problem.box (n + 1)) - #S) * taggedHops (Wal F) S = 2 * (QF Hr F - ip F (Hh F))
  --> b : ∑ S ∈ (Problem.box (n + 1)).powerset, (3 / 5) ^ #S * (2 / 5) ^ (#(Problem.box (n + 1)) - #S) * otherHops (n + 1) (Wal F) S = 2 * ip F (Hh F)
  --> ⊢ (∑ x ∈ (Problem.box (n + 1)).powerset, (3 / 5) ^ #x * (2 / 5) ^ (#(Problem.box (n + 1)) - #x) * taggedHops (fun S => Wal F S) x + ∑ x ∈ (Problem.box (n + 1)).powerset, (3 / 5) ^ #x * (2 / 5) ^ (#(Problem.box (n + 1)) - #x) * otherHops (n + 1) (fun S => Wal F S) x) / 2 = QF Hr F
  linarith

lemma le_value {L : ℝ} (h : ∀ F, Fs F → L ≤ QF Hr F) : L ≤ value := by
  refine le_csInf ⟨_, 0, 0, rfl⟩ ?_
  --> ⊢ ∀ b ∈ {r | ∃ n f, r = energy n f}, L ≤ b
  rintro _ ⟨n, f, rfl⟩
  --> n : ℕ;  f : Finset Site → ℝ  ⊢ L ≤ energy n f
  obtain ⟨F, a, b⟩ := complete n f
  --> F : Cfg → ℝ;  a : In n F;  b : ∀ (S : Finset Site), f (S ∩ sqr n) = Wal F S
  exact energy_eq a b ▸ h F a.fs

open Filter in
lemma Fs.value_le (h : Fs F) : value ≤ QF Hr F := by
  obtain ⟨s, h⟩ := h
  --> s : Finset Cfg;  h : ∀ A ∉ s, F A = 0
  have : ∀ᶠ n in atTop, ∀ A ∈ s, Rad n A := s.eventually_all.2 fun A _ => A.s.eventually_all.2 fun x _ =>
    Filter.eventually_all.2 fun d => tendsto_natCast_atTop_atTop.eventually_ge_atTop _
  obtain ⟨n, a⟩ := this.exists
  --> n : ℕ;  a : ∀ A ∈ s, Rad n A
  have i : In n F := fun A b => h A (mt (a A) b)
  refine csInf_le ⟨0, ?_⟩ ⟨n, Wal F, (energy_eq i fun S => ?_).symm⟩
  --> ⊢ 0 ∈ lowerBounds {r | ∃ n f, r = energy n f}
  · rintro _ ⟨n, f, rfl⟩
    --> a : ∀ A ∈ s, Rad n✝ A;  i : In n✝ F;  f : Finset Site → ℝ  ⊢ 0 ≤ energy n f
    simp only [energy, mean, taggedHops, otherHops]; positivity
  --> S : Finset Site  ⊢ Wal F (S ∩ sqr n) = Wal F S
  · simp only [Wal, i.ip]
    --> ⊢ ∑ a ∈ (sqr n).powerset, F (cfg a) * Psi (cfg a) (S ∩ sqr n) = ∑ a ∈ (sqr n).powerset, F (cfg a) * Psi (cfg a) S
    congr! 2 with a ha
    --> a : Finset Site;  ha : a ∈ (sqr n).powerset  ⊢ Psi (cfg a) (S ∩ sqr n) = Psi (cfg a) S
    simp only [Psi_cfg ha]
    --> ⊢ ∏ x ∈ sqr n, psi (decide (x ∈ a)) (decide (x ∈ S ∩ sqr n)) = ∏ x ∈ sqr n, psi (decide (x ∈ a)) (decide (x ∈ S))
    congr! 2 with x hx; /-> x : Site;  hx : x ∈ sqr n  ⊢ decide (x ∈ S ∩ sqr n) = decide (x ∈ S) -/ simp [hx]

lemma Nice.value_le (h : Nice F) : value ≤ QF Hr F := by
  refine ge_of_tendsto' (x := .atTop) (.add ?_ h.tend) fun s => (@fs_cut F s).value_le
  --> ⊢ Filter.Tendsto (fun s => 0.4 - 2 * ip src (cut s F)) Filter.atTop (nhds (0.4 - 2 * ip src F))
  simp only [ip_src]
  --> ⊢ Filter.Tendsto (fun s => 0.4 - 2 * (chi * (cut s F (one 2) - cut s F (one 0)))) Filter.atTop (nhds (0.4 - 2 * (chi * (F (one 2) - F (one 0)))))
  exact ((((tend_cut F _).sub (tend_cut F _)).const_mul _).const_mul _).const_sub _
end
end SD
end
section

/-! An orthonormal basis of ℓ²(ℕ) in which the shift is banded, and its tensor powers. -/
namespace SD
open Finset Function
noncomputable section

class Cells where
  h : ℕ → ℕ → ℝ
  ge : ∀ k l, 1 ≤ h k l
  eq : ∀ k l, l = 0 ∨ l % 3 = 1 → h k l = 1

variable [T : Cells] {k l t i j : ℕ} {u : ℕ → ℝ}

def zz (k l : ℕ) : ℝ := (T.h k l - 1) / (T.h k l + 1)
def cc (k l : ℕ) : ℝ := 2 * √(T.h k l) / (T.h k l + 1)
def MM (k l j : ℕ) : ℝ := if k = 0 then if j = 0 then 1 else 0 else
  if j = 0 then zz k l else cc k l * cc k (l + j) * ∏ i ∈ range (j - 1), -zz k (l + 1 + i)
def MD (k l i : ℕ) : ℝ := if i ≤ l then MM k (l - i) i else 0
def up (k : ℕ) (u : ℕ → ℝ) (l : ℕ) : ℝ := ∑ j ∈ range 4, MM k l j * u (l + j)
def dn (k : ℕ) (u : ℕ → ℝ) (l : ℕ) : ℝ := ∑ i ∈ range 4, MD k l i * u (l - i)
def de (l i : ℕ) : ℝ := if i = l then 1 else 0

lemma zc (k) (h : l = 0 ∨ l % 3 = 1) : zz k l = 0 ∧ cc k l = 1 := by norm_num [zz, cc, T.eq k l h]
@[simp] lemma zc0 : zz k 0 = 0 ∧ cc k 0 = 1 := zc k (.inl rfl)
@[simp] lemma zc1 : zz k 1 = 0 ∧ cc k 1 = 1 := zc k (.inr rfl)
lemma cc_sq (k l) : cc k l ^ 2 + zz k l ^ 2 = 1 := by
  have := T.ge k l
  --> this : 1 ≤ Cells.h k l
  unfold cc zz; field_simp; rw [Real.sq_sqrt (by positivity)]; /-> ⊢ 2 ^ 2 * Cells.h k l + (Cells.h k l - 1) ^ 2 = (Cells.h k l + 1) ^ 2 -/ ring
lemma abs_zz (k l) : |zz k l| < 1 := by
  have := T.ge k l
  --> this : 1 ≤ Cells.h k l
  have : 0 < cc k l := by unfold cc; /-> ⊢ 0 < 2 * √(Cells.h k l) / (Cells.h k l + 1) -/ positivity
  rw [← sq_lt_one_iff_abs_lt_one]; /-> ⊢ zz k l ^ 2 < 1 -/ nlinarith [cc_sq k l]
lemma zzz (k l) : zz k l * zz k (l + 1) * zz k (l + 2) = 0 := by
  rcases (by omega : l % 3 = 1 ∨ (l + 1) % 3 = 1 ∨ (l + 2) % 3 = 1) with h | h | h <;> simp [zc k (.inr h)]

@[simp] lemma up_zero : up 0 u = u := by ext; /-> x✝ : ℕ  ⊢ up 0 u x✝ = u x✝ -/ simp [up, MM]
@[simp] lemma dn_zero : dn 0 u = u := by ext; /-> x✝ : ℕ  ⊢ dn 0 u x✝ = u x✝ -/ simp [dn, MD, MM, sum_range_succ]

def yy (k : ℕ) (u : ℕ → ℝ) (l : ℕ) : ℝ :=
  cc k l * u l - zz k l * (cc k (l + 1) * u (l + 1) - zz k (l + 1) * cc k (l + 2) * u (l + 2))
def xx (k : ℕ) (u : ℕ → ℝ) : ℕ → ℝ | 0 => 0 | l + 1 => cc k l * u l - zz k l * xx k u l
lemma up_eq (h : k ≠ 0) : up k u l = zz k l * u l + cc k l * yy k u (l + 1) := by
  simp [up, MM, yy, sum_range_succ, prod_range_succ, h]; /-> ⊢ zz k l * u l + cc k l * cc k (l + 1) * u (l + 1) + -(cc k l * cc k (l + 2) * zz k (l + 1) * u (l + 2)) + cc k l * cc k (l + 3) * (zz k (l + 1) * zz k (l + 1 + 1)) * u (l + 3) = zz k l * u l + cc k l * (cc k (l + 1) * u (l + 1) - zz k (l + 1) * (cc k (l + 1 + 1) * u (l + 1 + 1) - zz k (l + 1 + 1) * cc k (l + 1 + 2) * u (l + 1 + 2))) -/ ring
lemma dn_eq (h : k ≠ 0) : dn k u l = zz k l * u l + cc k l * xx k u l := by
  rcases l with _ | _ | _ | l <;> simp [dn, MD, MM, xx, sum_range_succ, prod_range_succ, h]
  linear_combination cc k (l + 3) * xx k u l * zzz k l

lemma up_dn : up k (dn k u) = u := by
  by_cases h : k = 0
  --> h : k = 0
  · simp [h]
  --> h : ¬k = 0
  have a (l) : cc k l * dn k u l = xx k u l + zz k l * xx k u (l + 1) := by
    rw [dn_eq h, xx]; /-> ⊢ cc k l * (zz k l * u l + cc k l * xx k u l) = xx k u l + zz k l * (cc k l * u l - zz k l * xx k u l) -/ linear_combination xx k u l * cc_sq k l
  have b (l) : yy k (dn k u) l = xx k u l := by
    rw [yy, mul_assoc, a, a, a]; /-> ⊢ xx k u l + zz k l * xx k u (l + 1) - zz k l * (xx k u (l + 1) + zz k (l + 1) * xx k u (l + 1 + 1) - zz k (l + 1) * (xx k u (l + 2) + zz k (l + 2) * xx k u (l + 2 + 1))) = xx k u l -/ linear_combination xx k u (l + 3) * zzz k l
  ext l; rw [up_eq h, b, dn_eq h, xx]; /-> l : ℕ  ⊢ zz k l * (zz k l * u l + cc k l * xx k u l) + cc k l * (cc k l * u l - zz k l * xx k u l) = u l -/ linear_combination u l * cc_sq k l

lemma dn_up (h : k ≠ 0) : dn k (up k u) l = u l - de 0 l * u l := by
  have y (l) : yy k u l = cc k l * u l - zz k l * yy k u (l + 1) := by
    unfold yy; /-> ⊢ cc k l * u l - zz k l * (cc k (l + 1) * u (l + 1) - zz k (l + 1) * cc k (l + 2) * u (l + 2)) = cc k l * u l - zz k l * (cc k (l + 1) * u (l + 1) - zz k (l + 1) * (cc k (l + 1 + 1) * u (l + 1 + 1) - zz k (l + 1 + 1) * cc k (l + 1 + 2) * u (l + 1 + 2))) -/ linear_combination cc k (l + 3) * u (l + 3) * zzz k l
  have a (l) : xx k (up k u) (l + 1) = yy k u (l + 1) := by
    induction' l with l ih
    --> ⊢ xx k (up k u) (0 + 1) = yy k u (0 + 1)
    · simp [xx, up_eq h]
    --> ih : xx k (up k u) (l + 1) = yy k u (l + 1)  ⊢ xx k (up k u) (l + 1 + 1) = yy k u (l + 1 + 1)
    · rw [xx, ih, y, up_eq h]; /-> ⊢ cc k (l + 1) * (zz k (l + 1) * u (l + 1) + cc k (l + 1) * yy k u (l + 1 + 1)) - zz k (l + 1) * (cc k (l + 1) * u (l + 1) - zz k (l + 1) * yy k u (l + 1 + 1)) = yy k u (l + 1 + 1) -/ linear_combination yy k u (l + 2) * cc_sq k (l + 1)
  rcases l with _ | l <;> rw [dn_eq h]
  --> ⊢ zz k 0 * up k u 0 + cc k 0 * xx k (up k u) 0 = u 0 - de 0 0 * u 0
  · simp [xx, de]
  --> ⊢ zz k (l + 1) * up k u (l + 1) + cc k (l + 1) * xx k (up k u) (l + 1) = u (l + 1) - de 0 (l + 1) * u (l + 1)
  · rw [a, y, up_eq h]; simp [de]; /-> ⊢ zz k (l + 1) * (zz k (l + 1) * u (l + 1) + cc k (l + 1) * yy k u (l + 1 + 1)) + cc k (l + 1) * (cc k (l + 1) * u (l + 1) - zz k (l + 1) * yy k u (l + 1 + 1)) = u (l + 1) -/ linear_combination u (l + 1) * cc_sq k (l + 1)

lemma MM_ne (h : MM k l j ≠ 0) : k = 0 ∧ j = 0 ∨ k ≠ 0 ∧ min (l + j) 2 = min (l + 1) 2 := by
  by_cases e : k = 0
  --> e : k = 0
  · simpa [MM, e] using h
  --> e : ¬k = 0
  rcases l with _ | _ | l <;> rcases j with _ | _ | j <;> simp [MM, e, prod_range_succ'] at h <;> omega

lemma MD_ne (h : MD k l i ≠ 0) : i ≤ l ∧ (k = 0 ∧ i = 0 ∨ k ≠ 0 ∧ min l 2 = min (l - i + 1) 2) := by
  rw [MD, ite_ne_right_iff] at h
  --> h : i ≤ l ∧ MM k (l - i) i ≠ 0
  have := MM_ne h.2; /-> this : k = 0 ∧ i = 0 ∨ k ≠ 0 ∧ min (l - i + i) 2 = min (l - i + 1) 2 -/ omega

lemma dn_de : dn k (de i) l = up k (de l) i := sum_congr rfl fun j _ => by unfold MD de; /-> ⊢ ((if j ≤ l then MM k (l - j) j else 0) * if l - j = i then 1 else 0) = MM k i j * if i + j = l then 1 else 0 -/ grind
lemma dn_head (u : ℕ → ℝ) (h : k ≠ 0) : dn k u l = zz k l * u l + dn k (fun i => if i < l then u i else 0) l := by
  simp only [dn, sum_range_succ' _ 3]
  --> ⊢ ∑ k_1 ∈ range 3, MD k l (k_1 + 1) * u (l - (k_1 + 1)) + MD k l 0 * u (l - 0) = zz k l * u l + ((∑ k_1 ∈ range 3, MD k l (k_1 + 1) * if l - (k_1 + 1) < l then u (l - (k_1 + 1)) else 0) + MD k l 0 * if l - 0 < l then u (l - 0) else 0)
  rw [add_comm]; congr 1
  --> ⊢ MD k l 0 * u (l - 0) = zz k l * u l
  · simp [MD, MM, h]
  --> ⊢ ∑ k_1 ∈ range 3, MD k l (k_1 + 1) * u (l - (k_1 + 1)) = (∑ k_1 ∈ range 3, MD k l (k_1 + 1) * if l - (k_1 + 1) < l then u (l - (k_1 + 1)) else 0) + MD k l 0 * if l - 0 < l then u (l - 0) else 0
  · simp only [Nat.sub_zero, lt_irrefl, if_false, mul_zero, add_zero]
    --> ⊢ … = ∑ k_1 ∈ range 3, …
    exact sum_congr rfl fun i _ => by unfold MD; /-> i : ℕ;  x✝ : i ∈ range 3  ⊢ (if i + 1 ≤ l then MM k (l - (i + 1)) (i + 1) else 0) * u (l - (i + 1)) = (if i + 1 ≤ l then MM k (l - (i + 1)) (i + 1) else 0) * if l - (i + 1) < l then u (l - (i + 1)) else 0 -/ grind

def phi (k t l : ℕ) : ℝ := (up k)^[t] (de l) 0
lemma phi_eq : phi k t = (dn k)^[t] (de 0) := by
  suffices ∀ l i, (up k)^[t] (de l) i = (dn k)^[t] (de i) l from funext fun _ => this _ _
  --> ⊢ ∀ (l i : ℕ), (up k)^[t] (de l) i = (dn k)^[t] (de i) l
  have a (c : ℕ → ℝ) (v : ℕ → ℕ → ℝ) (t l) : (dn k)^[t] (fun l => ∑ j ∈ range 4, c j * v j l) l = ∑ j ∈ range 4, c j * (dn k)^[t] (v j) l := by
    induction' t with t ih generalizing l
    --> ⊢ (dn k)^[0] (fun l => ∑ j ∈ range 4, c j * v j l) l = ∑ j ∈ range 4, c j * (dn k)^[0] (v j) l
    · rfl
    --> ih : ∀ (l : ℕ), (dn k)^[t] (fun l => ∑ j ∈ range 4, c j * v j l) l = ∑ j ∈ range 4, c j * (dn k)^[t] (v j) l
    --> ⊢ (dn k)^[t + 1] (fun l => ∑ j ∈ range 4, c j * v j l) l = ∑ j ∈ range 4, c j * (dn k)^[t + 1] (v j) l
    · simp only [iterate_succ_apply', dn, ih]; simp only [sum_range_succ, sum_range_zero]; ring
  induction' t with t ih
  --> ⊢ ∀ (l i : ℕ), (up k)^[0] (de l) i = (dn k)^[0] (de i) l
  · simp [de, eq_comm]
  --> ih : ∀ (l i : ℕ), (up k)^[t] (de l) i = (dn k)^[t] (de i) l
  --> ⊢ ∀ (l i : ℕ), (up k)^[t + 1] (de l) i = (dn k)^[t + 1] (de i) l
  intro l i
  --> l i : ℕ
  rw [iterate_succ_apply', iterate_succ_apply, up]
  --> ⊢ ∑ j ∈ range 4, MM k i j * (up k)^[t] (de l) (i + j) = (dn k)^[t] (dn k (de i)) l
  simp only [ih]
  --> ⊢ ∑ x ∈ range 4, MM k i x * (dn k)^[t] (de (i + x)) l = (dn k)^[t] (dn k (de i)) l
  refine (a (MM k i) (fun j => de (i + j)) t l).symm.trans ?_
  --> ⊢ (dn k)^[t] (fun l => ∑ j ∈ range 4, MM k i j * de (i + j) l) l = (dn k)^[t] (dn k (de i)) l
  exact congrArg ((dn k)^[t] · l) (funext fun _ => by simp [dn_de, up, de, eq_comm])

lemma hs_dn {v : ℕ → ℕ → ℝ} (h : ∀ l, HasSum (v · l) (u l)) : HasSum (fun t => dn k (v t) l) (dn k u l) :=
  hasSum_sum fun _ _ => (h _).mul_left _

lemma phi_succ : phi k (t + 1) = dn k (phi k t) := by simp only [phi_eq, iterate_succ_apply']

lemma phi_summable (h : k ≠ 0) (l) : Summable (phi k · l) := by
  induction' l using Nat.strong_induction_on with l ih
  --> ih : ∀ m < l, Summable fun x => phi k x m
  have s := (hs_dn (k := k) (l := l) (v := fun t i => if i < l then phi k t i else 0) fun i =>
    Summable.hasSum (by split_ifs <;> simp [*])).summable.abs
  --> s : Summable fun x => |dn k (fun i => if i < l then phi k x i else 0) l|
  refine .of_abs (summable_of_sum_range_le (c := (1 + s.choose) / (1 - |zz k l|)) (by simp) fun n => ?_)
  --> n : ℕ  ⊢ ∑ i ∈ range n, |phi k i l| ≤ (1 + Exists.choose s) / (1 - |zz k l|)
  rw [le_div_iff₀ (sub_pos.2 (abs_zz k l))]
  --> ⊢ (∑ i ∈ range n, |phi k i l|) * (1 - |zz k l|) ≤ 1 + Exists.choose s
  have a := sum_le_hasSum (range n) (by simp) s.choose_spec
  --> a : ∑ i ∈ range n, |dn k (fun i_1 => if i_1 < l then phi k i i_1 else 0) l| ≤ Exists.choose s
  have b := sum_range_succ' (|phi k · l|) n |>.le
  --> b : ∑ k_1 ∈ range (n + 1), |phi k k_1 l| ≤ ∑ k_1 ∈ range n, |phi k (k_1 + 1) l| + |phi k 0 l|
  have c : |phi k 0 l| ≤ 1 := by simp [phi, de]; /-> ⊢ |if 0 = l then 1 else 0| ≤ 1 -/ split_ifs <;> simp
  simp only [phi_succ, dn_head (phi k _) h] at b
  --> b : … ≤ ∑ x ∈ range n, |zz k l * phi k x l + dn k (fun i => if i < l then phi k x i else 0) l| + |phi k 0 l|
  grw [abs_add_le, sum_add_distrib, sum_range_succ] at b
  --> b : ∑ x ∈ range n, |phi k x l| + |phi k n l| ≤ ∑ x ∈ range n, |zz k l * phi k x l| + ∑ x ∈ range n, |…| + |phi k 0 l|
  simp only [abs_mul, ← mul_sum] at b
  --> b : … ≤ |zz k l| * ∑ i ∈ range n, |phi k i l| + … + |phi k 0 l|
  linarith [abs_nonneg (phi k n l)]

lemma summable_mul {ι} {a b : ι → ℝ} (h : Summable a) (k : Summable b) : Summable fun i => a i * b i :=
  (h.abs.mul_right (∑' i, |b i|)).of_norm_bounded fun i => by
    --> ⊢ ‖a i * b i‖ ≤ |a i| * ∑' (i : ι), |b i|
    grw [Real.norm_eq_abs, abs_mul, k.abs.le_tsum i (by simp)]

lemma phi_orth (h : k ≠ 0) (l i) : HasSum (fun t => phi k t l * phi k t i) (de l i) := by
  choose X s using fun l i => summable_mul (phi_summable h l) (phi_summable h i)
  --> X : ℕ → ℕ → ℝ;  s : ∀ (l i : ℕ), HasSum (fun i_1 => phi k i_1 l * phi k i_1 i) (X l i)
  have a (l i) : X l i - de l i = dn k (fun a => dn k (fun b => X a b - de a b) i) l := by
    have a := hs_eq ((hasSum_nat_add_iff' 1).2 (s l i)) (hs_dn (k := k) (l := l) fun a => hs_dn (k := k) (l := i) (s a))
      fun t => by simp only [phi_succ, dn, sum_range_succ, sum_range_zero]; /-> t : ℕ  ⊢ (long) -/ ring
    --> a : X l i - ∑ i_1 ∈ range 1, phi k i_1 l * phi k i_1 i = dn k (fun a => dn k (X a) i) l
    have b : dn k (fun a => dn k (de a) i) l = de l i - phi k 0 l * phi k 0 i := by
      simp only [dn_de, dn_up h]; simp [phi, de]; /-> ⊢ ((if l = i then 1 else 0) - if l = i then if l = 0 then 1 else 0 else 0) = (if i = l then 1 else 0) - if 0 = i then if 0 = l then 1 else 0 else 0 -/ grind
    simp only [dn, sum_range_succ, sum_range_zero] at a b ⊢
    linear_combination a + b
  suffices X l i - de l i = 0 from sub_eq_zero.1 this ▸ s l i
  have b (u : ℕ → ℝ) (l) (e : ∀ i < l, u i = 0) : dn k u l = zz k l * u l := by
    rw [dn_head u h]; /-> ⊢ zz k l * u l + dn k (fun i => if i < l then u i else 0) l = zz k l * u l -/ simp +contextual [e, dn]
  induction' l using Nat.strong_induction_on with l il generalizing i
  --> il : ∀ m < l, ∀ (i : ℕ), X m i - de m i = 0
  induction' i using Nat.strong_induction_on with i ii
  --> ii : ∀ m < i, X l m - de l m = 0
  have := a l i
  --> this : X l i - de l i = dn k (fun a => dn k (fun b => X a b - de a b) i) l
  rw [b _ l (by simp +contextual [dn, il]), b _ i ii, ← mul_assoc] at this
  --> this : X l i - de l i = zz k l * zz k i * (X l i - de l i)
  refine eq_zero_of_mul_eq_self_left (fun e => ?_) this.symm
  --> e : zz k l * zz k i = 1  ⊢ False
  simpa [← abs_mul, e] using mul_lt_mul'' (abs_zz k l) (abs_zz k i)

lemma phi_big (h : 3 * t < l) : phi k t l = 0 := by
  induction' t with t ih generalizing l
  --> h : 3 * 0 < l  ⊢ phi k 0 l = 0
  · exact if_neg (by omega)
  --> ih : ∀ {l : ℕ}, 3 * t < l → phi k t l = 0;  h : 3 * (t + 1) < l  ⊢ phi k (t + 1) l = 0
  · rw [phi_succ]; /-> ⊢ dn k (phi k t) l = 0 -/ exact sum_eq_zero fun i _ => by rw [ih (by grind), mul_zero]

lemma up_de0 (h : k ≠ 0) : (up k)^[t] (de 0) 0 = de 0 t := by
  rw [← phi]; cases t
  --> ⊢ phi k 0 0 = de 0 0
  · rfl
  --> ⊢ phi k (n✝ + 1) 0 = de 0 (n✝ + 1)
  · simp [phi_succ, dn_eq h, xx, de]

lemma up_phi (h : k ≠ 0) : (up k)^[t] (phi k l) 0 = de l t := by
  induction' l with l ih generalizing t
  --> ⊢ (up k)^[t] (phi k 0) 0 = de 0 t
  · rw [phi_eq]; /-> ⊢ (up k)^[t] ((dn k)^[0] (de 0)) 0 = de 0 t -/ exact up_de0 h
  --> ih : ∀ {t : ℕ}, (up k)^[t] (phi k l) 0 = de l t  ⊢ (up k)^[t] (phi k (l + 1)) 0 = de (l + 1) t
  · cases t
    --> ⊢ (up k)^[0] (phi k (l + 1)) 0 = de (l + 1) 0
    · simp [phi_succ, dn_eq h, xx, de]
    --> ⊢ (up k)^[n✝ + 1] (phi k (l + 1)) 0 = de (l + 1) (n✝ + 1)
    · simp [phi_succ, up_dn, ih, de]

variable {g g' : Gap} {φ ψ : Wd → ℝ} {w : Wd} {s s' : Multiset Gap} {S : Finset Gap}

def Up (g : Gap) (φ : Wd → ℝ) (w : Wd) : ℝ := up g.2 (fun l => φ (update w g l)) (w g)
def Dn (g : Gap) (φ : Wd → ℝ) (w : Wd) : ℝ := dn g.2 (fun l => φ (update w g l)) (w g)
lemma Up_dummy (h : g.2 = 0) : Up g φ = φ := by ext; /-> x✝ : Wd  ⊢ Up g φ x✝ = φ x✝ -/ simp [Up, h]
lemma Dn_dummy (h : g.2 = 0) : Dn g φ = φ := by ext; /-> x✝ : Wd  ⊢ Dn g φ x✝ = φ x✝ -/ simp [Dn, h]
lemma Up_Dn : Up g (Dn g φ) = φ := by ext; /-> x✝ : Wd  ⊢ Up g (Dn g φ) x✝ = φ x✝ -/ simp [Up, Dn, up_dn]

instance : LeftCommutative Up := ⟨fun g g' φ => by
  --> ⊢ Up g (Up g' φ) = Up g' (Up g φ)
  by_cases e : g = g'
  --> e : g = g'
  · rw [e]
  --> e : ¬g = g'
  ext w
  --> ⊢ Up g (Up g' φ) w = Up g' (Up g φ) w
  simp only [Up, up, sum_range_succ, sum_range_zero, update_of_ne e, update_of_ne (Ne.symm e), update_comm e]; ring⟩

def Ups (s : Multiset Gap) (φ : Wd → ℝ) : Wd → ℝ := s.foldr Up φ
lemma Ups_cons : Ups (g ::ₘ s) φ = Up g (Ups s φ) := Multiset.foldr_cons ..
lemma Ups_cons' : Ups (g ::ₘ s) φ = Ups s (Up g φ) := by
  rw [← Multiset.singleton_add, add_comm]; /-> ⊢ Ups (s + {g}) φ = Ups s (Up g φ) -/ exact Multiset.foldr_add ..

lemma Ups_eq (h : ∀ g, g.2 ≠ 0 → s.count g = s'.count g) : Ups s φ = Ups s' φ := by
  have a (s : Multiset Gap) : Ups s φ = Ups (s.filter (·.2 ≠ 0)) φ := by
    induction' s using Multiset.induction with g s ih
    --> h : ∀ (g : Gap), g.2 ≠ 0 → Multiset.count g s = Multiset.count g s'
    --> ⊢ Ups 0 φ = Ups (Multiset.filter (fun x => x.2 ≠ 0) 0) φ
    · rfl
    --> g : Gap;  ih : Ups s φ = Ups (Multiset.filter (fun x => x.2 ≠ 0) s) φ
    --> ⊢ Ups (g ::ₘ s) φ = Ups (Multiset.filter (fun x => x.2 ≠ 0) (g ::ₘ s)) φ
    · by_cases e : g.2 = 0 <;> simp [Ups_cons, e, ih, Up_dummy]
  rw [a s, a s']; congr 1; ext; /-> a✝ : Gap  ⊢ Multiset.count a✝ (Multiset.filter (fun x => x.2 ≠ 0) s) = Multiset.count a✝ (Multiset.filter (fun x => x.2 ≠ 0) s') -/ simp +contextual only [Multiset.count_filter, ne_eq, not_false_eq_true, h]

lemma Ups_add : Ups s (fun w => φ w + ψ w) w = Ups s φ w + Ups s ψ w := by
  induction' s using Multiset.induction with g s ih generalizing w
  --> ⊢ Ups 0 (fun w => φ w + ψ w) w = Ups 0 φ w + Ups 0 ψ w
  exacts [rfl, by simp only [Ups_cons, Up, up, ih, mul_add, sum_add_distrib]]
lemma Ups_mul {c} : Ups s (fun w => c * φ w) w = c * Ups s φ w := by
  induction' s using Multiset.induction with g s ih generalizing w
  --> ⊢ Ups 0 (fun w => c * φ w) w = c * Ups 0 φ w
  exacts [rfl, by simp only [Ups_cons, Up, up, ih, mul_sum, mul_left_comm]]
lemma Ups_zero : Ups s (fun _ => 0) w = 0 := by simpa using Ups_mul (φ := 0) (c := 0)
lemma Ups_sum {ι} {I : Finset ι} {φ : ι → Wd → ℝ} : Ups s (fun w => ∑ i ∈ I, φ i w) w = ∑ i ∈ I, Ups s (φ i) w := by
  induction I using cons_induction <;> simp [Ups_zero, Ups_add, *]

lemma Ups_congr (z : ∀ g ∈ s, g.2 ≠ 0) (h : ∀ v : Wd, (∀ g, min (v g) 2 = min (w g + s.count g) 2) → φ v = ψ v) :
    Ups s φ w = Ups s ψ w := by
  induction' s using Multiset.induction with g s ih generalizing w
  --> z : ∀ g ∈ 0, g.2 ≠ 0
  --> h : ∀ (v : Wd), (∀ (g : Gap), min (v g) 2 = min (w g + Multiset.count g 0) 2) → φ v = ψ v
  --> ⊢ Ups 0 φ w = Ups 0 ψ w
  · exact h w fun _ => rfl
  --> g : Gap
  --> ih : ∀ {w : Wd}, (∀ g ∈ s, g.2 ≠ 0) → (∀ (v : Wd), (∀ (g : Gap), min (v g) 2 = min (w g + Multiset.count g s) 2) → φ v = ψ v) → Ups s φ w = Ups s ψ w
  --> z : ∀ g_1 ∈ g ::ₘ s, g_1.2 ≠ 0
  --> h : ∀ (v : Wd), (∀ (g_1 : Gap), min (v g_1) 2 = min (w g_1 + Multiset.count g_1 (g ::ₘ s)) 2) → φ v = ψ v
  --> ⊢ Ups (g ::ₘ s) φ w = Ups (g ::ₘ s) ψ w
  simp only [Ups_cons, Up, up, Multiset.forall_mem_cons] at z ⊢
  --> z : g.2 ≠ 0 ∧ ∀ x ∈ s, x.2 ≠ 0
  --> ⊢ ∑ x ∈ range 4, MM g.2 (w g) x * Ups s φ (update w g (w g + x)) = ∑ x ∈ range 4, MM g.2 (w g) x * Ups s ψ (update w g (w g + x))
  refine sum_congr rfl fun j _ => mul_eq_mul_left_iff.2 (or_iff_not_imp_right.2 fun e => ih z.2 fun v a => h v fun g' => ?_)
  --> j : ℕ;  x✝ : j ∈ range 4;  e : ¬MM g.2 (w g) j = 0;  v : Wd
  --> a : ∀ (g_1 : Gap), min (v g_1) 2 = min (update w g (w g + j) g_1 + Multiset.count g_1 s) 2;  g' : Gap
  --> ⊢ min (v g') 2 = min (w g' + Multiset.count g' (g ::ₘ s)) 2
  have := MM_ne e
  --> this : g.2 = 0 ∧ j = 0 ∨ g.2 ≠ 0 ∧ min (w g + j) 2 = min (w g + 1) 2
  rw [a, Multiset.count_cons, update_apply]; clear ih h a; /-> ⊢ min ((if g' = g then w g + j else w g') + Multiset.count g' s) 2 = min (w g' + (Multiset.count g' s + if g' = g then 1 else 0)) 2 -/ grind

lemma Ups_prod (a : Gap → ℕ → ℝ) (h : ∀ g ∈ s, g ∈ S) :
    Ups s (fun w => ∏ g ∈ S, a g (w g)) w = ∏ g ∈ S, (up g.2)^[s.count g] (a g) (w g) := by
  induction' s using Multiset.induction with g s ih generalizing w
  --> h : ∀ g ∈ 0, g ∈ S
  --> ⊢ Ups 0 (fun w => ∏ g ∈ S, a g (w g)) w = ∏ g ∈ S, (up g.2)^[Multiset.count g 0] (a g) (w g)
  · rfl
  --> g : Gap
  --> ih : ∀ {w : Wd}, (∀ g ∈ s, g ∈ S) → Ups s (fun w => ∏ g ∈ S, a g (w g)) w = ∏ g ∈ S, (up g.2)^[Multiset.count g s] (a g) (w g)
  --> h : ∀ g_1 ∈ g ::ₘ s, g_1 ∈ S
  --> ⊢ Ups (g ::ₘ s) (fun w => ∏ g ∈ S, a g (w g)) w = ∏ g_1 ∈ S, (up g_1.2)^[Multiset.count g_1 (g ::ₘ s)] (a g_1) (w g_1)
  rw [Multiset.forall_mem_cons] at h
  --> h : g ∈ S ∧ ∀ x ∈ s, x ∈ S
  simp only [Ups_cons, Up, ih h.2]
  --> ⊢ up g.2 (fun l => ∏ g_1 ∈ S, (up g_1.2)^[Multiset.count g_1 s] (a g_1) (update w g l g_1)) (w g) = …
  simp only [← mul_prod_erase S _ h.1, Multiset.count_cons_self, iterate_succ_apply', up, sum_mul, mul_assoc, update_self]
  --> ⊢ ∑ x ∈ range 4, MM g.2 (w g) x * ((up g.2)^[Multiset.count g s] (a g) (w g + x) * ∏ g_1 ∈ S.erase g, (up g_1.2)^[Multiset.count g_1 s] (a g_1) (update w g (w g + x) g_1)) = ∑ x ∈ range 4, MM g.2 (w g) x * ((up g.2)^[Multiset.count g s] (a g) (w g + x) * ∏ g_1 ∈ S.erase g, …)
  refine sum_congr rfl fun _ _ => congrArg _ (congrArg _ (prod_congr rfl fun _ e => ?_))
  --> x✝² : ℕ;  x✝¹ : x✝² ∈ range 4;  e : x✝ ∈ S.erase g
  --> ⊢ (up x✝.2)^[Multiset.count x✝ s] (a x✝) (update w g (w g + x✝²) x✝) = (up x✝.2)^[Multiset.count x✝ (g ::ₘ s)] (a x✝) (w x✝)
  simp [ne_of_mem_erase e]
end
end SD
end
section

/-! The generator in the new basis, and the isometry `U` back to the Walsh basis. -/
namespace SD
open Finset Function Problem
noncomputable section

variable {A B C : Cfg} {f f' F : Cfg → ℝ} {m : Mv} {g : Gap} {w : Wd} {φ : Wd → ℝ} {a : Dir} {i j : ℕ}

def tr (A B : Cfg) (m : Mv) : Mv := m.map fun x => pt B 0 (rk A 0 x)
lemma tr_map {θ} (h : Iso A θ) (p : m.p ∈ A.s) : tr A (A.map θ) m = m.map θ := by simp [tr, Mv.map, h.pt, pt_rk p]
lemma tr_tr (h : deg A = deg B) (p : m.p ∈ A.s) : tr B A (tr A B m) = m := by
  simp [tr, Mv.map, rk_pt (h ▸ rk_le 0 p), pt_rk p]

lemma Sim.sum (h : Sim A B) (f : Mv → ℝ) : ∑ m ∈ mvs B, f m = ∑ m ∈ mvs A, f (tr A B m) := by
  obtain ⟨θ, s, rfl⟩ := h.ex
  --> θ : Site → Site;  s : SimOn A.s θ;  h : Sim A (A.map θ)
  --> ⊢ ∑ m ∈ mvs (A.map θ), f m = ∑ m ∈ mvs A, f (tr A (A.map θ) m)
  exact (s.iso.sum_mvs f).trans (sum_congr rfl fun m p => by rw [tr_map s.iso (mem_mvs.1 p)])

lemma Sim.move [Cut] (h : Sim A B) (p : m.p ∈ A.s) (e : word A (dec A m) = 1 ↔ word B (dec A m) = 1) :
    ((tr A B m).t ∈ B.s ↔ m.t ∈ A.s) ∧ co B (tr A B m) = co A m ∧ dec B (tr A B m) = dec A m ∧
    (Ok A m → Ok B (tr A B m) ∧ Sim (tg A m) (tg B (tr A B m)) ∧ inc B (tr A B m) = inc A m ∧
      (tr A B m).rev = tr (tg A m) (tg B (tr A B m)) m.rev) := by
  obtain ⟨θ, s, rfl⟩ := h.ex
  --> θ : Site → Site;  s : SimOn A.s θ;  h : Sim A (A.map θ)
  --> e : word A (dec A m) = 1 ↔ word (A.map θ) (dec A m) = 1
  --> ⊢ ((tr A (A.map θ) m).t ∈ (A.map θ).s ↔ m.t ∈ A.s) ∧ co (A.map θ) (tr A (A.map θ) m) = co A m ∧ dec (A.map θ) (tr A (A.map θ) m) = dec A m ∧ (Ok A m → Ok (A.map θ) (tr A (A.map θ) m) ∧ Sim (tg A m) (tg (A.map θ) (tr A (A.map θ) m)) ∧ inc (A.map θ) (tr A (A.map θ) m) = inc A m ∧ (tr A (A.map θ) m).rev = tr (tg A m) (tg (A.map θ) (tr A (A.map θ) m)) m.rev)
  obtain ⟨a, b, c, d⟩ := s.move p e
  --> a : (m.map θ).t ∈ (A.map θ).s ↔ m.t ∈ A.s;  b : Ok (A.map θ) (m.map θ) ↔ Ok A m
  --> c : co (A.map θ) (m.map θ) = co A m
  --> d : Ok A m → ∃ θ', SimOn (tg A m).s θ' ∧ tg (A.map θ) (m.map θ) = (tg A m).map θ' ∧ (m.map θ).rev = m.rev.map θ'
  rw [tr_map s.iso p]
  --> ⊢ ((m.map θ).t ∈ (A.map θ).s ↔ m.t ∈ A.s) ∧ co (A.map θ) (m.map θ) = co A m ∧ dec (A.map θ) (m.map θ) = dec A m ∧ (Ok A m → Ok (A.map θ) (m.map θ) ∧ Sim (tg A m) (tg (A.map θ) (m.map θ)) ∧ inc (A.map θ) (m.map θ) = inc A m ∧ (m.map θ).rev = tr (tg A m) (tg (A.map θ) (m.map θ)) m.rev)
  refine ⟨a, c, s.dec p, fun o => ?_⟩
  --> o : Ok A m
  --> ⊢ Ok (A.map θ) (m.map θ) ∧ Sim (tg A m) (tg (A.map θ) (m.map θ)) ∧ inc (A.map θ) (m.map θ) = inc A m ∧ (m.map θ).rev = tr (tg A m) (tg (A.map θ) (m.map θ)) m.rev
  obtain ⟨θ', s', t, r⟩ := d o
  --> θ' : Site → Site;  s' : SimOn (tg A m).s θ';  t : tg (A.map θ) (m.map θ) = (tg A m).map θ'
  --> r : (m.map θ).rev = m.rev.map θ'
  rw [inc, t, r]
  --> ⊢ Ok (A.map θ) (m.map θ) ∧ Sim (tg A m) ((tg A m).map θ') ∧ dec ((tg A m).map θ') (m.rev.map θ') = inc A m ∧ m.rev.map θ' = tr (tg A m) ((tg A m).map θ') m.rev
  exact ⟨b.2 o, s'.sim, s'.dec o.rev.1.1, (tr_map s'.iso o.rev.1.1).symm⟩

lemma Sim.dg [Cut] (h : Sim A B) (e : ∀ g, word A g = 1 ↔ word B g = 1) : dg B = dg A := by
  rw [SD.dg, h.sum, SD.dg]
  --> ⊢ (-∑ m ∈ mvs A, if (tr A B m).tog = true then 0 else co B (tr A B m)) = -∑ m ∈ mvs A, if m.tog = true then 0 else co A m
  exact congrArg _ (sum_congr rfl fun m p => by rw [(h.move (mem_mvs.1 p) (e _)).2.1]; /-> m : Mv;  p : m ∈ mvs A  ⊢ (if (tr A B m).tog = true then 0 else co A m) = if m.tog = true then 0 else co A m -/ rfl)

def Fr.acts (F : Fr) : Finset Gap := {g ∈ univ ×ˢ range (F.n + 1) | F.act g}
lemma mem_acts : g ∈ (fr A).acts ↔ (fr A).act g := mem_filter.trans (and_iff_right_of_imp fun h =>
  mem_product.2 ⟨mem_univ _, mem_range_succ_iff.2 (h.2.trans (m_le _ _))⟩)
lemma eq_of_acts (h : fr B = fr A) : (∀ g ∈ (fr A).acts, word B g = word A g) ↔ B = A := by
  refine ⟨fun e => cfg_ext h (funext fun g => ?_), fun e _ _ => e ▸ rfl⟩
  --> e : ∀ g ∈ (fr A).acts, word B g = word A g;  g : Gap  ⊢ word B g = word A g
  have := adm_word A g
  --> this : (word A g ≠ 0 → (fr A).act g) ∧ ((fr A).act g → (fr A).lo g → word A g ≠ 0)
  have := adm_word B g
  --> this : (word B g ≠ 0 → (fr B).act g) ∧ ((fr B).act g → (fr B).lo g → word B g ≠ 0)
  have := e g
  --> this : g ∈ (fr A).acts → word B g = word A g
  simp only [h, mem_acts] at *; /-> h : True;  e : ∀ (g : Gap), (fr A).act g → word B g = word A g;  this✝ : (word B g ≠ 0 → (fr A).act g) ∧ ((fr A).act g → (fr A).lo g → word B g ≠ 0);  this : (fr A).act g → word B g = word A g -/ omega

lemma hs_frame {x} (A) (h : ∀ w, φ w ≠ 0 → (fr A).Adm w) :
    HasSum (fun B => if fr B = fr A then φ (word B) else 0) x ↔ HasSum φ x := by
  refine hasSum_iff_hasSum_of_ne_zero_bij (fun w => (fr A).rew w) (fun v w e => Subtype.ext ?_) (fun B e => ?_) fun w => ?_
  --> v w : ↑(support φ);  e : (fun w => (fr A).rew ↑w) v = (fun w => (fr A).rew ↑w) w  ⊢ ↑v = ↑w
  · simpa [word_rew (h _ v.2), word_rew (h _ w.2)] using congrArg word e
  --> B : Cfg;  e : B ∈ support fun B => if fr B = fr A then φ (word B) else 0
  --> ⊢ B ∈ Set.range fun w => (fr A).rew ↑w
  · obtain ⟨e, k⟩ := ite_ne_right_iff.1 e
    --> e : fr B = fr A;  k : φ (word B) ≠ 0
    exact ⟨⟨_, k⟩, by simp [← e]⟩
  --> w : ↑(support φ)  ⊢ (if fr ((fr A).rew ↑w) = fr A then φ (word ((fr A).rew ↑w)) else 0) = φ ↑w
  · simp [fr_rew (h _ w.2), word_rew (h _ w.2)]

open Classical in
lemma hs_pi (S : Finset Gap) {a : Gap → ℕ → ℝ} {s : Gap → ℝ} (h : ∀ g ∈ S, HasSum (a g) (s g)) :
    HasSum (fun w : Wd => if ∀ g ∉ S, w g = 0 then ∏ g ∈ S, a g (w g) else 0) (∏ g ∈ S, s g) := by
  induction' S using Finset.induction with g S e ih
  --> h : ∀ g ∈ ∅, HasSum (a g) (s g)
  --> ⊢ HasSum (fun w => if ∀ g ∉ ∅, w g = 0 then ∏ g ∈ ∅, a g (w g) else 0) (∏ g ∈ ∅, s g)
  · exact hs_congr (hasSum_ite_eq 0 1) (fun w => if_congr (by simp [funext_iff]) rfl rfl) rfl
  --> g : Gap;  e : g ∉ S
  --> ih : (∀ g ∈ S, HasSum (a g) (s g)) → HasSum (fun w => if ∀ g ∉ S, w g = 0 then ∏ g ∈ S, a g (w g) else 0) (∏ g ∈ S, s g)
  --> h : ∀ g_1 ∈ insert g S, HasSum (a g_1) (s g_1)
  --> ⊢ HasSum (fun w => if ∀ g_1 ∉ insert g S, w g_1 = 0 then ∏ g ∈ insert g S, a g (w g) else 0) (∏ g ∈ insert g S, s g)
  rw [forall_mem_insert] at h
  --> h : HasSum (a g) (s g) ∧ ∀ x ∈ S, HasSum (a x) (s x)
  have p := h.1.mul (ih h.2) (summable_mul_of_summable_norm h.1.summable.norm (ih h.2).summable.norm)
  --> p : HasSum (fun x => a g x.1 * if ∀ g ∉ S, x.2 g = 0 then ∏ g ∈ S, a g (x.2 g) else 0) (s g * ∏ g ∈ S, s g)
  refine hs_congr ((Injective.hasSum_iff (g := fun w : Wd => (w g, update w g 0)) (fun v w e => ?_) fun x k => ?_).2 p)
    (fun w => ?_) (prod_insert e).symm
  --> v w : Wd;  e : (fun w => (w g, update w g 0)) v = (fun w => (w g, update w g 0)) w  ⊢ v = w
  · simpa using congrArg (fun x => update x.2 g x.1) e
  --> x : ℕ × (Gap → ℕ);  k : x ∉ Set.range fun w => (w g, update w g 0)
  --> ⊢ (a g x.1 * if ∀ g ∉ S, x.2 g = 0 then ∏ g ∈ S, a g (x.2 g) else 0) = 0
  · exact mul_eq_zero_of_right _ (if_neg fun z => k ⟨update x.2 g x.1, by simp [← z g e]⟩)
  --> w : Wd
  --> ⊢ ((fun x => a g x.1 * if ∀ g ∉ S, x.2 g = 0 then ∏ g ∈ S, a g (x.2 g) else 0) ∘ fun w => (w g, update w g 0)) w = …
  · simp only [comp, mul_ite, mul_zero, prod_insert e]
    --> ⊢ (if ∀ g_1 ∉ S, update w g 0 g_1 = 0 then a g (w g) * ∏ x ∈ S, a x (update w g 0 x) else 0) = if ∀ g_1 ∉ insert g S, w g_1 = 0 then a g (w g) * ∏ g ∈ S, a g (w g) else 0
    clear p ih h
    exact if_congr (forall_congr' fun _ => by grind) (congrArg _ (prod_congr rfl fun _ _ => by grind)) rfl

def tens (F : Fr) (a : Gap → ℕ → ℝ) (B : Cfg) : ℝ := if fr B = F then ∏ g ∈ F.acts, a g (word B g) else 0

lemma hs_tens {a : Gap → ℕ → ℝ} {s : Gap → ℝ} (h : ∀ g, g.2 ≠ 0 → HasSum (a g) (s g)) (z : ∀ g, word A g ≠ 0 → a g 0 = 0) :
    HasSum (tens (fr A) a) (∏ g ∈ (fr A).acts, s g) := by
  refine hs_congr ((hs_frame A fun w e g => ?_).2 (hs_pi (fr A).acts fun g e => h g (mem_acts.1 e).1))
    (fun B => ite_congr rfl (fun e => if_pos fun g k => ?_) fun _ => rfl) rfl
  --> w : Wd;  e : (if ∀ g ∉ (fr A).acts, w g = 0 then ∏ g ∈ (fr A).acts, a g (w g) else 0) ≠ 0;  g : Gap
  --> ⊢ (w g ≠ 0 → (fr A).act g) ∧ ((fr A).act g → (fr A).lo g → w g ≠ 0)
  · simp only [ite_ne_right_iff, prod_ne_zero_iff, mem_acts] at e
    --> e : (∀ (g : Gap), ¬(fr A).act g → w g = 0) ∧ ∀ (a_1 : Gap), (fr A).act a_1 → a a_1 (w a_1) ≠ 0
    exact ⟨not_imp_comm.1 (e.1 g), fun x y k => e.2 g x (k ▸ z g ((adm_word A g).2 x y))⟩
  --> B : Cfg;  e : fr B = fr A;  g : Gap;  k : g ∉ (fr A).acts  ⊢ word B g = 0
  · exact not_imp_comm.1 (adm_word B g).1 (by rwa [e, ← mem_acts])

variable [Cells]

abbrev El := Mv × ℕ × ℕ
def ec [Cut] (A : Cfg) (e : El) : ℝ :=
  co A e.1 * MD (dec A e.1).2 (word A (dec A e.1)) e.2.1 * MM (inc A e.1).2 (word A (inc A e.1)) e.2.2
def mw (w : Wd) (G : Gap) (i : ℕ) (H : Gap) (j : ℕ) : Wd := fun g => w g + (if H = g then j else 0) - if G = g then i else 0
def et (A : Cfg) (e : El) : Cfg := (fr (tg A e.1)).rew (mw (word A) (dec A e.1) e.2.1 (inc A e.1) e.2.2)
def els [Cut] (A : Cfg) : Finset El := {e ∈ mvs A ×ˢ range 4 ×ˢ range 4 | ec A e ≠ 0}
def er (A : Cfg) (e : El) : El := (tr (tg A e.1) (et A e) e.1.rev, e.2.2, e.2.1)
def Hc [Cut] (f : Cfg → ℝ) (A : Cfg) : ℝ := dg A * f A + ∑ e ∈ els A, ec A e * f (et A e)

variable {e : El}
lemma mem_els [Cut] : e ∈ els A ↔ e.2.1 < 4 ∧ e.2.2 < 4 ∧ ec A e ≠ 0 := by
  simp only [els, mem_filter, mem_product, mem_range, and_assoc]
  --> ⊢ e.1 ∈ mvs A ∧ e.2.1 < 4 ∧ e.2.2 < 4 ∧ ec A e ≠ 0 ↔ e.2.1 < 4 ∧ e.2.2 < 4 ∧ ec A e ≠ 0
  exact and_iff_right_of_imp fun h => mem_mvs.2 (ok_of_co (left_ne_zero_of_mul (left_ne_zero_of_mul h.2.2))).1

lemma sum_els [Cut] (f : El → ℝ) (h : ∀ e, ec A e = 0 → f e = 0) :
    ∑ e ∈ els A, f e = ∑ m ∈ mvs A, ∑ i ∈ range 4, ∑ j ∈ range 4, f (m, i, j) := by
  rw [els, sum_filter_of_ne fun e _ => mt (h e)]; /-> ⊢ ∑ x ∈ mvs A ×ˢ range 4 ×ˢ range 4, f x = ∑ m ∈ mvs A, ∑ i ∈ range 4, ∑ j ∈ range 4, f (m, i, j) -/ simp only [sum_product]

lemma el_spec [Cut] (h : e ∈ els A) : Ok A e.1 ∧ Sim (tg A e.1) (et A e) ∧
    word (et A e) = mw (word A) (dec A e.1) e.2.1 (inc A e.1) e.2.2 ∧ e.2.1 ≤ word A (dec A e.1) ∧
    (word (tg A e.1) (inc A e.1) = 1 ↔ word (et A e) (inc A e.1) = 1) := by
  obtain ⟨m, i, j⟩ := e
  --> m : Mv;  i j : ℕ;  h : (m, i, j) ∈ els A
  --> ⊢ Ok A (m, i, j).1 ∧ Sim (tg A (m, i, j).1) (et A (m, i, j)) ∧ word (et A (m, i, j)) = mw (word A) (dec A (m, i, j).1) (m, i, j).2.1 (inc A (m, i, j).1) (m, i, j).2.2 ∧ (m, i, j).2.1 ≤ word A (dec A (m, i, j).1) ∧ (word (tg A (m, i, j).1) (inc A (m, i, j).1) = 1 ↔ word (et A (m, i, j)) (inc A (m, i, j).1) = 1)
  obtain ⟨_, _, ⟨a, b⟩, c⟩ := by simpa [mem_els, ec] using h
  --> left✝¹ : i < 4;  left✝ : j < 4;  c : ¬MM (inc A m).2 (word A (inc A m)) j = 0;  a : ¬co A m = 0
  --> b : ¬MD (dec A m).2 (word A (dec A m)) i = 0
  have o := ok_of_co a
  --> o : Ok A m
  have b := MD_ne b
  --> b : i ≤ word A (dec A m) ∧ ((dec A m).2 = 0 ∧ i = 0 ∨ (dec A m).2 ≠ 0 ∧ min (word A (dec A m)) 2 = min (word A (dec A m) - i + 1) 2)
  have c := MM_ne c
  --> c : (inc A m).2 = 0 ∧ j = 0 ∨ (inc A m).2 ≠ 0 ∧ min (word A (inc A m) + j) 2 = min (word A (inc A m) + 1) 2
  have n := o.ne
  --> n : dec A m ≠ inc A m
  have k (g) : (word (tg A m) g = 0 ↔ mw (word A) (dec A m) i (inc A m) j g = 0) ∧
      (inc A m = g → (word (tg A m) g = 1 ↔ mw (word A) (dec A m) i (inc A m) j g = 1)) := by
    have := o.word g
    --> this : g.2 ≠ 0 → (word (tg A m) g + if dec A m = g then 1 else 0) = word A g + if inc A m = g then 1 else 0
    have := @word_dummy A g
    --> this : g.2 = 0 → word A g = 0
    have := @word_dummy (tg A m) g
    --> this : g.2 = 0 → word (tg A m) g = 0
    unfold mw; /-> ⊢ (word (tg A m) g = 0 ↔ ((word A g + if inc A m = g then j else 0) - if dec A m = g then i else 0) = 0) ∧ (inc A m = g → (word (tg A m) g = 1 ↔ ((word A g + if inc A m = g then j else 0) - if dec A m = g then i else 0) = 1)) -/ grind
  have s : SameMask _ _ := fun g => (k g).1
  --> s : SameMask (word (tg A m)) (mw (word A) (dec A m) i (inc A m) j)
  have w := word_rew (s.adm (adm_word _))
  --> w : word ((fr (tg A m)).rew (mw (word A) (dec A m) i (inc A m) j)) = mw (word A) (dec A m) i (inc A m) j
  exact ⟨o, sim_rew s, w, b.1, by rw [et, w]; /-> ⊢ word (tg A (m, i, j).1) (inc A (m, i, j).1) = 1 ↔ mw (word A) (dec A m) i (inc A m) j (inc A (m, i, j).1) = 1 -/ exact (k _).2 rfl⟩

lemma er_spec [Cut] (h : e ∈ els A) : ec (et A e) (er A e) = ec A e ∧ er A e ∈ els (et A e) ∧
    et (et A e) (er A e) = A ∧ er (et A e) (er A e) = e := by
  obtain ⟨o, s, w, l, k⟩ := el_spec h
  --> o : Ok A e.1;  s : Sim (tg A e.1) (et A e)
  --> w : word (et A e) = mw (word A) (dec A e.1) e.2.1 (inc A e.1) e.2.2;  l : e.2.1 ≤ word A (dec A e.1)
  --> k : word (tg A e.1) (inc A e.1) = 1 ↔ word (et A e) (inc A e.1) = 1
  obtain ⟨_, c, d, r⟩ := s.move o.rev.1.1 k
  --> left✝ : (tr (tg A e.1) (et A e) e.1.rev).t ∈ (et A e).s ↔ e.1.rev.t ∈ (tg A e.1).s
  --> c : co (et A e) (tr (tg A e.1) (et A e) e.1.rev) = co (tg A e.1) e.1.rev
  --> d : dec (et A e) (tr (tg A e.1) (et A e) e.1.rev) = dec (tg A e.1) e.1.rev
  --> r : Ok (tg A e.1) e.1.rev → Ok (et A e) (tr (tg A e.1) (et A e) e.1.rev) ∧ Sim (tg (tg A e.1) e.1.rev) (tg (et A e) (tr (tg A e.1) (et A e) e.1.rev)) ∧ inc (et A e) (tr (tg A e.1) (et A e) e.1.rev) = inc (tg A e.1) e.1.rev ∧ (tr (tg A e.1) (et A e) e.1.rev).rev = tr (tg (tg A e.1) e.1.rev) (tg (et A e) (tr (tg A e.1) (et A e) e.1.rev)) e.1.rev.rev
  obtain ⟨_, s', i, r⟩ := r o.rev.1
  --> left✝ : Ok (et A e) (tr (tg A e.1) (et A e) e.1.rev)
  --> s' : Sim (tg (tg A e.1) e.1.rev) (tg (et A e) (tr (tg A e.1) (et A e) e.1.rev))
  --> i : inc (et A e) (tr (tg A e.1) (et A e) e.1.rev) = inc (tg A e.1) e.1.rev
  --> r : (tr (tg A e.1) (et A e) e.1.rev).rev = tr (tg (tg A e.1) e.1.rev) (tg (et A e) (tr (tg A e.1) (et A e) e.1.rev)) e.1.rev.rev
  simp only [show inc (tg A e.1) e.1.rev = dec A e.1 by rw [inc, o.tg_rev, o.rev.2.2], o.tg_rev] at s' i r
  --> s' : Sim A (tg (et A e) (tr (tg A e.1) (et A e) e.1.rev))
  --> i : inc (et A e) (tr (tg A e.1) (et A e) e.1.rev) = dec A e.1
  --> r : (tr (tg A e.1) (et A e) e.1.rev).rev = tr A (tg (et A e) (tr (tg A e.1) (et A e) e.1.rev)) e.1.rev.rev
  change _ = inc A e.1 at d
  --> d : dec (et A e) (tr (tg A e.1) (et A e) e.1.rev) = inc A e.1
  have a : ec (et A e) (er A e) = ec A e := by
    simp only [ec, er, c, d, i, o.co_rev, w]
    --> ⊢ co A e.1 * MD (inc A e.1).2 (mw (word A) (dec A e.1) e.2.1 (inc A e.1) e.2.2 (inc A e.1)) e.2.2 * MM (dec A e.1).2 (mw (word A) (dec A e.1) e.2.1 (inc A e.1) e.2.2 (dec A e.1)) e.2.1 = co A e.1 * MD (dec A e.1).2 (word A (dec A e.1)) e.2.1 * MM (inc A e.1).2 (word A (inc A e.1)) e.2.2
    simp [mw, o.ne, o.ne.symm, MD, l]; /-> ⊢ co A e.1 * … * MM (dec A e.1).2 (word A (dec A e.1) - e.2.1) e.2.1 = co A e.1 * MM (dec A e.1).2 (word A (dec A e.1) - e.2.1) e.2.1 * MM (inc A e.1).2 (word A (inc A e.1)) e.2.2 -/ ring
  have b : er A e ∈ els (et A e) := by rw [mem_els, a] at *; /-> h : e.2.1 < 4 ∧ e.2.2 < 4 ∧ ec A e ≠ 0;  a : ec A e = ec A e  ⊢ (er A e).2.1 < 4 ∧ (er A e).2.2 < 4 ∧ ec A e ≠ 0 -/ exact ⟨h.2.1, h.1, h.2.2⟩
  obtain ⟨_, s2, w2, _⟩ := el_spec b
  --> left✝ : Ok (et A e) (er A e).1;  s2 : Sim (tg (et A e) (er A e).1) (et (et A e) (er A e))
  --> w2 : word (et (et A e) (er A e)) = mw (word (et A e)) (dec (et A e) (er A e).1) (er A e).2.1 (inc (et A e) (er A e).1) (er A e).2.2
  --> right✝ : (er A e).2.1 ≤ word (et A e) (dec (et A e) (er A e).1) ∧ (word (tg (et A e) (er A e).1) (inc (et A e) (er A e).1) = 1 ↔ word (et (et A e) (er A e)) (inc (et A e) (er A e).1) = 1)
  have t : et (et A e) (er A e) = A := cfg_ext (s'.trans s2).1.symm (w2.trans (funext fun g => by
    --> g : Gap
    --> ⊢ mw (word (et A e)) (dec (et A e) (er A e).1) (er A e).2.1 (inc (et A e) (er A e).1) (er A e).2.2 g = word A g
    simp only [er, d, i, w, mw]; clear * - l; /-> ⊢ ((((word A g + if inc A e.1 = g then e.2.2 else 0) - if dec A e.1 = g then e.2.1 else 0) + if dec A e.1 = g then e.2.1 else 0) - if inc A e.1 = g then e.2.2 else 0) = word A g -/ grind))
  refine ⟨a, b, t, Prod.ext ?_ rfl⟩
  --> ⊢ (er (et A e) (er A e)).1 = e.1
  rw [er, t]; /-> ⊢ (tr (tg (et A e) (er A e).1) A (er A e).1.rev, (er A e).2.2, (er A e).2.1).1 = e.1 -/ simp only [er, r, o.rev.2.2, tr_tr (deg_of_fr s'.1) o.1]

lemma net_els [Cut] : Net els et er := fun _ _ h => (er_spec h).2

@[fun_prop] lemma Fs.Hc [Cut] (h : Fs f) : Fs (Hc f) := net_els.fs h fun A a b => by simp +contextual [SD.Hc, a, b]

lemma Hc_symm [Cut] (h : Fs f) (f') : HasSum (fun A => Hc f A * f' A - f A * Hc f' A) 0 := by
  refine hs_congr (net_els.null h fun A e => ec A e * f' (et A e)) (fun A => ?_) rfl
  --> A : Cfg
  --> ⊢ ∑ i ∈ els A, (f (et A i) * (ec (et A i) (er A i) * f' (et (et A i) (er A i))) - f A * (ec A i * f' (et A i))) = Hc f A * f' A - f A * Hc f' A
  rw [sum_congr rfl fun e h => by rw [(er_spec h).1, (er_spec h).2.2.1, ← mul_assoc, mul_comm (f _)]]
  --> ⊢ ∑ e ∈ els A, (ec A e * f (et A e) * f' A - f A * (ec A e * f' (et A e))) = Hc f A * f' A - f A * Hc f' A
  simp only [Hc, sum_sub_distrib, ← mul_sum, ← sum_mul]; /-> ⊢ (∑ i ∈ els A, ec A i * f (et A i)) * f' A - f A * ∑ i ∈ els A, ec A i * f' (et A i) = (dg A * f A + ∑ e ∈ els A, ec A e * f (et A e)) * f' A - f A * (dg A * f' A + ∑ i ∈ els A, ec A i * f' (et A i)) -/ ring

lemma Hc_add [Cut] : Hc (fun A => f A + f' A) A = Hc f A + Hc f' A := by simp only [Hc, mul_add, sum_add_distrib]; /-> ⊢ dg A * f A + dg A * f' A + (∑ x ∈ els A, ec A x * f (et A x) + ∑ x ∈ els A, ec A x * f' (et A x)) = dg A * f A + ∑ x ∈ els A, ec A x * f (et A x) + (dg A * f' A + ∑ x ∈ els A, ec A x * f' (et A x)) -/ ring
lemma Hc_sub [Cut] : Hc (fun A => f A - f' A) A = Hc f A - Hc f' A := by simp only [Hc, mul_sub, sum_sub_distrib]; /-> ⊢ dg A * f A - dg A * f' A + (∑ x ∈ els A, ec A x * f (et A x) - ∑ x ∈ els A, ec A x * f' (et A x)) = dg A * f A + ∑ e ∈ els A, ec A e * f (et A e) - (dg A * f' A + ∑ e ∈ els A, ec A e * f' (et A e)) -/ ring
lemma Hc_mul [Cut] {c} : Hc (fun A => c * f A) A = c * Hc f A := by simp only [Hc, mul_add, mul_sum, mul_left_comm]

def El.flip (a : Dir) (e : El) : El := (e.1.flip a, e.2)
lemma ec_flip [Cut] : ec (A.flip a) (e.flip a) = ec A e := by
  by_cases o : co A e.1 = 0
  --> o : co A e.1 = 0
  · simp [ec, El.flip, co_flip, o]
  --> o : ¬co A e.1 = 0
  · simp [ec, El.flip, co_flip, dec_flip, (ok_of_co o).inc_flip, word_flip]
lemma els_flip [Cut] : e.flip a ∈ els (A.flip a) ↔ e ∈ els A := by rw [mem_els, mem_els, ec_flip]; /-> ⊢ (El.flip a e).2.1 < 4 ∧ (El.flip a e).2.2 < 4 ∧ ec A e ≠ 0 ↔ e.2.1 < 4 ∧ e.2.2 < 4 ∧ ec A e ≠ 0 -/ rfl
lemma et_flip [Cut] (h : e ∈ els A) : et (A.flip a) (e.flip a) = (et A e).flip a := by
  obtain ⟨o, s, w, _⟩ := el_spec h
  --> o : Ok A e.1;  s : Sim (tg A e.1) (et A e)
  --> w : word (et A e) = mw (word A) (dec A e.1) e.2.1 (inc A e.1) e.2.2
  --> right✝ : e.2.1 ≤ word A (dec A e.1) ∧ (word (tg A e.1) (inc A e.1) = 1 ↔ word (et A e) (inc A e.1) = 1)
  obtain ⟨_, s', w', _⟩ := el_spec ((els_flip (a := a)).2 h)
  --> left✝ : Ok (Cfg.flip a A) (El.flip a e).1
  --> s' : Sim (tg (Cfg.flip a A) (El.flip a e).1) (et (Cfg.flip a A) (El.flip a e))
  --> w' : word (et (Cfg.flip a A) (El.flip a e)) = mw (word (Cfg.flip a A)) (dec (Cfg.flip a A) (El.flip a e).1) (El.flip a e).2.1 (inc (Cfg.flip a A) (El.flip a e).1) (El.flip a e).2.2
  --> right✝ : (El.flip a e).2.1 ≤ word (Cfg.flip a A) (dec (Cfg.flip a A) (El.flip a e).1) ∧ (word (tg (Cfg.flip a A) (El.flip a e).1) (inc (Cfg.flip a A) (El.flip a e).1) = 1 ↔ word (et (Cfg.flip a A) (El.flip a e)) (inc (Cfg.flip a A) (El.flip a e).1) = 1)
  refine cfg_ext (s'.1.symm.trans (.trans (congrArg fr o.tg_flip) s.flip.1)) (w'.trans (funext fun g => ?_))
  --> g : Gap
  --> ⊢ mw (word (Cfg.flip a A)) (dec (Cfg.flip a A) (El.flip a e).1) (El.flip a e).2.1 (inc (Cfg.flip a A) (El.flip a e).1) (El.flip a e).2.2 g = word (Cfg.flip a (et A e)) g
  simp only [word_flip, w, mw, El.flip, dec_flip, o.inc_flip, Involutive.eq_iff fun _ => fg_fg]

lemma sum_els_flip [Cut] (a) (F : ℕ → ℝ → Cfg → ℝ) : ∑ e ∈ els (A.flip a), F (e.1.d % 2) (ec (A.flip a) e) (et (A.flip a) e) =
    ∑ e ∈ els A, F (e.1.d % 2) (ec A e) ((et A e).flip a) := by
  have i : Involutive (El.flip a) := fun e => by simp [El.flip, Mv.flip]
  exact (sum_bijective _ i.bijective (fun _ => els_flip.symm) fun e h => by rw [ec_flip, et_flip h]; simp [El.flip]).symm

lemma Hc_flip [Cut] : Hc f (A.flip a) = Hc (fun A => f (A.flip a)) A := by
  rw [Hc, sum_els_flip a fun _ c B => c * f B, dg_flip, Hc]

def ms (A : Cfg) : Multiset Gap := ∑ g ∈ (fr A).acts, .replicate (word A g) g
omit [Cells] in
@[simp] lemma count_ms : (ms A).count g = word A g := by
  have := adm_word A g
  --> this : (word A g ≠ 0 → (fr A).act g) ∧ ((fr A).act g → (fr A).lo g → word A g ≠ 0)
  simp only [ms, Multiset.count_sum', Multiset.count_replicate, sum_ite_eq', mem_acts]; /-> ⊢ (if (fr A).act g then word A g else 0) = word A g -/ grind
omit [Cells] in
lemma act_ms (h : g ∈ ms A) : (fr A).act g := (adm_word A g).1 (by rwa [← count_ms, Multiset.count_ne_zero])

def U (f : Cfg → ℝ) (A : Cfg) : ℝ := Ups (ms A) (fun w => f ((fr A).rew w)) 0
def Cls (A B : Cfg) : Prop := Sim A B ∧ ∀ g, word A g = 1 ↔ word B g = 1

lemma U_eq (h : ∀ B, Cls A B → f B = φ (word B)) : U f A = Ups (ms A) φ 0 := by
  refine Ups_congr (fun _ a => (act_ms a).1) fun v e => ?_
  --> v : Wd;  e : ∀ (g : Gap), min (v g) 2 = min (0 g + Multiset.count g (ms A)) 2
  --> ⊢ f ((fr A).rew v) = φ v
  simp only [count_ms, Pi.zero_apply] at e
  --> e : ∀ (g : Gap), min (v g) 2 = min (0 + word A g) 2
  have s : SameMask (word A) v := fun g => by have := e g; /-> g : Gap;  this : min (v g) 2 = min (0 + word A g) 2  ⊢ word A g = 0 ↔ v g = 0 -/ omega
  have w := word_rew (s.adm (adm_word _))
  --> w : word ((fr A).rew v) = v
  rw [h _ ⟨sim_rew s, fun g => by have := e g; rw [w]; omega⟩, w]

lemma U_mul {c : Cfg → ℝ} (h : ∀ B, Cls A B → c B = c A) : U (fun B => c B * f B) A = c A * U f A :=
  (U_eq fun B e => by rw [h B e, e.1.1, rew_word]).trans Ups_mul

lemma U_Hc [Cut] : U (Hc f) = Hr (U f) := by
  ext A
  --> A : Cfg  ⊢ U (Hc f) A = Hr (U f) A
  rw [U_eq (φ := fun w => dg A * f ((fr A).rew w) +
    ∑ m ∈ mvs A, co A m * Up (inc A m) (Dn (dec A m) fun w => f ((fr (tg A m)).rew w)) w) fun B s => ?_]
  --> ⊢ Ups (ms A) (fun w => dg A * f ((fr A).rew w) + ∑ m ∈ mvs A, co A m * Up (inc A m) (Dn (dec A m) fun w => f ((fr (tg A m)).rew w)) w) 0 = Hr (U f) A
  · simp only [Ups_add, Ups_sum, Ups_mul]
    --> ⊢ dg A * Ups (ms A) (fun w => f ((fr A).rew w)) 0 + ∑ x ∈ mvs A, co A x * Ups (ms A) (Up (inc A x) (Dn (dec A x) fun w => f ((fr (tg A x)).rew w))) 0 = Hr (U f) A
    refine congrArg _ (sum_congr rfl fun m _ => mul_eq_mul_left_iff.2 (or_iff_not_imp_right.2 fun c => ?_))
    --> m : Mv;  x✝ : m ∈ mvs A;  c : ¬co A m = 0
    --> ⊢ Ups (ms A) (Up (inc A m) (Dn (dec A m) fun w => f ((fr (tg A m)).rew w))) 0 = U f (tg A m)
    rw [← Ups_cons', Ups_eq (s' := dec A m ::ₘ ms (tg A m)) fun g h => ?_, Ups_cons', Up_Dn, U]
    --> g : Gap;  h : g.2 ≠ 0
    --> ⊢ Multiset.count g (inc A m ::ₘ ms A) = Multiset.count g (dec A m ::ₘ ms (tg A m))
    simpa only [Multiset.count_cons, count_ms, @eq_comm _ g] using ((ok_of_co c).word g h).symm
  --> B : Cfg;  s : Cls A B
  --> ⊢ Hc f B = dg A * f ((fr A).rew (word B)) + ∑ m ∈ mvs A, co A m * Up (inc A m) (Dn (dec A m) fun w => f ((fr (tg A m)).rew w)) (word B)
  obtain ⟨s, e⟩ := s
  --> s : Sim A B;  e : ∀ (g : Gap), word A g = 1 ↔ word B g = 1
  rw [Hc, s.dg e, s.1, rew_word, sum_els _ (by simp +contextual), s.sum]
  --> ⊢ dg A * f B + ∑ m ∈ mvs A, ∑ i ∈ range 4, ∑ j ∈ range 4, ec B (tr A B m, i, j) * f (et B (tr A B m, i, j)) = dg A * f B + …
  refine congrArg _ (sum_congr rfl fun m p => ?_)
  --> m : Mv;  p : m ∈ mvs A
  --> ⊢ ∑ i ∈ range 4, ∑ j ∈ range 4, ec B (tr A B m, i, j) * f (et B (tr A B m, i, j)) = co A m * Up (inc A m) (Dn (dec A m) fun w => f ((fr (tg A m)).rew w)) (word B)
  obtain ⟨_, c, d, r⟩ := s.move (mem_mvs.1 p) (e _)
  --> left✝ : (tr A B m).t ∈ B.s ↔ m.t ∈ A.s;  c : co B (tr A B m) = co A m;  d : dec B (tr A B m) = dec A m
  --> r : Ok A m → Ok B (tr A B m) ∧ Sim (tg A m) (tg B (tr A B m)) ∧ inc B (tr A B m) = inc A m ∧ (tr A B m).rev = tr (tg A m) (tg B (tr A B m)) m.rev
  by_cases o : co A m = 0
  --> o : co A m = 0
  · simp [ec, c, o]
  --> o : ¬co A m = 0
  obtain ⟨_, s, i, _⟩ := r (ok_of_co o)
  --> left✝ : Ok B (tr A B m);  s : Sim (tg A m) (tg B (tr A B m));  i : inc B (tr A B m) = inc A m
  --> right✝ : (tr A B m).rev = tr (tg A m) (tg B (tr A B m)) m.rev
  have n := (ok_of_co o).ne
  --> n : dec A m ≠ inc A m
  simp only [ec, et, c, d, i, ← s.1, Up, Dn, up, dn, mul_sum, update_of_ne n]
  --> ⊢ ∑ x ∈ range 4, ∑ x_1 ∈ range 4, co A m * MD (dec A m).2 (word B (dec A m)) x * MM (inc A m).2 (word B (inc A m)) x_1 * f ((fr (tg A m)).rew (mw (word B) (dec A m) x (inc A m) x_1)) = ∑ x ∈ range 4, ∑ i ∈ range 4, co A m * (MM (inc A m).2 (word B (inc A m)) x * (MD (dec A m).2 (word B (dec A m)) i * f ((fr (tg A m)).rew (update (update (word B) (inc A m) (word B (inc A m) + x)) (dec A m) (word B (dec A m) - i)))))
  refine sum_comm.trans (sum_congr rfl fun j _ => sum_congr rfl fun i _ => ?_)
  --> j : ℕ;  x✝¹ : j ∈ range 4;  i : ℕ;  x✝ : i ∈ range 4
  --> ⊢ co A m * MD (dec A m).2 (word B (dec A m)) i * MM (inc A m).2 (word B (inc A m)) j * f ((fr (tg A m)).rew (mw (word B) (dec A m) i (inc A m) j)) = co A m * (MM (inc A m).2 (word B (inc A m)) j * (MD (dec A m).2 (word B (dec A m)) i * f ((fr (tg A m)).rew (update (update (word B) (inc A m) (word B (inc A m) + j)) (dec A m) (word B (dec A m) - i)))))
  rw [mul_right_comm (co A m), mul_assoc, mul_assoc]
  --> ⊢ co A m * (MM (inc A m).2 (word B (inc A m)) j * (MD (dec A m).2 (word B (dec A m)) i * …)) = …
  congr 5; ext g; unfold mw; clear * - n; /-> g : Gap  ⊢ ((word B g + if inc A m = g then j else 0) - if dec A m = g then i else 0) = update … (dec A m) (word B (dec A m) - i) g -/ grind

lemma U_tens {F a} : U (tens F a) = tens F fun g t => (up g.2)^[t] (a g) 0 := by
  ext A; rw [tens]; split_ifs with h
  --> A : Cfg;  h : fr A = F  ⊢ U (tens F a) A = ∏ g ∈ F.acts, (up g.2)^[word A g] (a g) 0
  · rw [U_eq (f := tens F a) (φ := fun w => ∏ g ∈ F.acts, a g (w g)) fun B e => if_pos (e.1.1 ▸ h), Ups_prod _ fun g e => h ▸ mem_acts.2 (act_ms e)]
    --> ⊢ ∏ g ∈ F.acts, (up g.2)^[Multiset.count g (ms A)] (a g) (0 g) = ∏ g ∈ F.acts, (up g.2)^[word A g] (a g) 0
    simp
  --> A : Cfg;  h : ¬fr A = F  ⊢ U (tens F a) A = 0
  · rw [U_eq (f := tens F a) (φ := fun _ => 0) fun B e => if_neg (e.1.1 ▸ h), Ups_zero]

omit [Cells] in
lemma dl_tens : dl A = tens (fr A) fun g => de (word A g) := by
  ext B; rw [tens]; split_ifs with h
  --> B : Cfg;  h : fr B = fr A  ⊢ dl A B = ∏ g ∈ (fr A).acts, de (word A g) (word B g)
  · simp only [de, prod_boole, eq_of_acts h, dl]
  --> B : Cfg;  h : ¬fr B = fr A  ⊢ dl A B = 0
  · exact if_neg (mt (congrArg fr) h)

lemma U_sum (s : Finset Cfg) (c : Cfg → ℝ) (f : Cfg → Cfg → ℝ) : U (fun A => ∑ B ∈ s, c B * f B A) = fun A => ∑ B ∈ s, c B * U (f B) A := by
  ext; /-> x✝ : Cfg  ⊢ U (fun A => ∑ B ∈ s, c B * f B A) x✝ = ∑ B ∈ s, c B * U (f B) x✝ -/ simp only [U, Ups_sum, Ups_mul]

omit [Cells] in
lemma Fs.expand (h : Fs f) : ∃ (s : Finset Cfg) (c : Cfg → ℝ), f = fun A => ∑ B ∈ s, c B * dl B A :=
  h.imp fun s a => ⟨f, funext fun A => by simp [dl]; /-> ⊢ A ∉ s → f A = 0 -/ grind⟩

lemma U_surj (h : Fs F) : ∃ f, Fs f ∧ U f = F := by
  obtain ⟨s, c, rfl⟩ := h.expand
  --> s : Finset Cfg;  c : Cfg → ℝ;  h : Fs fun A => ∑ B ∈ s, c B * dl B A
  --> ⊢ ∃ f, Fs f ∧ U f = fun A => ∑ B ∈ s, c B * dl B A
  refine ⟨fun A => ∑ B ∈ s, c B * tens (fr B) (fun g => phi g.2 (word B g)) A, .sum fun B => .mul' ?_, ?_⟩
  --> B : Cfg  ⊢ Fs (tens (fr B) fun g => phi g.2 (word B g))
  · obtain ⟨R, r⟩ := (ev_word B).exists
    --> R : ℕ;  r : ∀ (g : Gap), word B g ≤ R
    refine ⟨ball (deg B) (3 * R), fun A => not_imp_comm.1 fun e => ?_⟩
    --> A : Cfg;  e : ¬tens (fr B) (fun g => phi g.2 (word B g)) A = 0  ⊢ A ∈ ball (deg B) (3 * R)
    obtain ⟨e, p⟩ := ite_ne_right_iff.1 e
    --> e : fr A = fr B;  p : ∏ g ∈ (fr B).acts, (fun g => phi g.2 (word B g)) g (word A g) ≠ 0
    refine mem_ball.2 ⟨(deg_of_fr e).le, fun g => not_lt.1 fun k => p ?_⟩
    --> g : Gap;  k : 3 * R < word A g  ⊢ ∏ g ∈ (fr B).acts, (fun g => phi g.2 (word B g)) g (word A g) = 0
    exact prod_eq_zero (e ▸ mem_acts.2 ((adm_word A g).1 (by omega))) (phi_big (by linarith [r g]))
  --> ⊢ (U fun A => ∑ B ∈ s, c B * tens (fr B) (fun g => phi g.2 (word B g)) A) = fun A => ∑ B ∈ s, c B * dl B A
  simp only [U_sum, U_tens, dl_tens]
  --> ⊢ (fun A => ∑ x ∈ s, c x * tens (fr x) (fun g t => (up g.2)^[t] (phi g.2 (word x g)) 0) A) = fun A => ∑ x ∈ s, c x * tens (fr x) (fun g => de (word x g)) A
  exact funext fun A => sum_congr rfl fun B _ => congrArg _ (if_congr .rfl (prod_congr rfl fun g h => up_phi (mem_acts.1 h).1) rfl)

lemma nice_U (h : Fs f) : Nice (U f) := by
  obtain ⟨s, c, rfl⟩ := h.expand
  --> s : Finset Cfg;  c : Cfg → ℝ;  h : Fs fun A => ∑ B ∈ s, c B * dl B A
  --> ⊢ Nice (U fun A => ∑ B ∈ s, c B * dl B A)
  simp only [U_sum, dl_tens, U_tens]
  --> ⊢ Nice fun A => ∑ x ∈ s, c x * tens (fr x) (fun g t => (up g.2)^[t] (de (word x g)) 0) A
  refine ⟨summable_sum fun B _ => .mul_left _ (hs_tens (fun g h => (phi_summable h _).hasSum) fun g h => if_neg h.symm).summable,
    s.sup deg, fun A h => ?_⟩
  --> A : Cfg
  --> h : (fun A => ∑ x ∈ s, c x * tens (fr x) (fun g t => (up g.2)^[t] (de (word x g)) 0) A) A ≠ 0
  --> ⊢ deg A ≤ s.sup deg
  obtain ⟨B, a, b⟩ := exists_ne_zero_of_sum_ne_zero h
  --> B : Cfg;  a : B ∈ s;  b : c B * tens (fr B) (fun g t => (up g.2)^[t] (de (word B g)) 0) A ≠ 0
  exact deg_of_fr (ite_ne_right_iff.1 (right_ne_zero_of_mul b)).1 ▸ le_sup a

lemma U_orth (A B) : HasSum (fun C => U (dl A) C * U (dl B) C) (dl A B) := by
  simp only [dl_tens, U_tens]
  --> ⊢ HasSum (fun C => tens (fr A) (fun g t => (up g.2)^[t] (de (word A g)) 0) C * tens (fr B) (fun g t => (up g.2)^[t] (de (word B g)) 0) C) (tens (fr A) (fun g => de (word A g)) B)
  by_cases e : fr B = fr A
  --> e : fr B = fr A
  · refine hs_congr (hs_tens (A := A) (fun g h => phi_orth h (word A g) (word B g)) fun g h => by simp [phi, de, h.symm])
      (fun C => ?_) (if_pos e).symm
    --> C : Cfg  ⊢ tens (fr A) (fun g t => phi g.2 t (word A g) * phi g.2 t (word B g)) C = …
    simp only [tens, e, prod_mul_distrib, phi]; /-> ⊢ (if fr C = fr A then (∏ x ∈ (fr A).acts, (up x.2)^[word C x] (de (word A x)) 0) * ∏ x ∈ (fr A).acts, (up x.2)^[word C x] (de (word B x)) 0 else 0) = (if fr C = fr A then ∏ x ∈ (fr A).acts, (up x.2)^[word C x] (de (word A x)) 0 else 0) * if fr C = fr A then ∏ x ∈ (fr A).acts, (up x.2)^[word C x] (de (word B x)) 0 else 0 -/ split_ifs <;> simp
  --> e : ¬fr B = fr A
  · exact hs_congr hasSum_zero (fun C => by unfold tens; grind) (if_neg e).symm

lemma U_iso (h : Fs f) (h' : Fs f') : HasSum (fun A => U f A * U f' A) (ip f f') := by
  have i := h.ip f'
  --> i : HasSum (fun A => f A * f' A) (ip f f')
  obtain ⟨s, c, rfl⟩ := h.expand
  --> s : Finset Cfg;  c : Cfg → ℝ;  h : Fs fun A => ∑ B ∈ s, c B * dl B A
  --> i : HasSum (fun A => (fun A => ∑ B ∈ s, c B * dl B A) A * f' A) (ip (fun A => ∑ B ∈ s, c B * dl B A) f')
  --> ⊢ HasSum (fun A => U (fun A => ∑ B ∈ s, c B * dl B A) A * U f' A) (ip (fun A => ∑ B ∈ s, c B * dl B A) f')
  obtain ⟨t, d, rfl⟩ := h'.expand
  --> t : Finset Cfg;  d : Cfg → ℝ;  h' : Fs fun A => ∑ B ∈ t, d B * dl B A
  --> i : HasSum (fun A => (fun A => ∑ B ∈ s, c B * dl B A) A * (fun A => ∑ B ∈ t, d B * dl B A) A) (ip (fun A => ∑ B ∈ s, c B * dl B A) fun A => ∑ B ∈ t, d B * dl B A)
  --> ⊢ HasSum (fun A => … * U (fun A => ∑ B ∈ t, d B * dl B A) A) (ip (fun A => ∑ B ∈ s, c B * dl B A) fun A => ∑ B ∈ t, d B * dl B A)
  have k (u : Cfg → Cfg → ℝ) (h : ∀ A B, HasSum (fun C => u A C * u B C) (dl A B)) :
      HasSum (fun C => (∑ A ∈ s, c A * u A C) * ∑ B ∈ t, d B * u B C) (∑ A ∈ s, ∑ B ∈ t, c A * d B * dl A B) := by
    simp only [sum_mul_sum, mul_mul_mul_comm (c _) (u _ _)]
    --> ⊢ HasSum (fun C => ∑ x ∈ s, ∑ x_1 ∈ t, c x * d x_1 * (u x C * u x_1 C)) (∑ A ∈ s, ∑ B ∈ t, c A * d B * dl A B)
    exact hasSum_sum fun A _ => hasSum_sum fun B _ => (h A B).mul_left _
  rw [U_sum, U_sum, i.unique (k dl fun A B => by simpa only [mul_comm] using hs_dl B (dl A))]
  --> ⊢ HasSum (fun A => (fun A => ∑ B ∈ s, c B * U (dl B) A) A * (fun A => ∑ B ∈ t, d B * U (dl B) A) A) (∑ A ∈ s, ∑ B ∈ t, c A * d B * dl A B)
  exact k _ U_orth

omit [Cells] in
lemma deg_one {p} (h : p ≠ 0) : deg (cfg {p}) = 1 := by simp [deg, cfg, h.symm]
omit [Cells] in
lemma word_one {p d k} : word (cfg {p}) (d, k) = if k = 1 then (ht d p).toNat else 0 := by
  have this (i) : lam (cfg {p}) d i = if i = 0 then (ht d p).toNat else 0 := eq_of_forall_lt_iff fun t => by
    --> i t : ℕ  ⊢ t < lam (cfg {p}) d i ↔ t < if i = 0 then (ht d p).toNat else 0
    simp only [lt_lam, cnt, cfg, filter_insert, filter_singleton, ht_zero]; /-> ⊢ i < #(if ↑t < 0 then insert 0 (if ↑t < ht d p then {p} else ∅) else if ↑t < ht d p then {p} else ∅) ↔ … -/ grind
  simp only [word, this]; /-> ⊢ ((if k - 1 = 0 then (ht d p).toNat else 0) - if k = 0 then (ht d p).toNat else 0) = if k = 1 then (ht d p).toNat else 0 -/ grind

lemma U_one {d} : U f (one d) = f (one d) := by
  have l (g : Gap) : word (one d) g ≤ 1 := by
    have : ∀ d' d, ht d' (ev d) ≤ 1 := by decide
    rw [one, word_one]; /-> ⊢ (if g.2 = 1 then (ht g.1 (ev d)).toNat else 0) ≤ 1 -/ grind
  have e : U f (one d) = U (fun B => f (one d) * dl (one d) B) (one d) := U_eq fun B h => by
    --> B : Cfg;  h : Cls (one d) B  ⊢ f B = (fun B => f (one d) * dl (one d) B) ((fr (one d)).rew (word B))
    obtain rfl := cfg_ext h.1.1 (funext fun g => by have := h.2 g; have := h.1.2 g; have := l g; /-> g : Gap;  this✝¹ : word (one d) g = 1 ↔ word B g = 1;  this✝ : word (one d) g = 0 ↔ word B g = 0;  this : word (one d) g ≤ 1  ⊢ word (one d) g = word B g -/ omega)
    --> h : Cls (one d) (one d)
    --> ⊢ f (one d) = (fun B => f (one d) * dl (one d) B) ((fr (one d)).rew (word (one d)))
    simp [dl]
  rw [e, U_mul fun _ _ => rfl, dl_tens, U_tens, tens, if_pos rfl, prod_eq_one fun g h => ?_, mul_one]
  --> g : Gap;  h : g ∈ (fr (one d)).acts  ⊢ (up g.2)^[word (one d) g] (de (word (one d) g)) 0 = 1
  have := l g
  --> this : word (one d) g ≤ 1
  interval_cases word (one d) g <;> simp [de, up, MM, (mem_acts.1 h).1]

lemma ip_U [Cut] (h : Fs f) : ip (U f) (Hr (U f)) = ip f (Hc f) := U_Hc ▸ (U_iso h h.Hc).tsum_eq
lemma QF_U [Cut] (h : Fs f) : QF Hr (U f) = QF Hc f := by simp only [QF, ip_src, U_one, ip_U h]
end
end SD
end
section

/-! The hops of the other particles control the gradient in each gap. -/
namespace SD
open Finset Function Problem
noncomputable section

variable {A B : Cfg} {f F : Cfg → ℝ} {g : Gap} {w : Wd} {d : Dir} {k : ℕ} {x : Site}

set_option allowUnsafeReducibility true in
attribute [irreducible] rk cnt pt lam ball Fr.acts els hops mvs ms
lemma sum_acts {M} [AddCommMonoid M] (f : Gap → M) : ∑ g ∈ (fr A).acts, f g = ∑ d, ∑ k ∈ range ((fr A).m d), f (d, k + 1) := by
  rw [sum_finset_product _ univ (fun d => Ico 1 ((fr A).m d + 1)) fun g => by simp [mem_acts, Fr.act]; /-> g : Dir × ℕ  ⊢ g.2 ≤ (fr A).m g.1 → (¬g.2 = 0 ↔ 1 ≤ g.2) -/ omega]
  --> ⊢ ∑ c, ∑ a ∈ Ico 1 ((fr A).m c + 1), f (c, a) = ∑ d, ∑ k ∈ range ((fr A).m d), f (d, k + 1)
  simp [sum_Ico_eq_sum_range, add_comm]
lemma card_acts (A) : #(fr A).acts = 2 * deg A := by
  have := m_opp A 0
  --> this : (fr A).m 0 + (fr A).m (0 + 2) = deg A
  have := m_opp A 1
  --> this : (fr A).m 1 + (fr A).m (1 + 2) = deg A
  rw [card_eq_sum_ones, sum_acts]; simp [Fin.sum_univ_four] at *; /-> this✝ : (fr A).m 1 + (fr A).m 3 = deg A;  this : (fr A).m 0 + (fr A).m 2 = deg A  ⊢ (fr A).m 0 + (fr A).m 1 + (fr A).m 2 + (fr A).m 3 = 2 * deg A -/ omega

def bump (w : Wd) (G : Gap) : Wd := fun g => w g + if g = G then min G.2 1 else 0
def sh (A : Cfg) (g : Gap) : Cfg := (fr A).rew (bump (word A) g)
lemma adm_bump (h : k ≤ (fr A).m d) : (fr A).Adm (bump (word A) (d, k)) := fun g => by
  --> ⊢ (bump (word A) (d, k) g ≠ 0 → (fr A).act g) ∧ ((fr A).act g → (fr A).lo g → bump (word A) (d, k) g ≠ 0)
  have := adm_word A g
  --> this : (word A g ≠ 0 → (fr A).act g) ∧ ((fr A).act g → (fr A).lo g → word A g ≠ 0)
  unfold bump; /-> ⊢ ((word A g + if g = (d, k) then min (d, k).2 1 else 0) ≠ 0 → (fr A).act g) ∧ ((fr A).act g → (fr A).lo g → (word A g + if g = (d, k) then min (d, k).2 1 else 0) ≠ 0) -/ grind

lemma place_bump (h : k ≤ (fr A).m d) (hx : x ∈ A.s) : place A (bump (word A) (d, k)) x = x + if rk A d x < k then ev d else 0 := by
  have m := m_le A d
  --> m : (fr A).m d ≤ deg A
  have a (d' i) : tail (deg A) (bump (word A) (d, k)) d' i = tail (deg A) (word A) d' i + if d' = d ∧ i < k then 1 else 0 := by
    simp only [tail, bump, sum_add_distrib]
    --> ⊢ (∑ x ∈ Ico i (deg A), word A (d', x + 1) + ∑ x ∈ Ico i (deg A), if (d', x + 1) = (d, k) then min k 1 else 0) = ∑ x ∈ Ico i (deg A), word A (d', x + 1) + if d' = d ∧ i < k then 1 else 0
    cases k <;> simp [ite_and]; /-> h : n✝ + 1 ≤ (fr A).m d  ⊢ (if d' = d then if i ≤ n✝ then if n✝ < deg A then 1 else 0 else 0 else 0) = if d' = d then if i ≤ n✝ then 1 else 0 else 0 -/ grind
  nth_rw 2 [← place_word hx]
  --> ⊢ place A (bump (word A) (d, k)) x = place A (word A) x + if rk A d x < k then ev d else 0
  simp only [place, a, ofHt]
  fin_cases d <;> simp [ev] <;> split_ifs <;> simp <;> ring

lemma sh_step (h : k < (fr A).m d) : rk (sh A (d, k)) d (pt A d k) = k ∧ ⟨d, pt A d k, false, true⟩ ∈ hops (sh A (d, k)) ∧
    0 ≤ ht d (pt A d k) ∧ tg (sh A (d, k)) ⟨d, pt A d k, false, true⟩ = sh A (d, k + 1) := by
  have I := iso_place (adm_bump h.le)
  --> I : Iso A (place A (bump (word A) (d, k)))
  have r := rk_pt (d := d) (h.le.trans (m_le A d))
  --> r : rk A d (pt A d k) = k
  have z := lam_eq h.le
  --> z : ↑(lam A d k) = ht d (pt A d k)
  have m := @pt_mem A d k
  --> m : pt A d k ∈ A.s
  generalize pt A d k = p at *
  --> p : Site;  r : rk A d p = k;  z : ↑(lam A d k) = ht d p;  m : p ∈ A.s
  --> ⊢ rk (sh A (d, k)) d p = k ∧ { d := d, p := p, tog := false, sw := true } ∈ hops (sh A (d, k)) ∧ 0 ≤ ht d p ∧ tg (sh A (d, k)) { d := d, p := p, tog := false, sw := true } = sh A (d, k + 1)
  have pp : place A (bump (word A) (d, k)) p = p := by simp [place_bump h.le m, r]
  have p0 : p ≠ 0 := by rintro rfl; /-> r : rk A d 0 = k;  z : ↑(lam A d k) = ht d 0;  m : 0 ∈ A.s;  pp : place A (bump (word A) (d, k)) 0 = 0  ⊢ False -/ exact h.ne' r
  have o (x) (hx : x ∈ A.s) : place A (bump (word A) (d, k)) x ≠ p + ev d := by
    have := @rk_lt A d p x m hx
    --> this : rk A d x < rk A d p ↔ Lt d p x
    rw [place_bump h.le hx]; split_ifs with e
    --> e : rk A d x < k  ⊢ x + ev d ≠ p + ev d
    · simp; rintro rfl; /-> r : rk A d x = k;  z : ↑(lam A d k) = ht d x;  m : x ∈ A.s;  pp : place A (bump (word A) (d, k)) x = x;  p0 : x ≠ 0;  this : rk A d x < rk A d x ↔ Lt d x x  ⊢ False -/ omega
    --> e : ¬rk A d x < k  ⊢ x + 0 ≠ p + ev d
    · rw [add_zero]; rintro rfl; /-> hx : p + ev d ∈ A.s;  this : rk A d (p + ev d) < rk A d p ↔ Lt d p (p + ev d);  e : ¬rk A d (p + ev d) < k  ⊢ False -/ simp [Lt, r, e] at this
  have t0 := I.z ▸ o 0 A.z
  --> t0 : 0 ≠ p + ev d
  refine ⟨(pp ▸ I.rk m).trans (by rw [r]), mem_hops.2 ⟨⟨pp ▸ mem_map_of m, ?_⟩, p0⟩, by omega, (map_comp I.z).trans (map_congr fun x hx => ?_)⟩
  --> ⊢ if ….p = 0 then ….tog = true ∨ { d := d, p := p, tog := false, sw := true }.sw = true else { d := d, p := p, tog := false, sw := true }.t ∉ (sh A (d, k)).s ∧ { d := d, p := p, tog := false, sw := true }.tog = false ∧ { d := d, p := p, tog := false, sw := true }.sw = true
  · rw [if_neg p0]
    --> ⊢ { d := d, p := p, tog := false, sw := true }.t ∉ (sh A (d, k)).s ∧ { d := d, p := p, tog := false, sw := true }.tog = false ∧ { d := d, p := p, tog := false, sw := true }.sw = true
    refine ⟨fun e => ?_, rfl, rfl⟩
    --> e : { d := d, p := p, tog := false, sw := true }.t ∈ (sh A (d, k)).s  ⊢ False
    obtain ⟨x, a, b⟩ := mem_image.1 (map_s I.z ▸ e)
    --> x : Site;  a : x ∈ A.s
    --> b : place A (bump (word A) (d, k)) x = { d := d, p := p, tog := false, sw := true }.t
    exact o x a b
  --> x : Site;  hx : x ∈ A.s
  --> ⊢ swp ….p ….t { d := d, p := p, tog := false, sw := true }.sw (place A (bump (word A) (d, k)) x) - swp { d := d, p := p, tog := false, sw := true }.p { d := d, p := p, tog := false, sw := true }.t { d := d, p := p, tog := false, sw := true }.sw 0 = place A (bump (word A) (d, k + 1)) x
  have a := pp ▸ I.inj.eq_iff hx m
  --> a : place A (bump (word A) (d, k)) x = p ↔ x = p
  have b := @rk_inj A d x p hx m
  --> b : rk A d x = rk A d p → x = p
  simp only [swp, Mv.t, a, o x hx, t0, p0.symm, if_true, if_false, sub_zero]
  --> ⊢ (if x = p then p + ev d else place A (bump (word A) (d, k)) x) = place A (bump (word A) (d, k + 1)) x
  rw [place_bump h.le hx, place_bump h hx]
  --> ⊢ (if x = p then p + ev d else x + if rk A d x < k then ev d else 0) = x + if rk A d x < k.succ then ev d else 0
  by_cases e : x = p
  --> e : x = p
  · simp [e, r]
  --> e : ¬x = p
  · simp [e, Nat.lt_succ_iff_lt_or_eq, r ▸ mt b e, -Order.lt_add_one_iff]

lemma star_le [Cut] (h : Nice F) (s : Finset Cfg) :
    ∑ A ∈ s, ∑ d, ∑ k ∈ range ((fr A).m d), (F (sh A (d, k + 1)) - F (sh A (d, k))) ^ 2 ≤ ip F (Hr F) := by
  simp only [sum_sigma']
  --> ⊢ ∑ x ∈ s.sigma fun a => univ.sigma fun a_1 => range ((fr a).m a_1), (F (sh x.fst (x.snd.fst, x.snd.snd + 1)) - F (sh x.fst (x.snd.fst, x.snd.snd))) ^ 2 ≤ ip F (Hr F)
  set t := s.sigma fun A => univ.sigma fun d => range ((fr A).m d)
  --> ⊢ ∑ x ∈ t, (F (sh x.fst (x.snd.fst, x.snd.snd + 1)) - F (sh x.fst (x.snd.fst, x.snd.snd))) ^ 2 ≤ ip F (Hr F)
  have e (x) (h : x ∈ t) := mem_range.1 (mem_sigma.1 (mem_sigma.1 h).2).2
  --> e : ∀ x ∈ t, x.snd.snd < (fr x.fst).m x.snd.fst
  clear_value t
  have a (x h) := sh_step (e x h)
  refine le_trans ?_ (h.out_le (t.image fun x => sh x.1 (x.2.1, x.2.2)))
  --> ⊢ … ≤ ∑ A ∈ image (fun x => sh x.fst (x.snd.fst, x.snd.snd)) t, out F A
  simp only [out, sum_sigma']
  --> ⊢ … ≤ ∑ x ∈ (image … t).sigma fun a => {m ∈ hops a | 0 ≤ ht m.d m.p}, (F (tg x.fst x.snd) - F x.fst) ^ 2
  refine le_of_eq_of_le (.trans (sum_congr rfl fun x h => by rw [(a x h).2.2.2])
    (sum_image (g := fun x : (_ : Cfg) × (_ : Dir) × ℕ => (⟨sh x.1 (x.2.1, x.2.2), x.2.1, pt x.1 x.2.1 x.2.2, false, true⟩ : (_ : Cfg) × Mv)) ?_).symm)
    (sum_le_sum_of_subset_of_nonneg
    (image_subset_iff.2 fun x h => mem_sigma.2 ⟨mem_image_of_mem _ h, mem_filter.2 ⟨(a x h).2.1, (a x h).2.2.1⟩⟩)
    fun _ _ _ => sq_nonneg _)
  --> ⊢ Set.InjOn (fun x => ⟨sh x.fst (x.snd.fst, x.snd.snd), { d := x.snd.fst, p := pt x.fst x.snd.fst x.snd.snd, tog := false, sw := true }⟩) ↑t
  rintro ⟨A, d, k⟩ x ⟨B, d', k'⟩ y q
  --> A : Cfg;  d : Dir;  k : ℕ;  x : ⟨A, ⟨d, k⟩⟩ ∈ ↑t;  B : Cfg;  d' : Dir;  k' : ℕ
  --> y : ⟨B, ⟨d', k'⟩⟩ ∈ ↑t
  --> q : (fun x => ⟨sh x.fst (x.snd.fst, x.snd.snd), { d := x.snd.fst, p := pt x.fst x.snd.fst x.snd.snd, tog := false, sw := true }⟩) ⟨A, ⟨d, k⟩⟩ = (fun x => ⟨sh x.fst (x.snd.fst, x.snd.snd), { d := x.snd.fst, p := pt x.fst x.snd.fst x.snd.snd, tog := false, sw := true }⟩) ⟨B, ⟨d', k'⟩⟩
  --> ⊢ ⟨A, ⟨d, k⟩⟩ = ⟨B, ⟨d', k'⟩⟩
  obtain ⟨q, rfl, p⟩ := by simpa using q
  --> y : ⟨B, ⟨d, k'⟩⟩ ∈ ↑t
  --> q✝ : (fun x => ⟨sh x.fst (x.snd.fst, x.snd.snd), { d := x.snd.fst, p := pt x.fst x.snd.fst x.snd.snd, tog := false, sw := true }⟩) ⟨A, ⟨d, k⟩⟩ = (fun x => ⟨sh x.fst (x.snd.fst, x.snd.snd), { d := x.snd.fst, p := pt x.fst x.snd.fst x.snd.snd, tog := false, sw := true }⟩) ⟨B, ⟨d, k'⟩⟩
  --> q : sh A (d, k) = sh B (d, k');  p : pt A d k = pt B d k'  ⊢ ⟨A, ⟨d, k⟩⟩ = ⟨B, ⟨d, k'⟩⟩
  obtain rfl : k = k' := (a _ x).1.symm.trans (by rw [q, p, (a _ y).1])
  --> ⊢ ⟨A, ⟨d, k⟩⟩ = ⟨B, ⟨d, k⟩⟩
  have x := @adm_bump A d k (e _ x).le
  --> x : (fr A).Adm (bump (word A) (d, k))
  have y := @adm_bump B d k (e _ y).le
  --> y : (fr B).Adm (bump (word B) (d, k))
  rw [@cfg_ext A B (by rw [← fr_rew x, ← fr_rew y]; /-> ⊢ fr ((fr A).rew (bump (word A) (d, k))) = fr ((fr B).rew (bump (word B) (d, k))) -/ exact congrArg fr q)
    (funext fun g => by simpa [sh, word_rew x, word_rew y, bump] using congrArg (word · g) q)]

lemma deg_eq_one (h : deg A = 1) : ∃ p ≠ 0, A = cfg {p} := by
  obtain ⟨p, e⟩ := card_eq_one.1 ((card_erase_of_mem A.z).trans h)
  --> p : Site;  e : A.s.erase 0 = {p}
  exact ⟨p, ne_of_mem_erase (e ▸ mem_singleton_self p), e ▸ Cfg.ext (insert_erase A.z).symm⟩

def rob (d : Dir) (A : Cfg) : ℝ := if deg A = 1 ∧ word A (d, 1) = 1 then 1 else 0

lemma robin [Cut] (h : Nice F) (z : ∀ p ≠ 0, ht d p = 0 → F (cfg {p}) = 0) (s : Finset Cfg) :
    ∑ A ∈ s, (rob d A * F A) ^ 2 ≤ 5 * ip F (Hr F) := by
  have a (d p) (n : p ≠ 0) (e : 0 ≤ ht d p) : (F (cfg {p + ev d}) - F (cfg {p})) ^ 2 ≤ out F (cfg {p}) := by
    have t : p + ev d ≠ 0 := fun k => by have := congrArg (ht d) k; simp at this; /-> k : p + ev d = 0;  this : ht d p + 1 = 0  ⊢ False -/ omega
    refine le_of_eq_of_le ?_ (single_le_sum (a := ⟨d, p, false, true⟩) (fun _ _ => sq_nonneg _) (mem_filter.2 ⟨mem_hops.2 ?_, e⟩))
    --> ⊢ … = (F (tg (cfg {p}) { d := d, p := p, tog := false, sw := true }) - F (cfg {p})) ^ 2
    · simp [tg, tgt, cfg, swp, Mv.t, n.symm, t.symm]
    --> ⊢ Ok (cfg {p}) { d := d, p := p, tog := false, sw := true } ∧ { d := d, p := p, tog := false, sw := true }.p ≠ 0
    · simp [Ok, cfg, Mv.t, n, t]
  have b (A) : out F A ≤ ip F (Hr F) := by simpa using h.out_le {A}
  have c : F (cfg {ev d}) ^ 2 ≤ 4 * ip F (Hr F) := by
    have o : ∀ d, ht d (ev (d + 1)) = 0 ∧ ht (d + 1) (ev d) = 0 := by decide
    have x := (a _ _ (ev_ne _) (o d).1.ge).trans (b _)
    --> x : (F (cfg {ev (d + 1) + ev d}) - F (cfg {ev (d + 1)})) ^ 2 ≤ ip F (Hr F)
    have y := (a _ _ (ev_ne _) (o d).2.ge).trans (b _)
    --> y : (F (cfg {ev d + ev (d + 1)}) - F (cfg {ev d})) ^ 2 ≤ ip F (Hr F)
    rw [z _ (ev_ne _) (o d).1, add_comm] at x
    --> x : (F (cfg {ev d + ev (d + 1)}) - 0) ^ 2 ≤ ip F (Hr F)
    linarith [sq_nonneg (2 * F (cfg {ev d + ev (d + 1)}) - F (cfg {ev d}))]
  have i : Injective fun p => cfg {p} := fun p q e => by
    --> p q : Site;  e : (fun p => cfg {p}) p = (fun p => cfg {p}) q  ⊢ p = q
    have x := congrArg (p ∈ ·.s) e
    --> x : (p ∈ ((fun p => cfg {p}) p).s) = (p ∈ ((fun p => cfg {p}) q).s)
    have y := congrArg (q ∈ ·.s) e
    --> y : (q ∈ ((fun p => cfg {p}) p).s) = (q ∈ ((fun p => cfg {p}) q).s)
    simp [cfg] at x y; clear * - x y; /-> x : p = 0 ∨ p = q;  y : q = 0 ∨ q = p -/ grind
  rw [← sum_preimage _ s (i.comp (add_left_injective (ev d))).injOn _ fun A _ e => by
    --> A : Cfg;  x✝ : A ∈ s;  e : A ∉ Set.range ((fun p => cfg {p}) ∘ fun x => x + ev d)
    --> ⊢ (rob d A * F A) ^ 2 = 0
    rw [rob, if_neg fun k => e ((deg_eq_one k.1).elim fun p k => ⟨p - ev d, by simp [k]⟩)]; /-> ⊢ (0 * F A) ^ 2 = 0 -/ simp]
  --> ⊢ ∑ x ∈ s.preimage ((fun p => cfg {p}) ∘ fun x => x + ev d) ⋯, (rob d (((fun p => cfg {p}) ∘ fun x => x + ev d) x) * F (((fun p => cfg {p}) ∘ fun x => x + ev d) x)) ^ 2 ≤ 5 * ip F (Hr F)
  generalize s.preimage _ _ = t
  --> t : Finset Site  ⊢ ∑ x ∈ t, … ≤ 5 * ip F (Hr F)
  grw [sum_le_sum (g := fun p => out F (cfg {p}) + if p = 0 then F (cfg {ev d}) ^ 2 else 0), sum_add_distrib,
    ← sum_image i.injOn, h.out_le, sum_ite_eq']
  --> ⊢ (ip F (Hr F) + if 0 ∈ t then F (cfg {ev d}) ^ 2 else 0) ≤ 5 * ip F (Hr F)
  · split_ifs <;> linarith [sq_nonneg (F (cfg {ev d}))]
  --> ⊢ ∀ i ∈ t, (rob d (… i) * F (… i)) ^ 2 ≤ out F (cfg {i}) + if i = 0 then F (cfg {ev d}) ^ 2 else 0
  intro p _
  --> p : Site;  a✝ : p ∈ t
  --> ⊢ (rob d (… p) * F (… p)) ^ 2 ≤ out F (cfg {p}) + if p = 0 then F (cfg {ev d}) ^ 2 else 0
  have o : 0 ≤ out F (cfg {p}) := by unfold out; /-> ⊢ 0 ≤ ∑ m ∈ hops (cfg {p}) with 0 ≤ ht m.d m.p, (F (tg (cfg {p}) m) - F (cfg {p})) ^ 2 -/ positivity
  simp only [rob, comp, word_one, if_true, ht_add, ht_ev]
  --> ⊢ ((if deg (cfg {p + ev d}) = 1 ∧ (ht d p + 1).toNat = 1 then 1 else 0) * F (cfg {p + ev d})) ^ 2 ≤ …
  split_ifs with x y
  --> x : deg (cfg {p + ev d}) = 1 ∧ (ht d p + 1).toNat = 1;  y : p = 0
  --> ⊢ (1 * F (cfg {p + ev d})) ^ 2 ≤ out F (cfg {p}) + F (cfg {ev d}) ^ 2
  · simpa [y] using o
  --> x : deg (cfg {p + ev d}) = 1 ∧ (ht d p + 1).toNat = 1;  y : ¬p = 0
  --> ⊢ (1 * F (cfg {p + ev d})) ^ 2 ≤ out F (cfg {p}) + 0
  · simpa [z p y (by omega)] using a d p y (by omega)
  --> x : ¬(deg (cfg {p + ev d}) = 1 ∧ (ht d p + 1).toNat = 1);  h✝ : p = 0
  --> ⊢ (0 * F (cfg {p + ev d})) ^ 2 ≤ out F (cfg {p}) + F (cfg {ev d}) ^ 2
  all_goals simp; positivity

lemma Fs.ball (h : Fs f) : ∃ n R, ∀ A, f A ≠ 0 → A ∈ ball n R := by
  obtain ⟨s, h⟩ := h
  --> s : Finset Cfg;  h : ∀ A ∉ s, f A = 0
  obtain ⟨R, r⟩ := (s.eventually_all.2 fun A _ => ev_word A).exists
  --> R : ℕ;  r : ∀ i ∈ s, ∀ (g : Gap), word i g ≤ R
  exact ⟨s.sup deg, R, fun A e => have m := not_imp_comm.1 (h A) e; mem_ball.2 ⟨le_sup m, r A m⟩⟩

lemma Fr.Adm.add {F : Fr} (h : F.Adm w) (a : F.act g) (j) : F.Adm (update w g (w g + j)) := fun g' => by
  --> ⊢ (update w g (w g + j) g' ≠ 0 → F.act g') ∧ (F.act g' → F.lo g' → update w g (w g + j) g' ≠ 0)
  have := h g'; clear h; /-> this : (w g' ≠ 0 → F.act g') ∧ (F.act g' → F.lo g' → w g' ≠ 0) -/ grind

def OddF (f : Cfg → ℝ) : Prop := ∀ A : Cfg, f (A.flip 0) = -f A

variable [Cells]

lemma sq_le_of_U {E} {s : Finset Gap} {f : Gap → Cfg → ℝ} (h : ∀ g, Fs (f g)) (e : ∀ t, ∑ A ∈ t, ∑ g ∈ s, U (f g) A ^ 2 ≤ E) :
    ∃ x ≤ E, HasSum (fun A => ∑ g ∈ s, f g A ^ 2) x := by
  simp only [sq] at *
  --> e : ∀ (t : Finset Cfg), ∑ x ∈ t, ∑ x_1 ∈ s, U (f x_1) x * U (f x_1) x ≤ E
  --> ⊢ ∃ x ≤ E, HasSum (fun A => ∑ x ∈ s, f x A * f x A) x
  exact ⟨_, hasSum_le_of_sum_le (hasSum_sum fun g _ => U_iso (h g) (h g)) e, hasSum_sum fun g _ => (h g).ip _⟩

lemma rob_le [Cut] (h : Fs f) (o : OddF f) (e : d.val % 2 = 0) : ∃ x ≤ 5 * ip f (Hc f), HasSum (fun A => (rob d A * f A) ^ 2) x := by
  have a := @sq_le_of_U _ (5 * ip f (Hc f)) {0} (fun _ A => rob d A * f A) fun _ => h.mul'
  --> a : (∀ (t : Finset Cfg), ∑ A ∈ t, ∑ g ∈ {0}, U (fun A => rob d A * f A) A ^ 2 ≤ 5 * ip f (Hc f)) → ∃ x ≤ 5 * ip f (Hc f), HasSum (fun A => ∑ g ∈ {0}, (rob d A * f A) ^ 2) x
  simp only [sum_singleton] at a
  --> a : (∀ (t : Finset Cfg), ∑ x ∈ t, U (fun A => rob d A * f A) x ^ 2 ≤ 5 * ip f (Hc f)) → ∃ x ≤ 5 * ip f (Hc f), HasSum (fun A => (rob d A * f A) ^ 2) x
  refine a fun t => ?_
  --> t : Finset Cfg  ⊢ ∑ x ∈ t, U (fun A => rob d A * f A) x ^ 2 ≤ 5 * ip f (Hc f)
  have u (A) := @U_mul A f _ (rob d) fun B c => by simp only [rob, deg_of_fr c.1.1, c.2]
  --> u : ∀ (A : Cfg), U (fun B => rob d B * f B) A = rob d A * U f A
  simp only [← ip_U h, u]
  --> ⊢ ∑ x ∈ t, (rob d x * U f x) ^ 2 ≤ 5 * ip (U f) (Hr (U f))
  refine robin (nice_U h) (fun p n z => (U_eq fun B c => ?_).trans Ups_zero) t
  --> p : Site;  n : p ≠ 0;  z : ht d p = 0;  B : Cfg;  c : Cls (cfg {p}) B  ⊢ f B = 0
  obtain ⟨θ, s, rfl⟩ := c.1.ex
  --> θ : Site → Site;  s : SimOn (cfg {p}).s θ;  c : Cls (cfg {p}) ((cfg {p}).map θ)
  --> ⊢ f ((cfg {p}).map θ) = 0
  have k := o ((cfg {p}).map θ)
  --> k : f (Cfg.flip 0 ((cfg {p}).map θ)) = -f ((cfg {p}).map θ)
  rw [Cfg.flip, map_comp s.z, map_congr (θ' := θ) fun x hx => ?_] at k
  --> k : f ((cfg {p}).map θ) = -f ((cfg {p}).map θ)
  · linarith
  --> k : f ((cfg {p}).map fun x => fl 0 (θ x)) = -f ((cfg {p}).map θ);  x : Site;  hx : x ∈ (cfg {p}).s
  --> ⊢ fl 0 (θ x) = θ x
  have u := s.pos d hx
  --> u : 0 < ht d (θ x) ↔ 0 < ht d x
  have v := s.pos (d + 2) hx
  --> v : 0 < ht (d + 2) (θ x) ↔ 0 < ht (d + 2) x
  have : ht d x = 0 := by simp [cfg] at hx; /-> hx : x = 0 ∨ x = p -/ rcases hx with rfl | rfl <;> simp [z]
  have : ht d (θ x) = 0 := by simp at v; /-> v : ht d (θ x) < 0 ↔ ht d x < 0 -/ omega
  clear * - this e; fin_cases d <;> simp_all [fl, ht, ev, Prod.ext_iff]

def Dg (g : Gap) (φ : Wd → ℝ) (w : Wd) : ℝ := Up g φ w - φ w

lemma en_le [Cut] (h : Fs f) {c : ℕ → ℕ → ℝ} (c0 : ∀ m < 9, ∀ k < 9, 0 ≤ c m k)
    (hc : ∀ m < 9, ∀ p : ℕ → ℝ, ∑ k ∈ range m, c m (k + 1) * (p (k + 1) - p 0) ^ 2 ≤ ∑ k ∈ range m, (p (k + 1) - p k) ^ 2) :
    ∃ x ≤ ip f (Hc f), HasSum (fun A => if deg A < 9 then
      ∑ g ∈ (fr A).acts, c ((fr A).m g.1) g.2 * Dg g (fun w => f ((fr A).rew w)) (word A) ^ 2 else 0) x := by
  let a := fun (g : Gap) (F : Fr) => if F.n < 9 ∧ g ∈ F.acts then √(c (F.m g.1) g.2) else 0
  have b (A) (x : Gap → ℝ) : ∑ g ∈ univ ×ˢ range 9, (a g (fr A) * x g) ^ 2 =
      if deg A < 9 then ∑ g ∈ (fr A).acts, c ((fr A).m g.1) g.2 * x g ^ 2 else 0 := by
    have m := m_le A
    --> m : ∀ (d : Dir), (fr A).m d ≤ deg A
    split_ifs with e
    --> e : deg A < 9
    --> ⊢ ∑ g ∈ univ ×ˢ range 9, (a g (fr A) * x g) ^ 2 = ∑ g ∈ (fr A).acts, c ((fr A).m g.1) g.2 * x g ^ 2
    · refine (sum_subset_zero_on_sdiff (fun g k => ?_) (fun g k => by simp [a, (mem_sdiff.1 k).2]) fun g k => ?_).symm <;>
        have := (mem_acts.1 k).2 <;> have := m g.1
      --> g : Dir × ℕ;  k : g ∈ (fr A).acts;  this✝ : g.2 ≤ (fr A).m g.1;  this : (fr A).m g.1 ≤ deg A
      --> ⊢ g ∈ univ ×ˢ range 9
      · simp; /-> ⊢ g.2 < 9 -/ omega
      --> g : Dir × ℕ;  k : g ∈ (fr A).acts;  this✝ : g.2 ≤ (fr A).m g.1;  this : (fr A).m g.1 ≤ deg A
      --> ⊢ c ((fr A).m g.1) g.2 * x g ^ 2 = (a g (fr A) * x g) ^ 2
      · rw [mul_pow, show a g _ = _ from if_pos ⟨e, k⟩, Real.sq_sqrt (c0 _ (by omega) _ (by omega))]
    --> e : ¬deg A < 9  ⊢ ∑ g ∈ univ ×ˢ range 9, (a g (fr A) * x g) ^ 2 = 0
    · simp [a, show ¬ (fr A).n < 9 from e]
  simp only [← b]
  --> ⊢ ∃ x ≤ ip f (Hc f), HasSum (fun A => ∑ g ∈ univ ×ˢ range 9, (a g (fr A) * …) ^ 2) x
  have n {g A} (k : a g (fr A) ≠ 0) : (fr A).act g := mem_acts.1 (ite_ne_right_iff.1 k).1.2
  clear_value a
  rw [← ip_U h]
  --> ⊢ ∃ x ≤ ip (U f) (Hr (U f)), …
  refine sq_le_of_U (f := fun g A => a g (fr A) * Dg g (fun w => f ((fr A).rew w)) (word A))
    (fun g => ?_) fun t => (sum_le_sum fun A _ => ?_).trans (star_le (nice_U h) t)
  --> g : Gap  ⊢ Fs fun A => a g (fr A) * Dg g (fun w => f ((fr A).rew w)) (word A)
  · obtain ⟨N, R, r⟩ := h.ball
    --> N R : ℕ;  r : ∀ (A : Cfg), f A ≠ 0 → A ∈ ball N R
    refine ⟨ball N R, fun A e => mul_eq_zero.2 (or_iff_not_imp_left.2 fun k => ?_)⟩
    --> A : Cfg;  e : A ∉ ball N R;  k : ¬a g (fr A) = 0  ⊢ Dg g (fun w => f ((fr A).rew w)) (word A) = 0
    have k := (adm_word A).add (n k)
    --> k : ∀ (j : ℕ), (fr A).Adm (update (word A) g (word A g + j))
    have this (j) : f ((fr A).rew (update (word A) g (word A g + j))) = 0 := by_contra fun z => e (by
      --> j : ℕ;  z : ¬f ((fr A).rew (update (word A) g (word A g + j))) = 0  ⊢ A ∈ ball N R
      have := r _ z
      --> this : (fr A).rew (update (word A) g (word A g + j)) ∈ ball N R
      rw [mem_ball] at this ⊢
      --> this : deg ((fr A).rew (update (word A) g (word A g + j))) ≤ N ∧ ∀ (g_1 : Gap), word ((fr A).rew (update (word A) g (word A g + j))) g_1 ≤ R
      --> ⊢ deg A ≤ N ∧ ∀ (g : Gap), word A g ≤ R
      rw [word_rew (k j), deg_of_fr (fr_rew (k j))] at this
      --> this : deg A ≤ N ∧ ∀ (g_1 : Gap), update (word A) g (word A g + j) g_1 ≤ R
      exact ⟨this.1, fun g' => le_trans (by clear * -; grind) (this.2 g')⟩)
    simpa [Dg, Up, up, this] using this 0
  --> t : Finset Cfg;  A : Cfg;  x✝ : A ∈ t
  --> ⊢ ∑ g ∈ univ ×ˢ range 9, U (fun A => a g (fr A) * …) A ^ 2 ≤ ∑ d, ∑ k ∈ range ((fr A).m d), (U f (sh A (d, k + 1)) - U f (sh A (d, k))) ^ 2
  have u (g) : U (fun A => a g (fr A) * Dg g (fun w => f ((fr A).rew w)) (word A)) A = a g (fr A) * (U f (sh A g) - U f A) := by
    rw [U_mul fun B e => by rw [e.1.1], U_eq (φ := fun w => Up g (fun w => f ((fr A).rew w)) w + -1 * f ((fr A).rew w))
      fun B e => by rw [e.1.1, Dg]; /-> B : Cfg;  e : Cls A B  ⊢ Up g (fun w => f ((fr B).rew w)) (word B) - f ((fr B).rew (word B)) = Up g (fun w => f ((fr B).rew w)) (word B) + -1 * f ((fr B).rew (word B)) -/ ring]
    --> ⊢ a g (fr A) * Ups (ms A) (fun w => Up g (fun w => f ((fr A).rew w)) w + -1 * f ((fr A).rew w)) 0 = a g (fr A) * (U f (sh A g) - U f A)
    refine mul_eq_mul_left_iff.2 (or_iff_not_imp_right.2 fun k => ?_)
    --> k : ¬a g (fr A) = 0
    --> ⊢ Ups (ms A) (fun w => Up g (fun w => f ((fr A).rew w)) w + -1 * f ((fr A).rew w)) 0 = U f (sh A g) - U f A
    have k := adm_bump (n k).2
    --> k : (fr A).Adm (bump (word A) (g.1, g.2))
    rw [Ups_add, Ups_mul, ← Ups_cons', Ups_eq (s' := ms (sh A g)) fun g' e => ?_, U, U, sh, fr_rew k]; /-> ⊢ Ups (ms ((fr A).rew (bump (word A) g))) (fun w => f ((fr A).rew w)) 0 + -1 * Ups (ms A) (fun w => f ((fr A).rew w)) 0 = Ups (ms ((fr A).rew (bump (word A) g))) (fun w => f ((fr A).rew w)) 0 - Ups (ms A) (fun w => f ((fr A).rew w)) 0 -/ ring
    --> g' : Gap;  e : g'.2 ≠ 0  ⊢ Multiset.count g' (g ::ₘ ms A) = Multiset.count g' (ms (sh A g))
    simp only [Multiset.count_cons, count_ms, sh, word_rew k, bump]; clear * - e; /-> ⊢ (word A g' + if g' = g then 1 else 0) = word A g' + if g' = (g.1, g.2) then min g.2 1 else 0 -/ grind
  simp only [u, b, sum_acts]
  --> ⊢ (if deg A < 9 then ∑ x, ∑ x_1 ∈ range ((fr A).m x), c ((fr A).m x) (x_1 + 1) * (U f (sh A (x, x_1 + 1)) - U f A) ^ 2 else 0) ≤ …
  split_ifs with e
  --> e : deg A < 9
  --> ⊢ ∑ x, ∑ x_1 ∈ range ((fr A).m x), c ((fr A).m x) (x_1 + 1) * (U f (sh A (x, x_1 + 1)) - U f A) ^ 2 ≤ ∑ d, ∑ k ∈ range ((fr A).m d), (U f (sh A (d, k + 1)) - U f (sh A (d, k))) ^ 2
  · refine sum_le_sum fun d _ => le_of_eq_of_le ?_ (hc _ ((m_le A d).trans_lt e) fun k => U f (sh A (d, k)))
    --> d : Dir;  x✝ : d ∈ univ
    --> ⊢ ∑ x ∈ range ((fr A).m d), c ((fr A).m d) (x + 1) * (U f (sh A (d, x + 1)) - U f A) ^ 2 = ∑ k ∈ range ((fr A).m d), c ((fr A).m d) (k + 1) * (U f (sh A (d, k + 1)) - U f (sh A (d, 0))) ^ 2
    rw [sh, show bump (word A) (d, 0) = word A by ext; simp [bump], rew_word]
  --> e : ¬deg A < 9  ⊢ 0 ≤ ∑ d, ∑ k ∈ range ((fr A).m d), (U f (sh A (d, k + 1)) - U f (sh A (d, k))) ^ 2
  · positivity
end
end SD
end
section

/-! Sums over boxes of words, and tensor products of one-gap matrices. -/
namespace SD
open Finset Function
noncomputable section

variable {N : Wd} {S : Finset Gap} {g : Gap} {w : Wd} {X Y : Wd → ℝ} {V W D : Gap → ℕ → ℕ → ℝ}

open Classical in
def cube (N : Wd) (S : Finset Gap) : Finset Wd := (S.finsupp fun g => range (N g)).image (⇑)
lemma mem_cube : w ∈ cube N S ↔ ∀ g, if g ∈ S then w g < N g else w g = 0 := by
  simp only [cube, mem_image, mem_finsupp_iff, subset_iff, Finsupp.mem_support_iff, mem_range]
  --> ⊢ (∃ a, ((∀ ⦃x : Gap⦄, a x ≠ 0 → x ∈ S) ∧ ∀ i ∈ S, a i < N i) ∧ ⇑a = w) ↔ …
  exact ⟨by rintro ⟨w, a, rfl⟩; grind, fun h => ⟨.onFinset S w (by grind), by simp only [Finsupp.onFinset_apply]; grind, rfl⟩⟩
@[simp] lemma cube_empty : cube N ∅ = {0} := by ext; /-> ⊢ a✝ ∈ cube N ∅ ↔ a✝ ∈ {0} -/ simp [mem_cube, funext_iff]
attribute [irreducible] cube

lemma sum_cube (h : g ∉ S) (X : Wd → ℝ) : ∑ w ∈ cube N (insert g S), X w = ∑ w ∈ cube N S, ∑ l ∈ range (N g), X (update w g l) := by
  rw [← sum_product']
  --> ⊢ ∑ w ∈ cube N (insert g S), X w = ∑ x ∈ cube N S ×ˢ range (N g), X (update x.1 g x.2)
  refine sum_nbij' (fun w => (update w g 0, w g)) (fun x => update x.1 g x.2) ?_ ?_ (by simp) ?_ (by simp) <;>
    simp only [mem_product, mem_cube, mem_range] <;> intro x a
  --> x : Wd;  a : ∀ (g_1 : Gap), if g_1 ∈ insert g S then x g_1 < N g_1 else x g_1 = 0
  --> ⊢ (∀ (g_1 : Gap), if g_1 ∈ S then update x g 0 g_1 < N g_1 else update x g 0 g_1 = 0) ∧ x g < N g
  · exact ⟨fun g => by have := a g; clear a; grind, by simpa using a g⟩
  --> x : Wd × ℕ;  a : (∀ (g : Gap), if g ∈ S then x.1 g < N g else x.1 g = 0) ∧ x.2 < N g
  --> ⊢ ∀ (g_1 : Gap), if g_1 ∈ insert g S then update x.1 g x.2 g_1 < N g_1 else update x.1 g x.2 g_1 = 0
  · intro g; have := a.1 g; /-> h : g✝ ∉ S;  a : (∀ (g : Gap), if g ∈ S then x.1 g < N g else x.1 g = 0) ∧ x.2 < N g✝;  this : if g ∈ S then x.1 g < N g else x.1 g = 0  ⊢ if g ∈ insert g✝ S then update x.1 g✝ x.2 g < N g else update x.1 g✝ x.2 g = 0 -/ grind
  --> x : Wd × ℕ;  a : (∀ (g : Gap), if g ∈ S then x.1 g < N g else x.1 g = 0) ∧ x.2 < N g
  --> ⊢ (update (update x.1 g x.2) g 0, update x.1 g x.2 g) = x
  · have := a.1 g; rw [if_neg h] at this; /-> this : x.1 g = 0 -/ simp [← this]

def ap (n : ℕ) (K : ℕ → ℕ → ℝ) (u : ℕ → ℝ) (i : ℕ) : ℝ := ∑ l ∈ range n, K i l * u l
def nD (N : Wd) (S : Finset Gap) (D : Gap → ℕ → ℕ → ℝ) (X : Wd → ℝ) (g : Gap) : ℝ :=
  ∑ w ∈ cube N S, ap (N g) (D g) (fun l => X (update w g l)) (w g) ^ 2
def TT (N : Wd) (S : Finset Gap) (V : Gap → ℕ → ℕ → ℝ) (X : Wd → ℝ) (j : Wd) : ℝ :=
  ∑ w ∈ cube N S, (∏ g ∈ S, V g (j g) (w g)) * X w

lemma nD_insert (h : g ∉ S) : nD N (insert g S) D X g = ∑ w ∈ cube N S, ∑ i ∈ range (N g), ap (N g) (D g) (fun l => X (update w g l)) i ^ 2 := by
  simp [nD, sum_cube h]

lemma TT_step (h : g ∉ S) (a : ∀ X, ∑ j ∈ cube N S, TT N S V X j ^ 2 ≤ ∑ w ∈ cube N S, X w ^ 2) (μ : ℕ → ℝ) (p : ∀ i < N g, 0 ≤ μ i) :
    ∑ j ∈ cube N (insert g S), μ (j g) * TT N (insert g S) V X j ^ 2 ≤
      ∑ w ∈ cube N S, ∑ i ∈ range (N g), μ i * ap (N g) (V g) (fun l => X (update w g l)) i ^ 2 := by
  have e (j i) : TT N (insert g S) V X (update j g i) = TT N S V (fun w => ap (N g) (V g) (fun l => X (update w g l)) i) j := by
    simp only [TT, ap, sum_cube h, prod_insert h, mul_sum, update_self]
    --> ⊢ ∑ x ∈ cube N S, ∑ x_1 ∈ range (N g), (V g i x_1 * ∏ g_1 ∈ S, V g_1 (update j g i g_1) (update x g x_1 g_1)) * X (update x g x_1) = ∑ x ∈ cube N S, ∑ i_1 ∈ range (N g), (∏ g ∈ S, V g (j g) (x g)) * (V g i i_1 * X (update x g i_1))
    congr! 2 with w
    --> w : Wd;  a✝¹ : w ∈ cube N S;  a✝ : x✝ ∈ range (N g)
    --> ⊢ (V g i x✝ * ∏ g_1 ∈ S, V g_1 (update j g i g_1) (update w g x✝ g_1)) * X (update w g x✝) = (∏ g ∈ S, V g (j g) (w g)) * (V g i x✝ * X (update w g x✝))
    rw [prod_congr (g := fun g => V g (j g) (w g)) rfl fun _ e => by simp [ne_of_mem_of_not_mem e h]]; /-> ⊢ (V g i x✝ * ∏ g ∈ S, V g (j g) (w g)) * X (update w g x✝) = … -/ ring
  simp only [sum_cube h, e, update_self, sum_comm (s := cube N S), ← mul_sum]
  --> ⊢ ∑ x ∈ range (N g), μ x * ∑ i ∈ cube N S, TT N S V (fun w => ap (N g) (V g) (fun l => X (update w g l)) x) i ^ 2 ≤ ∑ x ∈ range (N g), μ x * ∑ i ∈ cube N S, ap (N g) (V g) (fun l => X (update i g l)) x ^ 2
  exact sum_le_sum fun i k => mul_le_mul_of_nonneg_left (a _) (p i (mem_range.1 k))

lemma TT_le (h : ∀ g ∈ S, ∀ u, ∑ i ∈ range (N g), ap (N g) (V g) u i ^ 2 ≤ ∑ i ∈ range (N g), u i ^ 2) (X) :
    ∑ j ∈ cube N S, TT N S V X j ^ 2 ≤ ∑ w ∈ cube N S, X w ^ 2 := by
  induction' S using Finset.induction with g S e ih generalizing X
  --> h : ∀ g ∈ ∅, ∀ (u : ℕ → ℝ), ∑ i ∈ range (N g), ap (N g) (V g) u i ^ 2 ≤ ∑ i ∈ range (N g), u i ^ 2
  --> ⊢ ∑ j ∈ cube N ∅, TT N ∅ V X j ^ 2 ≤ ∑ w ∈ cube N ∅, X w ^ 2
  · simp [TT]
  --> g : Gap;  e : g ∉ S
  --> ih : (∀ g ∈ S, ∀ (u : ℕ → ℝ), ∑ i ∈ range (N g), ap (N g) (V g) u i ^ 2 ≤ ∑ i ∈ range (N g), u i ^ 2) → ∀ (X : Wd → ℝ), ∑ j ∈ cube N S, TT N S V X j ^ 2 ≤ ∑ w ∈ cube N S, X w ^ 2
  --> h : ∀ g_1 ∈ insert g S, ∀ (u : ℕ → ℝ), ∑ i ∈ range (N g_1), ap (N g_1) (V g_1) u i ^ 2 ≤ ∑ i ∈ range (N g_1), u i ^ 2
  --> ⊢ ∑ j ∈ cube N (insert g S), TT N (insert g S) V X j ^ 2 ≤ ∑ w ∈ cube N (insert g S), X w ^ 2
  rw [forall_mem_insert] at h
  --> h : (∀ (u : ℕ → ℝ), ∑ i ∈ range (N g), ap (N g) (V g) u i ^ 2 ≤ ∑ i ∈ range (N g), u i ^ 2) ∧ ∀ x ∈ S, ∀ (u : ℕ → ℝ), ∑ i ∈ range (N x), ap (N x) (V x) u i ^ 2 ≤ ∑ i ∈ range (N x), u i ^ 2
  have := TT_step (X := X) e (ih h.2) 1 (by simp)
  --> this : ∑ j ∈ cube N (insert g S), 1 (j g) * TT N (insert g S) V X j ^ 2 ≤ ∑ w ∈ cube N S, ∑ i ∈ range (N g), 1 i * ap (N g) (V g) (fun l => X (update w g l)) i ^ 2
  simp only [Pi.one_apply, one_mul] at this
  --> this : ∑ x ∈ cube N (insert g S), TT N (insert g S) V X x ^ 2 ≤ ∑ x ∈ cube N S, ∑ x_1 ∈ range (N g), ap (N g) (V g) (fun l => X (update x g l)) x_1 ^ 2
  grw [this, h.1, sum_cube e]

lemma TT_mu (h : ∀ g ∈ S, ∀ u, ∑ i ∈ range (N g), ap (N g) (V g) u i ^ 2 ≤ ∑ i ∈ range (N g), u i ^ 2) (e : g ∈ S) {μ : ℕ → ℝ} {m}
    (p : ∀ i < N g, 0 ≤ μ i) (k : ∀ u, ∑ i ∈ range (N g), μ i * ap (N g) (V g) u i ^ 2 ≤
      ∑ i ∈ range (N g), ap (N g) (D g) u i ^ 2 + m * ∑ i ∈ range (N g), u i ^ 2) :
    ∑ j ∈ cube N S, μ (j g) * TT N S V X j ^ 2 ≤ nD N S D X g + m * ∑ w ∈ cube N S, X w ^ 2 := by
  have n := notMem_erase g S
  --> n : g ∉ S.erase g
  rw [← insert_erase e]
  --> ⊢ ∑ j ∈ cube N (insert g (S.erase g)), μ (j g) * TT N (insert g (S.erase g)) V X j ^ 2 ≤ nD N (insert g (S.erase g)) D X g + m * ∑ w ∈ cube N (insert g (S.erase g)), X w ^ 2
  grw [TT_step n (TT_le fun g a => h g (mem_of_mem_erase a)) μ p, k, nD_insert n, sum_cube n, mul_sum, sum_add_distrib]

lemma TT_pair (a : Gap → ℕ → ℝ) : ∑ j ∈ cube N S, (∏ g ∈ S, a g (j g)) * (TT N S W Y j * TT N S V X j) =
    ∑ v ∈ cube N S, Y v * TT N S (fun g l i => ∑ j ∈ range (N g), a g j * W g j l * V g j i) X v := by
  have p (a : Gap → ℕ → ℝ) : ∏ g ∈ S, ∑ j ∈ range (N g), a g j = ∑ j ∈ cube N S, ∏ g ∈ S, a g (j g) := by
    induction' S using Finset.induction with g S e ih
    --> ⊢ ∏ g ∈ ∅, ∑ j ∈ range (N g), a g j = ∑ j ∈ cube N ∅, ∏ g ∈ ∅, a g (j g)
    · simp
    --> g : Gap;  e : g ∉ S;  ih : ∏ g ∈ S, ∑ j ∈ range (N g), a g j = ∑ j ∈ cube N S, ∏ g ∈ S, a g (j g)
    --> ⊢ ∏ g ∈ insert g S, ∑ j ∈ range (N g), a g j = ∑ j ∈ cube N (insert g S), ∏ g ∈ insert g S, a g (j g)
    simp only [sum_cube e, prod_insert e, ih, mul_sum, sum_mul, update_self]
    --> ⊢ ∑ x ∈ cube N S, ∑ i ∈ range (N g), a g i * ∏ g ∈ S, a g (x g) = ∑ x ∈ cube N S, ∑ x_1 ∈ range (N g), a g x_1 * ∏ g_1 ∈ S, a g_1 (update x g x_1 g_1)
    congr! 5; /-> a✝² : x✝² ∈ cube N S;  x✝¹ : ℕ;  a✝¹ : x✝¹ ∈ range (N g);  a✝ : x✝ ∈ S  ⊢ x✝² x✝ = update x✝² g x✝¹ x✝ -/ grind
  simp only [TT, sum_mul_sum, p, prod_mul_distrib]
  --> ⊢ ∑ x ∈ cube N S, (∏ g ∈ S, a g (x g)) * ∑ i ∈ cube N S, ∑ j ∈ cube N S, (∏ g ∈ S, W g (x g) (i g)) * Y i * ((∏ g ∈ S, V g (x g) (j g)) * X j) = ∑ x ∈ cube N S, Y x * ∑ x_1 ∈ cube N S, (∑ x_2 ∈ cube N S, ((∏ x ∈ S, a x (x_2 x)) * ∏ x_3 ∈ S, W x_3 (x_2 x_3) (x x_3)) * ∏ x ∈ S, V x (x_2 x) (x_1 x)) * X x_1
  simp only [mul_sum, sum_mul]
  --> ⊢ ∑ x ∈ cube N S, ∑ x_1 ∈ cube N S, ∑ i ∈ cube N S, (∏ g ∈ S, a g (x g)) * ((∏ g ∈ S, W g (x g) (x_1 g)) * Y x_1 * ((∏ g ∈ S, V g (x g) (i g)) * X i)) = ∑ x ∈ cube N S, ∑ x_1 ∈ cube N S, ∑ i ∈ cube N S, Y x * ((((∏ x ∈ S, a x (i x)) * ∏ x_2 ∈ S, W x_2 (i x_2) (x x_2)) * ∏ x ∈ S, V x (i x) (x_1 x)) * X x_1)
  refine sum_comm.trans (sum_congr rfl fun _ _ => sum_comm.trans ?_)
  --> x✝ : x✝¹ ∈ cube N S
  --> ⊢ ∑ y ∈ cube N S, ∑ x ∈ cube N S, (∏ g ∈ S, a g (x g)) * ((∏ g ∈ S, W g (x g) (x✝¹ g)) * Y x✝¹ * ((∏ g ∈ S, V g (x g) (y g)) * X y)) = ∑ x ∈ cube N S, ∑ i ∈ cube N S, Y x✝¹ * ((((∏ x ∈ S, a x (i x)) * ∏ x ∈ S, W x (i x) (x✝¹ x)) * ∏ x_1 ∈ S, V x_1 (i x_1) (x x_1)) * X x)
  congr! 2; /-> x✝² : x✝³ ∈ cube N S;  a✝ : x✝ ∈ cube N S  ⊢ (∏ g ∈ S, a g (x✝ g)) * ((∏ g ∈ S, W g (x✝ g) (x✝³ g)) * Y x✝³ * ((∏ g ∈ S, V g (x✝ g) (x✝¹ g)) * X x✝¹)) = Y x✝³ * ((((∏ x ∈ S, a x (x✝ x)) * ∏ x ∈ S, W x (x✝ x) (x✝³ x)) * ∏ x ∈ S, V x (x✝ x) (x✝¹ x)) * X x✝¹) -/ ring

lemma TT_id (h : ∀ g ∈ S, ∀ l < N g, ∀ i < N g, V g l i = if l = i then 1 else 0) (e : w ∈ cube N S) : TT N S V X w = X w := by
  have a := mem_cube.1 e
  --> a : ∀ (g : Gap), if g ∈ S then w g < N g else w g = 0
  rw [TT, sum_eq_single_of_mem w e fun v b n => ?_, prod_eq_one fun g _ => by grind, one_mul]
  --> v : Wd;  b : v ∈ cube N S;  n : v ≠ w  ⊢ (∏ g ∈ S, V g (w g) (v g)) * X v = 0
  obtain ⟨g, n⟩ := ne_iff.1 n
  --> g : Gap;  n : v g ≠ w g
  have := mem_cube.1 b g
  --> this : if g ∈ S then v g < N g else v g = 0
  rw [prod_eq_zero (i := g) (by grind) (by grind), zero_mul]

lemma poincare {p : Gap → ℝ} {e : Wd} (lt : ∀ g, e g < N g) (h : ∀ g ∈ S, 0 ≤ p g ∧ p g ≤ 1.25 ∧ ∀ u : ℕ → ℝ,
    ∑ i ∈ range (N g), u i ^ 2 ≤ p g * u (e g) ^ 2 + 1e29 * ∑ i ∈ range (N g), ap (N g) (D g) u i ^ 2) (X : Wd → ℝ) :
    ∑ w ∈ cube N S, X w ^ 2 ≤ (∏ g ∈ S, p g) * X (S.piecewise e 0) ^ 2 + 1e29 * 1.25 ^ #S * ∑ g ∈ S, nD N S D X g := by
  induction' S using Finset.induction with g S n ih generalizing X
  --> h : ∀ g ∈ ∅, 0 ≤ p g ∧ p g ≤ 1.25 ∧ ∀ (u : ℕ → ℝ), ∑ i ∈ range (N g), u i ^ 2 ≤ p g * u (e g) ^ 2 + 1e29 * ∑ i ∈ range (N g), ap (N g) (D g) u i ^ 2
  --> ⊢ ∑ w ∈ cube N ∅, X w ^ 2 ≤ (∏ g ∈ ∅, p g) * X (∅.piecewise e 0) ^ 2 + 1e29 * 1.25 ^ #∅ * ∑ g ∈ ∅, nD N ∅ D X g
  · simp
  --> g : Gap;  n : g ∉ S
  --> ih : (∀ g ∈ S, 0 ≤ p g ∧ p g ≤ 1.25 ∧ ∀ (u : ℕ → ℝ), ∑ i ∈ range (N g), u i ^ 2 ≤ p g * u (e g) ^ 2 + 1e29 * ∑ i ∈ range (N g), ap (N g) (D g) u i ^ 2) → ∀ (X : Wd → ℝ), ∑ w ∈ cube N S, X w ^ 2 ≤ (∏ g ∈ S, p g) * X (S.piecewise e 0) ^ 2 + 1e29 * 1.25 ^ #S * ∑ g ∈ S, nD N S D X g
  --> h : ∀ g_1 ∈ insert g S, 0 ≤ p g_1 ∧ p g_1 ≤ 1.25 ∧ ∀ (u : ℕ → ℝ), ∑ i ∈ range (N g_1), u i ^ 2 ≤ p g_1 * u (e g_1) ^ 2 + 1e29 * ∑ i ∈ range (N g_1), ap (N g_1) (D g_1) u i ^ 2
  --> ⊢ ∑ w ∈ cube N (insert g S), X w ^ 2 ≤ (∏ g ∈ insert g S, p g) * X ((insert g S).piecewise e 0) ^ 2 + 1e29 * 1.25 ^ #(insert g S) * ∑ g_1 ∈ insert g S, nD N (insert g S) D X g_1
  rw [forall_mem_insert] at h
  --> h : (0 ≤ p g ∧ p g ≤ 1.25 ∧ ∀ (u : ℕ → ℝ), ∑ i ∈ range (N g), u i ^ 2 ≤ p g * u (e g) ^ 2 + 1e29 * ∑ i ∈ range (N g), ap (N g) (D g) u i ^ 2) ∧ ∀ x ∈ S, 0 ≤ p x ∧ p x ≤ 1.25 ∧ ∀ (u : ℕ → ℝ), ∑ i ∈ range (N x), u i ^ 2 ≤ p x * u (e x) ^ 2 + 1e29 * ∑ i ∈ range (N x), ap (N x) (D x) u i ^ 2
  obtain ⟨⟨a, b, c⟩, h⟩ := h
  --> h : ∀ x ∈ S, 0 ≤ p x ∧ p x ≤ 1.25 ∧ ∀ (u : ℕ → ℝ), ∑ i ∈ range (N x), u i ^ 2 ≤ p x * u (e x) ^ 2 + 1e29 * ∑ i ∈ range (N x), ap (N x) (D x) u i ^ 2
  --> a : 0 ≤ p g;  b : p g ≤ 1.25
  --> c : ∀ (u : ℕ → ℝ), ∑ i ∈ range (N g), u i ^ 2 ≤ p g * u (e g) ^ 2 + 1e29 * ∑ i ∈ range (N g), ap (N g) (D g) u i ^ 2
  have k : ∑ g' ∈ S, nD N S D (fun w => X (update w g (e g))) g' ≤ ∑ g' ∈ S, nD N (insert g S) D X g' := by
    refine sum_le_sum fun g' m => ?_
    --> g' : Gap;  m : g' ∈ S  ⊢ nD N S D (fun w => X (update w g (e g))) g' ≤ nD N (insert g S) D X g'
    have m := ne_of_mem_of_not_mem m n
    --> m : g' ≠ g
    rw [nD, nD, sum_cube n]
    --> ⊢ ∑ w ∈ cube N S, ap (N g') (D g') (fun l => X (update (update w g' l) g (e g))) (w g') ^ 2 ≤ ∑ w ∈ cube N S, ∑ l ∈ range (N g), ap (N g') (D g') (fun l_1 => X (update (update w g l) g' l_1)) (update w g l g') ^ 2
    exact sum_le_sum fun w _ => le_of_eq_of_le (by simp [m, update_comm m]) (single_le_sum (fun _ _ => sq_nonneg _) (mem_range.2 (lt g)))
  grw [sum_cube n, c, sum_add_distrib, ← mul_sum, ← mul_sum, ← nD_insert n, ih h, k]
  --> ⊢ p g * ((∏ g ∈ S, p g) * X (update (S.piecewise e 0) g (e g)) ^ 2 + 1e29 * 1.25 ^ #S * ∑ g' ∈ S, nD N (insert g S) D X g') + 1e29 * nD N (insert g S) D X g ≤ …
  rw [prod_insert n, sum_insert n, card_insert_of_notMem n, piecewise_insert, pow_succ _ #S]
  --> ⊢ … ≤ (p g * ∏ x ∈ S, p x) * X (update (S.piecewise e 0) g (e g)) ^ 2 + 1e29 * (1.25 ^ #S * 1.25) * (nD N (insert g S) D X g + ∑ x ∈ S, nD N (insert g S) D X x)
  have x : 0 ≤ (1.25 : ℝ) ^ #S * ∑ g' ∈ S, nD N (insert g S) D X g' := by unfold nD; /-> ⊢ 0 ≤ 1.25 ^ #S * ∑ g' ∈ S, ∑ w ∈ cube N (insert g S), ap (N g') (D g') (fun l => X (update w g' l)) (w g') ^ 2 -/ positivity
  have y : 0 ≤ nD N (insert g S) D X g := by unfold nD; /-> ⊢ 0 ≤ ∑ w ∈ cube N (insert g S), ap (N g) (D g) (fun l => X (update w g l)) (w g) ^ 2 -/ positivity
  have z : (1 : ℝ) ≤ 1.25 ^ #S := one_le_pow₀ (by norm_num)
  linarith [mul_le_mul_of_nonneg_left b x, mul_le_mul_of_nonneg_left z y]
end
end SD
end
section

/-! A sum of tensor products of heat kernels dominates the inverse of the generator. -/
namespace SD
open Finset Function
noncomputable section

def Psd (n : ℕ) (m : ℕ → ℕ → ℝ) : Prop := … (left out)
lemma gram_sq (n) (x : ℕ → ℝ) (a : ℕ → ℕ → ℝ) : ∑ i ∈ range n, ∑ j ∈ range n, x i * (∑ l ∈ range n, a i l * a j l) * x j =
    ∑ l ∈ range n, (∑ i ∈ range n, a i l * x i) ^ 2 := by
  simp only [sq, mul_sum, sum_mul]
  --> ⊢ ∑ x_1 ∈ range n, ∑ x_2 ∈ range n, ∑ i ∈ range n, x x_1 * (a x_1 i * a x_2 i) * x x_2 = ∑ x_1 ∈ range n, ∑ x_2 ∈ range n, ∑ i ∈ range n, a i x_1 * x i * (a x_2 x_1 * x x_2)
  rw [sum_comm_cycle]; congr! 3; /-> a✝² : x✝² ∈ range n;  a✝¹ : x✝¹ ∈ range n;  a✝ : x✝ ∈ range n  ⊢ x x✝¹ * (a x✝¹ x✝² * a x✝ x✝²) * x x✝ = a x✝ x✝² * x x✝ * (a x✝¹ x✝² * x x✝¹) -/ ring
lemma diag_sq (n) (x a : ℕ → ℝ) : ∑ i ∈ range n, ∑ j ∈ range n, x i * (if i = j then a i else 0) * x j = ∑ i ∈ range n, a i * x i ^ 2 :=
  sum_congr rfl fun i h => by simp [h]; /-> ⊢ x i * a i * x i = a i * x i ^ 2 -/ ring
lemma smul_sq (n c) (x : ℕ → ℝ) (a : ℕ → ℕ → ℝ) : ∑ i ∈ range n, ∑ j ∈ range n, x i * (c * a i j) * x j =
    c * ∑ i ∈ range n, ∑ j ∈ range n, x i * a i j * x j := by
  simp only [mul_sum]; congr! 2; /-> a✝¹ : x✝¹ ∈ range n;  a✝ : x✝ ∈ range n  ⊢ x x✝¹ * (c * a x✝¹ x✝) * x x✝ = c * (x x✝¹ * a x✝¹ x✝ * x x✝) -/ ring
lemma ap_ap (n K L u i) : ap n K (ap n L u) i = ap n (fun i l => ∑ j ∈ range n, K i j * L j l) u i := by
  simp only [ap, mul_sum, sum_mul, mul_assoc]; /-> ⊢ ∑ l ∈ range n, ∑ i_1 ∈ range n, K i l * (L l i_1 * u i_1) = ∑ x ∈ range n, ∑ x_1 ∈ range n, K i x_1 * (L x_1 x * u x) -/ exact sum_comm

class Cert extends Cells where
  blocks : ℕ → ℕ
  tail : ∀ k j, h k (3 * (blocks k + j) + 2) = 1e14 * 2 ^ j ∧ h k (3 * (blocks k + j) + 3) = 1
  W : ℕ → ℕ → ℕ → ℝ
  (mu c tm : ℕ → ℕ → ℝ)
  NT : ℕ → ℕ
  (tau time : ℕ → ℝ)

def kind (F : Fr) (g : Gap) : ℕ := 4 * g.2 + (if F.n = 1 ∧ g.1.val % 2 = 0 then 2 else 0) + if F.lo g then 1 else 0
abbrev KOk (y : ℕ) : Prop := y < 36 ∧ 4 ≤ y ∧ (y < 8 ∨ y % 4 < 2)

variable {A B : Cfg} {f y : Cfg → ℝ} {g : Gap} {w : Wd} {X Y : Wd → ℝ} {k : ℕ} {u : ℕ → ℝ} {F : Fr} {S : Finset Gap}

lemma kind_spec (F g) : kind F g / 4 = g.2 ∧ (kind F g / 2 % 2 = 1 ↔ F.n = 1 ∧ g.1.val % 2 = 0) ∧ (kind F g % 2 = 1 ↔ F.lo g) := by
  unfold kind Fr.lo; split_ifs <;> omega
lemma kind_ok (n : deg A < 9) (h : g ∈ (fr A).acts) : KOk (kind (fr A) g) ∧ g.2 ≤ (fr A).m g.1 ∧ (fr A).m g.1 < 9 ∧ g.2 < 9 := by
  have := kind_spec (fr A) g
  --> this : kind (fr A) g / 4 = g.2 ∧ (kind (fr A) g / 2 % 2 = 1 ↔ (fr A).n = 1 ∧ ↑g.1 % 2 = 0) ∧ (kind (fr A) g % 2 = 1 ↔ (fr A).lo g)
  have := m_le A g.1
  --> this : (fr A).m g.1 ≤ deg A
  have : (fr A).n = deg A := rfl
  have : _ ∧ _ := mem_acts.1 h
  --> this : g.2 ≠ 0 ∧ g.2 ≤ (fr A).m g.1
  unfold KOk; /-> ⊢ (kind (fr A) g < 36 ∧ 4 ≤ kind (fr A) g ∧ (kind (fr A) g < 8 ∨ kind (fr A) g % 4 < 2)) ∧ … -/ omega

variable [T : Cert]

def bx (k : ℕ) : ℕ := 3 * T.blocks k + 5
def DD (y i l : ℕ) : ℝ := if i + 1 = bx (y / 4) then if y / 2 % 2 = 1 ∧ l = 1 then 0.01 else 0 else
  if i = 0 ∧ y % 2 = 1 then if l = 0 then 1 else 0 else (if i ≤ l ∧ l < i + 4 then MM (y / 4) i (l - i) else 0) - if l = i then 1 else 0
def gram (y i j : ℕ) : ℝ := ∑ l ∈ range (bx (y / 4)), T.W y i l * T.W y j l
def DW (y j i : ℕ) : ℝ := ∑ l ∈ range (bx (y / 4)), DD y i l * T.W y j l

structure CertOk : Prop where
  p1 : ∀ y, KOk y → Psd (bx (y / 4)) fun i j => gram y i j - if i = j then 1 else 0
  p2 : ∀ y, KOk y → Psd (bx (y / 4)) fun i j => ∑ l ∈ range (bx (y / 4)), DW y i l * DW y j l + 1e-44 * gram y i j - if i = j then T.mu y i else 0
  p3 : ∀ y, KOk y → Psd (bx (y / 4)) fun i j => 1e29 * ∑ l ∈ range (bx (y / 4)), DD y l i * DD y l j -
    if i = j then 1 - if i = 3 * T.blocks (y / 4) + 2 then if y / 2 % 2 = 1 then 0 else 1.25 else 0 else 0
  mu : ∀ y, KOk y → ∀ i < bx (y / 4), (if y / 2 % 2 = 1 then 1e-29 else 5e-45) ≤ T.mu y i
  c : ∀ m < 9, ∀ k < 9, 0.005 ≤ T.c m k ∧ T.c m k ≤ 1
  star : ∀ m < 9, Psd m fun i j => ∑ k ∈ range m, (de k i - de k (i + 1)) * (de k j - de k (j + 1)) - if i = j then T.c m (i + 1) else 0
  quad : ∀ n x, (if n = 1 then 5e-32 else 2.5e-47) ≤ x → 1.0021 ≤ x * ∑ t ∈ range (T.NT n), T.tau t * Real.exp (-(T.time t * x))
  tm : ∀ n, ∀ t < T.NT n, 0 ≤ T.tau t ∧ ∀ y, KOk y → ∀ m < 9, y / 4 ≤ m → T.tm (36 * m + y) t ≤ T.c m (y / 4) * T.time t

macro "psd_simp " h:ident : tactic => `(tactic|
  simp only [gram, mul_sub, sub_mul, mul_add, add_mul, sum_add_distrib, sum_sub_distrib, smul_sq, gram_sq, diag_sq, one_mul] at $h:ident)

lemma CertOk.inv (h : CertOk) (y) : ∃ V : ℕ → ℕ → ℝ, KOk y → let n := bx (y / 4)
    (∀ l < n, ∀ i < n, ∑ j ∈ range n, T.W y j l * V j i = if l = i then 1 else 0) ∧
    (∀ u, ∑ i ∈ range n, ap n V u i ^ 2 ≤ ∑ i ∈ range n, u i ^ 2) ∧
    ∀ u, ∑ i ∈ range n, T.mu y i * ap n V u i ^ 2 ≤ ∑ i ∈ range n, ap n (DD y) u i ^ 2 + 1e-44 * ∑ i ∈ range n, u i ^ 2 := by
  by_cases k : KOk y
  swap; /-> k : ¬KOk y -/ exact ⟨0, (k · |>.elim)⟩
  --> k : KOk y
  have a := h.p1 y k
  --> a : Psd (bx (y / 4)) fun i j => gram y i j - if i = j then 1 else 0
  have b := h.p2 y k
  --> b : Psd (bx (y / 4)) fun i j => ∑ l ∈ range (bx (y / 4)), DW y i l * DW y j l + 1e-44 * gram y i j - if i = j then Cert.mu y i else 0
  unfold Psd at a b; psd_simp a; psd_simp b
  --> a : ∀ (x : ℕ → ℝ), 0 ≤ ∑ l ∈ range (bx (y / 4)), (∑ i ∈ range (bx (y / 4)), Cert.W y i l * x i) ^ 2 - ∑ x_1 ∈ range (bx (y / 4)), x x_1 ^ 2
  --> b : ∀ (x : ℕ → ℝ), 0 ≤ ∑ l ∈ range (bx (y / 4)), (∑ i ∈ range (bx (y / 4)), DW y i l * x i) ^ 2 + 1e-44 * ∑ l ∈ range (bx (y / 4)), (∑ i ∈ range (bx (y / 4)), Cert.W y i l * x i) ^ 2 - ∑ i ∈ range (bx (y / 4)), Cert.mu y i * x i ^ 2
  unfold DW at b
  --> b : ∀ (x : ℕ → ℝ), 0 ≤ ∑ l ∈ range (bx (y / 4)), (∑ i ∈ range (bx (y / 4)), (∑ l_1 ∈ range (bx (y / 4)), DD y l l_1 * Cert.W y i l_1) * x i) ^ 2 + … - …
  generalize bx (y / 4) = n at *
  --> n : ℕ
  --> a : ∀ (x : ℕ → ℝ), 0 ≤ ∑ l ∈ range n, (∑ i ∈ range n, Cert.W y i l * x i) ^ 2 - ∑ x_1 ∈ range n, x x_1 ^ 2
  --> b : ∀ (x : ℕ → ℝ), 0 ≤ ∑ l ∈ range n, (∑ i ∈ range n, (∑ l_1 ∈ range n, DD y l l_1 * Cert.W y i l_1) * x i) ^ 2 + 1e-44 * ∑ l ∈ range n, (∑ i ∈ range n, Cert.W y i l * x i) ^ 2 - ∑ i ∈ range n, Cert.mu y i * x i ^ 2
  --> ⊢ ∃ V, KOk y → let n := n; …
  let e (v : Fin n → ℝ) := extend Fin.val v 0
  obtain ⟨V, v⟩ := IsUnit.exists_right_inv ((Matrix.mulVec_injective_iff_isUnit (A := .of fun l j : Fin n => T.W y j l)).1
    ((injective_iff_map_eq_zero (Matrix.mulVecLin _)).2 fun v z => by
      --> v : Fin n → ℝ;  z : (Matrix.of fun l j => Cert.W y ↑j ↑l).mulVecLin v = 0  ⊢ v = 0
      have := a (e v)
      --> this : 0 ≤ ∑ l ∈ range n, (∑ i ∈ range n, Cert.W y i l * e v i) ^ 2 - ∑ x ∈ range n, e v x ^ 2
      simp [funext_iff, Matrix.mulVec, dotProduct] at z
      --> z : ∀ (x : Fin n), ∑ i, Cert.W y ↑i ↑x * v i = 0
      simp [sum_range, e, Fin.val_injective.extend_apply, z] at this
      --> this : ∑ x, v x ^ 2 ≤ 0
      simpa [sum_eq_zero_iff_of_nonneg, sq_nonneg, funext_iff] using this.antisymm (by positivity)))
  --> V : Matrix (Fin n) (Fin n) ℝ;  v : (Matrix.of fun l j => Cert.W y ↑j ↑l) * V = 1
  obtain ⟨V, v⟩ : ∃ V : ℕ → ℕ → ℝ, ∀ l < n, ∀ i < n, ∑ j ∈ range n, T.W y j l * V j i = if l = i then 1 else 0 :=
    ⟨fun j i => e (fun j => e (V j) i) j, fun l x i y => by
      --> k : KOk y✝
      --> a : ∀ (x : ℕ → ℝ), 0 ≤ ∑ l ∈ range n, (∑ i ∈ range n, Cert.W y✝ i l * x i) ^ 2 - ∑ x_1 ∈ range n, x x_1 ^ 2
      --> b : ∀ (x : ℕ → ℝ), 0 ≤ ∑ l ∈ range n, (∑ i ∈ range n, (∑ l_1 ∈ range n, DD y✝ l l_1 * Cert.W y✝ i l_1) * x i) ^ 2 + 1e-44 * ∑ l ∈ range n, (∑ i ∈ range n, Cert.W y✝ i l * x i) ^ 2 - ∑ i ∈ range n, Cert.mu y✝ i * x i ^ 2
      --> v : (Matrix.of fun l j => Cert.W y✝ ↑j ↑l) * V = 1;  l : ℕ;  x : l < n;  i : ℕ;  y : i < n
      --> ⊢ ∑ j ∈ range n, Cert.W y✝ j l * (fun j i => e (fun j => e (V j) i) j) j i = if l = i then 1 else 0
      lift l to Fin n using x; lift i to Fin n using y
      --> y : ℕ;  k : KOk y
      --> a : ∀ (x : ℕ → ℝ), 0 ≤ ∑ l ∈ range n, (∑ i ∈ range n, Cert.W y i l * x i) ^ 2 - ∑ x_1 ∈ range n, x x_1 ^ 2
      --> b : ∀ (x : ℕ → ℝ), 0 ≤ ∑ l ∈ range n, (∑ i ∈ range n, (∑ l_1 ∈ range n, DD y l l_1 * Cert.W y i l_1) * x i) ^ 2 + 1e-44 * ∑ l ∈ range n, (∑ i ∈ range n, Cert.W y i l * x i) ^ 2 - ∑ i ∈ range n, Cert.mu y i * x i ^ 2
      --> v : (Matrix.of fun l j => Cert.W y ↑j ↑l) * V = 1;  l i : Fin n
      --> ⊢ ∑ j ∈ range n, Cert.W y j ↑l * (fun j i => e (fun j => e (V j) i) j) j ↑i = if ↑l = ↑i then 1 else 0
      simpa [sum_range, e, Fin.val_injective.extend_apply, Matrix.mul_apply, Matrix.one_apply, Fin.val_inj] using congrFun₂ v l i⟩
  have c (u l) (h : l ∈ range n) : ∑ j ∈ range n, T.W y j l * ap n V u j = u l :=
    (ap_ap n (fun l j => T.W y j l) V u l).trans (by rw [ap, sum_congr rfl fun i k => by rw [v l (by grind) i (by grind)]]; /-> u : ℕ → ℝ;  l : ℕ;  h : l ∈ range n  ⊢ ∑ i ∈ range n, (if l = i then 1 else 0) * u i = u l -/ simp [h])
  refine ⟨V, fun _ => ⟨v, fun u => ?_, fun u => ?_⟩⟩
  --> u : ℕ → ℝ  ⊢ ∑ i ∈ range n, ap n V u i ^ 2 ≤ ∑ i ∈ range n, u i ^ 2
  · simpa +contextual only [c, sub_nonneg] using a (ap n V u)
  --> u : ℕ → ℝ
  · have := ap_ap n (DD y) (fun l j => T.W y j l)
    --> this : ∀ (u : ℕ → ℝ) (i : ℕ), ap n (DD y) (ap n (fun l j => Cert.W y j l) u) i = ap n (fun i l => ∑ j ∈ range n, DD y i j * Cert.W y l j) u i
    unfold ap at this
    --> this : ∀ (u : ℕ → ℝ) (i : ℕ), ∑ l ∈ range n, DD y i l * ∑ l_1 ∈ range n, (fun l j => Cert.W y j l) l l_1 * u l_1 = ∑ l ∈ range n, … i l * u l
    have b := b (ap n V u)
    --> b : 0 ≤ ∑ l ∈ range n, (∑ i ∈ range n, … * ap n V u i) ^ 2 + 1e-44 * ∑ l ∈ range n, (∑ i ∈ range n, Cert.W y i l * ap n V u i) ^ 2 - ∑ i ∈ range n, Cert.mu y i * ap n V u i ^ 2
    simp +contextual only [← this, c, sub_nonneg] at b
    --> b : … ≤ ∑ x ∈ range n, (∑ x_1 ∈ range n, DD y x x_1 * u x_1) ^ 2 + 1e-44 * ∑ x ∈ range n, u x ^ 2
    exact b

lemma ap_DD {y i} (h : i < bx (y / 4)) : ap (bx (y / 4)) (DD y) u i =
    if i + 1 = bx (y / 4) then if y / 2 % 2 = 1 then 0.01 * u 1 else 0 else if i = 0 ∧ y % 2 = 1 then u 0 else up (y / 4) u i - u i := by
  unfold ap DD; split_ifs with a b
  --> a : i + 1 = bx (y / 4);  b : y / 2 % 2 = 1
  --> ⊢ ∑ x ∈ range (bx (y / 4)), (if y / 2 % 2 = 1 ∧ x = 1 then 1e-2 else 0) * u x = 1e-2 * u 1
  iterate 2 simp [b, bx]
  --> a : ¬i + 1 = bx (y / 4);  h✝ : i = 0 ∧ y % 2 = 1
  --> ⊢ ∑ x ∈ range (bx (y / 4)), (if x = 0 then 1 else 0) * u x = u 0
  · simp [bx]
  --> a : ¬i + 1 = bx (y / 4);  h✝ : ¬(i = 0 ∧ y % 2 = 1)
  --> ⊢ ∑ x ∈ range (bx (y / 4)), ((if i ≤ x ∧ x < i + 4 then MM (y / 4) i (x - i) else 0) - if x = i then 1 else 0) * u x = up (y / 4) u i - u i
  simp only [sub_mul, sum_sub_distrib, ite_mul, zero_mul, one_mul, sum_ite_eq', mem_range, h, if_true, sub_left_inj, up]
  --> ⊢ (∑ x ∈ range (bx (y / 4)), if i ≤ x ∧ x < i + 4 then MM (y / 4) i (x - i) * u x else 0) = ∑ j ∈ range 4, MM (y / 4) i j * u (i + j)
  refine (sum_bij_ne_zero (fun j _ _ => i + j) (fun j _ e => by_contra fun k => e ?_) (by simp) (fun l _ e => ⟨l - i, by grind⟩)
    (by simp +contextual)).symm
  --> j : ℕ;  x✝ : j ∈ range 4;  e : MM (y / 4) i j * u (i + j) ≠ 0;  k : i + j ∉ range (bx (y / 4))
  --> ⊢ MM (y / 4) i j * u (i + j) = 0
  simp only [mem_range, bx] at *
  --> h : i < 3 * Cert.blocks (y / 4) + 5;  a : ¬i + 1 = 3 * Cert.blocks (y / 4) + 5;  x✝ : j < 4
  --> k : ¬i + j < 3 * Cert.blocks (y / 4) + 5
  rw [MM, prod_eq_zero (i := 3 * T.blocks (y / 4) + 3 - i) (by grind) (by rw [(zc _ (by omega)).1, neg_zero])]
  --> ⊢ (if y / 4 = 0 then if j = 0 then 1 else 0 else if j = 0 then zz (y / 4) i else cc (y / 4) i * cc (y / 4) (i + j) * 0) * u (i + j) = 0
  simp [show j ≠ 0 by omega]

def cor (k j : ℕ) : ℕ := 3 * (T.blocks k + j) + 2
lemma tail_step {δ j} (k0 : k ≠ 0) (h : ∀ i, |up k u (cor k j + i) - u (cor k j + i)| ≤ δ) :
    |u (cor k j)| ≤ 0.71 * |u (cor k (j + 1))| + 4e14 * 2 ^ j * δ := by
  obtain ⟨s, s1, e⟩ : ∃ s : ℝ, 1 ≤ s ∧ 1e14 * 2 ^ j = s ^ 2 :=
    ⟨_, Real.one_le_sqrt.2 (by linarith [one_le_pow₀ (n := j) (one_le_two (α := ℝ))]), (Real.sq_sqrt (by positivity)).symm⟩
  have r := Real.sq_sqrt zero_le_two
  --> r : √2 ^ 2 = 2
  have a : T.h k (cor k j) = s ^ 2 ∧ T.h k (cor k j + 1) = 1 := e ▸ T.tail k j
  have b : T.h k (cor k j + 3) = _ ∧ T.h k (cor k j + 4) = 1 := T.tail k (j + 1)
  --> b : Cells.h k (cor k j + 3) = 1e14 * 2 ^ (j + 1) ∧ Cells.h k (cor k j + 4) = 1
  rw [show 1e14 * 2 ^ (j + 1) = (√2 * s) ^ 2 by rw [mul_pow, r, ← e]; ring] at b
  --> b : Cells.h k (cor k j + 3) = (√2 * s) ^ 2 ∧ Cells.h k (cor k j + 4) = 1
  have c := T.eq k (cor k j + 2) (by unfold cor; /-> ⊢ 3 * (Cert.blocks k + j) + 2 + 2 = 0 ∨ (3 * (Cert.blocks k + j) + 2 + 2) % 3 = 1 -/ omega)
  --> c : Cells.h k (cor k j + 2) = 1
  rw [show cor k (j + 1) = cor k j + 3 from rfl]
  --> ⊢ |u (cor k j)| ≤ 0.71 * |u (cor k j + 3)| + 4e14 * 2 ^ j * δ
  generalize cor k j = l at *
  --> l : ℕ;  h : ∀ (i : ℕ), |up k u (l + i) - u (l + i)| ≤ δ
  --> a : Cells.h k l = s ^ 2 ∧ Cells.h k (l + 1) = 1
  --> b : Cells.h k (l + 3) = (√2 * s) ^ 2 ∧ Cells.h k (l + 4) = 1;  c : Cells.h k (l + 2) = 1
  --> ⊢ |u l| ≤ 0.71 * |u (l + 3)| + 4e14 * 2 ^ j * δ
  let d := fun i => up k u (l + i) - u (l + i)
  have : u l = (√2)⁻¹ * u (l + 3) - (s ^ 2 + 1) / 2 * d 0 - s * d 1 - s * d 2 - (√2)⁻¹ * (((√2 * s) ^ 2 - 1) / 2 * d 3) := by
    simp [d, up, MM, k0, sum_range_succ, prod_range_succ, zz, cc, add_assoc, a, b, c, zero_le_one.trans s1]
    field_simp; ring
  have m (x i) (p : |x| ≤ s ^ 2) : |x * d i| ≤ s ^ 2 * δ := by grw [abs_mul, p, h i]
  have q : |(√2)⁻¹| ≤ 0.71 := abs_le_of_sq_le_sq (by norm_num) (by norm_num)
  grw [this, abs_sub, abs_sub, abs_sub, abs_sub, abs_mul _⁻¹, abs_mul _⁻¹, q, m, m, m, m, ← e]
  --> ⊢ 0.71 * |u (l + 3)| + 1e14 * 2 ^ j * δ + 1e14 * 2 ^ j * δ + 1e14 * 2 ^ j * δ + 0.71 * (1e14 * 2 ^ j * δ) ≤ …
  · nlinarith [(abs_nonneg _).trans (h 0), pow_pos (zero_lt_two' ℝ) j]
  --> ⊢ |((√2 * s) ^ 2 - 1) / 2| ≤ s ^ 2
  all_goals simp only [abs_le, mul_pow, r]; clear * - s1; constructor <;> nlinarith

def corner (S : Finset Gap) (j : Wd) : Wd := S.piecewise (fun g => cor g.2 (j g)) 0
lemma corner_le {δ R} (n : 4 ≤ #S) (z : ∀ w g, R < w g → X w = 0) (δ0 : 0 ≤ δ)
    (h : ∀ g ∈ S, g.2 ≠ 0 ∧ ∀ w : Wd, (∀ g, w g ≠ 0 ↔ g ∈ S) → |Dg g X w| ≤ δ) (j) :
    |X (corner S j)| ≤ 4e15 * 1.2 ^ (∑ g ∈ S, j g) * δ := by
  induction' e : #S * R + 1 - ∑ g ∈ S, j g with k ih generalizing j
  --> e : #S * R + 1 - ∑ g ∈ S, j g = 0
  · obtain ⟨g, a, b⟩ := exists_lt_of_sum_lt (s := S) (f := fun _ => R) (g := j) (by simp; /-> ⊢ #S * R < ∑ i ∈ S, j i -/ omega)
    --> g : Gap;  a : g ∈ S;  b : R < j g
    rw [z _ g (by simp [corner, a, cor]; omega), abs_zero]; /-> ⊢ 0 ≤ (4e15 * 1.2 ^ ∑ g ∈ S, j g) * δ -/ positivity
  --> k : ℕ
  --> ih : ∀ (j : Wd), #S * R + 1 - ∑ g ∈ S, j g = k → |X (corner S j)| ≤ (4e15 * 1.2 ^ ∑ g ∈ S, j g) * δ
  --> e : #S * R + 1 - ∑ g ∈ S, j g = k + 1
  obtain ⟨g, a, b⟩ := S.exists_min_image j (card_pos.1 (by omega))
  --> g : Gap;  a : g ∈ S;  b : ∀ x' ∈ S, j g ≤ j x'
  have b := card_nsmul_le_sum _ _ _ b
  --> b : #S • j g ≤ S.sum j
  have p : (2 : ℝ) ^ j g ≤ 1.2 ^ ∑ g ∈ S, j g := by
    grw [← b, ← n, smul_eq_mul, pow_mul]
    --> ⊢ 2 ^ j g ≤ (1.2 ^ 4) ^ j g
    · gcongr; /-> ⊢ 2 ≤ 1.2 ^ 4 -/ norm_num
    --> ⊢ 1 ≤ 1.2
    all_goals norm_num
  have i := ih (fun g' => j g' + if g' = g then 1 else 0) (by simp [sum_add_distrib, a]; /-> ⊢ #S * R - ∑ x ∈ S, j x = k -/ omega)
  --> i : |X (corner S fun g' => j g' + if g' = g then 1 else 0)| ≤ (4e15 * 1.2 ^ ∑ g_1 ∈ S, (j g_1 + if g_1 = g then 1 else 0)) * δ
  rw [sum_add_distrib, sum_ite_eq', if_pos a, pow_succ, show corner S _ = update (corner S j) g (cor g.2 (j g + 1)) by
    ext; unfold corner piecewise; clear * - a; grind] at i
  --> i : |X (update (corner S j) g (cor g.2 (j g + 1)))| ≤ 4e15 * ((1.2 ^ ∑ x ∈ S, j x) * 1.2) * δ
  have t := tail_step (u := fun l => X (update (corner S j) g l)) (δ := δ) (j := j g) (h g a).1 fun i => by
    --> i : ℕ
    --> ⊢ |up g.2 (fun l => X (update (corner S j) g l)) (cor g.2 (j g) + i) - X (update (corner S j) g (cor g.2 (j g) + i))| ≤ δ
    simpa [Dg, Up] using (h g a).2 (update (corner S j) g (cor g.2 (j g) + i)) fun g' => by
      --> g' : Gap  ⊢ update (corner S j) g (cor g.2 (j g) + i) g' ≠ 0 ↔ g' ∈ S
      by_cases e : g' = g <;> simp [corner, piecewise, cor, e, a]
  --> t : |X (update (corner S j) g (cor g.2 (j g)))| ≤ 0.71 * |X (update (corner S j) g (cor g.2 (j g + 1)))| + 4e14 * 2 ^ j g * δ
  grw [update_eq_self_iff.2 (by simp [corner, a]), p] at t
  --> t : |X (corner S j)| ≤ 0.71 * |X (update (corner S j) g (cor g.2 (j g + 1)))| + (4e14 * 1.2 ^ ∑ g ∈ S, j g) * δ
  linarith [show 0 ≤ 1.2 ^ (∑ g ∈ S, j g) * δ by positivity]

def BX : Wd := fun g => bx g.2
lemma box_le (h : CertOk) (n0 : deg A ≠ 0) (n : deg A < 9) {e R} (z : ∀ w g, R < w g → X w = 0)
    (a : ∀ g ∈ (fr A).acts, ∀ w, (fr A).Adm w → Dg g X w ^ 2 ≤ e)
    (b : ∑ g ∈ (fr A).acts, nD BX (fr A).acts (fun g => DD (kind (fr A) g)) X g ≤ e) :
    ∑ w ∈ cube BX (fr A).acts, X w ^ 2 ≤ 1e34 * e := by
  have e0 : 0 ≤ e := b.trans' (by unfold nD; /-> ⊢ 0 ≤ ∑ g ∈ (fr A).acts, ∑ w ∈ cube BX (fr A).acts, ap (BX g) ((fun g => DD (kind (fr A) g)) g) (fun l => X (update w g l)) (w g) ^ 2 -/ positivity)
  have c := card_acts A
  --> c : #(fr A).acts = 2 * deg A
  have p : (1.25 : ℝ) ^ #(fr A).acts ≤ 1.25 ^ 16 := pow_le_pow_right₀ (by norm_num) (by omega)
  grw [poincare (e := fun g => cor g.2 0) (p := fun g => if kind (fr A) g / 2 % 2 = 1 then 0 else 1.25)
    (D := fun g => DD (kind (fr A) g)) (by simp [cor, BX, bx]) fun g k => ⟨by positivity, by split_ifs <;> norm_num, fun u => by
      --> g : Gap;  k : g ∈ (fr A).acts;  u : ℕ → ℝ
      --> ⊢ ∑ i ∈ range (BX g), u i ^ 2 ≤ (if kind (fr A) g / 2 % 2 = 1 then 0 else 1.25) * u (cor g.2 0) ^ 2 + 1e29 * ∑ i ∈ range (BX g), ap (BX g) (DD (kind (fr A) g)) u i ^ 2
      have := h.p3 _ (kind_ok n k).1 u
      psd_simp this
      --> this : 0 ≤ 1e29 * ∑ l ∈ range (bx (kind (fr A) g / 4)), (∑ i ∈ range (bx (kind (fr A) g / 4)), DD (kind (fr A) g) l i * u i) ^ 2 - (∑ x ∈ range (bx (kind (fr A) g / 4)), u x ^ 2 - ∑ x ∈ range (bx (kind (fr A) g / 4)), (if x = … then … else 0) * u x ^ 2)
      simp only [kind_spec, ite_mul, zero_mul, sum_ite_eq', mem_range, bx, BX, ap, cor] at this ⊢
      --> this : 0 ≤ 1e29 * ∑ x ∈ range (3 * Cert.blocks g.2 + 5), (∑ x_1 ∈ range (3 * Cert.blocks g.2 + 5), DD (kind (fr A) g) x x_1 * u x_1) ^ 2 - (∑ x ∈ range (3 * Cert.blocks g.2 + 5), u x ^ 2 - if 3 * Cert.blocks g.2 + 2 < 3 * Cert.blocks g.2 + 5 then if (fr A).n = 1 ∧ ↑g.1 % 2 = 0 then 0 else 1.25 * u (3 * Cert.blocks g.2 + 2) ^ 2 else 0)
      --> ⊢ ∑ i ∈ range (3 * Cert.blocks g.2 + 5), u i ^ 2 ≤ (if (fr A).n = 1 ∧ ↑g.1 % 2 = 0 then 0 else 1.25 * u (3 * (Cert.blocks g.2 + 0) + 2) ^ 2) + 1e29 * ∑ i ∈ range (3 * Cert.blocks g.2 + 5), (∑ l ∈ range (3 * Cert.blocks g.2 + 5), DD (kind (fr A) g) i l * u l) ^ 2
      rw [if_pos (by omega)] at this
      --> this : 0 ≤ 1e29 * ∑ x ∈ range (3 * Cert.blocks g.2 + 5), (∑ x_1 ∈ range (3 * Cert.blocks g.2 + 5), DD (kind (fr A) g) x x_1 * u x_1) ^ 2 - (∑ x ∈ range (3 * Cert.blocks g.2 + 5), u x ^ 2 - if (fr A).n = 1 ∧ ↑g.1 % 2 = 0 then 0 else 1.25 * u (3 * Cert.blocks g.2 + 2) ^ 2)
      rw [add_zero]; linarith⟩, b, p]
  --> ⊢ (∏ g ∈ (fr A).acts, if kind (fr A) g / 2 % 2 = 1 then 0 else 1.25) * X ((fr A).acts.piecewise (fun g => cor g.2 0) 0) ^ 2 + 1e29 * 1.25 ^ 16 * e ≤ 1e34 * e
  by_cases o : deg A = 1
  --> o : deg A = 1
  · have m := m_opp A 0
    --> m : (fr A).m 0 + (fr A).m (0 + 2) = deg A
    obtain ⟨d, x, y⟩ : ∃ d : Dir, d.val % 2 = 0 ∧ 1 ≤ (fr A).m d := if k : 1 ≤ (fr A).m 0 then ⟨0, rfl, k⟩ else ⟨0 + 2, rfl, by omega⟩
    rw [prod_eq_zero ((@mem_acts A (d, 1)).2 ⟨one_ne_zero, y⟩)]
    --> ⊢ 0 * X ((fr A).acts.piecewise (fun g => cor g.2 0) 0) ^ 2 + 1e29 * 1.25 ^ 16 * e ≤ 1e34 * e
    exacts [by linarith, if_pos ((kind_spec (fr A) (d, 1)).2.1.2 ⟨o, x⟩)]
  --> o : ¬deg A = 1
  have k := corner_le (S := (fr A).acts) (by omega) z (Real.sqrt_nonneg e) (fun g k => ⟨(mem_acts.1 k).1, fun w q =>
    Real.abs_le_sqrt (a g k w fun g => by rw [q, mem_acts]; tauto)⟩) 0
  --> k : |X (corner (fr A).acts 0)| ≤ (4e15 * 1.2 ^ ∑ g ∈ (fr A).acts, 0 g) * √e
  have k := pow_le_pow_left₀ (abs_nonneg _) k 2
  --> k : |X (corner (fr A).acts 0)| ^ 2 ≤ ((4e15 * 1.2 ^ ∑ g ∈ (fr A).acts, 0 g) * √e) ^ 2
  simp [mul_pow, e0, corner] at k
  --> k : X ((fr A).acts.piecewise (fun g => cor g.2 0) 0) ^ 2 ≤ 4e15 ^ 2 * e
  grw [k, prod_le_prod (g := fun _ => (1.25 : ℝ)) (fun _ _ => by positivity) fun _ _ => by split_ifs <;> norm_num, prod_const, p]
  --> ⊢ 1.25 ^ 16 * (4e15 ^ 2 * e) + 1e29 * 1.25 ^ 16 * e ≤ 1e34 * e
  linarith

def EK (y t l i : ℕ) : ℝ := ∑ j ∈ range (bx (y % 36 / 4)), Real.exp (-(T.tm y t * T.mu (y % 36) j)) * T.W (y % 36) j l * T.W (y % 36) j i
def typ (F : Fr) (g : Gap) : ℕ := 36 * F.m g.1 + kind F g

lemma box_green (h : CertOk) (n0 : deg A ≠ 0) (n : deg A < 9) (X Y : Wd → ℝ) : let S := (fr A).acts
    2 * ∑ w ∈ cube BX S, Y w * X w ≤ ∑ t ∈ range (T.NT (deg A)), T.tau t * ∑ w ∈ cube BX S, Y w * TT BX S (fun g => EK (typ (fr A) g) t) Y w +
      (∑ g ∈ S, T.c ((fr A).m g.1) g.2 * (nD BX S (fun g => DD (kind (fr A) g)) X g + 1e-44 * ∑ w ∈ cube BX S, X w ^ 2)) / 1.0021 := by
  intro S
  --> S : Finset Gap
  --> ⊢ 2 * ∑ w ∈ cube BX S, Y w * X w ≤ ∑ t ∈ range (Cert.NT (deg A)), Cert.tau t * ∑ w ∈ cube BX S, Y w * TT BX S (fun g => EK (typ (fr A) g) t) Y w + (∑ g ∈ S, Cert.c ((fr A).m g.1) g.2 * (nD BX S (fun g => DD (kind (fr A) g)) X g + 1e-44 * ∑ w ∈ cube BX S, X w ^ 2)) / 1.0021
  choose V v using fun g => h.inv (kind (fr A) g)
  --> V : Gap → ℕ → ℕ → ℝ
  --> v : ∀ (g : Gap), KOk (kind (fr A) g) → have n := bx (kind (fr A) g / 4); (∀ l < n, ∀ i < n, ∑ j ∈ range n, Cert.W (kind (fr A) g) j l * V g j i = if l = i then 1 else 0) ∧ (∀ (u : ℕ → ℝ), ∑ i ∈ range n, ap n (V g) u i ^ 2 ≤ ∑ i ∈ range n, u i ^ 2) ∧ ∀ (u : ℕ → ℝ), ∑ i ∈ range n, Cert.mu (kind (fr A) g) i * ap n (V g) u i ^ 2 ≤ ∑ i ∈ range n, ap n (DD (kind (fr A) g)) u i ^ 2 + 1e-44 * ∑ i ∈ range n, u i ^ 2
  have k (g) (a : g ∈ S) := kind_ok n a
  --> k : ∀ g ∈ S, KOk (kind (fr A) g) ∧ g.2 ≤ (fr A).m g.1 ∧ (fr A).m g.1 < 9 ∧ g.2 < 9
  replace v (g a) := v g (k g a).1
  --> v : ∀ g ∈ S, have n := bx (kind (fr A) g / 4); (∀ l < n, ∀ i < n, ∑ j ∈ range n, Cert.W (kind (fr A) g) j l * V g j i = if l = i then 1 else 0) ∧ (∀ (u : ℕ → ℝ), ∑ i ∈ range n, ap n (V g) u i ^ 2 ≤ ∑ i ∈ range n, u i ^ 2) ∧ ∀ (u : ℕ → ℝ), ∑ i ∈ range n, Cert.mu (kind (fr A) g) i * ap n (V g) u i ^ 2 ≤ ∑ i ∈ range n, ap n (DD (kind (fr A) g)) u i ^ 2 + 1e-44 * ∑ i ∈ range n, u i ^ 2
  have c (g a) := (h.c _ (k g a).2.2.1 _ (k g a).2.2.2).1
  --> c : ∀ g ∈ S, 5e-3 ≤ Cert.c ((fr A).m g.1) g.2
  have m (g a) := h.mu _ (k g a).1
  --> m : ∀ g ∈ S, ∀ i < bx (kind (fr A) g / 4), (if kind (fr A) g / 2 % 2 = 1 then 1e-29 else 5e-45) ≤ Cert.mu (kind (fr A) g) i
  simp only [(kind_spec _ _).1] at v m
  --> v : ∀ g ∈ S, (∀ l < bx g.2, ∀ i < bx g.2, ∑ x ∈ range (bx g.2), Cert.W (kind (fr A) g) x l * V g x i = if l = i then 1 else 0) ∧ (∀ (u : ℕ → ℝ), ∑ x ∈ range (bx g.2), ap (bx g.2) (V g) u x ^ 2 ≤ ∑ x ∈ range (bx g.2), u x ^ 2) ∧ ∀ (u : ℕ → ℝ), ∑ x ∈ range (bx g.2), Cert.mu (kind (fr A) g) x * ap (bx g.2) (V g) u x ^ 2 ≤ ∑ x ∈ range (bx g.2), ap (bx g.2) (DD (kind (fr A) g)) u x ^ 2 + 1e-44 * ∑ x ∈ range (bx g.2), u x ^ 2
  --> m : ∀ g ∈ S, ∀ i < bx g.2, (if kind (fr A) g / 2 % 2 = 1 then 1e-29 else 5e-45) ≤ Cert.mu (kind (fr A) g) i
  have m0 (g a i b) := (m g a i b).trans' (c := 0) (by positivity)
  --> m0 : ∀ g ∈ S, ∀ i < bx g.2, 0 ≤ Cert.mu (kind (fr A) g) i
  have a := @TT_pair BX S X Y V (fun g => T.W (kind (fr A) g)) 1
  --> a : ∑ j ∈ cube BX S, (∏ g ∈ S, 1 g (j g)) * (TT BX S (fun g => Cert.W (kind (fr A) g)) Y j * TT BX S V X j) = ∑ v ∈ cube BX S, Y v * TT BX S (fun g l i => ∑ j ∈ range (BX g), 1 g j * Cert.W (kind (fr A) g) j l * V g j i) X v
  simp only [Pi.one_apply, prod_const_one, one_mul] at a
  --> a : ∑ x ∈ cube BX S, TT BX S (fun g => Cert.W (kind (fr A) g)) Y x * TT BX S V X x = ∑ x ∈ cube BX S, Y x * TT BX S (fun g l i => ∑ x ∈ range (BX g), Cert.W (kind (fr A) g) x l * V g x i) X x
  replace a := a.trans (sum_congr rfl fun w e => congrArg _ (TT_id (N := BX) (fun g a => (v g a).1) e))
  --> a : ∑ x ∈ cube BX S, TT BX S (fun g => Cert.W (kind (fr A) g)) Y x * TT BX S V X x = ∑ w ∈ cube BX S, Y w * X w
  have b (t) := (@TT_pair BX S Y Y (fun g => T.W (kind (fr A) g)) (fun g => T.W (kind (fr A) g))
    fun g j => Real.exp (-(T.tm (typ (fr A) g) t * T.mu (kind (fr A) g) j))).trans
      (c := ∑ w ∈ cube BX S, Y w * TT BX S (fun g => EK (typ (fr A) g) t) Y w) (by
        --> t : ℕ
        --> ⊢ ∑ v ∈ cube BX S, Y v * TT BX S (fun g l i => ∑ j ∈ range (BX g), Real.exp (-(Cert.tm (typ (fr A) g) t * Cert.mu (kind (fr A) g) j)) * Cert.W (kind (fr A) g) j l * Cert.W (kind (fr A) g) j i) Y v = …
        unfold TT; congr! 5 with _ _ _ _ g a; /-> x✝¹ : Wd;  a✝¹ : x✝¹ ∈ cube BX S;  x✝ : Wd;  a✝ : x✝ ∈ cube BX S;  g : Gap;  a : g ∈ S  ⊢ … g (x✝¹ g) (x✝ g) = (fun g => EK (typ (fr A) g) t) g (x✝¹ g) (x✝ g) -/ simp [EK, typ, Nat.mod_eq_of_lt (k g a).1.1, kind_spec, BX])
  --> b : ∀ (t : ℕ), ∑ j ∈ cube BX S, (∏ g ∈ S, Real.exp (-(Cert.tm (typ (fr A) g) t * Cert.mu (kind (fr A) g) (j g)))) * (TT BX S (fun g => Cert.W (kind (fr A) g)) Y j * TT BX S (fun g => Cert.W (kind (fr A) g)) Y j) = ∑ w ∈ cube BX S, Y w * TT BX S (fun g => EK (typ (fr A) g) t) Y w
  grw [← sum_le_sum fun g a => mul_le_mul_of_nonneg_left (TT_mu (N := BX) (D := fun g => DD (kind (fr A) g))
    (fun g a => (v g a).2.1) a (m0 g a) (v g a).2.2) ((c g a).trans' (by norm_num))]
  --> ⊢ 2 * ∑ w ∈ cube BX S, Y w * X w ≤ … + (∑ i ∈ S, Cert.c ((fr A).m i.1) i.2 * ∑ j ∈ cube BX S, Cert.mu (kind (fr A) i) (j i) * TT BX S V X j ^ 2) / 1.0021
  simp only [← a, ← b, mul_sum, sum_comm (t := cube BX S)]
  rw [sum_div, ← sum_add_distrib]
  refine sum_le_sum fun j e => ?_
  --> j : Wd;  e : j ∈ cube BX S
  --> ⊢ 2 * (TT BX S (fun g => Cert.W (kind (fr A) g)) Y j * TT BX S V X j) ≤ ∑ x ∈ range (Cert.NT (deg A)), Cert.tau x * ((∏ g ∈ S, Real.exp (-(Cert.tm (typ (fr A) g) x * Cert.mu (kind (fr A) g) (j g)))) * (TT BX S (fun g => Cert.W (kind (fr A) g)) Y j * TT BX S (fun g => Cert.W (kind (fr A) g)) Y j)) + (∑ x ∈ S, Cert.c ((fr A).m x.1) x.2 * (Cert.mu (kind (fr A) x) (j x) * TT BX S V X j ^ 2)) / 1.0021
  have e (g) (a : g ∈ S) : j g < BX g := by simpa [a] using mem_cube.1 e g
  simp only [← mul_assoc, ← sum_mul, ← Real.exp_sum]
  --> ⊢ 2 * … * TT BX S V X j ≤ (∑ i ∈ range (Cert.NT (deg A)), Cert.tau i * Real.exp (∑ x ∈ S, -(Cert.tm (typ (fr A) x) i * Cert.mu (kind (fr A) x) (j x)))) * … * … + (∑ i ∈ S, Cert.c ((fr A).m i.1) i.2 * Cert.mu (kind (fr A) i) (j i)) * TT BX S V X j ^ 2 / 1.0021
  generalize TT BX S V X j = ξ, TT BX S _ Y j = η
  --> ξ η : ℝ  ⊢ 2 * η * ξ ≤ … * η * η + … * ξ ^ 2 / 1.0021
  set x := ∑ g ∈ S, T.c ((fr A).m g.1) g.2 * T.mu (kind (fr A) g) (j g)
  --> ⊢ 2 * η * ξ ≤ … + x * ξ ^ 2 / 1.0021
  have l : (if deg A = 1 then 5e-32 else 2.5e-47) ≤ x := by
    have := m_opp A 0
    --> this : (fr A).m 0 + (fr A).m (0 + 2) = deg A
    obtain ⟨d, p, y⟩ : ∃ d : Dir, d.val % 2 = 0 ∧ 1 ≤ (fr A).m d := if k : 1 ≤ (fr A).m 0 then ⟨0, rfl, k⟩ else ⟨0 + 2, rfl, by omega⟩
    have a : (d, 1) ∈ S := mem_acts.2 ⟨one_ne_zero, y⟩
    refine le_trans ?_ (single_le_sum (fun g a => mul_nonneg (by linarith [c g a]) (m0 g a _ (e g a))) a)
    --> ⊢ … ≤ Cert.c ((fr A).m (d, 1).1) (d, 1).2 * Cert.mu (kind (fr A) (d, 1)) (j (d, 1))
    have := m0 _ a _ (e _ a)
    --> this : 0 ≤ Cert.mu (kind (fr A) (d, 1)) (j (d, 1))
    grw [← c _ a, ← m _ a _ (e _ a)]
    --> ⊢ (if deg A = 1 then 5e-32 else 25e-48) ≤ 5e-3 * if kind (fr A) (d, 1) / 2 % 2 = 1 then 1e-29 else 5e-45
    simp only [kind_spec, p, and_true, show (fr A).n = deg A from rfl]; /-> ⊢ (if deg A = 1 then 5e-32 else 25e-48) ≤ 5e-3 * if deg A = 1 then 1e-29 else 5e-45 -/ split_ifs <;> norm_num
  have x0 : 0 < x := l.trans_lt' (by positivity)
  have q := h.quad _ _ l
  --> q : 1.0021 ≤ x * ∑ t ∈ range (Cert.NT (deg A)), Cert.tau t * Real.exp (-(Cert.time t * x))
  grw [sum_le_sum (g := fun t => T.tau t * Real.exp (∑ g ∈ S, -(T.tm (typ (fr A) g) t * T.mu (kind (fr A) g) (j g))))] at q
  --> q : 1.0021 ≤ x * ∑ i ∈ range (Cert.NT (deg A)), Cert.tau i * Real.exp (∑ g ∈ S, -(Cert.tm (typ (fr A) g) i * Cert.mu (kind (fr A) g) (j g)))
  · refine le_of_mul_le_mul_left ?_ x0
    --> ⊢ x * (2 * η * ξ) ≤ x * (… + x * ξ ^ 2 / 1.0021)
    linear_combination mul_le_mul_of_nonneg_left q (sq_nonneg η) + sq_nonneg (x * ξ - 1.0021 * η) / 1.0021
  --> ⊢ ∀ i ∈ range (Cert.NT (deg A)), Cert.tau i * Real.exp (-(Cert.time i * x)) ≤ Cert.tau i * Real.exp (∑ g ∈ S, -(Cert.tm (typ (fr A) g) i * Cert.mu (kind (fr A) g) (j g)))
  intro t i
  --> t : ℕ;  i : t ∈ range (Cert.NT (deg A))
  --> ⊢ Cert.tau t * Real.exp (-(Cert.time t * x)) ≤ Cert.tau t * Real.exp (∑ g ∈ S, -(Cert.tm (typ (fr A) g) t * Cert.mu (kind (fr A) g) (j g)))
  obtain ⟨p, q⟩ := h.tm _ t (mem_range.1 i)
  --> p : 0 ≤ Cert.tau t
  --> q : ∀ (y : ℕ), KOk y → ∀ m < 9, y / 4 ≤ m → Cert.tm (36 * m + y) t ≤ Cert.c m (y / 4) * Cert.time t
  simp only [x, sum_neg_distrib, mul_sum, ← mul_assoc]
  --> ⊢ Cert.tau t * Real.exp (-∑ x ∈ S, Cert.time t * Cert.c ((fr A).m x.1) x.2 * Cert.mu (kind (fr A) x) (j x)) ≤ Cert.tau t * Real.exp (-∑ x ∈ S, Cert.tm (typ (fr A) x) t * Cert.mu (kind (fr A) x) (j x))
  gcongr with g a
  --> g : Gap;  a : g ∈ S  ⊢ 0 ≤ Cert.mu (kind (fr A) g) (j g)
  · exact m0 g a _ (e g a)
  --> g : Gap;  a : g ∈ S  ⊢ Cert.tm (typ (fr A) g) t ≤ Cert.time t * Cert.c ((fr A).m g.1) g.2
  · simpa [kind_spec, k g a, typ, mul_comm (T.time t)] using q _ (k g a).1 _ (k g a).2.2.1

def KE (F : Fr) (t : ℕ) (g : Gap) (l i : ℕ) : ℝ := if (F.lo g → l ≠ 0 ∧ i ≠ 0) ∧ l < BX g ∧ i < BX g then EK (typ F g) t l i else 0
def GK (A B : Cfg) : ℝ := ∑ t ∈ range (T.NT (deg A)), T.tau t * tens (fr A) (fun g => KE (fr A) t g (word A g)) B
def GG (y : Cfg → ℝ) (A : Cfg) : ℝ := ∑ t ∈ range (T.NT (deg A)), T.tau t * TT BX (fr A).acts (KE (fr A) t) (fun w => y ((fr A).rew w)) (word A)

lemma cube_adm (h : (fr A).Adm w) : w ∈ cube BX (fr A).acts ↔ ∀ g, w g < BX g :=
  mem_cube.trans (forall_congr' fun g => by have := (h g).1; simp only [mem_acts, BX, bx]; /-> this : w g ≠ 0 → (fr A).act g  ⊢ (if (fr A).act g then w g < 3 * Cert.blocks g.2 + 5 else w g = 0) ↔ w g < 3 * Cert.blocks g.2 + 5 -/ grind)

lemma prod_KE {t} {v : Wd} (h : w ∈ cube BX (fr A).acts) (e : ∏ g ∈ (fr A).acts, KE (fr A) t g (v g) (w g) ≠ 0) : (fr A).Adm w := fun g =>
  ⟨by have := mem_cube.1 h g; rw [← mem_acts]; grind, fun a b => ((ite_ne_right_iff.1 (prod_ne_zero_iff.1 e g (mem_acts.2 a))).1.1 b).2⟩

open Classical in
lemma hs_cube (A) (h : ∀ w ∈ cube BX (fr A).acts, X w ≠ 0 → (fr A).Adm w) :
    HasSum (fun B => if fr B = fr A then if word B ∈ cube BX (fr A).acts then X (word B) else 0 else 0) (∑ w ∈ cube BX (fr A).acts, X w) :=
  (hs_frame (φ := fun w => if w ∈ cube BX (fr A).acts then X w else 0) A (by grind)).2
    (hs_congr (hasSum_sum_of_ne_finset_zero fun _ h => if_neg h) (fun _ => rfl) (by simp))

lemma GK_ne {t} (h : tens (fr A) (fun g => KE (fr A) t g (word A g)) B ≠ 0) : fr B = fr A ∧ word B ∈ cube BX (fr A).acts := by
  obtain ⟨e, h⟩ := ite_ne_right_iff.1 h
  --> e : fr B = fr A;  h : ∏ g ∈ (fr A).acts, (fun g => KE (fr A) t g (word A g)) g (word B g) ≠ 0
  refine ⟨e, mem_cube.2 fun g => ?_⟩
  --> g : Gap  ⊢ if g ∈ (fr A).acts then word B g < BX g else word B g = 0
  split_ifs with a
  --> a : g ∈ (fr A).acts  ⊢ word B g < BX g
  exacts [(ite_ne_right_iff.1 (prod_ne_zero_iff.1 h g a)).1.2.2, by_contra fun k => a (e ▸ mem_acts.2 ((adm_word B g).1 k))]

lemma hs_GG (y A) : HasSum (fun B => GK A B * y B) (GG y A) := by
  simp only [GK, sum_mul, mul_assoc]
  --> ⊢ HasSum (fun B => ∑ x ∈ range (Cert.NT (deg A)), Cert.tau x * (tens (fr A) (fun g => KE (fr A) x g (word A g)) B * y B)) (GG y A)
  refine hasSum_sum fun t _ => .mul_left _ (hs_congr (hs_cube A fun w a b => prod_KE a (left_ne_zero_of_mul b)) (fun B => ?_) rfl)
  --> t : ℕ;  x✝ : t ∈ range (Cert.NT (deg A));  B : Cfg
  --> ⊢ (if fr B = fr A then if word B ∈ cube BX (fr A).acts then (∏ g ∈ (fr A).acts, KE (fr A) t g (word A g) (word B g)) * y ((fr A).rew (word B)) else 0 else 0) = tens (fr A) (fun g => KE (fr A) t g (word A g)) B * y B
  have := @GK_ne A B _ t
  --> this : tens (fr A) (fun g => KE (fr A) t g (word A g)) B ≠ 0 → fr B = fr A ∧ word B ∈ cube BX (fr A).acts
  have := rew_word B
  --> this : (fr B).rew (word B) = B
  unfold tens at *; /-> this✝ : (if fr B = fr A then ∏ g ∈ (fr A).acts, (fun g => KE (fr A) t g (word A g)) g (word B g) else 0) ≠ 0 → fr B = fr A ∧ word B ∈ cube BX (fr A).acts  ⊢ … = (if fr B = fr A then ∏ g ∈ (fr A).acts, (fun g => KE (fr A) t g (word A g)) g (word B g) else 0) * y B -/ grind

lemma GK_comm : GK A B = GK B A := by
  by_cases e : fr A = fr B
  --> e : fr A = fr B
  · simp only [GK, tens, e, deg_of_fr e, KE, EK]
    congr! 5; tauto; congr! 1; ring
  --> e : ¬fr A = fr B
  · simp [GK, tens, e, Ne.symm e]


lemma frame_green (h : CertOk) (n0 : deg A ≠ 0) (n : deg A < 9) {e R} (z : ∀ w, X w ≠ 0 → (fr A).Adm w ∧ ∀ g, w g ≤ R)
    (a : ∀ s : Finset Wd, (∀ w ∈ s, (fr A).Adm w) → ∑ w ∈ s, ∑ g ∈ (fr A).acts,
      T.c ((fr A).m g.1) g.2 * (Dg g X w ^ 2 + if w g = 1 then if kind (fr A) g / 2 % 2 = 1 then (0.01 * X w) ^ 2 else 0 else 0) ≤ e) :
    ∑ g ∈ (fr A).acts, T.c ((fr A).m g.1) g.2 * (nD BX (fr A).acts (fun g => DD (kind (fr A) g)) X g +
      1e-44 * ∑ w ∈ cube BX (fr A).acts, X w ^ 2) ≤ 1.001 * e := by
  classical
  have e0 : 0 ≤ e := by simpa using a ∅
  have c (g) (a : g ∈ (fr A).acts) := h.c _ (kind_ok n a).2.2.1 _ (kind_ok n a).2.2.2
  --> c : ∀ g ∈ (fr A).acts, 5e-3 ≤ Cert.c ((fr A).m g.1) g.2 ∧ Cert.c ((fr A).m g.1) g.2 ≤ 1
  have c0 (g a) := (c g a).1.trans' (c := 0) (by norm_num)
  --> c0 : ∀ g ∈ (fr A).acts, 0 ≤ Cert.c ((fr A).m g.1) g.2
  have b : ∑ g ∈ (fr A).acts, T.c ((fr A).m g.1) g.2 * nD BX (fr A).acts (fun g => DD (kind (fr A) g)) X g ≤ e := by
    grw [← a {w ∈ cube BX (fr A).acts | (fr A).Adm w} (by simp), sum_comm]
    --> ⊢ … ≤ ∑ y ∈ (fr A).acts, ∑ x ∈ cube BX (fr A).acts with (fr A).Adm x, Cert.c ((fr A).m y.1) y.2 * (Dg y X x ^ 2 + if x y = 1 then if kind (fr A) y / 2 % 2 = 1 then (1e-2 * X x) ^ 2 else 0 else 0)
    refine sum_le_sum fun g k => ?_
    --> g : Gap;  k : g ∈ (fr A).acts
    --> ⊢ … ≤ ∑ x ∈ cube BX (fr A).acts with (fr A).Adm x, Cert.c ((fr A).m g.1) g.2 * (Dg g X x ^ 2 + if x g = 1 then if kind (fr A) g / 2 % 2 = 1 then (1e-2 * X x) ^ 2 else 0 else 0)
    rw [← mul_sum, sum_filter, ← insert_erase k, nD_insert (notMem_erase _ _), sum_cube (notMem_erase _ _)]
    --> ⊢ Cert.c ((fr A).m g.1) g.2 * ∑ w ∈ cube BX ((fr A).acts.erase g), ∑ i ∈ range (BX g), ap (BX g) (DD (kind (fr A) g)) (fun l => X (update w g l)) i ^ 2 ≤ Cert.c ((fr A).m g.1) g.2 * ∑ w ∈ cube BX ((fr A).acts.erase g), ∑ l ∈ range (BX g), if (fr A).Adm (update w g l) then Dg g X (update w g l) ^ 2 + if update w g l g = 1 then if kind (fr A) g / 2 % 2 = 1 then (1e-2 * X (update w g l)) ^ 2 else 0 else 0 else 0
    refine mul_le_mul_of_nonneg_left (sum_le_sum fun w _ => ?_) (c0 g k)
    --> w : Wd;  x✝ : w ∈ cube BX ((fr A).acts.erase g)
    --> ⊢ ∑ i ∈ range (BX g), ap (BX g) (DD (kind (fr A) g)) (fun l => X (update w g l)) i ^ 2 ≤ ∑ l ∈ range (BX g), if (fr A).Adm (update w g l) then Dg g X (update w g l) ^ 2 + if update w g l g = 1 then if kind (fr A) g / 2 % 2 = 1 then (1e-2 * X (update w g l)) ^ 2 else 0 else 0 else 0
    have d (i) (a : i ∈ range (BX g)) : ap (BX g) (DD (kind (fr A) g)) (fun l => X (update w g l)) i ^ 2 ≤
        (if (fr A).Adm (update w g i) then Dg g X (update w g i) ^ 2 else 0) +
        if i + 1 = bx g.2 then if kind (fr A) g / 2 % 2 = 1 then (0.01 * X (update w g 1)) ^ 2 else 0 else 0 := by
      have p := @ap_DD (fun l => X (update w g l)) _ (kind (fr A) g) i
      --> p : i < bx (kind (fr A) g / 4) → ap (bx (kind (fr A) g / 4)) (DD (kind (fr A) g)) (fun l => X (update w g l)) i = if i + 1 = bx (kind (fr A) g / 4) then if kind (fr A) g / 2 % 2 = 1 then 1e-2 * X (update w g 1) else 0 else if i = 0 ∧ kind (fr A) g % 2 = 1 then X (update w g 0) else up (kind (fr A) g / 4) (fun l => X (update w g l)) i - X (update w g i)
      simp only [(kind_spec _ _).1, (kind_spec _ _).2.2] at p
      --> p : i < bx g.2 → ap (bx g.2) (DD (kind (fr A) g)) (fun l => X (update w g l)) i = if i + 1 = bx g.2 then … else if i = 0 ∧ (fr A).lo g then X (update w g 0) else up g.2 (fun l => X (update w g l)) i - X (update w g i)
      rw [BX, p (mem_range.1 a)]
      --> ⊢ (if i + 1 = bx g.2 then if kind (fr A) g / 2 % 2 = 1 then 1e-2 * X (update w g 1) else 0 else if i = 0 ∧ (fr A).lo g then X (update w g 0) else up g.2 (fun l => X (update w g l)) i - X (update w g i)) ^ 2 ≤ …
      have z0 (l : (fr A).lo g) : X (update w g 0) = 0 := by_contra fun q => ((z _ q).1 g).2 (mem_acts.1 k) l (by simp)
      have z1 (x : ¬(i = 0 ∧ (fr A).lo g)) (y : ¬ (fr A).Adm (update w g i)) (j) : X (update w g j) = 0 :=
        by_contra fun q => y fun g' => by have := (z _ q).1 g'; rw [mem_acts] at k; clear * - this x k; /-> k : (fr A).act g;  x : ¬(i = 0 ∧ (fr A).lo g);  j : ℕ;  g' : Gap;  this : (update w g j g' ≠ 0 → (fr A).act g') ∧ ((fr A).act g' → (fr A).lo g' → update w g j g' ≠ 0)  ⊢ (update w g i g' ≠ 0 → (fr A).act g') ∧ ((fr A).act g' → (fr A).lo g' → update w g i g' ≠ 0) -/ grind
      split_ifs <;> simp [*, Dg, Up, up, sq_nonneg]
    grw [sum_le_sum d]
    --> ⊢ ∑ i ∈ range (BX g), ((if (fr A).Adm (update w g i) then Dg g X (update w g i) ^ 2 else 0) + if i + 1 = bx g.2 then if kind (fr A) g / 2 % 2 = 1 then (1e-2 * X (update w g 1)) ^ 2 else 0 else 0) ≤ …
    simp only [ite_add_zero, sum_add_distrib, add_le_add_iff_left, update_self]
    --> ⊢ (∑ x ∈ range (BX g), if x + 1 = bx g.2 then … else 0) ≤ ∑ x ∈ range (BX g), if (fr A).Adm (update w g x) then if x = 1 then if kind (fr A) g / 2 % 2 = 1 then (1e-2 * X (update w g x)) ^ 2 else 0 else 0 else 0
    refine le_trans ?_ (single_le_sum (a := 1) (fun _ _ => by positivity) (by simp [BX, bx]))
    --> ⊢ … ≤ if (fr A).Adm (update w g 1) then if 1 = 1 then if kind (fr A) g / 2 % 2 = 1 then (1e-2 * X (update w g 1)) ^ 2 else 0 else 0 else 0
    by_cases q : X (update w g 1) = 0
    --> q : X (update w g 1) = 0
    · simp [q]
    --> q : ¬X (update w g 1) = 0
    · simp [BX, bx, (z _ q).1]
  have p := box_le (e := 200 * e) (X := X) (R := R) h n0 n (fun w g a => by_contra fun q => a.not_ge ((z w q).2 g)) (fun g k w q => by
    --> g : Gap;  k : g ∈ (fr A).acts;  w : Wd;  q : (fr A).Adm w  ⊢ Dg g X w ^ 2 ≤ 200 * e
    have := a {w} (by simpa)
    --> this : ∑ w ∈ {w}, ∑ g ∈ (fr A).acts, Cert.c ((fr A).m g.1) g.2 * (Dg g X w ^ 2 + if w g = 1 then if kind (fr A) g / 2 % 2 = 1 then (1e-2 * X w) ^ 2 else 0 else 0) ≤ e
    grw [sum_singleton, ← single_le_sum (fun g a => by have := c0 g a; positivity) k, ← (c g k).1] at this
    --> this : 5e-3 * (Dg g X w ^ 2 + if w g = 1 then if kind (fr A) g / 2 % 2 = 1 then (1e-2 * X w) ^ 2 else 0 else 0) ≤ e
    split_ifs at this <;> linarith [sq_nonneg (X w)]) (by
    --> ⊢ ∑ g ∈ (fr A).acts, nD BX (fr A).acts (fun g => DD (kind (fr A) g)) X g ≤ 200 * e
    grw [← b, mul_sum]
    --> ⊢ … ≤ ∑ i ∈ (fr A).acts, 200 * (Cert.c ((fr A).m i.1) i.2 * nD BX (fr A).acts (fun g => DD (kind (fr A) g)) X i)
    exact sum_le_sum fun g k => by rw [← mul_assoc]; /-> g : Gap;  k : g ∈ (fr A).acts  ⊢ … ≤ 200 * Cert.c ((fr A).m g.1) g.2 * nD BX (fr A).acts (fun g => DD (kind (fr A) g)) X g -/ exact le_mul_of_one_le_left (by unfold nD; positivity) (by linarith [c g k]))
  --> p : ∑ w ∈ cube BX (fr A).acts, X w ^ 2 ≤ 1e34 * (200 * e)
  simp only [mul_add, sum_add_distrib, ← sum_mul]
  --> ⊢ ∑ x ∈ (fr A).acts, Cert.c ((fr A).m x.1) x.2 * nD BX (fr A).acts (fun g => DD (kind (fr A) g)) X x + (∑ i ∈ (fr A).acts, Cert.c ((fr A).m i.1) i.2) * (1e-44 * ∑ w ∈ cube BX (fr A).acts, X w ^ 2) ≤ 1.001 * e
  grw [b, sum_le_card_nsmul _ _ 1 fun g k => (c g k).2, p, card_acts, n]
  --> ⊢ e + (2 * 9) • 1 * (1e-44 * (1e34 * (200 * e))) ≤ 1.001 * e
  norm_num; /-> ⊢ e + 18 * (1 / 100000000000000000000000000000000000000000000 * (10000000000000000000000000000000000 * (200 * e))) ≤ 1001 / 1000 * e -/ linarith

lemma CertOk.en [Cut] (h : CertOk) (hf : Fs f) : ∃ x ≤ ip f (Hc f), HasSum (fun A => if deg A < 9 then
      ∑ g ∈ (fr A).acts, T.c ((fr A).m g.1) g.2 * Dg g (fun w => f ((fr A).rew w)) (word A) ^ 2 else 0) x :=
  en_le hf (fun m a k b => by linarith [h.c m a k b]) fun m a p => by
    --> ⊢ ∑ k ∈ range m, Cert.c m (k + 1) * (p (k + 1) - p 0) ^ 2 ≤ ∑ k ∈ range m, (p (k + 1) - p k) ^ 2
    have := h.star m a fun i => p (i + 1) - p 0
    --> this : 0 ≤ ∑ i ∈ range m, ∑ j ∈ range m, (p (i + 1) - p 0) * (fun i j => ∑ k ∈ range m, (de k i - de k (i + 1)) * (de k j - de k (j + 1)) - if i = j then Cert.c m (i + 1) else 0) i j * (p (j + 1) - p 0)
    simp only [mul_sub (_ - p 0), sub_mul (_ * _), sum_sub_distrib, gram_sq, diag_sq, sub_nonneg] at this
    --> this : ∑ i ∈ range m, Cert.c m (i + 1) * (p (i + 1) - p 0) ^ 2 ≤ ∑ l ∈ range m, (∑ i ∈ range m, (de l i - de l (i + 1)) * (p (i + 1) - p 0)) ^ 2
    refine this.trans_eq (sum_congr rfl fun k e => ?_)
    --> k : ℕ;  e : k ∈ range m
    --> ⊢ (∑ i ∈ range m, (de k i - de k (i + 1)) * (p (i + 1) - p 0)) ^ 2 = (p (k + 1) - p k) ^ 2
    simp only [sub_mul, sum_sub_distrib]
    --> ⊢ (∑ x ∈ range m, de k x * (p (x + 1) - p 0) - ∑ x ∈ range m, de k (x + 1) * (p (x + 1) - p 0)) ^ 2 = (p (k + 1) - p k) ^ 2
    cases k <;> simp [de] <;> grind

lemma green [Cut] (h : CertOk) (hf : Fs f) (o : OddF f) (hy : Fs y) (s : ∀ A, y A ≠ 0 → deg A ≠ 0 ∧ deg A < 9 ∧ ∀ g, word A g < BX g) :
    2 * ip y f ≤ ip y (GG y) + ip f (Hc f) := by
  classical
  obtain ⟨e, e1, e2⟩ := h.en hf
  --> e : ℝ;  e1 : e ≤ ip f (Hc f)
  --> e2 : HasSum (fun A => if deg A < 9 then ∑ g ∈ (fr A).acts, Cert.c ((fr A).m g.1) g.2 * Dg g (fun w => f ((fr A).rew w)) (word A) ^ 2 else 0) e
  obtain ⟨a, a1, a2⟩ := rob_le (d := 0) hf o rfl
  --> a : ℝ;  a1 : a ≤ 5 * ip f (Hc f);  a2 : HasSum (fun A => (rob 0 A * f A) ^ 2) a
  obtain ⟨b, b1, b2⟩ := rob_le (d := 2) hf o rfl
  --> b : ℝ;  b1 : b ≤ 5 * ip f (Hc f);  b2 : HasSum (fun A => (rob 2 A * f A) ^ 2) b
  have t := e2.add ((a2.add b2).mul_left 0.0001)
  --> t : HasSum (fun b => (if deg b < 9 then ∑ g ∈ (fr b).acts, Cert.c ((fr b).m g.1) g.2 * Dg g (fun w => f ((fr b).rew w)) (word b) ^ 2 else 0) + 1e-4 * ((rob 0 b * f b) ^ 2 + (rob 2 b * f b) ^ 2)) (e + 1e-4 * (a + b))
  generalize hφ : (fun A : Cfg => (_ + _ : ℝ)) = φ at t
  --> φ : Cfg → ℝ
  --> hφ : (fun A => (if deg A < 9 then ∑ g ∈ (fr A).acts, Cert.c ((fr A).m g.1) g.2 * Dg g (fun w => f ((fr A).rew w)) (word A) ^ 2 else 0) + 1e-4 * ((rob 0 A * f A) ^ 2 + (rob 2 A * f A) ^ 2)) = φ
  --> t : HasSum φ (e + 1e-4 * (a + b))
  have c {A} (n : deg A < 9) (g) (a : g ∈ (fr A).acts) := h.c _ (kind_ok n a).2.2.1 _ (kind_ok n a).2.2.2
  --> c : ∀ {A : Cfg}, deg A < 9 → ∀ g ∈ (fr A).acts, 5e-3 ≤ Cert.c ((fr A).m g.1) g.2 ∧ Cert.c ((fr A).m g.1) g.2 ≤ 1
  have p (A) : 0 ≤ φ A := hφ ▸ add_nonneg (by
    --> A : Cfg
    --> ⊢ 0 ≤ if deg A < 9 then ∑ g ∈ (fr A).acts, Cert.c ((fr A).m g.1) g.2 * Dg g (fun w => f ((fr A).rew w)) (word A) ^ 2 else 0
    split_ifs with n; exacts [sum_nonneg fun g a => mul_nonneg (by linarith [c n g a]) (sq_nonneg _), le_rfl]) (by positivity)
  suffices 2 * ip y f - ip y (GG y) ≤ 0.999 * (e + 0.0001 * (a + b)) by linarith [t.nonneg p]
  obtain ⟨S, z⟩ := id hy
  --> S : Finset Cfg;  z : ∀ A ∉ S, y A = 0
  obtain ⟨_, R, r⟩ := hf.ball
  --> w✝ R : ℕ;  r : ∀ (A : Cfg), f A ≠ 0 → A ∈ ball w✝ R
  have key : ∀ F ∈ {A ∈ S | y A ≠ 0}.image fr, ∃ x z, x ≤ 0.999 * z ∧
      HasSum (fun B => if fr B = F then 2 * (y B * f B) - y B * GG y B else 0) x ∧ HasSum (fun B => if fr B = F then φ B else 0) z := by
    refine forall_mem_image.2 fun A k => ?_
    --> A : Cfg;  k : A ∈ {A ∈ S | y A ≠ 0}
    --> ⊢ ∃ x z, x ≤ 0.999 * z ∧ HasSum (fun B => if fr B = fr A then 2 * (y B * f B) - y B * GG y B else 0) x ∧ HasSum (fun B => if fr B = fr A then φ B else 0) z
    obtain ⟨n0, n, -⟩ := s A (mem_filter.1 k).2
    --> n0 : deg A ≠ 0;  n : deg A < 9
    obtain ⟨z, hz⟩ : Summable fun B => if fr B = fr A then φ B else 0 := t.summable.of_nonneg_of_le (by clear * - p; grind) (by clear * - p; /-> ⊢ ∀ (b : Cfg), (if fr b = fr A then φ b else 0) ≤ φ b -/ grind)
    let E (f : Cfg → ℝ) (w) := if (fr A).Adm w then f ((fr A).rew w) else 0
    refine ⟨_, z, ?_, hs_congr (hs_cube (X := fun w => 2 * (E y w * E f w) - ∑ t ∈ range (T.NT (deg A)),
      T.tau t * (E y w * TT BX (fr A).acts (fun g => EK (typ (fr A) g) t) (E y) w)) A
        fun w _ => not_imp_comm.1 fun q => by simp [E, q]) (fun B => ite_congr rfl (fun q => ?_) fun _ => rfl) rfl, hz⟩
    --> ⊢ ∑ w ∈ cube BX (fr A).acts, (2 * (E y w * E f w) - ∑ t ∈ range (Cert.NT (deg A)), Cert.tau t * (E y w * TT BX (fr A).acts (fun g => EK (typ (fr A) g) t) (E y) w)) ≤ 0.999 * z
    · have u := box_green h n0 n (E f) (E y)
      --> u : have S := (fr A).acts; 2 * ∑ w ∈ cube BX S, E y w * E f w ≤ ∑ t ∈ range (Cert.NT (deg A)), Cert.tau t * ∑ w ∈ cube BX S, E y w * TT BX S (fun g => EK (typ (fr A) g) t) (E y) w + (∑ g ∈ S, Cert.c ((fr A).m g.1) g.2 * (nD BX S (fun g => DD (kind (fr A) g)) (E f) g + 1e-44 * ∑ w ∈ cube BX S, E f w ^ 2)) / 1.0021
      have v := frame_green (X := E f) (e := z) (R := R) h n0 n (fun w q => by
        --> w : Wd;  q : E f w ≠ 0  ⊢ (fr A).Adm w ∧ ∀ (g : Gap), w g ≤ R
        obtain ⟨a, b⟩ := ite_ne_right_iff.1 q
        --> a1 : a✝ ≤ 5 * ip f (Hc f);  a2 : HasSum (fun A => (rob 0 A * f A) ^ 2) a✝;  b1 : b✝ ≤ 5 * ip f (Hc f)
        --> b2 : HasSum (fun A => (rob 2 A * f A) ^ 2) b✝;  t : HasSum φ (e + 1e-4 * (a✝ + b✝));  a : (fr A).Adm w
        --> b : f ((fr A).rew w) ≠ 0
        exact ⟨a, word_rew a ▸ (mem_ball.1 (r _ b)).2⟩) fun s q => ?_
      --> v : ∑ g ∈ (fr A).acts, Cert.c ((fr A).m g.1) g.2 * (nD BX (fr A).acts (fun g => DD (kind (fr A) g)) (E f) g + 1e-44 * ∑ w ∈ cube BX (fr A).acts, E f w ^ 2) ≤ 1.001 * z
      · rw [sum_sub_distrib, sum_comm]; simp only [← mul_sum] at u ⊢
        --> u : 2 * ∑ w ∈ cube BX (fr A).acts, E y w * E f w ≤ ∑ t ∈ range (Cert.NT (deg A)), Cert.tau t * ∑ w ∈ cube BX (fr A).acts, E y w * TT BX (fr A).acts (fun g => EK (typ (fr A) g) t) (E y) w + (∑ g ∈ (fr A).acts, Cert.c ((fr A).m g.1) g.2 * (nD BX (fr A).acts (fun g => DD (kind (fr A) g)) (E f) g + 1e-44 * ∑ w ∈ cube BX (fr A).acts, E f w ^ 2)) / 1.0021
        --> ⊢ 2 * ∑ i ∈ cube BX (fr A).acts, E y i * E f i - ∑ x ∈ range (Cert.NT (deg A)), Cert.tau x * ∑ i ∈ cube BX (fr A).acts, E y i * TT BX (fr A).acts (fun g => EK (typ (fr A) g) x) (E y) i ≤ 0.999 * z
        linear_combination u + v / 1.0021 + (0.999 - 1.001 / 1.0021) * hz.nonneg (by clear * - p; /-> ⊢ ∀ (i : Cfg), 0 ≤ if fr i = fr A then φ i else 0 -/ grind)
      --> s : Finset Wd;  q : ∀ w ∈ s, (fr A).Adm w
      --> ⊢ ∑ w ∈ s, ∑ g ∈ (fr A).acts, Cert.c ((fr A).m g.1) g.2 * (Dg g (E f) w ^ 2 + if w g = 1 then if kind (fr A) g / 2 % 2 = 1 then (1e-2 * E f w) ^ 2 else 0 else 0) ≤ z
      grw [← sum_le_hasSum (s.image (fr A).rew) (by clear * - p; grind) hz,
        sum_image fun v a w b e => by rw [← word_rew (q v a), e, word_rew (q w b)]]
      --> ⊢ … ≤ ∑ x ∈ s, if fr ((fr A).rew x) = fr A then φ ((fr A).rew x) else 0
      refine sum_le_sum fun w a => ?_
      --> a1 : a✝ ≤ 5 * ip f (Hc f);  a2 : HasSum (fun A => (rob 0 A * f A) ^ 2) a✝
      --> t : HasSum φ (e + 1e-4 * (a✝ + b));  w : Wd;  a : w ∈ s
      --> ⊢ … ≤ if fr ((fr A).rew w) = fr A then φ ((fr A).rew w) else 0
      have a := q w a
      --> a1 : a✝¹ ≤ 5 * ip f (Hc f);  a2 : HasSum (fun A => (rob 0 A * f A) ^ 2) a✝¹
      --> t : HasSum φ (e + 1e-4 * (a✝¹ + b));  a : (fr A).Adm w
      simp only [← hφ, rob, fr_rew a, deg_of_fr (fr_rew a), word_rew a, n, if_true, mul_add, sum_add_distrib]
      refine add_le_add (sum_le_sum fun g k => by simp [Dg, Up, up, E, a, a.add (mem_acts.1 k)]) ?_
      --> ⊢ (∑ x ∈ (fr A).acts, Cert.c ((fr A).m x.1) x.2 * if w x = 1 then if kind (fr A) x / 2 % 2 = 1 then (1e-2 * E f w) ^ 2 else 0 else 0) ≤ 1e-4 * ((if deg A = 1 ∧ w (0, 1) = 1 then 1 else 0) * f ((fr A).rew w)) ^ 2 + 1e-4 * ((if deg A = 1 ∧ w (2, 1) = 1 then 1 else 0) * f ((fr A).rew w)) ^ 2
      refine (sum_le_sum (g := fun g => if g ∈ ({(0, 1), (2, 1)} : Finset Gap) then
        0.0001 * ((if deg A = 1 ∧ w g = 1 then 1 else 0) * f ((fr A).rew w)) ^ 2 else 0) fun g k => ?_).trans ?_
      --> g : Gap;  k : g ∈ (fr A).acts
      --> ⊢ (Cert.c ((fr A).m g.1) g.2 * if w g = 1 then if kind (fr A) g / 2 % 2 = 1 then (1e-2 * E f w) ^ 2 else 0 else 0) ≤ if g ∈ {(0, 1), (2, 1)} then 1e-4 * ((if deg A = 1 ∧ w g = 1 then 1 else 0) * f ((fr A).rew w)) ^ 2 else 0
      · grw [(c n g k).2, one_mul, ← ite_and]
        --> ⊢ (if w g = 1 ∧ kind (fr A) g / 2 % 2 = 1 then (1e-2 * E f w) ^ 2 else 0) ≤ …
        split
        --> h✝ : w g = 1 ∧ kind (fr A) g / 2 % 2 = 1  ⊢ (1e-2 * E f w) ^ 2 ≤ …
        · rename_i q
          --> q : w g = 1 ∧ kind (fr A) g / 2 % 2 = 1
          have x := (mem_acts.1 k).1
          --> x : g.2 ≠ 0
          have y : deg A = 1 ∧ g.1.val % 2 = 0 := (kind_spec _ _).2.1.1 q.2
          rw [if_pos (by simp only [mem_insert, mem_singleton, Prod.ext_iff, show g.2 = 1 by have := (mem_acts.1 k).2; have := m_le A g.1; omega, and_true]; /-> ⊢ g.1 = 0 ∨ g.1 = 2 -/ exact (by decide : ∀ d : Dir, d.val % 2 = 0 → d = 0 ∨ d = 2) _ y.2)]
          --> ⊢ (1e-2 * E f w) ^ 2 ≤ 1e-4 * ((if deg A = 1 ∧ w g = 1 then 1 else 0) * f ((fr A).rew w)) ^ 2
          norm_num [E, a, y, q, mul_pow]
        --> h✝ : ¬(w g = 1 ∧ kind (fr A) g / 2 % 2 = 1)
        --> ⊢ 0 ≤ if g ∈ {(0, 1), (2, 1)} then 1e-4 * ((if deg A = 1 ∧ w g = 1 then 1 else 0) * f ((fr A).rew w)) ^ 2 else 0
        · positivity
      --> ⊢ (∑ i ∈ (fr A).acts, if i ∈ {(0, 1), (2, 1)} then 1e-4 * ((if deg A = 1 ∧ w i = 1 then 1 else 0) * f ((fr A).rew w)) ^ 2 else 0) ≤ …
      · grw [sum_ite_mem, inter_subset_right, sum_pair (by decide)]
    --> B : Cfg;  q : fr B = fr A
    --> ⊢ (if word B ∈ cube BX (fr A).acts then 2 * (E y (word B) * E f (word B)) - ∑ t ∈ range (Cert.NT (deg A)), Cert.tau t * (E y (word B) * TT BX (fr A).acts (fun g => EK (typ (fr A) g) t) (E y) (word B)) else 0) = 2 * (y B * f B) - y B * GG y B
    simp only [E, ← q, adm_word, if_true, rew_word, ← deg_of_fr q]
    --> ⊢ (if word B ∈ cube BX (fr B).acts then 2 * (y B * f B) - ∑ x ∈ range (Cert.NT (deg B)), Cert.tau x * (y B * TT BX (fr B).acts (fun g => EK (typ (fr B) g) x) (fun w => if (fr B).Adm w then y ((fr B).rew w) else 0) (word B)) else 0) = 2 * (y B * f B) - y B * GG y B
    by_cases k : y B = 0
    --> k : y B = 0
    · simp [k]
    --> k : ¬y B = 0
    have k := (s B k).2.2
    --> k : ∀ (g : Gap), word B g < BX g
    simp only [cube_adm (adm_word B), k, implies_true, if_true, GG, mul_sum, mul_left_comm (y B)]
    --> ⊢ … = 2 * (y B * f B) - ∑ x ∈ range (Cert.NT (deg B)), Cert.tau x * (y B * TT BX (fr B).acts (KE (fr B) x) (fun w => y ((fr B).rew w)) (word B))
    congr! 4 with t
    --> t : ℕ;  a✝ : t ∈ range (Cert.NT (deg B))
    --> ⊢ TT BX (fr B).acts (fun g => EK (typ (fr B) g) t) … (word B) = TT BX (fr B).acts (KE (fr B) t) (fun w => y ((fr B).rew w)) (word B)
    refine sum_congr rfl fun w a => ?_
    --> a1 : a✝¹ ≤ 5 * ip f (Hc f);  a2 : HasSum (fun A => (rob 0 A * f A) ^ 2) a✝¹
    --> t✝ : HasSum φ (e + 1e-4 * (a✝¹ + b));  w : Wd;  a : w ∈ cube BX (fr B).acts
    --> ⊢ (∏ g ∈ (fr B).acts, (fun g => EK (typ (fr B) g) t) g (word B g) (w g)) * … w = (∏ g ∈ (fr B).acts, KE (fr B) t g (word B g) (w g)) * (fun w => y ((fr B).rew w)) w
    beta_reduce; split_ifs with b
    --> b1 : b✝ ≤ 5 * ip f (Hc f);  b2 : HasSum (fun A => (rob 2 A * f A) ^ 2) b✝
    --> t✝ : HasSum φ (e + 1e-4 * (a✝¹ + b✝));  b : (fr B).Adm w
    --> ⊢ (∏ g ∈ (fr B).acts, EK (typ (fr B) g) t (word B g) (w g)) * y ((fr B).rew w) = … * y ((fr B).rew w)
    · congr! 2 with g e
      --> e1 : e✝ ≤ ip f (Hc f);  e2 : HasSum … e✝;  t✝ : HasSum φ (e✝ + 1e-4 * (a✝¹ + b✝));  g : Gap
      --> e : g ∈ (fr B).acts  ⊢ EK (typ (fr B) g) t (word B g) (w g) = KE (fr B) t g (word B g) (w g)
      rw [mem_acts] at e
      --> e : (fr B).act g
      exact (if_pos ⟨fun l => ⟨(adm_word B g).2 e l, (b g).2 e l⟩, k g, (cube_adm b).1 a g⟩).symm
    --> b1 : b✝ ≤ 5 * ip f (Hc f);  b2 : HasSum (fun A => (rob 2 A * f A) ^ 2) b✝
    --> t✝ : HasSum φ (e + 1e-4 * (a✝¹ + b✝));  b : ¬(fr B).Adm w
    --> ⊢ (∏ g ∈ (fr B).acts, EK (typ (fr B) g) t (word B g) (w g)) * 0 = … * y ((fr B).rew w)
    · simp [not_imp_comm.1 (prod_KE a) b]
  choose! x z' k1 k2 k3 using key
  --> x z' : Fr → ℝ;  k1 : ∀ F ∈ image fr ({A ∈ S | y A ≠ 0}), x F ≤ 0.999 * z' F
  --> k2 : ∀ F ∈ image fr ({A ∈ S | y A ≠ 0}), HasSum (fun B => if fr B = F then 2 * (y B * f B) - y B * GG y B else 0) (x F)
  --> k3 : ∀ F ∈ image fr ({A ∈ S | y A ≠ 0}), HasSum (fun B => if fr B = F then φ B else 0) (z' F)
  rw [hs_eq (((hy.ip f).mul_left 2).sub (hy.ip _)) (hasSum_sum k2) fun B => by
    --> B : Cfg
    --> ⊢ 2 * (y B * f B) - y B * GG y B = ∑ i ∈ image fr ({A ∈ S | y A ≠ 0}), if fr B = i then 2 * (y B * f B) - y B * GG y B else 0
    rw [sum_ite_eq, eq_comm, ite_eq_left_iff]
    --> ⊢ fr B ∉ image fr ({A ∈ S | y A ≠ 0}) → 0 = 2 * (y B * f B) - y B * GG y B
    exact fun k => by simp [show y B = 0 from by_contra fun q => k (mem_image_of_mem _ (by clear * - z q; /-> q : ¬y B = 0  ⊢ B ∈ {A ∈ S | y A ≠ 0} -/ grind))]]
  --> ⊢ ∑ i ∈ image fr ({A ∈ S | y A ≠ 0}), x i ≤ 0.999 * (e + 1e-4 * (a + b))
  grw [sum_le_sum k1, ← mul_sum, hasSum_le (fun B => by rw [sum_ite_eq]; split_ifs <;> simp [p]) (hasSum_sum k3) t]
end
end SD
end
section

/-! Both bounds, in terms of an approximate minimiser and its residual. -/
namespace SD
open Finset Function
noncomputable section

variable {A B : Cfg} {f x y r : Cfg → ℝ} {q al : ℕ → ℝ} {N : ℕ} {s : ℝ}

def Symm (K : (Cfg → ℝ) → Cfg → ℝ) : Prop := ∀ x y, Fs x → Fs y → ip x (K y) = ip y (K x)
def squash (u h x : ℝ) : ℝ := 2 * u * x / (u * u + x / h * (x / h))
lemma abs_squash {u h x} (p : 0 < h) : |squash u h x| ≤ h := by
  obtain ⟨v, rfl⟩ : ∃ v, x = v * h := ⟨x / h, by field_simp⟩
  --> ⊢ |squash u h (v * h)| ≤ h
  simp only [squash, mul_div_cancel_right₀ _ p.ne', ← sq, abs_div, abs_mul, abs_of_pos p]
  --> ⊢ |2| * |u| * (|v| * h) / |u ^ 2 + v ^ 2| ≤ h
  refine div_le_of_le_mul₀ (abs_nonneg _) p.le ?_
  --> ⊢ |2| * |u| * (|v| * h) ≤ h * |u ^ 2 + v ^ 2|
  grw [← le_abs_self (_ + _), ← sq_abs u, ← sq_abs v, ← two_mul_le_add_sq, abs_two]; /-> ⊢ 2 * |u| * (|v| * h) ≤ h * (2 * |u| * |v|) -/ linarith

lemma Symm.squash {K} (k : Symm K) (h : Fs r) (p : Cfg → ℝ) (n : ∀ A, p A ≠ 0) :
    ip r (fun A => r A / p A * K (fun B => squash (r A / p A) (p B) (r B)) A) = ip r (K r) := by
  obtain ⟨S, h⟩ := h
  --> S : Finset Cfg;  h : ∀ A ∉ S, r A = 0
  have d (A F) : ip (dl A) F = F A := (hs_dl A F).tsum_eq
  have i {y : Cfg → ℝ} (h : ∀ A ∉ S, y A = 0) (F) : ip y F = ∑ B ∈ S, y B * F B := tsum_eq_sum fun A a => by simp [h A a]
  have e {y : Cfg → ℝ} (h : ∀ A ∉ S, y A = 0) (A) : K y A = ∑ B ∈ S, y B * K (dl A) B := by rw [← d A (K y), k _ _ fs_dl ⟨S, h⟩, i h]
  simp only [i h, e h, fun u => @e (fun B => SD.squash u (p B) (r B)) fun A a => by simp [SD.squash, h A a], mul_sum]
  --> ⊢ ∑ x ∈ S, ∑ i ∈ S, r x * (r x / p x * (SD.squash (r x / p x) (p i) (r i) * K (dl x) i)) = ∑ x ∈ S, ∑ i ∈ S, r x * (r i * K (dl x) i)
  have t (a b : Cfg → Cfg → ℝ) (e : ∀ A B, a A B + a B A = b A B + b B A) : ∑ A ∈ S, ∑ B ∈ S, a A B = ∑ A ∈ S, ∑ B ∈ S, b A B := by
    have := sum_congr (.refl S) fun A _ => sum_congr (.refl S) fun B _ => e A B
    --> this : ∑ A ∈ S, ∑ B ∈ S, (a A B + a B A) = ∑ A ∈ S, ∑ B ∈ S, (b A B + b B A)
    simp only [sum_add_distrib] at this
    --> this : ∑ x ∈ S, ∑ x_1 ∈ S, a x x_1 + ∑ x ∈ S, ∑ x_1 ∈ S, a x_1 x = ∑ x ∈ S, ∑ x_1 ∈ S, b x x_1 + ∑ x ∈ S, ∑ x_1 ∈ S, b x_1 x
    linarith [@sum_comm _ _ _ _ S S a, @sum_comm _ _ _ _ S S b]
  refine t _ _ fun A B => ?_
  --> A B : Cfg
  --> ⊢ r A * (r A / p A * (SD.squash (r A / p A) (p B) (r B) * K (dl A) B)) + r B * (r B / p B * (SD.squash (r B / p B) (p A) (r A) * K (dl B) A)) = r A * (r B * K (dl A) B) + r B * (r A * K (dl B) A)
  rw [← d A (K _), k _ _ fs_dl fs_dl, d]
  --> ⊢ … + r B * (r B / p B * (SD.squash (r B / p B) (p A) (r A) * K (dl A) B)) = r A * (r B * K (dl A) B) + r B * (r A * K (dl A) B)
  simp only [SD.squash, ← sq]
  --> ⊢ r A * (r A / p A * (2 * (r A / p A) * r B / ((r A / p A) ^ 2 + (r B / p B) ^ 2) * K (dl A) B)) + r B * (r B / p B * (2 * (r B / p B) * r A / ((r B / p B) ^ 2 + (r A / p A) ^ 2) * K (dl A) B)) = …
  by_cases z : r A = 0
  --> z : r A = 0
  · simp [z]
  --> z : ¬r A = 0
  have := div_ne_zero z (n A)
  --> this : r A / p A ≠ 0
  generalize r A / p A = u, r B / p B = v at *
  --> u v : ℝ;  this : u ≠ 0
  --> ⊢ r A * (u * (2 * u * r B / (u ^ 2 + v ^ 2) * K (dl A) B)) + r B * (v * (2 * v * r A / (v ^ 2 + u ^ 2) * K (dl A) B)) = …
  field_simp; /-> ⊢ 2 * r B * K (dl A) B * (u ^ 2 * (v ^ 2 + u ^ 2) + v ^ 2 * (u ^ 2 + v ^ 2)) = r B * (u ^ 2 + v ^ 2) * K (dl A) B * (v ^ 2 + u ^ 2) * (1 + 1) -/ ring

variable [T : Cert]

abbrev Ht := @Hc _ trim
def kw (A : Cfg) (m : Mv) : Prop := m.p = 0 → deg A < 8 + if m.t ∈ A.s then 1 else 0
instance (A m) : Decidable (kw A m) := by unfold kw; /-> ⊢ Decidable (m.p = 0 → deg A < 8 + if m.t ∈ A.s then 1 else 0) -/ infer_instance
omit T in
lemma co_trim {m} : @co trim A m = if kw A m then co A m else 0 := by
  have k : @kept trim A m.t = if deg A < 8 + if m.t ∈ A.s then 1 else 0 then 1 else 0 := (if_congr (by simp [Cut.top]) rfl rfl).trans (ite_not ..)
  rw [co_def]; unfold co; rw [k]; /-> ⊢ (if Ok A m then if m.p = 0 then (if deg A < 8 + if m.t ∈ A.s then 1 else 0 then 1 else 0) * if m.tog = true then if m.sw = true then chi else -chi else if m.t ∈ A.s then -0.6 else -0.4 else -1 else 0) = if kw A m then if Ok A m then if m.p = 0 then if m.tog = true then if m.sw = true then chi else -chi else if m.t ∈ A.s then -0.6 else -0.4 else -1 else 0 else 0 -/ by_cases p : m.p = 0 <;> by_cases e : deg A < 8 + (if m.t ∈ A.s then 1 else 0) <;> simp [kw, p, e]
lemma ec_trim {e} : @ec _ trim A e = if kw A e.1 then ec A e else 0 := by simp [ec, co_trim]
lemma Ht_eq : Ht y A = @dg trim A * y A + ∑ e ∈ els A, @ec _ trim A e * y (et A e) :=
  congrArg _ ((@sum_els A _ trim _ (by simp +contextual)).trans (sum_els _ (by simp +contextual [ec_trim])).symm)
lemma el_deg {e} (h : e ∈ els A) : (kw A e.1 → (deg A < 9 ↔ deg (et A e) < 9)) ∧ (deg (et A e) < 8 → kw A e.1) := by
  obtain ⟨o, s, _⟩ := el_spec h
  --> o : Ok A e.1;  s : Sim (tg A e.1) (et A e)
  --> right✝ : word (et A e) = mw (word A) (dec A e.1) e.2.1 (inc A e.1) e.2.2 ∧ e.2.1 ≤ word A (dec A e.1) ∧ (word (tg A e.1) (inc A e.1) = 1 ↔ word (et A e) (inc A e.1) = 1)
  have a := o.deg; have b := o.2
  --> a : (deg (tg A e.1) + if e.1.t ∈ A.s then 1 else 0) = deg A + if e.1.t ∈ A.s ↔ e.1.tog = true then 0 else 1
  --> b : if e.1.p = 0 then e.1.tog = true ∨ e.1.sw = true else e.1.t ∉ A.s ∧ e.1.tog = false ∧ e.1.sw = true
  rw [kw, ← deg_of_fr s.1]; clear * - a b; /-> ⊢ ((e.1.p = 0 → deg A < 8 + if e.1.t ∈ A.s then 1 else 0) → (deg A < 9 ↔ deg (tg A e.1) < 9)) ∧ (deg (tg A e.1) < 8 → e.1.p = 0 → deg A < 8 + if e.1.t ∈ A.s then 1 else 0) -/ grind
lemma Ht_low (h : ∀ A, y A ≠ 0 → deg A < 8) : Ht y A = Hc y A := by
  rw [Ht_eq]
  --> ⊢ dg A * y A + ∑ e ∈ els A, ec A e * y (et A e) = Hc y A
  refine congrArg₂ _ (mul_eq_mul_right_iff.2 (or_iff_not_imp_right.2 fun e => ?_)) (sum_congr rfl fun e m => mul_eq_mul_right_iff.2 (or_iff_not_imp_right.2 fun e => ?_))
  --> e : ¬y A = 0  ⊢ dg A = dg A
  · simp [dg, co_trim, kw, Nat.lt_add_right _ (h A e)]
  --> e✝ : El;  m : e✝ ∈ els A;  e : ¬y (et A e✝) = 0  ⊢ ec A e✝ = ec A e✝
  · rw [ec_trim, if_pos ((el_deg m).2 (h _ e))]
lemma Ht_symm (h : Fs f) (y) : HasSum (fun A => Ht f A * y A - f A * Ht y A) 0 := letI := trim; Hc_symm h y
lemma Ht_le (h : Fs f) : ip f (Ht f) ≤ ip f (Hc f) := (letI := trim; ip_U h).ge.trans (ip_U h ▸ (nice_U h).trim_le)

def PP (q : ℕ → ℝ) (y : Cfg → ℝ) (A : Cfg) : ℝ := y A - Ht (fun B => q (deg B) * y B) A
def PT (q : ℕ → ℝ) (y : Cfg → ℝ) (A : Cfg) : ℝ := y A - q (deg A) * Ht y A
def AA (q al : ℕ → ℝ) (N : ℕ) (s : ℝ) (y : Cfg → ℝ) (A : Cfg) : ℝ :=
  q (deg A) * ∑ j ∈ range N, al j * (PP q)^[j] y A + s * PT q (GG (PP q y)) A
def res (f : Cfg → ℝ) (A : Cfg) : ℝ := src A - Hc f A
def iq (q : ℕ → ℝ) (x y : Cfg → ℝ) : ℝ := ip x fun A => q (deg A) * y A
@[fun_prop] lemma Fs.PP (h : Fs y) : Fs (PP q y) := letI := trim; h.sub h.mul'.Hc
@[fun_prop] lemma Fs.res (h : Fs f) : Fs (res f) := fs_src.sub h.Hc

lemma ip_PP (h : Fs y) : ip (PP q y) x = ip y (PT q x) :=
  (hs_eq (h.PP.ip _) ((h.ip _).sub (Ht_symm (h.mul' (F := fun A => q (deg A))) x)) fun A => by unfold PP PT; ring).trans (sub_zero (ip y (PT q x)))
lemma iq_PP (h : Fs y) : iq q (PP q y) x = iq q y (PP q x) := (ip_PP h).trans (tsum_congr fun A => by unfold PP PT; /-> ⊢ y A * ((fun A => q (deg A) * x A) A - q (deg A) * Ht (fun A => q (deg A) * x A) A) = y A * (fun A => q (deg A) * (x A - Ht (fun B => q (deg B) * x B) A)) A -/ ring)
lemma iq_comm : iq q x y = iq q y x := tsum_congr fun A => by ring

lemma ip_AA (h : Fs x) : ip x (AA q al N s y) = ∑ j ∈ range N, al j * iq q x ((PP q)^[j] y) + s * ip (PP q x) (GG (PP q y)) := by
  rw [ip_PP h]
  --> ⊢ ip x (AA q al N s y) = ∑ j ∈ range N, al j * iq q x ((PP q)^[j] y) + s * ip x (PT q (GG (PP q y)))
  refine hs_eq (h.ip _) ((hasSum_sum fun j _ => (h.ip _).mul_left _).add ((h.ip _).mul_left _)) fun A => ?_
  --> A : Cfg
  --> ⊢ x A * AA q al N s y A = ∑ i ∈ range N, al i * (x A * (q (deg A) * (PP q)^[i] y A)) + s * (x A * PT q (GG (PP q y)) A)
  simp only [AA, mul_add, mul_sum, mul_left_comm]

lemma symm_GG : Symm GG := fun x y ⟨S, a⟩ ⟨R, b⟩ => by
  --> ⊢ ip x (GG y) = ip y (GG x)
  have i {y : Cfg → ℝ} {S} (h : ∀ A ∉ S, y A = 0) (F) : ip y F = ∑ B ∈ S, y B * F B := tsum_eq_sum fun A a => by simp [h A a]
  have e (y A) : GG y A = ip y (GK A) := (hs_GG y A).tsum_eq.symm.trans (ip_comm _ _)
  simp only [i a, i b, e, mul_sum]
  --> ⊢ ∑ x_1 ∈ S, ∑ i ∈ R, x x_1 * (y i * GK x_1 i) = ∑ x_1 ∈ R, ∑ i ∈ S, y x_1 * (x i * GK x_1 i)
  rw [sum_comm]; congr! 2; rw [GK_comm]; /-> x✝¹ : Cfg;  a✝¹ : x✝¹ ∈ R;  x✝ : Cfg;  a✝ : x✝ ∈ S  ⊢ x x✝ * (y x✝¹ * GK x✝¹ x✝) = y x✝¹ * (x x✝ * GK x✝¹ x✝) -/ ring

lemma symm_AA : Symm (AA q al N s) := fun x y a b => by
  --> ⊢ ip x (AA q al N s y) = ip y (AA q al N s x)
  rw [ip_AA a, ip_AA b, symm_GG _ _ a.PP b.PP]
  --> ⊢ ∑ j ∈ range N, al j * iq q x ((PP q)^[j] y) + s * ip (PP q y) (GG (PP q x)) = ∑ j ∈ range N, al j * iq q y ((PP q)^[j] x) + s * ip (PP q y) (GG (PP q x))
  refine congrArg (· + _) (sum_congr rfl fun j z => congrArg _ ?_)
  --> j : ℕ;  z : j ∈ range N  ⊢ iq q x ((PP q)^[j] y) = iq q y ((PP q)^[j] x)
  clear z
  induction' j with j ih generalizing y
  --> ⊢ iq q x ((PP q)^[0] y) = iq q y ((PP q)^[0] x)
  · exact iq_comm
  --> ih : ∀ (y : Cfg → ℝ), Fs y → iq q x ((PP q)^[j] y) = iq q y ((PP q)^[j] x)
  --> ⊢ iq q x ((PP q)^[j + 1] y) = iq q y ((PP q)^[j + 1] x)
  · rw [iterate_succ_apply, ih _ b.PP, iq_PP b, iterate_succ_apply']

lemma QF_add (h : Fs f) (k : Fs x) : QF Hc (fun A => f A + x A) = 0.4 - ip src f - ip (res f) f - (2 * ip (res f) x - ip x (Hc x)) := by
  have := hs_eq (((h.add k).ip (Hc fun A => f A + x A)).sub ((fs_src.ip fun A => f A + x A).mul_left 2))
    (((((k.ip (Hc x)).sub (fs_src.ip f)).sub (h.res.ip f)).sub ((h.res.ip x).mul_left 2)).sub (Hc_symm h x))
    fun A => by rw [Hc_add, res]; /-> A : Cfg  ⊢ (f A + x A) * (Hc f A + Hc x A) - 2 * (src A * (f A + x A)) = x A * Hc x A - src A * f A - (src A - Hc f A) * f A - 2 * ((src A - Hc f A) * x A) - (Hc f A * x A - f A * Hc x A) -/ ring
  --> this : (ip (fun A => f A + x A) (Hc fun A => f A + x A) - 2 * ip src fun A => f A + x A) = ip x (Hc x) - ip src f - ip (res f) f - 2 * ip (res f) x - 0
  unfold QF; /-> ⊢ (0.4 - 2 * ip src fun A => f A + x A) + ip (fun A => f A + x A) (Hc fun A => f A + x A) = … -/ linarith

def alp (a b : ℝ) (j : ℕ) : ℝ := if j = 0 then 2 * a - a * a else if j = 1 then 2 * b + a * a - 2 * a * b else if j = 2 then 2 * a * b - b * b else b * b

theorem upper (h : Fs f) (q0 : ∀ n, q n ≠ 0 → n < 8) (a b) : value ≤ 0.4 - ip src f - ip (res f) f - ip (res f) (AA q (alp a b) 4 0 (res f)) := by
  have k : Fs fun A => a * (q (deg A) * res f A) + b * (q (deg A) * PP q (res f) A) := h.res.mul'.mul'.add h.res.PP.mul'.mul'
  grw [(nice_U (h.add k)).value_le, QF_U (h.add k), QF_add h k, ip_AA h.res]
  --> ⊢ 0.4 - ip src f - ip (res f) f - ((2 * ip (res f) fun A => a * (q (deg A) * res f A) + b * (q (deg A) * PP q (res f) A)) - ip (fun A => a * (q (deg A) * res f A) + b * (q (deg A) * PP q (res f) A)) (Hc fun A => a * (q (deg A) * res f A) + b * (q (deg A) * PP q (res f) A))) ≤ 0.4 - ip src f - ip (res f) f - (∑ j ∈ range 4, alp a b j * iq q (res f) ((PP q)^[j] (res f)) + 0 * ip (PP q (res f)) (GG (PP q (res f))))
  have h := h.res
  --> h : Fs (res f)
  generalize res f = r at *
  --> r : Cfg → ℝ;  k : Fs fun A => a * (q (deg A) * r A) + b * (q (deg A) * PP q r A);  h : Fs r
  --> ⊢ 0.4 - ip src f - ip r f - ((2 * ip r fun A => a * (q (deg A) * r A) + b * (q (deg A) * PP q r A)) - ip (fun A => a * (q (deg A) * r A) + b * (q (deg A) * PP q r A)) (Hc fun A => a * (q (deg A) * r A) + b * (q (deg A) * PP q r A))) ≤ 0.4 - ip src f - ip r f - (∑ j ∈ range 4, alp a b j * iq q r ((PP q)^[j] r) + 0 * ip (PP q r) (GG (PP q r)))
  have i (j) : HasSum _ (iq q r _) := h.ip fun A => q (deg A) * (PP q)^[j] r A
  --> i : ∀ (j : ℕ), HasSum (fun A => r A * (q (deg A) * (PP q)^[j] r A)) (iq q r ((PP q)^[j] r))
  have p (j) : HasSum _ (iq q (PP q r) _) := h.PP.ip fun A => q (deg A) * (PP q)^[j] r A
  --> p : ∀ (j : ℕ), HasSum (fun A => PP q r A * (q (deg A) * (PP q)^[j] r A)) (iq q (PP q r) ((PP q)^[j] r))
  rw [hs_eq (((h.ip _).mul_left 2).sub (k.ip _)) ((((i 0).mul_left (2 * a - a * a)).add ((i 1).mul_left (2 * b + a * a - 2 * a * b))).add
    ((((i 2).mul_left (a * b)).add ((p 1).mul_left (a * b - b * b))).add ((p 2).mul_left (b * b)))) fun A => by
      --> A : Cfg
      --> ⊢ 2 * (r A * (a * (q (deg A) * r A) + b * (q (deg A) * PP q r A))) - (a * (q (deg A) * r A) + b * (q (deg A) * PP q r A)) * Hc … A = (2 * a - a * a) * (r A * (q (deg A) * (PP q)^[0] r A)) + (2 * b + a * a - 2 * a * b) * (r A * (q (deg A) * (PP q)^[1] r A)) + (a * b * (r A * (q (deg A) * (PP q)^[2] r A)) + (a * b - b * b) * (PP q r A * (q (deg A) * (PP q)^[1] r A)) + b * b * (PP q r A * (q (deg A) * (PP q)^[2] r A)))
      rw [Hc_add, Hc_mul, Hc_mul]; simp [PP, fun (y : Cfg → ℝ) A => @Ht_low A (fun B => q (deg B) * y B) _ fun _ e => q0 _ (left_ne_zero_of_mul e)]; ring]
  --> ⊢ 0.4 - ip src f - ip r f - ((2 * a - a * a) * iq q r ((PP q)^[0] r) + (2 * b + a * a - 2 * a * b) * iq q r ((PP q)^[1] r) + (a * b * iq q r ((PP q)^[2] r) + (a * b - b * b) * iq q (PP q r) ((PP q)^[1] r) + b * b * iq q (PP q r) ((PP q)^[2] r))) ≤ …
  simp [iq_PP h, sum_range_succ, alp]; /-> ⊢ 0.4 ≤ 0.4 - ip src f - ip r f - ((2 * a - a * a) * iq q r r + (2 * b + a * a - 2 * a * b) * iq q r (PP q r) + (2 * a * b - b * b) * iq q r (PP q (PP q r)) + b * b * iq q r (PP q (PP q (PP q r)))) + ((2 * a - a * a) * iq q r r + (2 * b + a * a - 2 * a * b) * iq q r (PP q r) + (a * b * iq q r (PP q (PP q r)) + (a * b - b * b) * iq q r (PP q (PP q r)) + b * b * iq q r (PP q (PP q (PP q r))))) + ip r f + ip src f -/ linarith

lemma flip_one {a d} : (one d).flip a = one (fd a d) := by simp [one, Cfg.flip, Cfg.map, cfg, ev_fd]
def sgn (a : Dir) : ℝ := if a.val % 2 = 0 then -1 else 1
lemma src_flip {a} : src (A.flip a) = sgn a * src A := by
  simp only [src, dl_inv (θ := Cfg.flip a) (θ' := Cfg.flip a) (fun _ => flip_flip) fun _ => flip_flip, flip_one]
  --> ⊢ chi * (dl (one (fd a 2)) A - dl (one (fd a 0)) A) = sgn a * (chi * (dl (one 2) A - dl (one 0) A))
  fin_cases a <;> simp [fd, sgn] <;> ring

lemma Hc_nonneg (h : Fs f) : 0 ≤ ip f (Hc f) := ip_U h ▸ (nice_U h).out_le ∅

lemma Hc_ne (h : Ht f A ≠ 0) : ∃ B, f B ≠ 0 ∧ (deg A < 9 ↔ deg B < 9) ∧ ∀ g, word A g ≤ word B g + 3 := by
  by_cases z : f A = 0
  swap; /-> z : ¬f A = 0 -/ exact ⟨A, z, by simp⟩
  --> z : f A = 0
  rw [Ht_eq, z, mul_zero, zero_add] at h
  --> h : ∑ e ∈ els A, ec A e * f (et A e) ≠ 0
  obtain ⟨e, a, b⟩ := exists_ne_zero_of_sum_ne_zero h
  --> e : El;  a : e ∈ els A;  b : ec A e * f (et A e) ≠ 0
  obtain ⟨o, s, w, _⟩ := el_spec a
  --> o : Ok A e.1;  s : Sim (tg A e.1) (et A e)
  --> w : word (et A e) = mw (word A) (dec A e.1) e.2.1 (inc A e.1) e.2.2
  --> right✝ : e.2.1 ≤ word A (dec A e.1) ∧ (word (tg A e.1) (inc A e.1) = 1 ↔ word (et A e) (inc A e.1) = 1)
  have := (mem_els.1 a).1
  --> this : e.2.1 < 4
  refine ⟨_, right_ne_zero_of_mul b, (el_deg a).1 (ite_ne_right_iff.1 (ec_trim ▸ left_ne_zero_of_mul b)).1, fun g => ?_⟩
  --> g : Gap  ⊢ word A g ≤ word (et A e) g + 3
  rw [w, mw]; /-> ⊢ word A g ≤ ((word A g + if inc A e.1 = g then e.2.2 else 0) - if dec A e.1 = g then e.2.1 else 0) + 3 -/ split_ifs <;> omega

theorem lower (c : CertOk) (h : Fs f) (o : OddF f) (q0 : ∀ n, q n ≠ 0 → n < 9) (s : ∀ A, res f A ≠ 0 → deg A < 9 ∧ ∀ g, word A g + 3 < BX g) :
    0.4 - ip src f - ip (res f) f - ip (res f) (AA q 1 2 1 (res f)) ≤ value := by
  refine le_value fun F hF => ?_
  --> F : Cfg → ℝ;  hF : Fs F  ⊢ 0.4 - ip src f - ip (res f) f - ip (res f) (AA q 1 2 1 (res f)) ≤ QF Hr F
  obtain ⟨u, k, rfl⟩ := U_surj hF
  --> u : Cfg → ℝ;  k : Fs u;  hF : Fs (U u)
  --> ⊢ 0.4 - ip src f - ip (res f) f - ip (res f) (AA q 1 2 1 (res f)) ≤ QF Hr (U u)
  have k' := k.flip (d := 0)
  --> k' : Fs fun A => u (Cfg.flip 0 A)
  have a : QF Hc (fun A => 0.5 * (u A - u (A.flip 0))) ≤ QF Hc u := by
    have p := (k.add k').mul' (F := fun _ => 0.5)
    --> p : Fs fun A => 0.5 * (u A + u (Cfg.flip 0 A))
    have e := hs_eq ((((k.sub k').mul' (F := fun _ => 0.5)).ip (Hc fun A => 0.5 * (u A - u (A.flip 0)))).add (p.ip (Hc fun A => 0.5 * (u A + u (A.flip 0)))))
      ((k.ip (Hc u)).add (((k.mul (G := Hc u)).null (θ := .flip 0) (fun _ => flip_flip) fun _ => flip_flip).mul_left 0.5))
      fun A => by simp only [Hc_mul, Hc_add, Hc_sub, Hc_flip]; /-> A : Cfg  ⊢ 0.5 * (u A - u (Cfg.flip 0 A)) * (0.5 * (Hc u A - Hc (fun A => u (Cfg.flip 0 A)) A)) + 0.5 * (u A + u (Cfg.flip 0 A)) * (0.5 * (Hc u A + Hc (fun A => u (Cfg.flip 0 A)) A)) = u A * Hc u A + 0.5 * (u (Cfg.flip 0 A) * Hc (fun A => u (Cfg.flip 0 A)) A - u A * Hc u A) -/ ring
    --> e : ip (fun A => 0.5 * (u A - u (Cfg.flip 0 A))) (Hc fun A => 0.5 * (u A - u (Cfg.flip 0 A))) + ip (fun A => 0.5 * (u A + u (Cfg.flip 0 A))) (Hc fun A => 0.5 * (u A + u (Cfg.flip 0 A))) = ip u (Hc u) + 0.5 * 0
    simp [QF, ip_src, flip_one, fd]; /-> ⊢ 0.4 - 2 * (chi * (0.5 * (u (one 2) - u (one 0)) - 0.5 * (u (one 0) - u (one 2)))) + ip (fun A => 0.5 * (u A - u (Cfg.flip 0 A))) (Hc …) ≤ 0.4 - 2 * (chi * (u (one 2) - u (one 0))) + ip u (Hc u) -/ linarith [Hc_nonneg p]
  have oH [Cut] {f} (o : OddF f) : OddF (Hc f) := fun A => by simpa [Hc_flip, o _] using Hc_mul (c := -1)
  have or : OddF (res f) := fun A => by simp [res, oH o A, src_flip, sgn]; /-> A : Cfg  ⊢ -src A + Hc f A = Hc f A - src A -/ ring
  have oq : OddF fun A => q (deg A) * res f A := fun A => by simp [or A]
  have fq := h.res.mul' (F := fun A => q (deg A))
  --> fq : Fs fun A => q (deg A) * res f A
  obtain ⟨x, fx, ox, e⟩ : ∃ x, Fs x ∧ OddF x ∧ ∀ A, 0.5 * (u A - u (A.flip 0)) = f A + (q (deg A) * res f A + x A) :=
    ⟨_, (((k.sub k').mul' (F := fun _ => 0.5)).sub h).sub fq, fun A => by simp [o A, or A]; ring, fun A => by ring⟩
  grw [QF_U k, ← a, funext e, QF_add h (fq.add fx), ← Ht_le (fq.add fx), ip_AA h.res]
  --> ⊢ 0.4 - ip src f - ip (res f) f - (∑ j ∈ range 2, 1 j * iq q (res f) ((PP q)^[j] (res f)) + 1 * ip (PP q (res f)) (GG (PP q (res f)))) ≤ 0.4 - ip src f - ip (res f) f - ((2 * ip (res f) fun A => q (deg A) * res f A + x A) - ip (fun A => q (deg A) * res f A + x A) (Ht fun A => q (deg A) * res f A + x A))
  have h := h.res
  --> h : Fs (res f)
  generalize res f = r at *
  --> r : Cfg → ℝ;  s : ∀ (A : Cfg), r A ≠ 0 → deg A < 9 ∧ ∀ (g : Gap), word A g + 3 < BX g;  or : OddF r
  --> oq : OddF fun A => q (deg A) * r A;  fq : Fs fun A => q (deg A) * r A
  --> e : ∀ (A : Cfg), 0.5 * (u A - u (Cfg.flip 0 A)) = f A + (q (deg A) * r A + x A);  h : Fs r
  --> ⊢ 0.4 - ip src f - ip r f - (∑ j ∈ range 2, 1 j * iq q r ((PP q)^[j] r) + 1 * ip (PP q r) (GG (PP q r))) ≤ 0.4 - ip src f - ip r f - ((2 * ip r fun A => q (deg A) * r A + x A) - ip (fun A => q (deg A) * r A + x A) (Ht fun A => q (deg A) * r A + x A))
  letI := trim
  have g := green c fx ox (h.PP (q := q)) fun A n => ⟨fun z => n ?_, ?_⟩
  --> g : 2 * ip (PP q r) x ≤ ip (PP q r) (GG (PP q r)) + ip x (Hc x)
  · have := hs_eq (((h.ip fun A => q (deg A) * r A + x A).mul_left 2).sub ((fq.add fx).ip (Hc fun A => q (deg A) * r A + x A)))
      (((((h.ip fun A => q (deg A) * r A).add (h.ip fun A => q (deg A) * PP q r A)).add (((h.PP (q := q)).ip x).mul_left 2)).sub
      (fx.ip (Hc x))).add (Hc_symm fq x)) fun A => by rw [Hc_add, PP, Ht]; /-> A : Cfg  ⊢ 2 * (r A * (q (deg A) * r A + x A)) - (q (deg A) * r A + x A) * (Hc (fun A => q (deg A) * r A) A + Hc x A) = r A * (q (deg A) * r A) + r A * (q (deg A) * (r A - Hc (fun B => q (deg B) * r B) A)) + 2 * ((r A - Hc (fun B => q (deg B) * r B) A) * x A) - x A * Hc x A + (Hc (fun A => q (deg A) * r A) A * x A - q (deg A) * r A * Hc x A) -/ ring
    --> this : (2 * ip r fun A => q (deg A) * r A + x A) - ip (fun A => q (deg A) * r A + x A) (Hc fun A => q (deg A) * r A + x A) = ((ip r fun A => q (deg A) * r A) + ip r fun A => q (deg A) * PP q r A) + 2 * ip (PP q r) x - ip x (Hc x) + 0
    simp [sum_range_succ, iq]; /-> ⊢ 0.4 ≤ … + (((ip r fun A => q (deg A) * r A) + ip r fun A => q (deg A) * PP q r A) + ip (PP q r) (GG (PP q r))) + ip r f + ip src f -/ linarith
  --> A : Cfg;  n : PP q r A ≠ 0;  z : deg A = 0  ⊢ PP q r A = 0
  · have : A.flip 0 = A := map_self fun x a => by rw [card_le_one.1 (by rw [card_s, z]) x a 0 A.z, fl_zero]
    have a := or A
    --> a : r (Cfg.flip 0 A) = -r A
    have b := oH oq A
    --> b : Hc (fun A => q (deg A) * r A) (Cfg.flip 0 A) = -Hc (fun A => q (deg A) * r A) A
    rw [this] at a b; rw [PP, Ht]; /-> a : r A = -r A;  b : Hc (fun A => q (deg A) * r A) A = -Hc (fun A => q (deg A) * r A) A  ⊢ r A - Hc (fun B => q (deg B) * r B) A = 0 -/ linarith
  --> A : Cfg;  n : PP q r A ≠ 0  ⊢ deg A < 9 ∧ ∀ (g : Gap), word A g < BX g
  by_cases z : r A = 0
  --> z : r A = 0
  · obtain ⟨B, a, b, c⟩ := Hc_ne (by simpa [PP, z] using n)
    --> B : Cfg;  a : q (deg B) * r B ≠ 0;  b : deg A < 9 ↔ deg B < 9
    --> c : ∀ (g : Gap), word A g ≤ word B g + 3
    rw [mul_ne_zero_iff] at a
    --> a : q (deg B) ≠ 0 ∧ r B ≠ 0
    exact ⟨b.2 (s B a.2).1, fun g => (c g).trans_lt ((s B a.2).2 g)⟩
  --> z : ¬r A = 0
  · exact (s A z).imp_right fun a g => by linarith [a g]
end
end SD
end
section

/-! Bounded unbiased estimators, and e-values. -/
namespace SD
open Finset Chance MeasureTheory ProbabilityTheory
noncomputable section

structure Est (X : Draw → ℝ) (m B : ℝ) : Prop where
  meas : Measurable X
  le : ∀ d, |X d| ≤ B
  eq : ∫ d, X d ∂law = m

variable {X Y : Draw → ℝ} {Z Z' : ℕ → Draw → ℝ} {m m' B B' c p : ℝ} {n k : ℕ} {μ b : ℕ → ℝ} {w : ℕ → ℕ}

namespace Est
lemma int (h : Est X m B) : Integrable X law := .of_bound h.meas.aestronglyMeasurable B (.of_forall h.le)
lemma nonneg (h : Est X m B) : 0 ≤ B := (abs_nonneg _).trans (h.le 0)
lemma const (h : |c| ≤ B) : Est (fun _ => c) c B := ⟨measurable_const, fun _ => h, by simp⟩
lemma congr (h : Est X m B) (e : ∀ d, Y d = X d) (a : m' = m) (b : B ≤ B') : Est Y m' B' :=
  funext e ▸ ⟨h.meas, fun d => (h.le d).trans b, a ▸ h.eq⟩
lemma mono (h : Est X m B) (b : B ≤ B') : Est X m B' := h.congr (fun _ => rfl) rfl b
lemma zero (e : ∀ d, X d = 0) (a : m = 0) (h : 0 ≤ B) : Est X m B := (const abs_zero.le).congr e a h
lemma mul (h : Est X m B) (c) : Est (fun d => c * X d) (c * m) (|c| * B) :=
  ⟨h.meas.const_mul c, fun d => by grw [abs_mul, h.le], by rw [integral_const_mul, h.eq]⟩
lemma mul' (h : c ≠ 0 → Est X m B) : Est (fun d => c * X d) (c * m) (|c| * B) :=
  if e : c = 0 then by simpa [e] using const abs_zero.le else (h e).mul c
lemma add (h : Est X m B) (k : Est Y m' B') : Est (fun d => X d + Y d) (m + m') (B + B') :=
  ⟨h.meas.add k.meas, fun d => by grw [abs_add_le, h.le, k.le], by rw [integral_add h.int k.int, h.eq, k.eq]⟩
lemma sum (h : ∀ i < n, Est (Z i) (μ i) (b i)) : Est (fun d => ∑ i ∈ range n, Z i d) (∑ i ∈ range n, μ i) (∑ i ∈ range n, b i) := by
  induction' n with n ih
  --> h : ∀ i < 0, Est (Z i) (μ i) (b i)
  --> ⊢ Est (fun d => ∑ i ∈ range 0, Z i d) (∑ i ∈ range 0, μ i) (∑ i ∈ range 0, b i)
  · exact const abs_zero.le
  --> ih : (∀ i < n, Est (Z i) (μ i) (b i)) → Est (fun d => ∑ i ∈ range n, Z i d) (∑ i ∈ range n, μ i) (∑ i ∈ range n, b i)
  --> h : ∀ i < n + 1, Est (Z i) (μ i) (b i)
  --> ⊢ Est (fun d => ∑ i ∈ range (n + 1), Z i d) (∑ i ∈ range (n + 1), μ i) (∑ i ∈ range (n + 1), b i)
  · simp only [sum_range_succ, Nat.forall_lt_succ_right] at *; /-> h : (∀ m < n, Est (Z m) (μ m) (b m)) ∧ Est (Z n) (μ n) (b n)  ⊢ Est (fun d => ∑ i ∈ range n, Z i d + Z n d) (∑ i ∈ range n, μ i + μ n) (∑ i ∈ range n, b i + b n) -/ exact (ih h.1).add h.2
lemma comp (h : Est X m B) {θ} (e : MeasurePreserving θ law law) : Est (fun d => X (θ d)) m B :=
  ⟨h.meas.comp e.1, fun _ => h.le _, by rw [← integral_map e.aemeasurable h.meas.aestronglyMeasurable, e.2, h.eq]⟩
lemma part (h : Est X m B) (i) : Est (fun d => X (part d i)) m B := h.comp (law_part i)

lemma indep (h : Est X m B) {φ : ℝ → ℝ} (f : Measurable φ) :
    ∫ d, φ (uniform d 0) * X (Chance.part d 0) ∂law = (∫ d, φ (uniform d 0) ∂law) * m := by
  have x := h.meas
  --> x : Measurable X
  have e : law.map (fun d k => d (Equiv.swap ([], 0) ([1], 0) k)) = law := Measure.map_infinitePi_infinitePi_of_inj (Equiv.injective _)
  nth_rw 2 [← (law_part 1).2]; nth_rw 1 [← e]
  --> ⊢ ∫ (d : Draw), … ∂Measure.map (fun d k => d ((Equiv.swap ([], 0) ([1], 0)) k)) law = (∫ (d : Draw), φ (uniform d 0) ∂Measure.map (fun x => Chance.part x 1) law) * m
  rw [integral_map (Measurable.aemeasurable (by fun_prop)) (Measurable.aestronglyMeasurable (by fun_prop)),
    integral_map (law_part 1).aemeasurable (Measurable.aestronglyMeasurable (by fun_prop)), ← (h.part 0).eq]
  --> ⊢ ∫ (x : Draw), φ (uniform (fun k => x ((Equiv.swap ([], 0) ([1], 0)) k)) 0) * X (Chance.part (fun k => x ((Equiv.swap ([], 0) ([1], 0)) k)) 0) ∂law = (∫ (x : Draw), φ (uniform (Chance.part x 1) 0) ∂law) * ∫ (d : Draw), X (Chance.part d 0) ∂law
  refine .trans ?_ (((indep_part.indepFun one_ne_zero).comp (f.comp (measurable_uniform 0)) x).integral_fun_mul_eq_mul_integral
    (Measurable.aestronglyMeasurable (by fun_prop)) (Measurable.aestronglyMeasurable (by fun_prop)))
  --> ⊢ … = ∫ (ω : Draw), ((φ ∘ fun x => uniform x 0) ∘ fun d => Chance.part d 1) ω * (X ∘ fun d => Chance.part d 0) ω ∂law
  unfold uniform Chance.part; simp [Equiv.swap_apply_def]

lemma coin (h : Est X m B) (a : 0 ≤ p) (b : p ≤ 1) : Est (fun d => if uniform d 0 < p then X (Chance.part d 0) else 0) (p * m) B := by
  have f : Measurable ((Set.Iio p).indicator (1 : ℝ → ℝ)) := measurable_one.indicator measurableSet_Iio
  refine ⟨.ite (measurable_uniform 0 measurableSet_Iio) (h.part 0).meas measurable_const, fun d => by split_ifs <;> simp [h.le, h.nonneg], ?_⟩
  --> ⊢ ∫ (d : Draw), if uniform d 0 < p then X (Chance.part d 0) else 0 ∂law = p * m
  have := h.indep f
  --> this : ∫ (d : Draw), (Set.Iio p).indicator 1 (uniform d 0) * X (Chance.part d 0) ∂law = (∫ (d : Draw), (Set.Iio p).indicator 1 (uniform d 0) ∂law) * m
  rw [← integral_map (law_uniform 0).aemeasurable f.aestronglyMeasurable, (law_uniform 0).2, integral_indicator_one measurableSet_Iio,
    measureReal_restrict_apply measurableSet_Iio, show Set.Iio p ∩ Set.Icc 0 1 = Set.Ico 0 p by grind] at this
  --> this : ∫ (d : Draw), (Set.Iio p).indicator 1 (uniform d 0) * X (Chance.part d 0) ∂law = ℙ.real (Set.Ico 0 p) * m
  simpa [Set.indicator, a] using this
end Est

/-- A family of estimators whose means add up to `m`. -/
def EstN (n : ℕ) (Z : ℕ → Draw → ℝ) (m B : ℝ) : Prop :=
  (∀ i < n, Est (Z i) (∫ d, Z i d ∂law) B) ∧ ∑ i ∈ range n, ∫ d, Z i d ∂law = m

namespace EstN
lemma of (h : ∀ i < n, Est (Z i) (μ i) B) : EstN n Z (∑ i ∈ range n, μ i) B :=
  ⟨fun i a => (h i a).eq ▸ h i a, sum_congr rfl fun i a => (h i (mem_range.1 a)).eq⟩
lemma const (h : ∀ i < n, Est (Z i) (m / n) B) (z : n = 0 → m = 0) : EstN n Z m B := by
  convert of h; /-> ⊢ m = ∑ i ∈ range n, m / ↑n -/ simpa using (mul_div_cancel_of_imp' (by simpa using z)).symm
lemma congr (h : EstN n Z m B) (e : ∀ i < n, ∀ d, Z' i d = Z i d) : EstN n Z' m B :=
  h.2 ▸ of fun i a => funext (e i a) ▸ h.1 i a
lemma add (h : EstN n Z m B) (e : EstN k (fun i => Z (n + i)) m' B) : EstN (n + k) Z (m + m') B :=
  ⟨fun i a => if b : i < n then h.1 i b else by simpa [not_lt.1 b] using e.1 (i - n) (by omega), by rw [sum_range_add, h.2, e.2]⟩
lemma sum (h : ∀ j < k, EstN (w j) (fun z => Z (∑ i ∈ range j, w i + z)) (μ j) B) : EstN (∑ i ∈ range k, w i) Z (∑ i ∈ range k, μ i) B := by
  induction' k with k ih
  --> h : ∀ j < 0, EstN (w j) (fun z => Z (∑ i ∈ range j, w i + z)) (μ j) B
  --> ⊢ EstN (∑ i ∈ range 0, w i) Z (∑ i ∈ range 0, μ i) B
  · simp [EstN]
  --> ih : (∀ j < k, EstN (w j) (fun z => Z (∑ i ∈ range j, w i + z)) (μ j) B) → EstN (∑ i ∈ range k, w i) Z (∑ i ∈ range k, μ i) B
  --> h : ∀ j < k + 1, EstN (w j) (fun z => Z (∑ i ∈ range j, w i + z)) (μ j) B
  --> ⊢ EstN (∑ i ∈ range (k + 1), w i) Z (∑ i ∈ range (k + 1), μ i) B
  · simp only [sum_range_succ, Nat.forall_lt_succ_right] at *; /-> h : (∀ m < k, EstN (w m) (fun z => Z (∑ i ∈ range m, w i + z)) (μ m) B) ∧ EstN (w k) (fun z => Z (∑ i ∈ range k, w i + z)) (μ k) B  ⊢ EstN (∑ i ∈ range k, w i + w k) Z (∑ i ∈ range k, μ i + μ k) B -/ exact (ih h.1).add h.2
lemma div (h : k ≠ 0 → EstN n Z m B) : EstN (k * n) (fun z => Z (z / k)) (k * m) B := by
  by_cases e : k = 0
  --> e : k = 0
  · simp [EstN, e]
  --> e : ¬k = 0
  simpa [← mul_sum, (h e).2, mul_comm n] using sum (k := n) (w := fun _ => k) (Z := fun z => Z (z / k)) fun j a =>
    of (μ := fun _ => ∫ d, Z j d ∂law) fun i b => by
      --> j : ℕ;  a : j < n;  i : ℕ;  b : i < k
      --> ⊢ Est (Z ((∑ i ∈ range j, k + i) / k)) (∫ (d : Draw), Z j d ∂law) B
      rw [Nat.div_eq_of_lt_le (k := j) (by simp) (by simp [add_mul, b])]; /-> ⊢ Est (Z j) (∫ (d : Draw), Z j d ∂law) B -/ exact (h e).1 j a

lemma bind (h : EstN n Z m B) (p : 0 < n) : Est (fun d => Z (randint d 0 n) (part d 0)) (m / n) B := by
  have s (i) : MeasurableSet {d | randint d 0 n = i} := measurable_randint 0 n (measurableSet_singleton i)
  have := Est.sum (n := n) (Z := fun i d => (if randint d 0 n = i then 1 else 0) * Z i (part d 0))
    (μ := fun i => 1 / n * ∫ d, Z i d ∂law) (b := fun _ => B) fun i a =>
    have e := h.1 i a
    ⟨.mul (.ite (s i) measurable_const measurable_const) (e.part 0).meas, fun d => by split_ifs <;> simp [e.le, e.nonneg], by
      --> i : ℕ;  a : i < n;  e : Est (Z i) (∫ (d : Draw), Z i d ∂law) B
      --> ⊢ ∫ (d : Draw), (if randint d 0 n = i then 1 else 0) * Z i (part d 0) ∂law = 1 / ↑n * ∫ (d : Draw), Z i d ∂law
      rw [← law_randint 0 a, ← integral_indicator_one (s i)]
      --> ⊢ … = (∫ (x : Draw), {d | randint d 0 n = i}.indicator 1 x ∂law) * ∫ (d : Draw), Z i d ∂law
      simp only [Set.indicator_apply]
      --> ⊢ … = (∫ (x : Draw), if x ∈ {d | randint d 0 n = i} then 1 x else 0 ∂law) * ∫ (d : Draw), Z i d ∂law
      exact e.indep ((measurable_from_nat (f := … (left out)
  --> this : Est (fun d => ∑ i ∈ range n, (if randint d 0 n = i then 1 else 0) * Z i (part d 0)) (∑ i ∈ range n, 1 / ↑n * ∫ (d : Draw), Z i d ∂law) (∑ i ∈ range n, B)
  simp [randint_lt _ _ p, ← mul_sum, h.2] at this
  --> this : Est (fun d => Z (randint d 0 n) (part d 0)) ((↑n)⁻¹ * m) (↑n * B)
  exact ⟨this.1, fun d => (h.1 _ (randint_lt _ _ p)).le _, this.3.trans (inv_mul_eq_div ..)⟩
end EstN

def EV (Y : Draw → ℝ) (m : ℝ) : Prop := Measurable Y ∧ (∀ d, 0 ≤ Y d) ∧ ∫⁻ d, .ofReal (Y d) ∂law ≤ .ofReal (Real.exp (-m))

lemma EV.zero : EV (fun _ => 0) m := by simp [EV]
lemma Est.ev (h : Est X m 1) : EV (fun d => 1 - X d) m := by
  have e := (const abs_one.le).add (h.mul (-1))
  --> e : Est (fun d => 1 + -1 * X d) (1 + -1 * m) (1 + |(-1)| * 1)
  simp only [neg_one_mul, ← sub_eq_add_neg] at e
  --> e : Est (fun d => 1 - X d) (1 - m) (1 + |(-1)| * 1)
  have p (d) := sub_nonneg.2 (le_of_abs_le (h.le d))
  --> p : ∀ (d : Draw), 0 ≤ 1 - X d
  refine ⟨e.1, p, ?_⟩
  --> ⊢ ∫⁻ (d : Draw), ENNReal.ofReal ((fun d => 1 - X d) d) ∂law ≤ ENNReal.ofReal (Real.exp (-m))
  grw [← ofReal_integral_eq_lintegral_ofReal e.int (.of_forall p), e.3, Real.one_sub_le_exp_neg]

lemma EV.prod (h : ∀ i < n, EV (Z i) (μ i)) : EV (fun d => ∏ i ∈ range n, Z i (part d i)) (∑ i ∈ range n, μ i) := by
  have h (i : Fin n) := h i i.2
  --> h : ∀ (i : Fin n), EV (Z ↑i) (μ ↑i)
  simp only [prod_range, sum_range]
  --> ⊢ EV (fun d => ∏ i, Z (↑i) (part d ↑i)) (∑ i, μ ↑i)
  have a (i) := (h i).1.comp (measurable_part i)
  --> a : ∀ (i : Fin n), Measurable (Z ↑i ∘ fun x => part x ↑i)
  refine ⟨measurable_prod _ fun i _ => a i, fun d => prod_nonneg fun i _ => (h i).2.1 _, ?_⟩
  --> ⊢ ∫⁻ (d : Draw), ENNReal.ofReal ((fun d => ∏ i, Z (↑i) (part d ↑i)) d) ∂law ≤ ENNReal.ofReal (Real.exp (-∑ i, μ ↑i))
  rw [lintegral_congr fun d => ENNReal.ofReal_prod_of_nonneg fun i _ => (h i).2.1 _, ← sum_neg_distrib, Real.exp_sum,
    ENNReal.ofReal_prod_of_nonneg fun _ _ => Real.exp_nonneg _]
  --> ⊢ ∫⁻ (a : Draw), ∏ i, ENNReal.ofReal (Z (↑i) (part a ↑i)) ∂law ≤ ∏ i, ENNReal.ofReal (Real.exp (-μ ↑i))
  refine (lintegral_prod_eq_prod_lintegral_of_indepFun _ _ ((indep_part.precomp Fin.val_injective).comp _ fun i => (h i).1.ennreal_ofReal)
    fun i => (a i).ennreal_ofReal).trans_le (prod_le_prod' fun i _ => ?_)
  --> i : Fin n;  x✝ : i ∈ univ
  --> ⊢ ∫⁻ (ω : Draw), ((fun x => ENNReal.ofReal (Z (↑i) x)) ∘ fun d => part d ↑i) ω ∂law ≤ ENNReal.ofReal (Real.exp (-μ ↑i))
  exact ((law_part i).lintegral_comp (h i).1.ennreal_ofReal).trans_le (h i).2.2

lemma EV.markov (h : EV Y m) (e : (1 : ℝ) / 10 ^ 9 < law.real {d | 1e9 * Real.exp c ≤ Y d}) : c + m ≤ 0 := by
  have := ENNReal.toReal_mono (by simp) ((mul_meas_ge_le_lintegral h.1.ennreal_ofReal (.ofReal (1e9 * Real.exp c))).trans h.2.2)
  --> this : (ENNReal.ofReal (1e9 * Real.exp c) * law {x | ENNReal.ofReal (1e9 * Real.exp c) ≤ ENNReal.ofReal (Y x)}).toReal ≤ (ENNReal.ofReal (Real.exp (-m))).toReal
  simp only [ENNReal.ofReal_le_ofReal_iff (h.2.1 _), ENNReal.toReal_mul] at this
  --> this : (ENNReal.ofReal (1e9 * Real.exp c)).toReal * (law {x | 1e9 * Real.exp c ≤ Y x}).toReal ≤ …
  rw [ENNReal.toReal_ofReal (by positivity), ENNReal.toReal_ofReal (by positivity), ← measureReal_def] at this
  --> this : 1e9 * Real.exp c * law.real {x | 1e9 * Real.exp c ≤ Y x} ≤ Real.exp (-m)
  grw [← e] at this
  --> this : 1e9 * Real.exp c * (1 / 10 ^ 9) < Real.exp (-m)
  linarith [Real.exp_le_exp.1 (by linarith : Real.exp c ≤ Real.exp (-m))]
end
end SD
end
section

/-! The program's encoding of words and moves. -/
namespace SD
open Finset Function Prog
noncomputable section

lemma digits_sum {b} (u : ℕ → ℕ) (n r) (h : ∀ i < n, u i < b) : let x := ∑ i ∈ range n, u i * b ^ i + b ^ n * r
    x / b ^ n = r ∧ ∀ k < n, x / b ^ k % b = u k := by
  induction' n with n ih generalizing r
  --> h : ∀ i < 0, u i < b
  --> ⊢ let x := ∑ i ∈ range 0, u i * b ^ i + b ^ 0 * r; x / b ^ 0 = r ∧ ∀ k < 0, x / b ^ k % b = u k
  · simp
  --> ih : ∀ (r : ℕ), (∀ i < n, u i < b) → let x := ∑ i ∈ range n, u i * b ^ i + b ^ n * r; x / b ^ n = r ∧ ∀ k < n, x / b ^ k % b = u k
  --> h : ∀ i < n + 1, u i < b
  --> ⊢ let x := ∑ i ∈ range (n + 1), u i * b ^ i + b ^ (n + 1) * r; x / b ^ (n + 1) = r ∧ ∀ k < n + 1, x / b ^ k % b = u k
  rw [Nat.forall_lt_succ_right] at h
  --> h : (∀ m < n, u m < b) ∧ u n < b
  have := ih (u n + b * r) h.1
  --> this : let x := ∑ i ∈ range n, u i * b ^ i + b ^ n * (u n + b * r); x / b ^ n = u n + b * r ∧ ∀ k < n, x / b ^ k % b = u k
  rw [sum_range_succ, add_assoc, show u n * b ^ n + b ^ (n + 1) * r = b ^ n * (u n + b * r) by ring]
  --> ⊢ let x := ∑ x ∈ range n, u x * b ^ x + b ^ n * (u n + b * r); …
  simp only [Nat.forall_lt_succ_right, pow_succ, ← Nat.div_div_eq_div_mul, this.1]
  --> ⊢ (u n + b * r) / b = r ∧ (∀ m < n, (∑ x ∈ range n, u x * b ^ x + b ^ n * (u n + b * r)) / b ^ m % b = u m) ∧ (u n + b * r) % b = u n
  exact ⟨by simp [Nat.add_mul_div_left _ _ h.2.pos, h.2], this.2, by simp [Nat.mod_eq_of_lt h.2]⟩
lemma digits_sum' {b} (u : ℕ → ℕ) (h : ∀ i, u i < b) (n k) : (∑ i ∈ range n, u i * b ^ i) < b ^ n ∧
    (∑ i ∈ range n, u i * b ^ i) / b ^ k % b = if k < n then u k else 0 := by
  have p := (h 0).pos
  --> p : 0 < b
  have := digits_sum u n 0 fun i _ => h i
  --> this : have x := ∑ i ∈ range n, u i * b ^ i + b ^ n * 0; x / b ^ n = 0 ∧ ∀ k < n, x / b ^ k % b = u k
  simp [p.ne'] at this
  --> this : ∑ i ∈ range n, u i * b ^ i < b ^ n ∧ ∀ k < n, (∑ i ∈ range n, u i * b ^ i) / b ^ k % b = u k
  refine ⟨this.1, ?_⟩
  --> ⊢ (∑ i ∈ range n, u i * b ^ i) / b ^ k % b = if k < n then u k else 0
  split_ifs with e
  --> e : k < n  ⊢ (∑ i ∈ range n, u i * b ^ i) / b ^ k % b = u k
  exacts [this.2 k e, by rw [Nat.div_eq_of_lt (this.1.trans_le (Nat.pow_le_pow_right p (by omega))), Nat.zero_mod]]

lemma usum8_eq (f) : usum8 f = ∑ k ∈ range 8, f k := by simp [usum8, sum_range_succ, add_assoc]
lemma usum9_eq (f) : usum9 f = ∑ k ∈ range 9, f k := by rw [usum9, usum8_eq, ← sum_range_succ]
lemma ltr_succ (x k) : ltr x (k + 1) = x / 256 ^ k % 256 := by simp [ltr_eq, P256_eq]
@[simp] lemma ltr_zero (x) : ltr x 0 = 0 := by simp [ltr_eq]
@[simp] lemma sel_zero (x y) : sel 0 x y = x := by simp [sel_eq]
@[simp] lemma sel_one (x y) : sel 1 x y = y := by simp [sel_eq]
lemma mod_sum (x n) : x % 256 ^ n = ∑ k ∈ range n, ltr x (k + 1) * 256 ^ k := by
  induction n <;> simp [Nat.mod_one, Nat.mod_pow_succ, sum_range_succ, *, ltr_succ, mul_comm]
lemma mod_lt_mod {x i j} : x % 256 ^ i < x % 256 ^ j ↔ ∃ k, i ≤ k ∧ k < j ∧ ltr x (k + 1) ≠ 0 := by
  simp only [mod_sum]
  --> ⊢ ∑ k ∈ range i, ltr x (k + 1) * 256 ^ k < ∑ k ∈ range j, ltr x (k + 1) * 256 ^ k ↔ …
  rcases le_total i j with h | h <;> simp [← sum_range_add_sum_Ico _ h, pos_iff_ne_zero]; /-> h : j ≤ i  ⊢ ∀ (x_1 : ℕ), i ≤ x_1 → x_1 < j → ltr x (x_1 + 1) = 0 -/ omega
lemma mask_spec (x k) : mask x < 256 ∧ mask x / 2 ^ k % 2 = if k < 8 then min (ltr x (k + 1)) 1 else 0 := by
  rw [mask_eq, usum8_eq, ltr_succ]; /-> ⊢ ∑ k ∈ range 8, min (x / 256 ^ k % 256) 1 * 2 ^ k < 256 ∧ (∑ k ∈ range 8, min (x / 256 ^ k % 256) 1 * 2 ^ k) / 2 ^ k % 2 = if k < 8 then min (x / 256 ^ k % 256) 1 else 0 -/ exact digits_sum' _ (fun _ => by omega) 8 k
lemma mask2_spec (x y) : mask2 x y / 256 = mask x ∧ mask2 x y % 256 = mask y := by
  have := (mask_spec y 0).1
  --> this : mask y < 256
  rw [mask2_eq]; /-> ⊢ (256 * mask x + mask y) / 256 = mask x ∧ (256 * mask x + mask y) % 256 = mask y -/ omega
lemma swapped_add (x y) : swapped x y + swapped y x = if x = y then 0 else 1 := by simp only [swapped_eq]; /-> ⊢ ((if mask x < mask y ∨ mask x = mask y ∧ x < y then 1 else 0) + if mask y < mask x ∨ mask y = mask x ∧ y < x then 1 else 0) = if x = y then 0 else 1 -/ grind

def dir (ax m : ℕ) : Dir := ⟨ax % 2 + 2 * (m % 2), by omega⟩
def gap (ax G : ℕ) : Gap := (dir ax G, G / 2)
irreducible_def hw (w : Wd) (d : Dir) : ℕ := ∑ k ∈ range 8, w (d, k + 1) * 256 ^ k
def XW (A : Cfg) (ax s : ℕ) : ℕ := hw (word A) (dir ax s)
def MK (A : Cfg) (ax : ℕ) : ℕ := mask2 (XW A ax 0) (XW A ax 1)
structure Sm (R : ℕ) (A : Cfg) : Prop where
  pos : 1 ≤ deg A
  le : deg A ≤ 8
  lt : ∀ g, word A g + R < 150

variable {A B : Cfg} {ax m s i j k G H R : ℕ} {d : Dir} {g : Gap}

lemma Sm.mono (h : Sm R A) (e : k ≤ R) : Sm k A := ⟨h.1, h.2, fun g => by linarith [h.3 g]⟩
lemma dir_val (a : ax < 2) (m) : ax + 2 * (m % 2) = dir ax m := by simp [dir]; /-> ⊢ ax = ax % 2 -/ omega
@[simp] lemma dir_ax : (dir ax m).val % 2 = ax % 2 := by simp [dir]
lemma dir_inj : dir ax i = dir k j ↔ ax % 2 = k % 2 ∧ i % 2 = j % 2 := by simp [dir]; /-> ⊢ ax % 2 + 2 * (i % 2) = k % 2 + 2 * (j % 2) ↔ ax % 2 = k % 2 ∧ i % 2 = j % 2 -/ omega
lemma dir_succ : dir ax (m + 1) = dir ax m + 2 := by simp [dir, Fin.add_def]; /-> ⊢ ax % 2 + 2 * ((m + 1) % 2) = (ax % 2 + 2 * (m % 2) + 2) % 4 -/ omega
lemma gap_inj : gap ax i = gap k j ↔ ax % 2 = k % 2 ∧ i = j := by simp [gap, dir_inj]; /-> ⊢ (ax % 2 = k % 2 ∧ i % 2 = j % 2) ∧ i / 2 = j / 2 ↔ ax % 2 = k % 2 ∧ i = j -/ omega
@[simp] lemma gap_snd : (gap ax G).2 = G / 2 := rfl
lemma dir_surj : ∀ d, ∃ ax < 2, ∃ s < 2, d = dir ax s := by decide
lemma sel_ax (a : ax < 2) (f : ℕ → ℕ) : sel ax (f 0) (f 1) = f ax := by interval_cases ax <;> simp
lemma sel_XW : sel (m % 2) (XW A ax 0) (XW A ax 1) = XW A ax m ∧ sel (m % 2) (XW A ax 1) (XW A ax 0) = XW A ax (m + 1) := by
  rcases Nat.mod_two_eq_zero_or_one m with h | h <;> simp [XW, dir, h, Nat.add_mod]

lemma Sm.hw (h : Sm R A) (d) : hw (word A) d < 256 ^ 8 ∧ ∀ k, ltr (hw (word A) d) k = word A (d, k) := by
  have a := digits_sum' (b := 256) (fun k => word A (d, k + 1)) (fun k => by linarith [h.3 (d, k + 1)]) 8
  --> a : ∀ (k : ℕ), ∑ i ∈ range 8, word A (d, i + 1) * 256 ^ i < 256 ^ 8 ∧ (∑ i ∈ range 8, word A (d, i + 1) * 256 ^ i) / 256 ^ k % 256 = if k < 8 then word A (d, k + 1) else 0
  refine ⟨by rw [SD.hw]; exact (a 0).1, fun | 0 => by simp | k + 1 => ?_⟩
  --> k : ℕ  ⊢ ltr (SD.hw (word A) d) (k + 1) = word A (d, k + 1)
  rw [ltr_succ, SD.hw, (a k).2, ite_eq_left_iff]
  --> ⊢ ¬k < 8 → 0 = word A (d, k + 1)
  have := @word_act A (d, k + 1)
  --> this : word A (d, k + 1) ≠ 0 → (d, k + 1).2 ≠ 0 ∧ (d, k + 1).2 ≤ deg A
  have := h.le
  --> this : deg A ≤ 8
  omega
lemma Sm.ltr2 (h : Sm R A) (ax G) : ltr2 (XW A ax 0) (XW A ax 1) G = word A (gap ax G) := by rw [ltr2_eq, sel_XW.1]; /-> ⊢ ltr (XW A ax G) (G / 2) = word A (gap ax G) -/ exact (h.hw _).2 _
lemma Sm.bit (h : Sm R A) (d) (e : k < 8) : mask (SD.hw (word A) d) / 2 ^ k % 2 = min (word A (d, k + 1)) 1 := by
  rw [(mask_spec _ _).2, if_pos e, (h.hw d).2]
lemma Sm.mod (h : Sm R A) : SD.hw (word A) d % 256 ^ i < SD.hw (word A) d % 256 ^ j ↔ lam A d j < lam A d i := by
  simp only [mod_lt_mod, lam_lt, h.hw]
lemma Sm.mod' (h : Sm R A) : SD.hw (word A) d % 256 ^ i < SD.hw (word A) d ↔ 0 < lam A d i := by
  rw [← lam_zero ((m_le A d).trans h.le), ← h.mod, Nat.mod_eq_of_lt (h.hw d).1]
lemma Sm.bel (h : Sm R A) {x y t} (e : ∀ k, x % 256 ^ k < y ↔ t < lam A d k) : below x y = cnt A d t := by
  have := ((@cnt_le_rk A d t (by omega)).trans (m_le A d)).trans h.le
  --> this : cnt A d ↑t ≤ 8
  simp only [below_eq, usum8, e, lt_lam]
  --> ⊢ ((if 0 < cnt A d ↑t then 1 else 0) + if 1 < cnt A d ↑t then 1 else 0) + ((if 2 < cnt A d ↑t then 1 else 0) + if 3 < cnt A d ↑t then 1 else 0) + (((if 4 < cnt A d ↑t then 1 else 0) + if 5 < cnt A d ↑t then 1 else 0) + ((if 6 < cnt A d ↑t then 1 else 0) + if 7 < cnt A d ↑t then 1 else 0)) = cnt A d ↑t
  interval_cases cnt A d t <;> rfl
lemma Sm.bel' (h : Sm R A) : below (XW A ax m) (XW A ax m) = cnt A (dir ax m) 0 := h.bel fun _ => h.mod'
lemma Sm.bel_le (h : Sm R A) (ax m) : below (XW A ax m) (XW A ax m) ≤ (fr A).m (dir ax m) := h.bel' ▸ cnt_le_rk le_rfl
lemma m_dir (A ax) : (fr A).m (dir ax 0) + (fr A).m (dir ax 1) = deg A := by rw [@dir_succ ax 0, m_opp]

def mrk (A : Cfg) (d : Dir) (s : ℕ) : ℕ := if 8 ≤ s then rk A d 0 else if s < rk A d 0 then s else s + 1
def mv (A : Cfg) (d : Dir) (s : ℕ) : Mv := ⟨d, pt A d (mrk A d s), 10 ≤ s, s / 2 ≠ 5⟩
abbrev Valid (A : Cfg) (d : Dir) (s : ℕ) : Prop := (mv A d s).t ∈ A.s ↔ 8 ≤ s ∧ s % 2 = 1
abbrev Slot (n s : ℕ) : Prop := s < n ∨ 8 ≤ s

lemma mrk_le (e : Slot (deg A) s) (d) : mrk A d s ≤ deg A := by have := rk_le d A.z; unfold mrk; /-> this : rk A d 0 ≤ deg A  ⊢ (if 8 ≤ s then rk A d 0 else if s < rk A d 0 then s else s + 1) ≤ deg A -/ grind
lemma mv_zero (e : Slot (deg A) s) : (mv A d s).p = 0 ↔ 8 ≤ s := by
  refine ⟨fun h => ?_, fun h => by simp [mv, mrk, h, pt_rk]⟩
  --> h : (mv A d s).p = 0  ⊢ 8 ≤ s
  have := rk_pt (d := d) (mrk_le e d)
  --> this : rk A d (pt A d (mrk A d s)) = mrk A d s
  rw [show pt _ _ _ = 0 from h, mrk] at this; /-> this : rk A d 0 = if 8 ≤ s then rk A d 0 else if s < rk A d 0 then s else s + 1 -/ split_ifs at this <;> omega

lemma sum_slots (n : deg A ≤ 8) (f : Mv → ℝ) (z : ∀ m, ¬ Ok A m → f m = 0) : ∑ m ∈ mvs A, f m =
    ∑ ax ∈ range 2, ∑ m ∈ range 28, if Slot (deg A) (m / 2) ∧ Valid A (dir ax m) (m / 2) then f (mv A (dir ax m) (m / 2)) else 0 := by
  have a (F : Dir → ℕ → ℝ) (k) : ∑ d, ∑ s ∈ range k, F d s = ∑ ax ∈ range 2, ∑ m ∈ range (2 * k), F (dir ax m) (m / 2) := by
    induction' k with k ih
    --> ⊢ ∑ d, ∑ s ∈ range 0, F d s = ∑ ax ∈ range 2, ∑ m ∈ range (2 * 0), F (dir ax m) (m / 2)
    · simp
    --> ih : ∑ d, ∑ s ∈ range k, F d s = ∑ ax ∈ range 2, ∑ m ∈ range (2 * k), F (dir ax m) (m / 2)
    --> ⊢ ∑ d, ∑ s ∈ range (k + 1), F d s = ∑ ax ∈ range 2, ∑ m ∈ range (2 * (k + 1)), F (dir ax m) (m / 2)
    simp only [sum_range_succ (M := ℝ) _ k, sum_add_distrib, ih, mul_add, sum_range_add (M := ℝ) _ (2 * k)]
    --> ⊢ ∑ ax ∈ range 2, ∑ m ∈ range (2 * k), F (dir ax m) (m / 2) + ∑ x, F x k = ∑ ax ∈ range 2, ∑ m ∈ range (2 * k), F (dir ax m) (m / 2) + ∑ x ∈ range 2, ∑ x_1 ∈ range (2 * 1), F (dir x (2 * k + x_1)) ((2 * k + x_1) / 2)
    simp [sum_range_succ, Fin.sum_univ_four, dir, Nat.mul_add_div]; /-> ⊢ F 0 k + F 1 k + F 2 k + F 3 k = F 0 k + F 2 k + (F 1 k + F 3 k) -/ ring
  rw [sum_mvs' f z, ← a (fun d s => if Slot (deg A) s ∧ Valid A d s then f (mv A d s) else 0) 14]
  --> ⊢ ∑ d, (∑ p ∈ A.s.erase 0, f { d := d, p := p, tog := false, sw := true } + (f { d := d, p := 0, tog := false, sw := true } + f { d := d, p := 0, tog := true, sw := false } + f { d := d, p := 0, tog := true, sw := true })) = ∑ d, ∑ s ∈ range 14, if Slot (deg A) s ∧ Valid A d s then f (mv A d s) else 0
  refine sum_congr rfl fun d _ => ?_
  --> d : Dir;  x✝ : d ∈ univ
  --> ⊢ ∑ p ∈ A.s.erase 0, f { d := d, p := p, tog := false, sw := true } + (f { d := d, p := 0, tog := false, sw := true } + f { d := d, p := 0, tog := true, sw := false } + f { d := d, p := 0, tog := true, sw := true }) = ∑ s ∈ range 14, if Slot (deg A) s ∧ Valid A d s then f (mv A d s) else 0
  rw [sum_range_add _ 8 6]; congr 1
  --> ⊢ … = ∑ x ∈ range 8, if Slot (deg A) x ∧ Valid A d x then f (mv A d x) else 0
  · trans ∑ s ∈ range (deg A), f ⟨d, (mv A d s).p, false, true⟩
    --> ⊢ … = ∑ s ∈ range (deg A), f { d := d, p := (mv A d s).p, tog := false, sw := true }
    · symm; refine sum_nbij (fun s => (mv A d s).p) (fun s h => ?_) (fun s h t k e => ?_) (fun p h => ?_) fun _ _ => rfl
      --> s : ℕ;  h : s ∈ range (deg A)  ⊢ (mv A d s).p ∈ A.s.erase 0
      · exact mem_erase.2 ⟨(mv_zero (by grind)).not.2 (by grind), pt_mem⟩
      --> s : ℕ;  h : s ∈ ↑(range (deg A));  t : ℕ;  k : t ∈ ↑(range (deg A))
      --> e : (fun s => (mv A d s).p) s = (fun s => (mv A d s).p) t  ⊢ s = t
      · simp at h k
        --> h : s < deg A;  k : t < deg A
        have := congrArg (rk A d) e
        --> this : rk A d ((fun s => (mv A d s).p) s) = rk A d ((fun s => (mv A d s).p) t)
        simp only [mv, rk_pt (mrk_le (.inl h) d), rk_pt (mrk_le (.inl k) d)] at this
        --> this : mrk A d s = mrk A d t
        unfold mrk at this; /-> this : (if 8 ≤ s then rk A d 0 else if s < rk A d 0 then s else s + 1) = if 8 ≤ t then rk A d 0 else if t < rk A d 0 then t else t + 1 -/ split_ifs at this <;> omega
      --> p : Problem.Site;  h : p ∈ ↑(A.s.erase 0)  ⊢ p ∈ (fun s => (mv A d s).p) '' ↑(range (deg A))
      · obtain ⟨p0, h⟩ := mem_erase.1 h
        --> p0 : p ≠ 0;  h : p ∈ A.s
        have := mt (rk_inj (d := d) h A.z) p0
        --> this : ¬rk A d p = rk A d 0
        have := rk_le d h
        --> this : rk A d p ≤ deg A
        have := rk_le d A.z
        --> this : rk A d 0 ≤ deg A
        refine ⟨if rk A d p < rk A d 0 then rk A d p else rk A d p - 1, by simp; split_ifs <;> omega, .trans (congrArg (pt A d) ?_) (pt_rk h)⟩
        --> ⊢ mrk A d (if rk A d p < rk A d 0 then rk A d p else rk A d p - 1) = rk A d p
        unfold mrk; /-> ⊢ (if 8 ≤ if rk A d p < rk A d 0 then rk A d p else rk A d p - 1 then rk A d 0 else if … < rk A d 0 then if rk A d p < rk A d 0 then rk A d p else rk A d p - 1 else (if rk A d p < rk A d 0 then rk A d p else rk A d p - 1) + 1) = rk A d p -/ split_ifs <;> omega
    --> ⊢ ∑ s ∈ range (deg A), f { d := d, p := (mv A d s).p, tog := false, sw := true } = …
    refine sum_subset_zero_on_sdiff (range_mono n) (fun s h => if_neg fun e => by have := e.1; simp [Slot] at h this; omega) fun s h => ?_
    --> s : ℕ;  h : s ∈ range (deg A)  ⊢ … = if Slot (deg A) s ∧ Valid A d s then f (mv A d s) else 0
    rw [mem_range] at h
    --> h : s < deg A
    simp [Slot, Valid, mv, h, show ¬ 8 ≤ s ∧ ¬ 10 ≤ s ∧ s / 2 ≠ 5 by omega]
    --> ⊢ { d := d, p := pt A d (mrk A d s), tog := false, sw := true }.t ∈ A.s → f { d := d, p := pt A d (mrk A d s), tog := false, sw := true } = 0
    exact fun e => z _ fun o => ((if_neg ((mv_zero (.inl h)).not.2 (by omega))).mp o.2).1 e
  --> ⊢ … + … = ∑ x ∈ range 6, if Slot (deg A) (8 + x) ∧ Valid A d (8 + x) then f (mv A d (8 + x)) else 0
  · by_cases e : ev d ∈ A.s <;> simp [sum_range_succ, Slot, Valid, mv, mrk, pt_rk, Mv.t, e]

lemma Valid.spec (v : Valid A d s) (e : Slot (deg A) s) (l : s < 14) :
    Ok A (mv A d s) ∧ co A (mv A d s) = cof s ∧ deg (tg A (mv A d s)) = ndeg (deg A) s := by
  unfold Valid at v
  --> v : (mv A d s).t ∈ A.s ↔ 8 ≤ s ∧ s % 2 = 1
  have o : Ok A (mv A d s) := ⟨pt_mem, by simp only [mv_zero e, v]; /-> ⊢ if 8 ≤ s then (mv A d s).tog = true ∨ (mv A d s).sw = true else ¬(8 ≤ s ∧ s % 2 = 1) ∧ (mv A d s).tog = false ∧ (mv A d s).sw = true -/ split_ifs <;> simp [mv] <;> omega⟩
  have := o.deg
  --> this : (deg (tg A (mv A d s)) + if (mv A d s).t ∈ A.s then 1 else 0) = deg A + if (mv A d s).t ∈ A.s ↔ (mv A d s).tog = true then 0 else 1
  simp only [co_def, o, v, mv_zero e] at this ⊢
  --> this : (deg (tg A (mv A d s)) + if 8 ≤ s ∧ s % 2 = 1 then 1 else 0) = deg A + if 8 ≤ s ∧ s % 2 = 1 ↔ (mv A d s).tog = true then 0 else 1
  --> ⊢ True ∧ (if True then if 8 ≤ s then if (mv A d s).tog = true then if (mv A d s).sw = true then chi else -chi else if 8 ≤ s ∧ s % 2 = 1 then -0.6 else -0.4 else -1 else 0) = cof s ∧ …
  generalize deg (tg _ _) = k at *
  --> k : ℕ
  --> this : (k + if 8 ≤ s ∧ s % 2 = 1 then 1 else 0) = deg A + if 8 ≤ s ∧ s % 2 = 1 ↔ (mv A d s).tog = true then 0 else 1
  --> ⊢ True ∧ … ∧ k = ndeg (deg A) s
  clear v o e
  interval_cases s <;> simp [mv, cof_eq, ndeg_eq, chi] at this ⊢ <;> omega

def DG (A : Cfg) (ax m : ℕ) : ℕ := decG (deg A) (XW A ax 0) (XW A ax 1) m
def IG (A : Cfg) (ax m : ℕ) : ℕ := incG (deg A) (DG A ax m) m

lemma Sm.dec (h : Sm R A) (e : Slot (deg A) (m / 2)) : dec A (mv A (dir ax m) (m / 2)) = gap ax (DG A ax m) := by
  have t (k) : gap ax (turn (2 * k) m) = (dir ax m, k) ∧ gap ax (turn (2 * k + 1) m) = (dir ax m + 2, k) := by
    simp [gap, turn_eq, ← dir_succ, dir_inj]; /-> ⊢ (k * 2 + m % 2) / 2 = k ∧ (2 * k + 1 + m) % 2 = (m + 1) % 2 ∧ ((2 * k + 1) / 2 * 2 + (2 * k + 1 + m) % 2) / 2 = k -/ omega
  simp only [DG, decG_eq, decH_eq, sel_XW, apply_ite (gap ax <| turn · m), t, h.bel', P256_eq]
  --> ⊢ SD.dec A (mv A (dir ax m) (m / 2)) = if 8 ≤ m / 2 then (dir ax m, cnt A (dir ax m) 0) else if XW A ax (m + 1) % 256 ^ (deg A - 1 - m / 2) < XW A ax (m + 1) then (dir ax m + 2, below (XW A ax (m + 1)) (XW A ax (m + 1) % 256 ^ (deg A - 1 - m / 2) + 1)) else (dir ax m, below (XW A ax m) (XW A ax m % 256 ^ (m / 2)))
  simp only [XW, dir_succ]
  --> ⊢ SD.dec A (mv A (dir ax m) (m / 2)) = if 8 ≤ m / 2 then (dir ax m, cnt A (dir ax m) 0) else if SD.hw (word A) (dir ax m + 2) % 256 ^ (deg A - 1 - m / 2) < SD.hw (word A) (dir ax m + 2) then (dir ax m + 2, below (SD.hw (word A) (dir ax m + 2)) (SD.hw (word A) (dir ax m + 2) % 256 ^ (deg A - 1 - m / 2) + 1)) else (dir ax m, below (SD.hw (word A) (dir ax m)) (SD.hw (word A) (dir ax m) % 256 ^ (m / 2)))
  clear t
  generalize dir ax m = d, m / 2 = s at *
  --> d : Dir;  s : ℕ;  e : Slot (deg A) s
  --> ⊢ SD.dec A (mv A d s) = if 8 ≤ s then (d, cnt A d 0) else if SD.hw (word A) (d + 2) % 256 ^ (deg A - 1 - s) < SD.hw (word A) (d + 2) then (d + 2, below (SD.hw (word A) (d + 2)) (SD.hw (word A) (d + 2) % 256 ^ (deg A - 1 - s) + 1)) else (d, below (SD.hw (word A) d) (SD.hw (word A) d % 256 ^ s))
  by_cases l : 8 ≤ s
  --> l : 8 ≤ s
  · simp [SD.dec, (mv_zero e).2 l, l]; /-> ⊢ (mv A d s).d = d ∧ cnt A (mv A d s).d 0 = cnt A d 0 -/ simp [mv]
  --> l : ¬8 ≤ s
  have r := mrk_le e d
  --> r : mrk A d s ≤ deg A
  have o := rk_opp d A.z
  --> o : rk A d 0 + rk A (d + 2) 0 = deg A
  have a : (ht d (pt A d (mrk A d s))).toNat = lam A d s := by
    rw [← lam, mrk, if_neg l]; split_ifs; rfl; /-> h✝ : ¬s < rk A d 0  ⊢ lam A d (s + 1) = lam A d s -/ rw [lam_zero, lam_zero] <;> omega
  have b : (-ht d (pt A d (mrk A d s))).toNat = lam A (d + 2) (deg A - 1 - s) := by
    rw [← ht_opp, ← pt_opp (Nat.add_sub_cancel' r), ← lam, mrk, if_neg l]; split_ifs
    --> h✝ : s < rk A d 0  ⊢ lam A (d + 2) (deg A - s) = lam A (d + 2) (deg A - 1 - s)
    · rw [lam_zero, lam_zero] <;> omega
    --> h✝ : ¬s < rk A d 0  ⊢ lam A (d + 2) (deg A - (s + 1)) = lam A (d + 2) (deg A - 1 - s)
    · congr 1; /-> ⊢ deg A - (s + 1) = deg A - 1 - s -/ omega
  simp only [SD.dec, mv, l, if_false, h.mod']
  --> ⊢ (if 0 ≤ ht d (pt A d (mrk A d s)) then (d, cnt A d (ht d (pt A d (mrk A d s)))) else (d + 2, cnt A (d + 2) (-ht d (pt A d (mrk A d s)) - 1))) = if 0 < lam A (d + 2) (deg A - 1 - s) then … else …
  by_cases z : 0 ≤ ht d (pt A d (mrk A d s)) <;> simp only [z, if_true, if_false]
  --> z : 0 ≤ ht d (pt A d (mrk A d s))
  --> ⊢ (d, cnt A d (ht d (pt A d (mrk A d s)))) = if 0 < lam A (d + 2) (deg A - 1 - s) then (d + 2, below (SD.hw (word A) (d + 2)) (SD.hw (word A) (d + 2) % 256 ^ (deg A - 1 - s) + 1)) else (d, below (SD.hw (word A) d) (SD.hw (word A) d % 256 ^ s))
  · rw [if_neg (by omega), h.bel fun _ => h.mod]; congr 2; /-> ⊢ ht d (pt A d (mrk A d s)) = ↑(lam A d s) -/ omega
  --> z : ¬0 ≤ ht d (pt A d (mrk A d s))
  --> ⊢ (d + 2, cnt A (d + 2) (-ht d (pt A d (mrk A d s)) - 1)) = if 0 < lam A (d + 2) (deg A - 1 - s) then (d + 2, below (SD.hw (word A) (d + 2)) (SD.hw (word A) (d + 2) % 256 ^ (deg A - 1 - s) + 1)) else (d, below (SD.hw (word A) d) (SD.hw (word A) d % 256 ^ s))
  · rw [if_pos (by omega), h.bel (d := d + 2) (t := lam A (d + 2) (deg A - 1 - s) - 1) fun k => by rw [Nat.lt_succ_iff, ← not_lt, h.mod]; /-> k : ℕ  ⊢ ¬lam A (d + 2) k < lam A (d + 2) (deg A - 1 - s) ↔ lam A (d + 2) (deg A - 1 - s) - 1 < lam A (d + 2) k -/ omega]
    --> ⊢ … = (d + 2, cnt A (d + 2) ↑(lam A (d + 2) (deg A - 1 - s) - 1))
    congr 2; /-> ⊢ -ht d (pt A d (mrk A d s)) - 1 = ↑(lam A (d + 2) (deg A - 1 - s) - 1) -/ omega

lemma Sm.inc (h : Sm R A) (e : Slot (deg A) (m / 2)) (l : m < 28) (v : Valid A (dir ax m) (m / 2)) :
    inc A (mv A (dir ax m) (m / 2)) = gap ax (IG A ax m) := by
  have a := congrArg Prod.fst (h.dec (ax := ax) e)
  --> a : (SD.dec A (mv A (dir ax m) (m / 2))).1 = (gap ax (DG A ax m)).1
  have z := mv_zero (d := dir ax m) e
  --> z : (mv A (dir ax m) (m / 2)).p = 0 ↔ 8 ≤ m / 2
  rw [(v.spec e (by omega)).1.inc, h.dec e, IG, incG_eq]
  unfold Valid at v
  --> v : (mv A (dir ax m) (m / 2)).t ∈ A.s ↔ 8 ≤ m / 2 ∧ m / 2 % 2 = 1  ⊢ (long)
  simp only [v, z, SD.dec, apply_ite Prod.fst] at a ⊢
  --> a : (if 0 ≤ ht (mv A (dir ax m) (m / 2)).d (mv A (dir ax m) (m / 2)).p then (mv A (dir ax m) (m / 2)).d else (mv A (dir ax m) (m / 2)).d + 2) = (gap ax (DG A ax m)).1
  --> ⊢ (long)
  replace z (h) := (congrArg (ht (dir ax m)) (z.2 h)).trans (ht_zero _)
  --> z : 8 ≤ m / 2 → ht (dir ax m) (mv A (dir ax m) (m / 2)).p = 0  ⊢ (long)
  simp only [mv, gap, ← dir_succ, decide_eq_true_eq] at a z ⊢
  --> z : 8 ≤ m / 2 → ht (dir ax m) (pt A (dir ax m) (mrk A (dir ax m) (m / 2))) = 0
  --> a : (if 0 ≤ ht (dir ax m) (pt A (dir ax m) (mrk A (dir ax m) (m / 2))) then dir ax m else dir ax (m + 1)) = dir ax (DG A ax m)
  --> ⊢ (long)
  clear v e
  split_ifs at a ⊢ <;> simp only [Prod.mk.injEq, dir_inj, true_and] at a ⊢ <;> omega

lemma word_dec_one {m : Mv} (p : m.p ∈ A.s) (t : m.t ∈ A.s) : word A (dec A m) = 1 := by
  rcases dec_spec p with h | ⟨_, r, _, _, h⟩
  --> h : (dec A m).2 = 0 ∧ ∀ q ∈ A.s, ht m.d q ≤ ht m.d m.p
  · simpa using h.2 _ t
  --> left✝² : word A (dec A m) ≠ 0;  r : Problem.Site;  left✝¹ : r ∈ A.s
  --> left✝ : ht m.d r = ht m.d m.p + ↑(word A (dec A m))
  --> h : ∀ q ∈ A.s, ht m.d m.p < ht m.d q → ht m.d r ≤ ht m.d q
  · have := h _ t; simp at this; /-> this : ht m.d r ≤ ht m.d m.p + 1 -/ omega

lemma Sm.maybe (h : Sm R A) (v : Valid A (dir ax m) (m / 2)) : maybe (deg A) (XW A ax 0) (XW A ax 1) m = 1 ↔ inrange (deg A) (m / 2) := by
  rw [check_iff (maybe_eq ..), and_iff_left_iff_imp, h.ltr2, ← DG]
  --> ⊢ inrange (deg A) (m / 2) → m < 16 ∨ m / 2 % 2 = 0 ∨ word A (gap ax (DG A ax m)) = 1
  intro e
  --> e : inrange (deg A) (m / 2)
  have := word_dec_one pt_mem ∘ v.2
  --> this : 8 ≤ m / 2 ∧ m / 2 % 2 = 1 → word A (SD.dec A (mv A (dir ax m) (m / 2))) = 1
  rw [h.dec e.1] at this; /-> this : 8 ≤ m / 2 ∧ m / 2 % 2 = 1 → word A (gap ax (DG A ax m)) = 1 -/ omega

instance cert : Cert where
  h := cell
  ge k l := by
    --> ⊢ 1 ≤ cell k l
    rw [cell_eq, RR_eq]; split_ifs <;> norm_num
    --> h✝² : ¬(l = 0 ∨ l % 3 = 1);  h✝¹ : ¬l < 3 * b_blocks k + 2;  h✝ : l % 3 = 2
    --> ⊢ 1 ≤ 100000000000000 * 2 ^ (l / 3 - b_blocks k)
    linarith [one_le_pow₀ (n := l / 3 - b_blocks k) (one_le_two (α := ℝ))]
  eq k l h := by rw [cell_eq, if_pos h]
  blocks := b_blocks
  tail k j := by norm_num [cell_eq, RR_eq, Nat.mul_add_div]; /-> ⊢ 3 * (b_blocks k + j) + 3 < 3 * b_blocks k + 2 → b_cell k (3 * (b_blocks k + j) + 3) = 0 -/ omega
  W := b_W
  mu := b_mu
  c := b_c
  tm y t := b_utime (b_eu y t)
  NT := NT
  tau := b_tau
  time := b_time

@[simp] lemma MM_num : Prog.MM = MM := by ext; simp only [MM_eq, zz_eq, cc_eq, Nat.cast_ite, Nat.cast_one, Nat.cast_zero]; /-> x✝² x✝¹ x✝ : ℕ  ⊢ (if x✝² = 0 then if x✝ = 0 then 1 else 0 else if x✝ = 0 then (cell x✝² x✝¹ - 1) / (cell x✝² x✝¹ + 1) else 2 * √(cell x✝² x✝¹) / (cell x✝² x✝¹ + 1) * (2 * √(cell x✝² (x✝¹ + x✝)) / (cell x✝² (x✝¹ + x✝) + 1)) * ∏ x ∈ range (x✝ - 1), -((cell x✝² (x✝¹ + 1 + x) - 1) / (cell x✝² (x✝¹ + 1 + x) + 1))) = MM x✝² x✝¹ x✝ -/ rfl
@[simp] lemma MD_num : Prog.MD = MD := by ext; simp only [MD_eq, MM_num]; /-> x✝² x✝¹ x✝ : ℕ  ⊢ (if x✝ ≤ x✝¹ then MM x✝² (x✝¹ - x✝) x✝ else 0) = MD x✝² x✝¹ x✝ -/ rfl
@[simp] lemma bx_num : boxn = bx := funext boxn_eq
@[simp] lemma squash_num : Prog.squash = squash := by ext; /-> x✝² x✝¹ x✝ : ℝ  ⊢ Prog.squash x✝² x✝¹ x✝ = squash x✝² x✝¹ x✝ -/ exact squash_eq ..

lemma hw_mw {w : Wd} (a : G / 2 ≤ 8 ∧ (G / 2 = 0 → i = 0)) (b : H / 2 ≤ 8 ∧ (H / 2 = 0 → j = 0)) (c : i ≤ w (gap ax G)) (k) (e : s < 2) :
    hw (mw w (gap ax G) i (gap ax H) j) (dir k s) = if k % 2 = ax % 2 then upd (hw w (dir k s)) s G i H j else hw w (dir k s) := by
  have x {G i} (a : G / 2 ≤ 8 ∧ (G / 2 = 0 → i = 0)) :
      ∑ n ∈ range 8, (if gap ax G = (dir k s, n + 1) then i else 0) * 256 ^ n = if k % 2 = ax % 2 ∧ G % 2 = s then i * 256 ^ (G / 2 - 1) else 0 := by
    simp only [gap, Prod.mk.injEq, dir_inj]
    --> ⊢ ∑ x ∈ range 8, (if (ax % 2 = k % 2 ∧ G % 2 = s % 2) ∧ G / 2 = x + 1 then i else 0) * 256 ^ x = …
    clear * - a e
    rw [sum_eq_single (G / 2 - 1)] <;> grind
  have y : hw (mw w (gap ax G) i (gap ax H) j) (dir k s) + (if k % 2 = ax % 2 ∧ G % 2 = s then i * 256 ^ (G / 2 - 1) else 0) =
      hw w (dir k s) + if k % 2 = ax % 2 ∧ H % 2 = s then j * 256 ^ (H / 2 - 1) else 0 := by
    simp only [← x a, ← x b, hw, ← sum_add_distrib, ← add_mul]
    --> ⊢ ∑ x ∈ range 8, (mw w (gap ax G) i (gap ax H) j (dir k s, x + 1) + if gap ax G = (dir k s, x + 1) then i else 0) * 256 ^ x = ∑ x ∈ range 8, (w (dir k s, x + 1) + if gap ax H = (dir k s, x + 1) then j else 0) * 256 ^ x
    refine sum_congr rfl fun n _ => congrArg₂ _ ?_ rfl
    --> n : ℕ;  x✝ : n ∈ range 8
    --> ⊢ (mw w (gap ax G) i (gap ax H) j (dir k s, n + 1) + if gap ax G = (dir k s, n + 1) then i else 0) = w (dir k s, n + 1) + if gap ax H = (dir k s, n + 1) then j else 0
    unfold mw; clear * - c; /-> ⊢ (((w (dir k s, n + 1) + …) - if gap ax G = (dir k s, n + 1) then i else 0) + if gap ax G = (dir k s, n + 1) then i else 0) = w (dir k s, n + 1) + if gap ax H = (dir k s, n + 1) then j else 0 -/ grind
  rw [Nat.eq_sub_of_add_eq y, upd_eq, P256_eq, P256_eq]
  --> ⊢ ((hw w (dir k s) + if k % 2 = ax % 2 ∧ H % 2 = s then j * 256 ^ (H / 2 - 1) else 0) - if k % 2 = ax % 2 ∧ G % 2 = s then i * 256 ^ (G / 2 - 1) else 0) = if k % 2 = ax % 2 then (hw w (dir k s) + if H % 2 = s then j * 256 ^ (H / 2 - 1) else 0) - if G % 2 = s then i * 256 ^ (G / 2 - 1) else 0 else hw w (dir k s)
  by_cases e : k % 2 = ax % 2 <;> simp [e]

def elOf (A : Cfg) (ax m i j : ℕ) : El := (mv A (dir ax m) (m / 2), i, j)
/-- A candidate move that exists at `A`. -/
structure Can (A : Cfg) (ax m : ℕ) : Prop where
  sm : Sm 3 A
  lt : m < 28
  ir : inrange (deg A) (m / 2)
  v : Valid A (dir ax m) (m / 2)

namespace Can
variable (c : Can A ax m)
include c
lemma spec : Ok A (mv A (dir ax m) (m / 2)) ∧ co A (mv A (dir ax m) (m / 2)) = cof (m / 2) ∧
    deg (tg A (mv A (dir ax m) (m / 2))) = ndeg (deg A) (m / 2) := c.v.spec c.ir.1 (by have := c.lt; /-> this : m < 28  ⊢ m / 2 < 14 -/ omega)
lemma dec : dec A (mv A (dir ax m) (m / 2)) = gap ax (DG A ax m) := c.sm.dec c.ir.1
lemma inc : inc A (mv A (dir ax m) (m / 2)) = gap ax (IG A ax m) := c.sm.inc c.ir.1 c.lt c.v
lemma le : DG A ax m / 2 ≤ 8 ∧ IG A ax m / 2 ≤ 8 ∧ gap ax (DG A ax m) ≠ gap ax (IG A ax m) := by
  have a {A} {m : Mv} (h : Ok A m) : (SD.dec A m).2 ≤ deg A := by
    have := dec_zero h.1
    --> this : word A (SD.dec A m) = 0 ↔ (SD.dec A m).2 = 0
    have := @word_act A (SD.dec A m)
    --> this : word A (SD.dec A m) ≠ 0 → (SD.dec A m).2 ≠ 0 ∧ (SD.dec A m).2 ≤ deg A
    omega
  rw [← @gap_snd ax, ← @gap_snd ax, ← c.dec, ← c.inc]
  --> ⊢ (SD.dec A (mv A (dir ax m) (m / 2))).2 ≤ 8 ∧ (SD.inc A (mv A (dir ax m) (m / 2))).2 ≤ 8 ∧ SD.dec A (mv A (dir ax m) (m / 2)) ≠ SD.inc A (mv A (dir ax m) (m / 2))
  exact ⟨(a c.spec.1).trans c.sm.le, (a c.spec.1.rev.1).trans (c.spec.2.2 ▸ c.ir.2.2), c.spec.1.ne⟩
lemma ec : ec A (elOf A ax m i j) =
    cof (m / 2) * MD (DG A ax m / 2) (word A (gap ax (DG A ax m))) i * MM (IG A ax m / 2) (word A (gap ax (IG A ax m))) j := by
  simp only [SD.ec, elOf, c.dec, c.inc, c.spec, gap_snd]
lemma et (h : elOf A ax m i j ∈ els A) : let B := et A (elOf A ax m i j)
    deg B = ndeg (deg A) (m / 2) ∧ word B = mw (word A) (gap ax (DG A ax m)) i (gap ax (IG A ax m)) j ∧ (∀ R, Sm (R + 3) A → Sm R B) ∧
    ∀ k, ∀ s < 2, XW B k s = if k % 2 = ax % 2 then upd (XW A k s) s (DG A ax m) i (IG A ax m) j else XW A k s := by
  intro B
  --> B : Cfg
  --> ⊢ deg B = ndeg (deg A) (m / 2) ∧ word B = mw (word A) (gap ax (DG A ax m)) i (gap ax (IG A ax m)) j ∧ (∀ (R : ℕ), Sm (R + 3) A → Sm R B) ∧ ∀ (k s : ℕ), s < 2 → XW B k s = if k % 2 = ax % 2 then upd (XW A k s) s (DG A ax m) i (IG A ax m) j else XW A k s
  obtain ⟨_, s, w, _⟩ := el_spec h
  --> left✝ : Ok A (elOf A ax m i j).1;  s : Sim (tg A (elOf A ax m i j).1) (SD.et A (elOf A ax m i j))
  --> w : word (SD.et A (elOf A ax m i j)) = mw (word A) (SD.dec A (elOf A ax m i j).1) (elOf A ax m i j).2.1 (SD.inc A (elOf A ax m i j).1) (elOf A ax m i j).2.2
  --> right✝ : (elOf A ax m i j).2.1 ≤ word A (SD.dec A (elOf A ax m i j).1) ∧ (word (tg A (elOf A ax m i j).1) (SD.inc A (elOf A ax m i j).1) = 1 ↔ word (SD.et A (elOf A ax m i j)) (SD.inc A (elOf A ax m i j).1) = 1)
  have n : deg B = _ := (deg_of_fr s.1).symm.trans c.spec.2.2
  --> n : deg B = ndeg (deg A) (m / 2)
  replace w : word B = mw (word A) (gap ax (DG A ax m)) i (gap ax (IG A ax m)) j := by rw [← c.dec, ← c.inc]; /-> ⊢ word B = mw (word A) (SD.dec A (mv A (dir ax m) (m / 2))) i (SD.inc A (mv A (dir ax m) (m / 2))) j -/ exact w
  simp only [mem_els, c.ec, mul_ne_zero_iff] at h
  --> h : (elOf A ax m i j).2.1 < 4 ∧ (elOf A ax m i j).2.2 < 4 ∧ (cof (m / 2) ≠ 0 ∧ MD (DG A ax m / 2) (word A (gap ax (DG A ax m))) i ≠ 0) ∧ MM (IG A ax m / 2) (word A (gap ax (IG A ax m))) j ≠ 0
  obtain ⟨_, (l : j < 4), ⟨_, a⟩, b⟩ := h
  --> left✝¹ : (elOf A ax m i j).2.1 < 4;  l : j < 4
  --> b : MM (IG A ax m / 2) (word A (gap ax (IG A ax m))) j ≠ 0;  left✝ : cof (m / 2) ≠ 0
  --> a : MD (DG A ax m / 2) (word A (gap ax (DG A ax m))) i ≠ 0
  have a := MD_ne a
  --> a : i ≤ word A (gap ax (DG A ax m)) ∧ (DG A ax m / 2 = 0 ∧ i = 0 ∨ DG A ax m / 2 ≠ 0 ∧ min (word A (gap ax (DG A ax m))) 2 = min (word A (gap ax (DG A ax m)) - i + 1) 2)
  have b := MM_ne b
  --> b : IG A ax m / 2 = 0 ∧ j = 0 ∨ IG A ax m / 2 ≠ 0 ∧ min (word A (gap ax (IG A ax m)) + j) 2 = min (word A (gap ax (IG A ax m)) + 1) 2
  have := c.le
  --> this : DG A ax m / 2 ≤ 8 ∧ IG A ax m / 2 ≤ 8 ∧ gap ax (DG A ax m) ≠ gap ax (IG A ax m)
  refine ⟨n, w, fun R h => ⟨n ▸ c.ir.2.1, n ▸ c.ir.2.2, fun g => ?_⟩, fun k s e => by rw [XW, w, hw_mw (by omega) (by omega) a.1 k e, XW]⟩
  --> R : ℕ;  h : Sm (R + 3) A;  g : Gap  ⊢ word B g + R < 150
  have := h.3 g
  --> this : word A g + (R + 3) < 150
  rw [w, mw]; /-> ⊢ ((word A g + if gap ax (IG A ax m) = g then j else 0) - if gap ax (DG A ax m) = g then i else 0) + R < 150 -/ split_ifs <;> omega
end Can
end
end SD
end
section

/-! The program's encoding of frames. -/
namespace SD
open Finset Function Prog
open Problem (Site)
open scoped symmDiff
noncomputable section

variable {A B : Cfg} {ax m s i j k R p q sc : ℕ} {d : Dir} {g : Gap} {x y : Site}

irreducible_def Fr.code (F : Fr) : ℕ := ∑ i ∈ range 10, (if i ≤ F.n then F.perm 0 i else if i = 9 then F.m 0 else 0) * 16 ^ i + 16 ^ 10 * F.n
def FC (A : Cfg) : ℕ := (fr A).code

lemma FC_spec (n : deg A ≤ 8) : fdeg (FC A) = deg A ∧ dig (FC A) 9 = rk A 0 0 ∧ ∀ x ∈ A.s, dig (FC A) (rk A 0 x) = rk A 1 x := by
  obtain ⟨a, b⟩ := digits_sum (b := 16) (fun i => if i ≤ deg A then rk A 1 (pt A 0 i) else if i = 9 then rk A 0 0 else 0) 10 (deg A) fun i _ => by
    --> i : ℕ;  x✝ : i < 10  ⊢ (if i ≤ deg A then rk A 1 (pt A 0 i) else if i = 9 then rk A 0 0 else 0) < 16
    have := rk_le 1 (@pt_mem A 0 i)
    --> this : rk A 1 (pt A 0 i) ≤ deg A
    have := rk_le 0 A.z
    --> this : rk A 0 0 ≤ deg A
    split_ifs <;> omega
  --> a : (∑ i ∈ range 10, (if i ≤ deg A then rk A 1 (pt A 0 i) else if i = 9 then rk A 0 0 else 0) * 16 ^ i + 16 ^ 10 * deg A) / 16 ^ 10 = deg A
  --> b : ∀ k < 10, (∑ i ∈ range 10, (if i ≤ deg A then rk A 1 (pt A 0 i) else if i = 9 then rk A 0 0 else 0) * 16 ^ i + 16 ^ 10 * deg A) / 16 ^ k % 16 = if k ≤ deg A then rk A 1 (pt A 0 k) else if k = 9 then rk A 0 0 else 0
  rw [show _ + 16 ^ 10 * deg A = FC A by rw [FC, Fr.code]; simp only [fr, zero_add]] at a b
  --> a : FC A / 16 ^ 10 = deg A
  --> b : ∀ k < 10, FC A / 16 ^ k % 16 = if k ≤ deg A then rk A 1 (pt A 0 k) else if k = 9 then rk A 0 0 else 0
  rw [show 16 ^ 10 = 1099511627776 by norm_num, ← fdeg_eq] at a
  --> a : fdeg (FC A) = deg A
  simp only [dig_eq, P16_eq]
  --> ⊢ fdeg (FC A) = deg A ∧ FC A / 16 ^ 9 % 16 = rk A 0 0 ∧ ∀ x ∈ A.s, FC A / 16 ^ rk A 0 x % 16 = rk A 1 x
  refine ⟨a, (b 9 (by omega)).trans (if_neg (by omega)), fun x h => ?_⟩
  --> x : Site;  h : x ∈ A.s
  have := rk_le 0 h
  --> this : rk A 0 x ≤ deg A
  exact (b _ (by omega)).trans (by rw [if_pos this, pt_rk h])

lemma rk_four (h : x ∈ A.s) : rk A 0 x + rk A 2 x = deg A ∧ rk A 1 x + rk A 3 x = deg A := ⟨rk_opp 0 h, rk_opp 1 h⟩
lemma dir_four : ∀ d : Dir, d = 0 ∨ d = 1 ∨ d = 2 ∨ d = 3 := by decide

lemma finv_FC (n : deg A ≤ 8) (h : x ∈ A.s) : finv (FC A) (rk A 1 x) = rk A 0 x := by
  have a := FC_spec n
  --> a : fdeg (FC A) = deg A ∧ dig (FC A) 9 = rk A 0 0 ∧ ∀ x ∈ A.s, dig (FC A) (rk A 0 x) = rk A 1 x
  have l := rk_le 0 h
  --> l : rk A 0 x ≤ deg A
  have k (i) : 1 - min ((dig (FC A) i + 16 - rk A 1 x % 16) % 16) 1 = if dig (FC A) i = rk A 1 x then 1 else 0 := by
    have := rk_le 1 h; rw [dig_eq]; /-> this : rk A 1 x ≤ deg A  ⊢ 1 - min ((FC A / P16 i % 16 + 16 - rk A 1 x % 16) % 16) 1 = if FC A / P16 i % 16 = rk A 1 x then 1 else 0 -/ split_ifs <;> omega
  simp only [finv_eq, usum9_eq, ← P16_eq, ← dig_eq, a, k, mul_boole, ← ite_and]
  --> ⊢ (∑ i ∈ range 9, if i ≤ deg A ∧ dig (FC A) i = rk A 1 x then i else 0) = rk A 0 x
  refine ((sum_eq_single_of_mem (rk A 0 x) (by simp; omega) fun i _ e => if_neg fun k => e ?_).trans (by simp [l, a, h]))
  --> i : ℕ;  x✝ : i ∈ range 9;  e : i ≠ rk A 0 x;  k : i ≤ deg A ∧ dig (FC A) i = rk A 1 x  ⊢ i = rk A 0 x
  obtain ⟨y, b, rfl⟩ := rk_surj 0 k.1
  --> y : Site;  b : y ∈ A.s;  x✝ : rk A 0 y ∈ range 9;  e : rk A 0 y ≠ rk A 0 x
  --> k : rk A 0 y ≤ deg A ∧ dig (FC A) (rk A 0 y) = rk A 1 x  ⊢ rk A 0 y = rk A 0 x
  rw [rk_inj b h (a.2.2 y b ▸ k.2)]

lemma fm_FC (n : deg A ≤ 8) (d : Dir) : fm (FC A) d = (fr A).m d := by
  have := rk_four A.z
  --> this : rk A 0 0 + rk A 2 0 = deg A ∧ rk A 1 0 + rk A 3 0 = deg A
  rcases dir_four d with rfl | rfl | rfl | rfl <;> simp [fm_eq, FC_spec n, fr_m] <;> omega

lemma fperm_FC (n : deg A ≤ 8) (d : Dir) (l : i ≤ deg A) : fperm (FC A) d i = (fr A).perm d i ∧
    (let t := if d.val < 2 then i else deg A - i; if d.val % 2 = 0 then t else finv (FC A) t) = rk A 0 (pt A d i) := by
  obtain ⟨x, h, rfl⟩ := rk_surj d l
  --> x : Site;  h : x ∈ A.s;  l : rk A d x ≤ deg A
  --> ⊢ fperm (FC A) (↑d) (rk A d x) = (fr A).perm d (rk A d x) ∧ (let t := if ↑d < 2 then rk A d x else deg A - rk A d x; …) = rk A 0 (pt A d (rk A d x))
  have := rk_four h
  --> this : rk A 0 x + rk A 2 x = deg A ∧ rk A 1 x + rk A 3 x = deg A
  have : deg A - rk A 2 x = rk A 0 x ∧ deg A - rk A 3 x = rk A 1 x := by omega
  rcases dir_four d with rfl | rfl | rfl | rfl <;> simp [fperm_eq, FC_spec n, fr, pt_rk, finv_FC n, h, this] <;> omega

lemma islo_FC (n : deg A ≤ 8) (h : k ≤ (fr A).m d) : islo (FC A) d k = if (fr A).lo (d, k) then 1 else 0 := by
  have := m_le A d
  --> this : (fr A).m d ≤ deg A
  rw [islo_eq, (fperm_FC n d (by omega)).1, (fperm_FC n d (by omega)).1]

lemma mover_FC (n : deg A ≤ 8) (e : Slot (deg A) s) (d : Dir) : mover (FC A) d s = rk A 0 (mv A d s).p := by
  rw [mover_eq, fm_FC n, (FC_spec n).1]; /-> ⊢ (have m := (fr A).m d; have r := if 8 ≤ s then m else if s < m then s else s + 1; have t := if ↑d < 2 then r else deg A - r; if ↑d % 2 = 0 then t else finv (FC A) t) = rk A 0 (mv A d s).p -/ exact (fperm_FC n d (mrk_le e d)).2

lemma FC_inj (a : deg A ≤ 8) (b : deg B ≤ 8) (h : FC A = FC B) (w : word A = word B) : A = B := by
  suffices ∀ A B, deg A ≤ 8 → deg B ≤ 8 → FC A = FC B → word A = word B → A.s ⊆ B.s from
    Cfg.ext ((this _ _ a b h w).antisymm (this _ _ b a h.symm w.symm))
  --> ⊢ ∀ (A B : Cfg), deg A ≤ 8 → deg B ≤ 8 → FC A = FC B → word A = word B → A.s ⊆ B.s
  intro A B a b h w x hx
  --> a✝ : deg A✝ ≤ 8;  b✝ : deg B✝ ≤ 8;  h✝ : FC A✝ = FC B✝;  w✝ : word A✝ = word B✝;  x : Site
  --> hx : x ∈ A.s  ⊢ x ∈ B.s
  have a := FC_spec a
  --> a : fdeg (FC A) = deg A ∧ dig (FC A) 9 = rk A 0 0 ∧ ∀ x ∈ A.s, dig (FC A) (rk A 0 x) = rk A 1 x
  have b := h ▸ FC_spec b
  --> b : fdeg (FC A) = deg B ∧ dig (FC A) 9 = rk B 0 0 ∧ ∀ x ∈ B.s, dig (FC A) (rk B 0 x) = rk B 1 x
  have n := a.1.symm.trans b.1
  --> n : deg A = deg B
  obtain ⟨y, hy, e⟩ := rk_surj 0 (n ▸ rk_le 0 hx)
  --> y : Site;  hy : y ∈ B.s;  e : rk B 0 y = rk A 0 x
  have this (d) : rk A d x = rk B d y := by
    have := rk_four hx
    --> this : rk A 0 x + rk A 2 x = deg A ∧ rk A 1 x + rk A 3 x = deg A
    have := rk_four hy
    --> this : rk B 0 y + rk B 2 y = deg B ∧ rk B 1 y + rk B 3 y = deg B
    have := a.2.2 x hx
    --> this : dig (FC A) (rk A 0 x) = rk A 1 x
    have := e ▸ b.2.2 y hy
    --> this : dig (FC A) (rk A 0 x) = rk B 1 y
    rcases dir_four d with rfl | rfl | rfl | rfl <;> omega
  rw [← place_word hx]; rw [← place_word hy] at hy
  --> hy : place B (word B) y ∈ B.s  ⊢ place A (word A) x ∈ B.s
  simpa only [place, n, w, this] using hy

def Pt (R p : ℕ) (x : Site) : Prop := (p : ℤ) = 64 * x.1 + x.2 + 2080 ∧ R + x.1 < 32 ∧ R - x.1 < 32 ∧ R + x.2 < 32 ∧ R - x.2 < 32
lemma Pt.lt (a : Pt 0 p x) (b : Pt 0 q y) : (p < q ↔ Lt 0 x y) ∧ (rot p < rot q ↔ Lt 1 x y) := by
  have r {p x} (a : Pt 0 p x) : (rot p : ℤ) = 64 * x.2 - x.1 + 2080 := by rw [rot_eq]; unfold Pt at a; /-> a : ↑p = 64 * x.1 + x.2 + 2080 ∧ ↑0 + x.1 < 32 ∧ ↑0 - x.1 < 32 ∧ ↑0 + x.2 < 32 ∧ ↑0 - x.2 < 32  ⊢ ↑(p % 64 * 64 + (64 - p / 64)) = 64 * x.2 - x.1 + 2080 -/ omega
  have := r a
  --> this : ↑(rot p) = 64 * x.2 - x.1 + 2080
  have := r b
  --> this : ↑(rot q) = 64 * y.2 - y.1 + 2080
  simp [Lt, ht, ev]; unfold Pt at a b; /-> a : ↑p = 64 * x.1 + x.2 + 2080 ∧ ↑0 + x.1 < 32 ∧ ↑0 - x.1 < 32 ∧ ↑0 + x.2 < 32 ∧ ↑0 - x.2 < 32;  b : ↑q = 64 * y.1 + y.2 + 2080 ∧ ↑0 + y.1 < 32 ∧ ↑0 - y.1 < 32 ∧ ↑0 + y.2 < 32 ∧ ↑0 - y.2 < 32  ⊢ (p < q ↔ x.1 < y.1 ∨ x.1 = y.1 ∧ x.2 < y.2) ∧ (rot p < rot q ↔ x.2 < y.2 ∨ x.2 = y.2 ∧ y.1 < x.1) -/ omega
lemma Pt.eq (a : Pt 0 p x) (b : Pt 0 q y) : p = q ↔ x = y := by rw [Prod.ext_iff]; unfold Pt at *; /-> a : ↑p = 64 * x.1 + x.2 + 2080 ∧ ↑0 + x.1 < 32 ∧ ↑0 - x.1 < 32 ∧ ↑0 + x.2 < 32 ∧ ↑0 - x.2 < 32;  b : ↑q = 64 * y.1 + y.2 + 2080 ∧ ↑0 + y.1 < 32 ∧ ↑0 - y.1 < 32 ∧ ↑0 + y.2 < 32 ∧ ↑0 - y.2 < 32  ⊢ p = q ↔ x.1 = y.1 ∧ x.2 = y.2 -/ omega
lemma Pt.weak (a : Pt R p x) : Pt 0 p x := by unfold Pt at *; /-> a : ↑p = 64 * x.1 + x.2 + 2080 ∧ ↑R + x.1 < 32 ∧ ↑R - x.1 < 32 ∧ ↑R + x.2 < 32 ∧ ↑R - x.2 < 32  ⊢ ↑p = 64 * x.1 + x.2 + 2080 ∧ ↑0 + x.1 < 32 ∧ ↑0 - x.1 < 32 ∧ ↑0 + x.2 < 32 ∧ ↑0 - x.2 < 32 -/ omega
lemma Pt.zero : Pt 0 2080 0 := by simp [Pt]
lemma Pt.nxt (a : Pt 1 p x) (d : Dir) : Pt 0 (nxt p d) (x + ev d) := by
  unfold Pt at *; /-> a : ↑p = 64 * x.1 + x.2 + 2080 ∧ ↑1 + x.1 < 32 ∧ ↑1 - x.1 < 32 ∧ ↑1 + x.2 < 32 ∧ ↑1 - x.2 < 32  ⊢ ↑(Prog.nxt p ↑d) = 64 * (x + ev d).1 + (x + ev d).2 + 2080 ∧ ↑0 + (x + ev d).1 < 32 ∧ ↑0 - (x + ev d).1 < 32 ∧ ↑0 + (x + ev d).2 < 32 ∧ ↑0 - (x + ev d).2 < 32 -/ fin_cases d <;> simp [nxt_eq, sel4_eq, ev] <;> omega

lemma enc_FC {P : ℕ → ℕ} (n : deg A ≤ 8) (o : Pt 0 p y) (h : ∀ x ∈ A.s, ∃ i ≤ deg A, Pt 0 (P i) (x + y)) : enc (deg A) p P = FC A := by
  choose! ι a b using h
  --> ι : Site → ℕ;  a : ∀ x ∈ A.s, ι x ≤ deg A;  b : ∀ x ∈ A.s, Pt 0 (P (ι x)) (x + y)
  have inj : Set.InjOn ι A.s := fun x h z k e => add_right_cancel (((b x h).eq (b z k)).1 (congrArg P e))
  have im : A.s.image ι = range (deg A + 1) :=
    eq_of_subset_of_card_le (image_subset_iff.2 fun x h => mem_range_succ_iff.2 (a x h)) (by rw [card_image_of_injOn inj, card_s, card_range])
  let Q := fun i => if i ≤ deg A then P i else 0
  have S (f : ℕ → ℕ) (z : f 0 = 0) : usum9 (fun i => f (Q i)) = ∑ x ∈ A.s, f (P (ι x)) := by
    rw [usum9, usum8_eq, ← sum_range_succ (fun i => f (Q i)), ← sum_image (f := fun i => f (P i)) inj, im]
    --> ⊢ ∑ x ∈ range (8 + 1), f (Q x) = ∑ x ∈ range (deg A + 1), f (P x)
    exact (sum_subset_zero_on_sdiff (range_mono (by omega)) (by clear * - z; grind) (by clear * -; grind)).symm
  let r := fun (f : ℕ → ℕ) p => usum9 fun i => if f p < f (Q i) then 1 else 0
  have l (d x z) : Lt d (x + y) (z + y) ↔ Lt d x z := by simp [Lt]
  have R {p x} (h : Pt 0 p (x + y)) : r id p = rk A 0 x ∧ r rot p = rk A 1 x := by
    refine ⟨(S (fun q => if p < q then 1 else 0) rfl).trans ?_, (S (fun q => if rot p < rot q then 1 else 0)
      (if_neg (by simp only [rot_eq, Pt] at h ⊢; omega))).trans ?_⟩ <;>
    · rw [rk, card_filter]; exact sum_congr rfl fun z k => by simp only [h.lt (b z k), l]
  let f := fun p => if p = 0 then 0 else r rot p * 16 ^ r id p
  trans usum9 (fun i => f (Q i)) + 16 ^ 9 * r id p + 16 ^ 10 * deg A
  --> ⊢ enc (deg A) p P = (usum9 fun i => f (Q i)) + 16 ^ 9 * r id p + 16 ^ 10 * deg A
  · have k (x) (Q : ℕ → ℕ) : usum9 (fun i => if x < Q i then 1 else 0) = rk9 x (Q 0) (Q 1) (Q 2) (Q 3) (Q 4) (Q 5) (Q 6) (Q 7) (Q 8) := by
      simp only [rk9_eq, usum9, usum8, sel4_eq, Nat.reduceLT, Nat.reduceMod, ↓reduceIte, Nat.reduceEqDiff]
    rw [usum9_eq]
    --> ⊢ enc (deg A) p P = ∑ k ∈ range 9, f (Q k) + 16 ^ 9 * r id p + 16 ^ 10 * deg A
    simp only [sum_range_succ, sum_range_zero, zero_add, enc, enc9_eq, show ∀ i, upto (deg A) i P = Q i from fun _ => rfl, P16_eq, f, r, k, id, Nat.reducePow]
  --> ⊢ (usum9 fun i => f (Q i)) + 16 ^ 9 * r id p + 16 ^ 10 * deg A = FC A
  rw [S f rfl, (R (by rwa [zero_add])).1, sum_pt 0, FC, Fr.code, sum_range_succ _ 9]
  --> ⊢ ∑ i ∈ range (deg A + 1), f (P (ι (pt A 0 i))) + 16 ^ 9 * rk A 0 0 + 16 ^ 10 * deg A = ∑ x ∈ range 9, (if x ≤ (fr A).n then (fr A).perm 0 x else if x = 9 then (fr A).m 0 else 0) * 16 ^ x + (if 9 ≤ (fr A).n then (fr A).perm 0 9 else if 9 = 9 then (fr A).m 0 else 0) * 16 ^ 9 + 16 ^ 10 * (fr A).n
  simp only [fr, if_neg (show ¬ 9 ≤ deg A by omega), if_true, mul_comm (16 ^ 9), add_left_inj]
  --> ⊢ … = ∑ x ∈ range 9, (if x ≤ deg A then rk A (0 + 1) (pt A 0 x) else if x = 9 then rk A 0 0 else 0) * 16 ^ x
  refine sum_subset_zero_on_sdiff (range_mono (by omega)) (by clear * -; grind) fun i h => ?_
  --> i : ℕ;  h : i ∈ range (deg A + 1)
  --> ⊢ f (P (ι (pt A 0 i))) = (if i ≤ deg A then rk A (0 + 1) (pt A 0 i) else if i = 9 then rk A 0 0 else 0) * 16 ^ i
  rw [mem_range_succ_iff] at h
  --> h : i ≤ deg A
  have c := b _ (@pt_mem A 0 i)
  --> c : Pt 0 (P (ι (pt A 0 i))) (pt A 0 i + y)
  simp only [f, R c, rk_pt h, if_pos h]
  --> ⊢ (if P (ι (pt A 0 i)) = 0 then 0 else rk A 1 (pt A 0 i) * 16 ^ i) = …
  rw [if_neg fun e => by rw [e, Pt] at c; omega]; /-> ⊢ rk A 1 (pt A 0 i) * 16 ^ i = … -/ simp [h]

def fif (c : ℕ) (a : Dir) (A : Cfg) : Cfg := if c = 0 then A else A.flip a
def flips (k : ℕ) (A : Cfg) : Cfg := fif (k / 2) 1 (fif (k % 2) 0 A)
def fls (k : ℕ) (x : Site) : Site := (if k % 2 = 0 then x.1 else -x.1, if k / 2 = 0 then x.2 else -x.2)
@[simp] lemma deg_fif : deg (fif k d A) = deg A := by unfold fif; /-> ⊢ deg (if k = 0 then A else Cfg.flip d A) = deg A -/ split_ifs <;> simp
@[simp] lemma deg_flips : deg (flips k A) = deg A := by simp [flips]
lemma Sim.fif (h : Sim A B) : Sim (fif k d A) (fif k d B) := by unfold SD.fif; split_ifs; /-> h✝ : k = 0  ⊢ Sim A B -/ exacts [h, h.flip]
lemma Sim.code (h : Sim A B) : FC A = FC B := congrArg Fr.code h.1

lemma enc_flips {P : ℕ → ℕ} (n : deg A ≤ 8) (o : Pt 0 p y) (h : ∀ x ∈ A.s, ∃ i ≤ deg A, Pt 0 (P i) (x + y)) :
    enc (deg A) (flipp k p) (fun i => flipp k (P i)) = FC (flips k A) := by
  have a {p x} (h : Pt 0 p x) : Pt 0 (flipp k p) (fls k x) := by
    simp only [flipp_eq, flip2_eq, sel_eq, fls, Pt] at h ⊢; split_ifs <;> omega
  rw [← @deg_flips A k] at n h ⊢
  --> n : deg (flips k A) ≤ 8;  h : ∀ x ∈ A.s, ∃ i ≤ deg (flips k A), Pt 0 (P i) (x + y)
  --> ⊢ (enc (deg (flips k A)) (flipp k p) fun i => flipp k (P i)) = FC (flips k A)
  refine enc_FC n (a o) fun x e => (h (fls k x) ?_).imp fun i h => ⟨h.1, ?_⟩
  --> x : Site;  e : x ∈ (flips k A).s  ⊢ fls k x ∈ A.s
  · unfold flips fif at e; unfold fls; /-> e : x ∈ (if k / 2 = 0 then if k % 2 = 0 then A else Cfg.flip 0 A else Cfg.flip 1 (if k % 2 = 0 then A else Cfg.flip 0 A)).s  ⊢ (if k % 2 = 0 then x.1 else -x.1, if k / 2 = 0 then x.2 else -x.2) ∈ A.s -/ split_ifs at e ⊢ <;> simpa [fl] using e
  --> x : Site;  e : x ∈ (flips k A).s;  i : ℕ;  h : i ≤ deg (flips k A) ∧ Pt 0 (P i) (fls k x + y)
  --> ⊢ Pt 0 (flipp k (P i)) (x + fls k y)
  · convert a h.2; unfold fls; split_ifs <;> simp [Prod.ext_iff, add_comm]

def Norm (sc : ℕ) (A : Cfg) : Prop := Sm 0 A ∧ sc ≤ 2 ∧ ∀ g, word A g = sc * min (word A g) 1

lemma Norm.pnt (h : Norm sc A) (e : x ∈ A.s) : Pt 1 (pnt (FC A) (MK A 0) (MK A 1) sc (rk A 0 x)) x := by
  have n := h.1.le
  --> n : deg A ≤ 8
  have a (d) : sc * PC (mask (hw (word A) d) * 16 + rk A d x) = (ht d x).toNat := by
    have l := rk_le d e
    --> l : rk A d x ≤ deg A
    rw [show (ht d x).toNat = lam A d (rk A d x) by rw [lam, pt_rk e], ← tail_word n, tail, PC_eq,
      show (_ * 16 + rk A d x) / 16 = mask (hw (word A) d) by omega, Nat.mul_add_mod_of_lt (by omega), ← sum_filter, mul_sum]
    --> ⊢ ∑ i ∈ range 8 with rk A d x ≤ i, sc * (mask (hw (word A) d) / 2 ^ i % 2) = ∑ k ∈ Ico (rk A d x) 8, word A (d, k + 1)
    exact sum_congr (by ext; simp [and_comm]) fun k e => by rw [h.1.bit d (mem_Ico.1 e).2, ← h.2.2]
  have b (i) : PC i ≤ 8 := PC_eq i ▸ sum_le_card_nsmul (range 8) _ 1 fun _ _ => by split_ifs <;> omega
  have c (ax d) : CR (16 * cri (FC A) (MK A ax) + rk A d x) % 32 = PC (mask (XW A ax 0) * 16 + rk A d x) + (8 - PC (mask (XW A ax 1) * 16 + (deg A - rk A d x))) := by
    have := rk_le d e; have := (mask_spec (XW A ax 0) 0).1; have := (mask_spec (XW A ax 1) 0).1
    --> this✝¹ : rk A d x ≤ deg A;  this✝ : mask (XW A ax 0) < 256;  this : mask (XW A ax 1) < 256
    rw [CR_eq, Nat.add_sub_assoc (b _), Nat.mod_eq_of_lt (by grw [Nat.sub_le, b]; decide), cri_eq, (FC_spec n).1, MK, mask2_eq]
    rw [@Nat.mod_eq_of_lt _ 65536 (by omega)]
    generalize k : 16 * _ + rk A d x = i
    --> i : ℕ;  k : 16 * (deg A * 65536 + (256 * mask (XW A ax 0) + mask (XW A ax 1))) + rk A d x = i
    --> ⊢ PC (i / 4096 % 256 * 16 + i % 16) + (8 - PC (i / 16 % 256 * 16 + (i / 1048576 - i % 16))) = …
    clear a b
    rw [show i / 4096 = 256 * deg A + mask (XW A ax 0) by omega, show i / 16 = 256 * (256 * deg A + mask (XW A ax 0)) + mask (XW A ax 1) by omega,
      show i % 16 = rk A d x by omega, show i / 1048576 = deg A by omega]
    --> ⊢ PC ((256 * deg A + mask (XW A ax 0)) % 256 * 16 + rk A d x) + (8 - PC ((256 * (256 * deg A + mask (XW A ax 0)) + mask (XW A ax 1)) % 256 * 16 + (deg A - rk A d x))) = …
    simp only [Nat.mul_add_mod, Nat.mod_eq_of_lt (mask_spec _ 0).1]
  have := rk_four e
  --> this : rk A 0 x + rk A 2 x = deg A ∧ rk A 1 x + rk A 3 x = deg A
  have r : deg A - rk A 0 x = rk A 2 x ∧ deg A - rk A 1 x = rk A 3 x := by omega
  have k := And.intro (a 0) (And.intro (a 1) (And.intro (a 2) (a 3)))
  --> k : sc * PC (mask (hw (word A) 0) * 16 + rk A 0 x) = (ht 0 x).toNat ∧ sc * PC (mask (hw (word A) 1) * 16 + rk A 1 x) = (ht 1 x).toNat ∧ sc * PC (mask (hw (word A) 2) * 16 + rk A 2 x) = (ht 2 x).toNat ∧ sc * PC (mask (hw (word A) 3) * 16 + rk A 3 x) = (ht 3 x).toNat
  have u := b (mask (hw (word A) 2) * 16 + rk A 2 x); have v := b (mask (hw (word A) 3) * 16 + rk A 3 x)
  --> u : PC (mask (hw (word A) 2) * 16 + rk A 2 x) ≤ 8;  v : PC (mask (hw (word A) 3) * 16 + rk A 3 x) ≤ 8
  have y := b (mask (hw (word A) 0) * 16 + rk A 0 x); have z := b (mask (hw (word A) 1) * 16 + rk A 1 x)
  --> y : PC (mask (hw (word A) 0) * 16 + rk A 0 x) ≤ 8;  z : PC (mask (hw (word A) 1) * 16 + rk A 1 x) ≤ 8
  simp only [pnt_eq, pnt2_eq, FC_spec n, e, c, r, XW, show dir 0 0 = 0 ∧ dir 1 0 = 1 ∧ dir 0 1 = 2 ∧ dir 1 1 = 3 by decide]
  --> ⊢ Pt 1 (2080 + sc % 4 * ((PC (mask (hw (word A) 0) * 16 + rk A 0 x) + (8 - PC (mask (hw (word A) 2) * 16 + rk A 2 x))) * 64 + (PC (mask (hw (word A) 1) * 16 + rk A 1 x) + (8 - PC (mask (hw (word A) 3) * 16 + rk A 3 x)))) - sc % 4 * 520) x
  have s := h.2.1
  --> s : sc ≤ 2
  clear * - k u v y z s
  interval_cases sc <;> simp [ht, ev, Pt] at k ⊢ <;> omega

lemma pnt_CX {F} (l : i ≤ 8) : pnt2 sc (CX (cri F p) / 32 ^ i) (ycrd F q / 32 ^ i) = pnt F p q sc i := by
  have k (u : ℕ → ℕ) := (digits_sum' (b := 32) (u · % 32) (by omega) 9 i).2.trans (if_pos (by omega))
  --> k : ∀ (u : ℕ → ℕ), (∑ i ∈ range 9, u i % 32 * 32 ^ i) / 32 ^ i % 32 = u i % 32
  simp only [pnt_eq, pnt2_eq, CX_eq, ycrd_eq, usum9_eq, k, dig_eq, P16_eq]
lemma whereAt_def {F} (l : fdeg F ≤ 8) : whereAt F p q sc k = ∑ i ∈ range (fdeg F + 1), if pnt F p q sc i = k then i + 1 else 0 := by
  simp only [whereAt_eq, where2_eq, usum9_eq, isAt_eq]
  --> ⊢ (∑ i ∈ range 9, if pnt2 sc (CX (cri F p) / 32 ^ i) (ycrd F q / 32 ^ i) = k ∧ i ≤ fdeg F then i + 1 else 0) = …
  generalize fdeg F = n at *
  --> n : ℕ;  l : n ≤ 8  ⊢ (∑ i ∈ range 9, if … ∧ i ≤ n then i + 1 else 0) = ∑ i ∈ range (n + 1), …
  refine (sum_subset_zero_on_sdiff (range_mono (by omega)) (fun i h => if_neg fun e => (mem_sdiff.1 h).2 (mem_range_succ_iff.2 e.2)) fun i h => ?_).symm
  --> i : ℕ;  h : i ∈ range n.succ  ⊢ (if pnt F p q sc i = k then i + 1 else 0) = …
  rw [mem_range_succ_iff] at h
  --> h : i ≤ n
  simp only [pnt_CX (h.trans l), h, and_true]
lemma other_def {F n t o} (l : n ≤ 8) : other n t (if 10 ≤ s then o else 0) (if (if 10 ≤ s then o else 0) = 0 then 0 else pnt F p q sc n) i
    (pnt2 sc (CX (cri F p) / 32 ^ i) (ycrd F q / 32 ^ i)) = if n < i then t else pnt F p q sc (if 10 ≤ s ∧ i + 1 = o then n else i) := by
  rw [other_eq]; /-> ⊢ (if n < i then t else if i + 1 = if 10 ≤ s then o else 0 then if (if 10 ≤ s then o else 0) = 0 then 0 else pnt F p q sc n else pnt2 sc (CX (cri F p) / 32 ^ i) (ycrd F q / 32 ^ i)) = … -/ exact ite_congr rfl (fun _ => rfl) fun h => by rw [pnt_CX (by omega)]; /-> h : ¬n < i  ⊢ (if i + 1 = if 10 ≤ s then o else 0 then … else pnt F p q sc i) = … -/ grind

lemma Norm.at (h : Norm sc A) (t : Pt 0 p x) : whereAt (FC A) (MK A 0) (MK A 1) sc p = if x ∈ A.s then rk A 0 x + 1 else 0 := by
  rw [whereAt_def ((FC_spec h.1.le).1 ▸ h.1.le), (FC_spec h.1.le).1, ← rk_image A 0, sum_image fun _ a _ b => rk_inj a b, ← sum_ite_eq' A.s x (rk A 0 · + 1)]
  --> ⊢ (∑ x ∈ A.s, if Prog.pnt (FC A) (MK A 0) (MK A 1) sc (rk A 0 x) = p then rk A 0 x + 1 else 0) = ∑ x_1 ∈ A.s, if x_1 = x then rk A 0 x_1 + 1 else 0
  exact sum_congr rfl fun y e => if_congr ((h.pnt e).weak.eq t) rfl rfl

lemma valid_iff (l : s < 14) : min (if (mv A d s).t ∈ A.s then k + 1 else 0) 1 = s / 8 * (s % 2) ↔ Valid A d s := by
  split_ifs with h <;> simp only [Valid, h] <;> interval_cases s <;> simp

lemma Norm.mvf (h : Norm sc A) (l : s < 14) (e : inrange (deg A) s) :
    mvf (FC A) (MK A 0) (MK A 1) d s sc k = if Valid A d s then FC (flips k (tg A (mv A d s))) else 0 := by
  have p : Pt 1 _ (mv A d s).p := h.pnt pt_mem
  --> p : Pt 1 (Prog.pnt (FC A) (MK A 0) (MK A 1) sc (rk A 0 (mv A d s).p)) (mv A d s).p
  have t : Pt 0 _ (mv A d s).t := p.nxt d
  --> t : Pt 0 (nxt (Prog.pnt (FC A) (MK A 0) (MK A 1) sc (rk A 0 (mv A d s).p)) ↑d) (mv A d s).t
  simp only [mvf_eq, ← whereAt_eq]
  simp only [mvf2_eq, other_def h.1.le, mover_FC h.1.le e.1, FC_spec h.1.le, h.at t, valid_iff l, swapp_eq]
  refine ite_congr rfl (fun v => ?_) fun _ => rfl
  --> v : Valid A d s  ⊢ (long)
  obtain ⟨o, -, n⟩ := v.spec e.1 l
  --> o : Ok A (mv A d s);  n : deg (tg A (mv A d s)) = ndeg (deg A) s  ⊢ (long)
  have tog : 10 ≤ s ↔ (mv A d s).tog := by simp [mv]
  have sw : s / 2 = 5 ↔ ¬ (mv A d s).sw := by simp [mv]
  generalize mv A d s = m at *
  --> m : Mv;  p : Pt 1 (Prog.pnt (FC A) (MK A 0) (MK A 1) sc (rk A 0 m.p)) m.p
  --> t : Pt 0 (nxt (Prog.pnt (FC A) (MK A 0) (MK A 1) sc (rk A 0 m.p)) ↑d) m.t;  o : Ok A m
  --> n : deg (tg A m) = ndeg (deg A) s;  tog : 10 ≤ s ↔ m.tog = true;  sw : s / 2 = 5 ↔ ¬m.sw = true
  --> ⊢ (long)
  generalize Prog.pnt _ _ _ _ (rk A 0 m.p) = P at *
  --> P : ℕ;  p : Pt 1 P m.p;  t : Pt 0 (nxt P ↑d) m.t  ⊢ (long)
  generalize nxt P d = T at *
  --> T : ℕ;  t : Pt 0 T m.t  ⊢ (long)
  have S {q x} (h : Pt 0 q x) : Pt 0 (if s / 2 = 5 then q else if q = P then T else if q = T then P else q) (swp m.p m.t m.sw x) := by
    simp only [sw, h.eq p.weak, h.eq t, swp, ite_not]; split_ifs; /-> h✝¹ : m.sw = true;  h✝ : x = m.p  ⊢ Pt 0 T m.t -/ exacts [t, p.weak, h, h]
  rw [← n]
  refine enc_flips (n ▸ e.2.2) (S .zero) ?_
  nth_rw 1 [tg, tgt_s o.t0, forall_mem_image]
  intro x a
  --> x : Site;  a : x ∈ if m.tog = true then A.s ∆ {m.t} else A.s  ⊢ (long)
  rw [sub_add_cancel]
  have D := o.deg
  --> D : (deg (tg A m) + if m.t ∈ A.s then 1 else 0) = deg A + if m.t ∈ A.s ↔ m.tog = true then 0 else 1
  --> ⊢ (long)
  simp only [tog]
  clear n tog sw e v
  simp only [apply_ite (x ∈ ·), mem_symmDiff, mem_singleton] at a
  --> a : if m.tog = true then x ∈ A.s ∧ ¬x = m.t ∨ x = m.t ∧ x ∉ A.s else x ∈ A.s  ⊢ (long)
  by_cases b : x ∈ A.s
  --> b : x ∈ A.s  ⊢ (long)
  · have r := rk_le 0 b
    --> r : rk A 0 x ≤ deg A  ⊢ (long)
    have u := @rk_le A m.t 0
    --> u : m.t ∈ A.s → rk A 0 m.t ≤ deg A  ⊢ (long)
    have i := @rk_inj A 0 x m.t b
    --> i : m.t ∈ A.s → rk A 0 x = rk A 0 m.t → x = m.t  ⊢ (long)
    refine ⟨if m.tog ∧ m.t ∈ A.s ∧ rk A 0 x = deg A then rk A 0 m.t else rk A 0 x, ?_, S ?_⟩ <;>
      have P := (h.pnt b).weak <;> clear * - P r u i a b D <;> generalize m.t = t at * <;> grind
  --> b : x ∉ A.s  ⊢ (long)
  · exact ⟨deg A + 1, by clear * - a b D; generalize m.t = t at *; grind, S (by clear * - a b t; generalize m.t = t at *; /-> t : Pt 0 T t✝;  a : if m.tog = true then x ∈ A.s ∧ ¬x = t✝ ∨ x = t✝ ∧ x ∉ A.s else x ∈ A.s  ⊢ Pt 0 (if deg A < deg A + 1 then T else Prog.pnt (FC A) (MK A 0) (MK A 1) sc (if m.tog = true ∧ deg A + 1 + 1 = if t✝ ∈ A.s then rk A 0 t✝ + 1 else 0 then deg A else deg A + 1)) x -/ grind)⟩

lemma Sm.norm (h : Sm R A) (e : sc = 1 ∨ sc = 2) : ∃ B, Sim A B ∧ Norm sc B ∧ MK A = MK B := by
  have s : SameMask (word A) fun g => sc * min (word A g) 1 := fun g => by simp; /-> g : Gap  ⊢ sc = 0 → word A g = 0 -/ omega
  have w := word_rew (s.adm (adm_word A))
  --> w : word ((fr A).rew fun g => sc * min (word A g) 1) = fun g => sc * min (word A g) 1
  have s := sim_rew s
  --> s : Sim A ((fr A).rew fun g => sc * min (word A g) 1)
  generalize (fr A).rew _ = B at *
  --> B : Cfg;  w : word B = fun g => sc * min (word A g) 1;  s : Sim A B
  have n := deg_of_fr s.1
  --> n : deg A = deg B
  have k (g) : min (word B g) 1 = min (word A g) 1 ∧ word B g < 150 := by simp only [w]; /-> ⊢ min (sc * min (word A g) 1) 1 = min (word A g) 1 ∧ sc * min (word A g) 1 < 150 -/ rcases e with rfl | rfl <;> omega
  have b : Sm 0 B := ⟨n ▸ h.1, n ▸ h.2, fun g => (k g).2⟩
  exact ⟨B, s, ⟨b, by omega, fun g => by rw [(k g).1, w]⟩, funext fun ax => by simp only [MK, mask2_eq, mask_eq, ← ltr_succ, XW, h.hw, b.hw, k]⟩

lemma Sm.flipf (h : Sm R A) : flipf (FC A) (MK A 0) (MK A 1) k = FC (flips k A) := by
  rw [flipf_eq]; split_ifs with e
  --> e : k = 0  ⊢ FC A = FC (flips k A)
  · rw [e]; /-> ⊢ FC A = FC (flips 0 A) -/ rfl
  --> e : ¬k = 0
  --> ⊢ flipf2 (fdeg (FC A)) (CX (cri (FC A) (MK A 0))) (ycrd (FC A) (MK A 1)) k = FC (flips k A)
  obtain ⟨B, s, n, m⟩ := h.norm (.inl rfl)
  --> B : Cfg;  s : Sim A B;  n : Norm 1 B;  m : MK A = MK B
  rw [s.code, m, (FC_spec n.1.le).1, flipf2_eq, flips, s.fif.fif.code]
  --> ⊢ (enc (deg B) 2080 fun i => flipp k (pnt2 1 (CX (cri (FC B) (MK B 0)) / 32 ^ i) (ycrd (FC B) (MK B 1) / 32 ^ i))) = FC (fif (k / 2) 1 (fif (k % 2) 0 B))
  rw [show 2080 = flipp k 2080 by simp [flipp_eq, flip2_eq, sel_eq]]
  --> ⊢ (enc (deg B) (flipp k 2080) …) = …
  exact enc_flips n.1.le .zero fun x h => ⟨_, rk_le 0 h, by simpa [pnt_CX ((rk_le 0 h).trans n.1.le)] using (n.pnt h).weak⟩

def SC (A : Cfg) (ax m : ℕ) : ℕ := scale (deg A) (XW A ax 0) (XW A ax 1) m
lemma SC_cases (A ax m) : SC A ax m = 1 ∨ SC A ax m = 2 := by rw [SC, scale_eq]; /-> ⊢ (if ltr2 (XW A ax 0) (XW A ax 1) (decG (deg A) (XW A ax 0) (XW A ax 1) m) = 1 then 1 else 2) = 1 ∨ (if ltr2 (XW A ax 0) (XW A ax 1) (decG (deg A) (XW A ax 0) (XW A ax 1) m) = 1 then 1 else 2) = 2 -/ split_ifs <;> simp
lemma Sm.sc1 (h : Sm R A) (e : Slot (deg A) (m / 2)) : SC A ax m = 1 ↔ word A (SD.dec A (mv A (dir ax m) (m / 2))) = 1 := by
  simp [SC, scale_eq, h.ltr2, h.dec e, DG]

lemma Sm.norm' (h : Sm R A) (e : Slot (deg A) (m / 2)) (ax) : ∃ B, Sim A B ∧ Norm (SC A ax m) B ∧ MK A = MK B ∧
    ((mv B (dir ax m) (m / 2)).t ∈ B.s ↔ (mv A (dir ax m) (m / 2)).t ∈ A.s) ∧
    (Ok A (mv A (dir ax m) (m / 2)) → Sim (tg A (mv A (dir ax m) (m / 2))) (tg B (mv B (dir ax m) (m / 2)))) := by
  obtain ⟨B, s, n, k⟩ := h.norm (SC_cases A ax m)
  --> B : Cfg;  s : Sim A B;  n : Norm (SC A ax m) B;  k : MK A = MK B
  have t (d k) : tr A B (mv A d k) = mv B d k := by
    obtain ⟨θ, i, rfl⟩ := s.ex
    --> θ : Site → Site;  i : SimOn A.s θ;  s : Sim A (A.map θ);  n : Norm (SC A ax m) (A.map θ)
    --> k : MK A = MK (A.map θ)  ⊢ tr A (A.map θ) (mv A d k✝) = mv (A.map θ) d k✝
    rw [tr_map i.iso pt_mem]; simp only [mv, mrk, ← fr_m, ← s.1, i.iso.pt]; /-> ⊢ { d := d, p := pt A d (if 8 ≤ k✝ then (fr A).m d else if k✝ < (fr A).m d then k✝ else k✝ + 1), tog := decide (10 ≤ k✝), sw := decide (k✝ / 2 ≠ 5) }.map θ = { d := d, p := θ (pt A d (if 8 ≤ k✝ then (fr A).m d else if k✝ < (fr A).m d then k✝ else k✝ + 1)), tog := decide (10 ≤ k✝), sw := decide (k✝ / 2 ≠ 5) } -/ rfl
  have := s.move (m := mv A (dir ax m) (m / 2)) pt_mem (by rw [n.2.2, mul_eq_one, h.sc1 e]; have := s.2 (SD.dec A (mv A (dir ax m) (m / 2))); /-> this : word A (SD.dec A (mv A (dir ax m) (m / 2))) = 0 ↔ word B (SD.dec A (mv A (dir ax m) (m / 2))) = 0  ⊢ word A (SD.dec A (mv A (dir ax m) (m / 2))) = 1 ↔ word A (SD.dec A (mv A (dir ax m) (m / 2))) = 1 ∧ min (word B (SD.dec A (mv A (dir ax m) (m / 2)))) 1 = 1 -/ omega)
  rw [t] at this
  exact ⟨B, s, n, k, this.1, fun o => (this.2.2.2 o).2.1⟩

lemma Sm.mvf (h : Sm R A) (a : ax < 2) (l : m < 28) (e : inrange (deg A) (m / 2)) :
    mvf (FC A) (MK A 0) (MK A 1) (ax + 2 * (m % 2)) (m / 2) (SC A ax m) k =
      if Valid A (dir ax m) (m / 2) then FC (flips k (tg A (mv A (dir ax m) (m / 2)))) else 0 := by
  obtain ⟨B, s, n, k, t, o⟩ := h.norm' e.1 ax
  --> B : Cfg;  s : Sim A B;  n : Norm (SC A ax m) B;  k : MK A = MK B
  --> t : (mv B (dir ax m) (m / 2)).t ∈ B.s ↔ (mv A (dir ax m) (m / 2)).t ∈ A.s
  --> o : Ok A (mv A (dir ax m) (m / 2)) → Sim (tg A (mv A (dir ax m) (m / 2))) (tg B (mv B (dir ax m) (m / 2)))
  --> ⊢ Prog.mvf (FC A) (MK A 0) (MK A 1) (ax + 2 * (m % 2)) (m / 2) (SC A ax m) k✝ = if Valid A (dir ax m) (m / 2) then FC (flips k✝ (tg A (mv A (dir ax m) (m / 2)))) else 0
  rw [s.code, k, dir_val a, n.mvf (by omega) (deg_of_fr s.1 ▸ e)]
  --> ⊢ (if Valid B (dir ax m) (m / 2) then FC (flips k✝ (tg B (mv B (dir ax m) (m / 2)))) else 0) = …
  exact ite_congr (by rw [Valid, t]) (fun v => (o (v.spec e.1 (by omega)).1).fif.fif.code.symm) fun _ => rfl

lemma Sm.okm (h : Sm R A) (a : ax < 2) (l : m < 28) (e : Slot (deg A) (m / 2)) :
    okm (FC A) (MK A 0) (MK A 1) (ax + 2 * (m % 2)) (m / 2) (SC A ax m) = if Valid A (dir ax m) (m / 2) then 1 else 0 := by
  obtain ⟨B, s, n, k, t, -⟩ := h.norm' e ax
  --> B : Cfg;  s : Sim A B;  n : Norm (SC A ax m) B;  k : MK A = MK B
  --> t : (mv B (dir ax m) (m / 2)).t ∈ B.s ↔ (mv A (dir ax m) (m / 2)).t ∈ A.s
  rw [s.code, k, dir_val a, okm_eq, mover_FC n.1.le (deg_of_fr s.1 ▸ e), n.at ((n.pnt (x := (mv B _ _).p) pt_mem).nxt _)]
  --> ⊢ (if (if SC A ax m = 1 then min (if (mv B (dir ax m) (m / 2)).p + ev (dir ax m) ∈ B.s then rk B 0 ((mv B (dir ax m) (m / 2)).p + ev (dir ax m)) + 1 else 0) 1 else 0) = m / 2 / 8 * (m / 2 % 2) then 1 else 0) = …
  refine if_congr (.trans (Eq.congr_left ?_) (valid_iff (k := 0) (by omega))) rfl rfl
  --> ⊢ … = min (if (mv A (dir ax m) (m / 2)).t ∈ A.s then 0 + 1 else 0) 1
  have := word_dec_one (A := A) (m := mv A (dir ax m) (m / 2)) pt_mem
  --> this : (mv A (dir ax m) (m / 2)).t ∈ A.s → word A (SD.dec A (mv A (dir ax m) (m / 2))) = 1
  rw [← h.sc1 e] at this
  --> this : (mv A (dir ax m) (m / 2)).t ∈ A.s → SC A ax m = 1
  change _ + ev (dir ax m) ∈ _ ↔ _ at t
  --> t : (mv B (dir ax m) (m / 2)).p + ev (dir ax m) ∈ B.s ↔ (mv A (dir ax m) (m / 2)).t ∈ A.s
  simp only [t]; /-> ⊢ (if SC A ax m = 1 then min (if (mv A (dir ax m) (m / 2)).t ∈ A.s then … else 0) 1 else 0) = … -/ split_ifs <;> simp_all

@[irreducible] def _root_.Prog.diag (F mx my ax x y : ℕ) : ℕ := diagOf (fdeg F) fun m => okm F mx my (ax + 2 * (m % 2)) (m / 2) (scale (fdeg F) x y m)
lemma _root_.Prog.diag_eq (F mx my ax x y) : Prog.diag F mx my ax x y = diagOf (fdeg F) fun m => okm F mx my (ax + 2 * (m % 2)) (m / 2) (scale (fdeg F) x y m) := by
  rw [Prog.diag]
lemma Sm.diag (h : Sm R A) :
    ((diag (FC A) (MK A 0) (MK A 1) 0 (XW A 0 0) (XW A 0 1) + diag (FC A) (MK A 0) (MK A 1) 1 (XW A 1 0) (XW A 1 1) : ℕ) : ℝ) * 0.2 = dg A := by
  trans ∑ ax ∈ range 2, (Prog.diag (FC A) (MK A 0) (MK A 1) ax (XW A ax 0) (XW A ax 1) : ℝ) * 0.2
  --> ⊢ … = ∑ ax ∈ range 2, ↑(Prog.diag (FC A) (MK A 0) (MK A 1) ax (XW A ax 0) (XW A ax 1)) * 0.2
  · simp [sum_range_succ, add_mul]
  --> ⊢ ∑ ax ∈ range 2, ↑(Prog.diag (FC A) (MK A 0) (MK A 1) ax (XW A ax 0) (XW A ax 1)) * 0.2 = dg A
  rw [dg, sum_slots h.le _ (by simp +contextual [co_def]), ← sum_neg_distrib]
  --> ⊢ … = ∑ x ∈ range 2, -∑ m ∈ range 28, if Slot (deg A) (m / 2) ∧ Valid A (dir x m) (m / 2) then if (mv A (dir x m) (m / 2)).tog = true then 0 else co A (mv A (dir x m) (m / 2)) else 0
  refine sum_congr rfl fun ax a => ?_
  --> ax : ℕ;  a : ax ∈ range 2
  --> ⊢ … = -∑ m ∈ range 28, if Slot (deg A) (m / 2) ∧ Valid A (dir ax m) (m / 2) then if (mv A (dir ax m) (m / 2)).tog = true then 0 else co A (mv A (dir ax m) (m / 2)) else 0
  rw [Prog.diag_eq, diagOf, (FC_spec h.le).1, Nat.cast_sum, sum_mul, ← sum_neg_distrib]
  --> ⊢ ∑ i ∈ range 20, ↑(if i / 2 < deg A ∨ 8 ≤ i / 2 then Prog.okm (FC A) (MK A 0) (MK A 1) (ax + 2 * (i % 2)) (i / 2) (scale (deg A) (XW A ax 0) (XW A ax 1) i) * if i < 16 then 5 else i / 2 - 6 else 0) * 0.2 = ∑ x ∈ range 28, -if Slot (deg A) (x / 2) ∧ Valid A (dir ax x) (x / 2) then if (mv A (dir ax x) (x / 2)).tog = true then 0 else co A (mv A (dir ax x) (x / 2)) else 0
  refine sum_subset_zero_on_sdiff (range_mono (by omega)) (fun m e => ?_) fun m e => ?_ <;> simp at e
  --> m : ℕ;  e : m < 28 ∧ 20 ≤ m
  --> ⊢ (-if Slot (deg A) (m / 2) ∧ Valid A (dir ax m) (m / 2) then if (mv A (dir ax m) (m / 2)).tog = true then 0 else co A (mv A (dir ax m) (m / 2)) else 0) = 0
  · simp [mv, show 10 ≤ m / 2 by omega]
  --> m : ℕ;  e : m < 20
  --> ⊢ ↑(if m / 2 < deg A ∨ 8 ≤ m / 2 then Prog.okm (FC A) (MK A 0) (MK A 1) (ax + 2 * (m % 2)) (m / 2) (scale (deg A) (XW A ax 0) (XW A ax 1) m) * if m < 16 then 5 else m / 2 - 6 else 0) * 0.2 = -if Slot (deg A) (m / 2) ∧ Valid A (dir ax m) (m / 2) then if (mv A (dir ax m) (m / 2)).tog = true then 0 else co A (mv A (dir ax m) (m / 2)) else 0
  by_cases s : Slot (deg A) (m / 2)
  swap; /-> s : ¬Slot (deg A) (m / 2) -/ simp [s]
  --> s : Slot (deg A) (m / 2)
  rw [if_pos s, ← SC, h.okm (mem_range.1 a) (by omega) s]
  --> ⊢ ↑((if Valid A (dir ax m) (m / 2) then 1 else 0) * if m < 16 then 5 else m / 2 - 6) * 0.2 = …
  by_cases v : Valid A (dir ax m) (m / 2)
  swap; /-> v : ¬Valid A (dir ax m) (m / 2) -/ simp [v]
  --> v : Valid A (dir ax m) (m / 2)
  rw [if_pos v, if_pos (And.intro s v), (v.spec s (by omega)).2.1]
  --> ⊢ ↑(1 * if m < 16 then 5 else m / 2 - 6) * 0.2 = -if … then 0 else cof (m / 2)
  clear * - e; interval_cases m <;> norm_num [mv, cof_eq]

lemma dg_le (A) : 0 ≤ dg A ∧ dg A ≤ 4 * deg A + 4 := by
  have a (d p) : 0 ≤ -co A ⟨d, p, false, true⟩ ∧ co A ⟨d, p, false, false⟩ = 0 :=
    ⟨by simp [co_def]; split_ifs <;> norm_num, by simp [co_def, Ok]⟩
  simp only [dg, sum_mvs, Fintype.sum_bool, a, ← sum_neg_distrib, if_true, neg_zero, add_zero, zero_add, Bool.false_eq_true, if_false]
  --> ⊢ 0 ≤ ∑ x, ∑ x_1 ∈ A.s, -co A { d := x, p := x_1, tog := false, sw := true } ∧ ∑ x, ∑ x_1 ∈ A.s, -co A { d := x, p := x_1, tog := false, sw := true } ≤ 4 * ↑(deg A) + 4
  refine ⟨sum_nonneg fun _ _ => sum_nonneg fun _ _ => (a _ _).1, ?_⟩
  --> ⊢ ∑ x, ∑ x_1 ∈ A.s, -co A { d := x, p := x_1, tog := false, sw := true } ≤ 4 * ↑(deg A) + 4
  grw [neg_le_abs, abs_co]; /-> ⊢ ∑ x, ∑ x ∈ A.s, 1 ≤ 4 * ↑(deg A) + 4 -/ simp [card_s]

lemma frame_ex {F} (h : okFrame F = 1) : ∃ A, 1 ≤ deg A ∧ deg A ≤ 7 ∧ F = FC A := by
  obtain ⟨a, b, c, e⟩ := (okFrame_eq F).1 h
  --> a : 1 ≤ fdeg F;  b : fdeg F ≤ 7;  c : dig F 9 ≤ fdeg F;  e : F = regen F
  let g (i : ℕ) : Site := (-i, -dig F i)
  have p (i) (h : i ≤ fdeg F) : Pt 0 (generic F i) (g i) := by
    have : dig F i < 16 := by rw [dig_eq]; /-> ⊢ F / P16 i % 16 < 16 -/ omega
    simp only [generic_eq, Pt, g]; /-> ⊢ ↑(64 * (32 - i) + (32 - dig F i)) = 64 * -↑i + -↑(dig F i) + 2080 ∧ ↑0 + -↑i < 32 ∧ ↑0 - -↑i < 32 ∧ ↑0 + -↑(dig F i) < 32 ∧ ↑0 - -↑(dig F i) < 32 -/ omega
  let A : Cfg := ⟨(range (fdeg F + 1)).image (g · - g (dig F 9)), mem_image.2 ⟨_, mem_range_succ_iff.2 c, sub_self _⟩⟩
  have n : deg A = fdeg F := by rw [deg, card_image_of_injective _ fun i j e => by simp [g] at e; exact e.1]; /-> ⊢ #(range (fdeg F + 1)) - 1 = fdeg F -/ simp
  refine ⟨A, by omega, by omega, e.trans ?_⟩
  --> ⊢ regen F = FC A
  rw [regen_eq, ← n]
  --> ⊢ (enc (deg A) (generic F (dig F 9)) fun i => generic F i) = FC A
  exact enc_FC (by omega) (p _ c) (forall_mem_image.2 fun i h => ⟨i, by grind, by simpa using p i (mem_range_succ_iff.1 h)⟩)

lemma Sm.ne (h : Sm R A) : FC A ≠ 0 := fun e => by have := (FC_spec h.le).1; have := h.pos; simp [fdeg_eq, e] at *; /-> this✝ : 1 ≤ deg A;  e : True;  this : 0 = deg A  ⊢ False -/ omega

end
end SD
end
section

/-! Rows and records: the function that the program stores, and the rows of the generator. -/
namespace SD
open Finset Function Prog
noncomputable section

variable {A B : Cfg} {ax m s i j k R p q r t c o a b h e F : ℕ} {d : Dir} {g : Gap} {σ : ℝ} {f : Cfg → ℝ}

def sw (A : Cfg) (ax : ℕ) : ℕ := swapped (XW A ax 0) (XW A ax 1)
def ro (A : Cfg) (ax : ℕ) : ℕ := anyrow (deg A) (XW A ax 0) (XW A ax 1)
def can (A : Cfg) : Cfg := fif (sw A 1) 1 (fif (sw A 0) 0 A)
def Wo (A : Cfg) (ax r : ℕ) : Prop := r < NR ∧ rx r = XW A ax 0 ∧ ry r = XW A ax 1
def Row (A : Cfg) (ax r : ℕ) : Prop := b_rn r = deg A ∧ r < NR ∧ rx r = XW A ax 0 ∧ ry r = XW A ax 1
structure Idx (A : Cfg) (ax r t : ℕ) : Prop where
  lt : ax < 2
  sm : Sm 0 A
  x : Row A ax r
  y : Row A (1 - ax) t
lemma Idx.swap (h : Idx A ax r t) : Idx A (1 - ax) t r := ⟨by omega, h.2, h.4, by rw [Nat.sub_sub_self (Nat.le_of_lt_succ h.1)]; /-> ⊢ Row A ax r -/ exact h.3⟩
lemma Row.eq (h : Row A ax r) : b_rn r = deg A ∧ r < NR ∧ rx r = XW A ax 0 ∧ ry r = XW A ax 1 := h

lemma XW_flip : XW (A.flip d) ax 0 = (if d.val % 2 = ax % 2 then XW A ax 1 else XW A ax 0) ∧
    XW (A.flip d) ax 1 = if d.val % 2 = ax % 2 then XW A ax 0 else XW A ax 1 := by
  simp only [XW, hw, word_flip, fg, fd, dir_ax, @eq_comm _ (ax % 2)]
  split_ifs <;> simp only [@dir_succ ax 0, opp_opp, and_self]
lemma Sm.flip (h : Sm R A) : Sm R (A.flip d) := ⟨by simp [h.1], by simp [h.2], fun g => word_flip ▸ h.3 _⟩
@[simp] lemma sm_flip : Sm R (A.flip d) ↔ Sm R A := ⟨fun h => by simpa using h.flip (d := d), .flip⟩
lemma sw_lt (A ax) : sw A ax < 2 := by rw [sw, swapped_eq]; /-> ⊢ (if mask (XW A ax 0) < mask (XW A ax 1) ∨ mask (XW A ax 0) = mask (XW A ax 1) ∧ XW A ax 0 < XW A ax 1 then 1 else 0) < 2 -/ split_ifs <;> omega
lemma sw_flip : sw (A.flip d) ax = if d.val % 2 = ax % 2 ∧ XW A ax 0 ≠ XW A ax 1 then 1 - sw A ax else sw A ax := by
  have := swapped_add (XW A ax 0) (XW A ax 1)
  --> this : swapped (XW A ax 0) (XW A ax 1) + swapped (XW A ax 1) (XW A ax 0) = if XW A ax 0 = XW A ax 1 then 0 else 1
  simp only [sw, XW_flip]; /-> ⊢ swapped (if ↑d % 2 = ax % 2 then XW A ax 1 else XW A ax 0) (if ↑d % 2 = ax % 2 then XW A ax 0 else XW A ax 1) = if … then 1 - swapped (XW A ax 0) (XW A ax 1) else swapped (XW A ax 0) (XW A ax 1) -/ grind
lemma sw_tie (h : XW A ax 0 = XW A ax 1) : sw A ax = 0 := by simp [sw, h, swapped_eq]
@[simp] lemma ro_flip : ro (A.flip d) ax = ro A ax := by
  have := swapped_add (XW A ax 0) (XW A ax 1)
  --> this : swapped (XW A ax 0) (XW A ax 1) + swapped (XW A ax 1) (XW A ax 0) = if XW A ax 0 = XW A ax 1 then 0 else 1
  simp only [ro, anyrow_eq, XW_flip, deg_flip]; grind
@[simp] lemma tie_flip : XW (A.flip d) ax 0 = XW (A.flip d) ax 1 ↔ XW A ax 0 = XW A ax 1 := by simp only [XW_flip]; /-> ⊢ ((if ↑d % 2 = ax % 2 then XW A ax 1 else XW A ax 0) = if ↑d % 2 = ax % 2 then XW A ax 0 else XW A ax 1) ↔ XW A ax 0 = XW A ax 1 -/ grind
lemma fif_inv {α} (f : Cfg → α) (h : ∀ d A, f (A.flip d) = f A := by simp) : f (fif k d A) = f A := by unfold fif; /-> ⊢ f (if k = 0 then A else Cfg.flip d A) = f A -/ split_ifs <;> simp [h]
@[simp] lemma ro_fif : ro (fif k d A) ax = ro A ax := fif_inv (ro · ax)
@[simp] lemma sm_fif : Sm R (fif k d A) = Sm R A := fif_inv _
@[simp] lemma fif_fif : fif k d (fif k d A) = A := by unfold fif; /-> ⊢ (if k = 0 then if k = 0 then A else Cfg.flip d A else Cfg.flip d (if k = 0 then A else Cfg.flip d A)) = A -/ split_ifs <;> simp
lemma sw_fif (h : d.val % 2 = ax % 2) : sw (fif (sw A ax) d A) ax = 0 := by
  have := @sw_tie A ax
  --> this : XW A ax 0 = XW A ax 1 → sw A ax = 0
  unfold fif; /-> ⊢ sw (if sw A ax = 0 then A else Cfg.flip d A) ax = 0 -/ grind [sw_flip]
lemma XW_fif (h : d.val % 2 ≠ ax % 2) : XW (fif k d A) ax 0 = XW A ax 0 ∧ XW (fif k d A) ax 1 = XW A ax 1 ∧ sw (fif k d A) ax = sw A ax := by
  unfold fif sw; /-> ⊢ XW (if k = 0 then A else Cfg.flip d A) ax 0 = XW A ax 0 ∧ XW (if k = 0 then A else Cfg.flip d A) ax 1 = XW A ax 1 ∧ swapped (XW (if k = 0 then A else Cfg.flip d A) ax 0) (XW (if k = 0 then A else Cfg.flip d A) ax 1) = swapped (XW A ax 0) (XW A ax 1) -/ split_ifs <;> simp [XW_flip, h]
lemma sw_can (A) : sw (can A) 0 = 0 ∧ sw (can A) 1 = 0 :=
  ⟨(XW_fif (by decide)).2.2.trans (sw_fif rfl), by rw [can, ← (@XW_fif A 1 (sw A 0) 0 (by decide)).2.2]; /-> ⊢ sw (fif (sw (fif (sw A 0) 0 A) 1) 1 (fif (sw A 0) 0 A)) 1 = 0 -/ exact sw_fif rfl⟩
lemma canon {P : Cfg → Prop} (inv : ∀ d A, P A → P (A.flip d)) (base : ∀ A, sw A 0 = 0 → sw A 1 = 0 → P A) (A) : P A := by
  have i (d) (A : Cfg) : P (A.flip d) = P A := propext ⟨by simpa using inv d (A.flip d), inv d A⟩
  simpa only [can, fif_inv P i] using base _ (sw_can A).1 (sw_can A).2

lemma sum_blocks {α : Type} [AddCommMonoid α] (F : ℕ → α) (n k) : ∑ c ∈ range (k * n), F c = ∑ m ∈ range n, ∑ i ∈ range k, F (k * m + i) := by
  induction n <;> simp [mul_add, sum_range_add, *]

def Par (σ : ℝ) (f : Cfg → ℝ) : Prop := ∀ (d) (A : Cfg), f (A.flip d) = (if d.val % 2 = 0 then σ else 1) * f A
lemma Par.fif (h : Par σ f) : f (fif k d A) = (if k ≠ 0 ∧ d.val % 2 = 0 then σ else 1) * f A := by
  by_cases e : k = 0 <;> simp [SD.fif, e, h d]

lemma row_ro (s : sw A ax = 0) (h : ro A ax < NR) : Row A ax (ro A ax) := by
  rw [sw] at s
  --> s : swapped (XW A ax 0) (XW A ax 1) = 0
  simp only [ro, anyrow_eq, if_pos s, findrow_eq, Row] at h ⊢
  split_ifs at h ⊢ <;> omega

def Rec (q F ax c o : ℕ) : Prop := q < NQ ∧ b_qf q = F ∧ b_qc q ax = c ∧ b_qc q (1 - ax) = o
lemma record_cases (l : ax < 2) (F c o) : Rec (record2 F ax c o) F ax c o ∨ record2 F ax c o = NQ := by
  interval_cases ax <;> simp [record2_eq, record_eq, Rec] <;> grind
lemma record_le (l : ax < 2) : record2 F ax c o ≤ NQ := (record_cases l ..).elim (·.1.le) (·.le)
lemma record_swap (l : ax < 2) : record2 F (1 - ax) o c = record2 F ax c o := by interval_cases ax <;> simp [record2_eq]
lemma record_zero : record F c o = record2 F 0 c o := by simp [record2_eq]
def Ins (h ax a b : ℕ) : Prop := sel ax b a < b_nb h ∧ sel ax a b < b_top (col h (sel ax b a))
def Has (A : Cfg) : Prop := Sm 0 A ∧ ∀ ax < 2, ro A ax < NR
def Liv (A : Cfg) : Prop := Sm 0 A ∧ ∀ ax < 2, live (ro A ax) = 1
lemma Liv.has (h : Liv A) : Has A := ⟨h.1, fun ax a => ((live_eq _).1 (h.2 ax a)).1⟩
lemma both_ax {P : ℕ → Prop} (l : ax < 2) (a : P ax) (b : P (1 - ax)) : ∀ ax < 2, P ax := by grind
lemma Has.idx (h : Has A) (a : sw A 0 = 0) (b : sw A 1 = 0) (l : ax < 2) : Idx A ax (ro A ax) (ro A (1 - ax)) :=
  have s (ax l) := row_ro (both_ax (P := (sw A · = 0)) two_pos a b ax l) (h.2 ax l)
  ⟨l, h.1, s _ l, s _ (by omega)⟩

lemma fval_def (v) : fval v = (v - 2 ^ 63) / 2 ^ 65 := by rw [fval_eq, ZR_eq, UNIT_eq]; /-> ⊢ (↑v - 9223372036854775808) * (1 / 2 ^ 65) = (↑v - 2 ^ 63) / 2 ^ 65 -/ ring
lemma fval_zero {v} : fval v = 0 ↔ v = 9223372036854775808 := by norm_num [fval_def, sub_eq_zero]; /-> ⊢ ↑v = 9223372036854775808 ↔ v = 9223372036854775808 -/ norm_cast

variable [FA : Fact Facts]

lemma row_ok (h : r < NR) : 1 ≤ b_rn r ∧ b_rn r ≤ 8 ∧ okHalf (rx r) = 1 ∧ okHalf (ry r) = 1 ∧ swapped (rx r) (ry r) = 0 ∧
    b_mask (b_rc r) = mask2 (rx r) (ry r) ∧ b_loc (rx r) (ry r) / 1048576 = b_rc r ∧ b_loc (rx r) (ry r) % 1048576 = b_ra r ∧
    b_row (b_rn r) (b_rc r) (b_ra r) = r := (okRow_eq ..).1 (FA.1.row r h)
lemma Wo.spec (h : Wo A ax r) : sw A ax = 0 ∧ b_mask (b_rc r) = MK A ax := by simp [sw, MK, ← h.2.1, ← h.2.2, row_ok h.1]
lemma Wo.same (h : Wo A ax r) (k : Wo A ax t) : b_rc r = b_rc t ∧ b_ra r = b_ra t := by
  obtain ⟨-, -, -, -, -, -, a, b, -⟩ := row_ok h.1
  --> a : b_loc (rx r) (ry r) / 1048576 = b_rc r;  b : b_loc (rx r) (ry r) % 1048576 = b_ra r
  simp only [← a, ← b, h.2, ← k.2.1, ← k.2.2, row_ok k.1, and_self]
lemma Row.ro (h : Row A ax r) : ro A ax = r := by
  simp only [SD.ro, anyrow_eq, findrow_eq, ← h.1, ← h.2.2.1, ← h.2.2.2, row_ok h.2.1, h.2.1, and_self, if_true]
lemma Wo.row (h : Wo A ax r) (k : isRow t (deg A) (b_rc r) (b_ra r) = 1) : Row A ax t := by
  simp [Row, ← h.2.1, ← h.2.2, rx_eq, ry_eq, (isRow_eq ..).1 k]

lemma Idx.has (h : Idx A ax r t) : Has A := ⟨h.2, both_ax h.1 (h.3.ro ▸ h.3.2.1) (h.4.ro ▸ h.4.2.1)⟩
lemma Idx.box (h : Idx A ax r t) (g) : word A g + 3 < BX g := by
  by_cases z : word A g = 0
  --> z : word A g = 0
  · simp [z, BX, bx]
  --> z : ¬word A g = 0
  obtain ⟨d, _ | k⟩ := g
  --> d : Dir;  z : ¬word A (d, 0) = 0  ⊢ word A (d, 0) + 3 < BX (d, 0)
  · simp at z
  --> d : Dir;  k : ℕ;  z : ¬word A (d, k + 1) = 0  ⊢ word A (d, k + 1) + 3 < BX (d, k + 1)
  obtain ⟨ax, l, s, e, rfl⟩ := dir_surj d
  --> h : Idx A ax✝ r t;  l : ax < 2;  s : ℕ;  e : s < 2;  z : ¬word A (dir ax s, k + 1) = 0
  --> ⊢ word A (dir ax s, k + 1) + 3 < BX (dir ax s, k + 1)
  obtain ⟨r, -, a, b⟩ := both_ax (P := fun ax => ∃ r, Row A ax r) h.1 ⟨_, h.3⟩ ⟨_, h.4⟩ ax l
  --> h : Idx A ax✝ r✝ t;  a : r < NR;  b : rx r = XW A ax 0 ∧ ry r = XW A ax 1
  have := ((okHalf_eq (XW A ax s)).1 (by interval_cases s <;> simp [← b.1, ← b.2, row_ok a])).2 k ((word_act z).2.trans h.2.2)
  --> this : ltr (XW A ax s) (k + 1) + 3 < boxn (k + 1)
  rwa [XW, (h.2.hw _).2, bx_num] at this
lemma bx_le (h : k ≤ 8) : bx k ≤ 128 := bx_num ▸ FA.1.box k (by omega)
lemma Idx.small (h : Idx A ax r t) : Sm 22 A := ⟨h.2.1, h.2.2, fun g => by
  --> ⊢ word A g + 22 < 150
  have : _ < bx g.2 := h.box g
  --> this : word A g + 3 < bx g.2
  have := @bx_le g.2 _
  --> this : g.2 ≤ 8 → bx g.2 ≤ 128
  have := @word_act A g
  --> this : word A g ≠ 0 → g.2 ≠ 0 ∧ g.2 ≤ deg A
  have := h.2.2
  --> this : deg A ≤ 8
  omega⟩

lemma Rec.eq (l : ax < 2) (h : Rec q F ax c o) : record2 F ax c o = q := by
  obtain ⟨h, rfl, rfl, rfl⟩ := h
  --> h : q < NQ  ⊢ record2 (b_qf q) ax (b_qc q ax) (b_qc q (1 - ax)) = q
  interval_cases ax <;> simp [record2_eq, record_eq, FA.1.record q h, h]

lemma span_row (h : q < NQ) (l : ax < 2) (e : a < span q ax) :
    isRow (qsig q ax + a) (fdeg (b_qf q)) (b_qc q ax) a = 1 ∧ live (qsig q ax + a) = 1 := by
  obtain ⟨f, -, x⟩ := FA.1.record q h
  --> f : okFrame (b_qf q) = 1;  x : ∀ ax < 2, okAxis q ax = 1 ∧ okTie q ax = 1
  obtain ⟨-, -, c, s, -⟩ := (okAxis_eq ..).1 (x ax l).1
  --> c : b_qc q ax < b_nc;  s : span q ax ≤ b_nlive (fdeg (b_qf q)) (b_qc q ax)
  have := FA.1.sig _ c _ (by have := ((okFrame_eq _).1 f).2.1; omega) a (e.trans_le s)
  --> this : isRow (b_sig (fdeg (b_qf q)) (b_qc q ax) + a) (fdeg (b_qf q)) (b_qc q ax) a = 1
  simp [qsig_eq, this, live_eq, (isRow_eq ..).1 this, e.trans_le s]

omit FA in
lemma seek_out (e : extent c ≤ k) (l : a ≤ 281474976710656) : seek c k a = a := by simp only [seek_eq, extent_eq] at *; /-> e : 2 * (65536 - c % 562949953421312 / 4294967296) ≤ k  ⊢ min ((c % 562949953421312 + min (k / 2) 65536 * 4294967297) / 281474976710656 * 281474976710656 + (c % 562949953421312 + min (k / 2) 65536 * 4294967297) % 4294967296) a = a -/ omega
lemma null_tile : isnull b_ntile a b = 1 := by
  simpa only [isnull_eq, fv_eq, cv_eq, Nat.mod_mod] using FA.1.null.2.2.2.2 _ (Nat.mod_lt a two_pos) _ (Nat.mod_lt b two_pos)
lemma null_out (e : extent h ≤ b) : isnull (addr h a b) a b = 1 := by
  rw [addr_eq, col_eq, seek_out e FA.1.null.1, seek_out (by simp [FA.1.null]) FA.1.null.2.1, null_tile]
lemma handle_ok (l : q ≤ NQ) : b_ok (b_handle q) = 1 ∧ b_hq (b_handle q) = q ∧ b_nb (b_handle q) ≤ extent (b_handle q) := FA.1.handle.2 q (by omega)
lemma null_of (l : q ≤ NQ) (n : ¬ Ins (b_handle q) ax a b) : vat (b_handle q) ax a b = 9223372036854775808 ∧ covered (b_handle q) ax a b = 0 := by
  rw [vat_eq, covered_eq, ← isnull_eq]; unfold Ins at n
  --> n : ¬(sel ax b a < b_nb (b_handle q) ∧ sel ax a b < b_top (col (b_handle q) (sel ax b a)))
  --> ⊢ isnull (addr (b_handle q) (sel ax a b) (sel ax b a)) (sel ax a b) (sel ax b a) = 1
  generalize sel ax a b = x, sel ax b a = y at *
  --> x y : ℕ;  n : ¬(y < b_nb (b_handle q) ∧ x < b_top (col (b_handle q) y))
  --> ⊢ isnull (addr (b_handle q) x y) x y = 1
  refine (le_or_gt _ y).elim null_out fun e => ?_
  --> e : y < extent (b_handle q)
  have k := ((okCol_eq ..).1 (FA.1.col q (by omega) y e)).2
  --> k : ∀ i < extent (col (b_handle q) y) - if y < b_nb (b_handle q) then b_top (col (b_handle q) y) else 0, isnull (seek (col (b_handle q) y) ((if y < b_nb (b_handle q) then b_top (col (b_handle q) y) else 0) + i) b_ntile) ((if y < b_nb (b_handle q) then b_top (col (b_handle q) y) else 0) + i) y = 1
  rw [addr_eq]
  --> ⊢ isnull (seek (col (b_handle q) y) x b_ntile) x y = 1
  generalize col _ y = c at *
  --> c : ℕ;  n : ¬(y < b_nb (b_handle q) ∧ x < b_top c)
  --> k : ∀ i < extent c - if y < b_nb (b_handle q) then b_top c else 0, isnull (seek c ((if y < b_nb (b_handle q) then b_top c else 0) + i) b_ntile) ((if y < b_nb (b_handle q) then b_top c else 0) + i) y = 1
  --> ⊢ isnull (seek c x b_ntile) x y = 1
  generalize h : ite (y < _) (b_top c) 0 = t at k
  --> t : ℕ;  h : (if y < b_nb (b_handle q) then b_top c else 0) = t
  --> k : ∀ i < extent c - t, isnull (seek c (t + i) b_ntile) (t + i) y = 1
  have l : t ≤ x := by split_ifs at h <;> omega
  rcases le_or_gt (extent c) x with e | e
  --> e : extent c ≤ x
  · rw [seek_out e FA.1.null.2.1, null_tile]
  --> e : x < extent c
  · simpa [l] using k (x - t) (by omega)

lemma Ins.span (l : ax < 2) (h : q < NQ) (i : Ins (b_handle q) ax a b) : a < span q ax ∧ b < span q (1 - ax) := by
  have := i.2.trans_le ((okCol_eq ..).1 (FA.1.col q h.step _ (i.1.trans_le (handle_ok h.le).2.2)) |>.1.trans' (if_pos i.1).ge)
  --> this : sel ax a b < b_na q
  have := i.1
  --> this : sel ax b a < b_nb (b_handle q)
  clear i; interval_cases ax <;> simp_all [span_eq]
lemma Ins.rcd (l : ax < 2) (i : Ins (b_handle (record2 F ax c o)) k a b) : Rec (record2 F ax c o) F ax c o :=
  (record_cases l ..).resolve_right fun e => by have := e ▸ i.1; have := @handle_ok NQ FA le_rfl; have := FA.1.null.2.2.2.1; /-> this✝¹ : sel k b a < b_nb (b_handle NQ);  this✝ : b_ok (b_handle NQ) = 1 ∧ b_hq (b_handle NQ) = NQ ∧ b_nb (b_handle NQ) ≤ extent (b_handle NQ);  this : extent (b_handle NQ) = 0  ⊢ False -/ omega

def hd (A : Cfg) (ax r t : ℕ) : ℕ := b_handle (record2 (FC A) ax (b_rc r) (b_rc t))
lemma Ins.idx (l : ax < 2) (s : Sm 0 A) (x : Wo A ax r) (y : Wo A (1 - ax) t) (i : Ins (hd A ax r t) ax (b_ra r) (b_ra t)) :
    let q := record2 (FC A) ax (b_rc r) (b_rc t)
    Idx A ax (qsig q ax + b_ra r) (qsig q (1 - ax) + b_ra t) ∧ Liv A ∧ deg A ≤ 7 := by
  obtain ⟨q, e⟩ := i.rcd l
  --> q : record2 (FC A) ax (b_rc r) (b_rc t) < NQ
  --> e : b_qf (record2 (FC A) ax (b_rc r) (b_rc t)) = FC A ∧ b_qc (record2 (FC A) ax (b_rc r) (b_rc t)) ax = b_rc r ∧ b_qc (record2 (FC A) ax (b_rc r) (b_rc t)) (1 - ax) = b_rc t
  have a := span_row q l (i.span l q).1
  --> a : isRow (qsig (record2 (FC A) ax (b_rc r) (b_rc t)) ax + b_ra r) (fdeg (b_qf (record2 (FC A) ax (b_rc r) (b_rc t)))) (b_qc (record2 (FC A) ax (b_rc r) (b_rc t)) ax) (b_ra r) = 1 ∧ live (qsig (record2 (FC A) ax (b_rc r) (b_rc t)) ax + b_ra r) = 1
  have b := span_row q (by omega) (i.span l q).2
  --> b : isRow (qsig (record2 (FC A) ax (b_rc r) (b_rc t)) (1 - ax) + b_ra t) (fdeg (b_qf (record2 (FC A) ax (b_rc r) (b_rc t)))) (b_qc (record2 (FC A) ax (b_rc r) (b_rc t)) (1 - ax)) (b_ra t) = 1 ∧ live (qsig (record2 (FC A) ax (b_rc r) (b_rc t)) (1 - ax) + b_ra t) = 1
  have c := ((okFrame_eq _).1 (FA.1.record _ q).1).2.1
  --> c : fdeg (b_qf (record2 (FC A) ax (b_rc r) (b_rc t))) ≤ 7
  simp only [e, FC_spec s.le] at a b c
  --> a : isRow … (deg A) (b_rc r) (b_ra r) = 1 ∧ …;  b : isRow … (deg A) (b_rc t) (b_ra t) = 1 ∧ …
  --> c : deg A ≤ 7
  exact ⟨⟨l, s, x.row a.1, y.row b.1⟩, ⟨s, both_ax l ((x.row a.1).ro ▸ a.2) ((y.row b.1).ro ▸ b.2)⟩, c⟩

structure Store (σ : ℝ) (S : ℕ → ℕ → ℕ → ℕ → ℝ) : Prop where
  sq : σ * σ = 1
  swap : ∀ h a b, S h 1 a b = S h 0 b a
  ins : ∀ q ≤ NQ, ∀ ax a b, S (b_handle q) ax a b ≠ 0 → Ins (b_handle q) ax a b
  tie : ∀ h k ax a b, okTie1 h k ax a b = 1 → S k ax a b = (if ax = 0 then σ else 1) * S h ax a b

variable {S : ℕ → ℕ → ℕ → ℕ → ℝ}
open Classical in
def sto (S : ℕ → ℕ → ℕ → ℕ → ℝ) (A : Cfg) : ℝ := if Has A then S (hd A 0 (ro A 0) (ro A 1)) 0 (b_ra (ro A 0)) (b_ra (ro A 1)) else 0
def ext (σ : ℝ) (S : ℕ → ℕ → ℕ → ℕ → ℝ) (A : Cfg) : ℝ := σ ^ sw A 0 * sto S (can A)

lemma Store.ins' (H : Store σ S) (l : ax < 2) : S (hd A ax r t) k a b ≠ 0 → Ins (hd A ax r t) k a b :=
  H.ins _ (record_le l) _ _ _
lemma Store.sto (H : Store σ S) (h : Idx A ax r t) : sto S A = S (hd A ax r t) ax (b_ra r) (b_ra t) := by
  rw [SD.sto, if_pos h.has, ← h.3.ro, ← h.4.ro]
  --> ⊢ S (hd A 0 (ro A 0) (ro A 1)) 0 (b_ra (ro A 0)) (b_ra (ro A 1)) = S (hd A ax (ro A ax) (ro A (1 - ax))) ax (b_ra (ro A ax)) (b_ra (ro A (1 - ax)))
  have := h.1
  --> this : ax < 2
  interval_cases ax <;> simp [hd, record2_eq, H.swap]

lemma Store.look (H : Store σ S) (l : ax < 2) (s : Sm 0 A) (x : Wo A ax r) (y : Wo A (1 - ax) t) :
    S (hd A ax r t) ax (b_ra r) (b_ra t) = ext σ S A := by
  have z := both_ax (P := (sw A · = 0)) l x.spec.1 y.spec.1
  --> z : ∀ ax < 2, sw A ax = 0
  simp [ext, can, fif, z]
  --> ⊢ S (hd A ax r t) ax (b_ra r) (b_ra t) = SD.sto S A
  by_cases h : Has A
  --> h : Has A
  · have i := h.idx (by simp [z]) (by simp [z]) l
    --> i : Idx A ax (ro A ax) (ro A (1 - ax))
    simp only [H.sto i, hd, x.same i.3.2, y.same i.4.2]
  --> h : ¬Has A
  · rw [SD.sto, if_neg h]; /-> ⊢ S (hd A ax r t) ax (b_ra r) (b_ra t) = 0 -/ exact by_contra fun e => h ((H.ins' l e).idx l s x y).2.1.has

lemma Store.par (H : Store σ S) : Par σ (ext σ S) := by
  have a {A ax r t} (h : Idx A ax r t) (e : XW A ax 0 = XW A ax 1) : Idx (A.flip (dir ax 0)) ax r t :=
    ⟨h.1, h.2.flip, by simpa [Row, XW_flip, e] using h.3, by simpa [Row, XW_flip, show ax % 2 ≠ (1 - ax) % 2 by have := h.1; omega] using h.4⟩
  have b {A ax r t} (h : Idx A ax r t) (e : XW A ax 0 = XW A ax 1) (n : SD.sto S A ≠ 0) :
      SD.sto S (A.flip (dir ax 0)) = (if ax = 0 then σ else 1) * SD.sto S A := by
    rw [H.sto h] at n ⊢
    --> n : S (hd A ax r t) ax (b_ra r) (b_ra t) ≠ 0
    --> ⊢ SD.sto S (Cfg.flip (dir ax 0) A) = (if ax = 0 then σ else 1) * S (hd A ax r t) ax (b_ra r) (b_ra t)
    have l := h.1
    --> l : ax < 2
    have i := H.ins' l n
    --> i : Ins (hd A ax r t) ax (b_ra r) (b_ra t)
    obtain ⟨q, k⟩ := i.rcd l
    --> q : record2 (FC A) ax (b_rc r) (b_rc t) < NQ
    --> k : b_qf (record2 (FC A) ax (b_rc r) (b_rc t)) = FC A ∧ b_qc (record2 (FC A) ax (b_rc r) (b_rc t)) ax = b_rc r ∧ b_qc (record2 (FC A) ax (b_rc r) (b_rc t)) (1 - ax) = b_rc t
    have T := (okTie_eq ..).1 ((FA.1.record _ q).2.2 ax l).2 _ (i.span l q).1
    rw [← (i.idx l h.2 h.3.2 h.4.2).1.3.ro, h.3.ro, FA.1.mult _ h.3.2.1, if_pos (by simp [h.3.eq, e])] at T
    --> T : 1 = 2 ∨ ∀ b < span (record2 (FC A) ax (b_rc r) (b_rc t)) (1 - ax), okTie1 (b_handle (record2 (FC A) ax (b_rc r) (b_rc t))) (b_handle (record (flipf (b_qf (record2 (FC A) ax (b_rc r) (b_rc t))) (qmask (record2 (FC A) ax (b_rc r) (b_rc t)) 0) (qmask (record2 (FC A) ax (b_rc r) (b_rc t)) 1) (ax + 1)) (b_qc (record2 (FC A) ax (b_rc r) (b_rc t)) 0) (b_qc (record2 (FC A) ax (b_rc r) (b_rc t)) 1))) ax (b_ra r) b = 1
    rw [H.sto (a h e), ← H.tie (hd A ax r t) _ _ _ _ (T.resolve_left (by decide) _ (i.span l q).2), hd]
    --> ⊢ S (b_handle (record2 (FC (Cfg.flip (dir ax 0) A)) ax (b_rc r) (b_rc t))) ax (b_ra r) (b_ra t) = S (b_handle (record (flipf (b_qf (record2 (FC A) ax (b_rc r) (b_rc t))) (qmask (record2 (FC A) ax (b_rc r) (b_rc t)) 0) (qmask (record2 (FC A) ax (b_rc r) (b_rc t)) 1) (ax + 1)) (b_qc (record2 (FC A) ax (b_rc r) (b_rc t)) 0) (b_qc (record2 (FC A) ax (b_rc r) (b_rc t)) 1))) ax (b_ra r) (b_ra t)
    have x := (Wo.spec h.3.2).2
    --> x : b_mask (b_rc r) = MK A ax
    have y := (Wo.spec h.4.2).2
    --> y : b_mask (b_rc t) = MK A (1 - ax)
    have f := fun k => h.2.flipf (k := k)
    --> f : ∀ (k : ℕ), flipf (FC A) (MK A 0) (MK A 1) k = FC (flips k A)
    generalize record2 (FC A) _ _ _ = q at k
    --> q : ℕ;  k : b_qf q = FC A ∧ b_qc q ax = b_rc r ∧ b_qc q (1 - ax) = b_rc t
    --> ⊢ … = S (b_handle (record (flipf (b_qf q) (qmask q 0) (qmask q 1) (ax + 1)) (b_qc q 0) (b_qc q 1))) ax (b_ra r) (b_ra t)
    clear * - k x y f l
    interval_cases ax <;> simp at k y <;> simp [qmask_eq, k, x, y, f, record2_eq, flips, fif, dir]
  have c (A ax) (l : ax < 2) (e : XW A ax 0 = XW A ax 1) : SD.sto S ((can A).flip (dir ax 0)) = (if ax = 0 then σ else 1) * SD.sto S (can A) := by
    replace e : XW (can A) ax 0 = XW (can A) ax 1 := by unfold can fif; /-> ⊢ XW (if sw A 1 = 0 then if sw A 0 = 0 then A else Cfg.flip 0 A else Cfg.flip 1 (if sw A 0 = 0 then A else Cfg.flip 0 A)) ax 0 = XW (if sw A 1 = 0 then if sw A 0 = 0 then A else Cfg.flip 0 A else Cfg.flip 1 (if sw A 0 = 0 then A else Cfg.flip 0 A)) ax 1 -/ split_ifs <;> simpa
    by_cases h : Has (can A)
    swap; /-> h : ¬Has (can A) -/ rw [SD.sto, SD.sto, if_neg h, if_neg (by simpa [Has] using h), mul_zero]
    --> h : Has (can A)
    have i := h.idx (sw_can A).1 (sw_can A).2 l
    --> i : Idx (can A) ax (ro (can A) ax) (ro (can A) (1 - ax))
    have x := b i e
    --> x : SD.sto S (can A) ≠ 0 → SD.sto S (Cfg.flip (dir ax 0) (can A)) = (if ax = 0 then σ else 1) * SD.sto S (can A)
    have y := b (a i e) (by simpa)
    --> y : SD.sto S (Cfg.flip (dir ax 0) (can A)) ≠ 0 → SD.sto S (Cfg.flip (dir ax 0) (Cfg.flip (dir ax 0) (can A))) = (if ax = 0 then σ else 1) * SD.sto S (Cfg.flip (dir ax 0) (can A))
    have z := H.sq
    --> z : σ * σ = 1
    rw [flip_flip] at y; clear * - x y z; /-> y : … → SD.sto S (can A) = … -/ grind
  intro d A
  --> d : Dir;  A : Cfg  ⊢ ext σ S (Cfg.flip d A) = (if ↑d % 2 = 0 then σ else 1) * ext σ S A
  have x := c A 0
  --> x : 0 < 2 → XW A 0 0 = XW A 0 1 → SD.sto S (Cfg.flip (dir 0 0) (can A)) = (if 0 = 0 then σ else 1) * SD.sto S (can A)
  have y := c A 1
  --> y : 1 < 2 → XW A 1 0 = XW A 1 1 → SD.sto S (Cfg.flip (dir 1 0) (can A)) = (if 1 = 0 then σ else 1) * SD.sto S (can A)
  have u := @sw_tie A 0
  --> u : XW A 0 0 = XW A 0 1 → sw A 0 = 0
  have v := @sw_tie A 1
  --> v : XW A 1 0 = XW A 1 1 → sw A 1 = 0
  have z := H.sq
  --> z : σ * σ = 1
  have f : Cfg.flip 2 = .flip 0 ∧ Cfg.flip 3 = .flip 1 := ⟨rfl, rfl⟩
  have g (A) := @flip_comm A 1 0
  --> g : ∀ (A : Cfg), Cfg.flip 0 (Cfg.flip 1 A) = Cfg.flip 1 (Cfg.flip 0 A)
  have s (ax) : sw A ax = 0 ∨ sw A ax = 1 := by have := sw_lt A ax; /-> this : sw A ax < 2 -/ omega
  simp only [ext, can, sw_flip] at x y ⊢
  --> y : 1 < 2 → XW A 1 0 = XW A 1 1 → SD.sto S (Cfg.flip (dir 1 0) (fif (sw A 1) 1 (fif (sw A 0) 0 A))) = (if 1 = 0 then σ else 1) * SD.sto S (fif (sw A 1) 1 (fif (sw A 0) 0 A))
  --> x : 0 < 2 → XW A 0 0 = XW A 0 1 → SD.sto S (Cfg.flip (dir 0 0) (fif (sw A 1) 1 (fif (sw A 0) 0 A))) = (if True then σ else 1) * SD.sto S (fif (sw A 1) 1 (fif (sw A 0) 0 A))
  --> ⊢ (σ ^ if ↑d % 2 = 0 % 2 ∧ XW A 0 0 ≠ XW A 0 1 then 1 - sw A 0 else sw A 0) * SD.sto S (fif (if ↑d % 2 = 1 % 2 ∧ XW A 1 0 ≠ XW A 1 1 then 1 - sw A 1 else sw A 1) 1 (fif (if ↑d % 2 = 0 % 2 ∧ XW A 0 0 ≠ XW A 0 1 then 1 - sw A 0 else sw A 0) 0 (Cfg.flip d A))) = (if ↑d % 2 = 0 then σ else 1) * (σ ^ sw A 0 * SD.sto S (fif (sw A 1) 1 (fif (sw A 0) 0 A)))
  clear a b c H
  rcases s 0 with a | a <;> rcases s 1 with b | b <;> simp [a, b, fif, dir, g] at x y u v <;> clear s <;>
    rcases dir_four d with rfl | rfl | rfl | rfl <;> simp [a, b, f, u, v, fif, g] <;> (try split_ifs) <;> simp [*, ← mul_assoc]

lemma Store.liv (H : Store σ S) (h : ext σ S A ≠ 0) : Liv A ∧ deg A ≤ 7 := by
  have h := right_ne_zero_of_mul h
  --> h : SD.sto S (can A) ≠ 0
  have i := Has.idx (by_contra fun e => h (if_neg e)) (sw_can A).1 (sw_can A).2 two_pos
  --> i : Idx (can A) 0 (ro (can A) 0) (ro (can A) (1 - 0))
  simpa [Liv, can] using ((H.ins' i.1 (H.sto i ▸ h)).idx i.1 i.2 i.3.2 i.4.2).2

lemma store_f : Store (-1) fun h ax a b => fval (vat h ax a b) where
  sq := by simp
  swap := by simp [vat_eq]
  ins q l ax a b := not_imp_comm.1 fun h => fval_zero.2 (null_of l h).1
  tie h k ax a b e := by
    --> ⊢ fval (vat k ax a b) = (if ax = 0 then -1 else 1) * fval (vat h ax a b)
    have e := ((okTie1_eq ..).1 e).2
    --> e : if ax = 0 then vat h ax a b - 9223372036854775808 = 9223372036854775808 - vat k ax a b ∧ vat k ax a b - 9223372036854775808 = 9223372036854775808 - vat h ax a b else vat k ax a b = vat h ax a b
    generalize vat h ax a b = u, vat k ax a b = v at *
    --> u v : ℕ
    --> e : if ax = 0 then u - 9223372036854775808 = 9223372036854775808 - v ∧ v - 9223372036854775808 = 9223372036854775808 - u else v = u
    --> ⊢ fval v = (if ax = 0 then -1 else 1) * fval u
    simp only [fval_def]; split_ifs at e ⊢
    --> h✝ : ax = 0
    --> e : u - 9223372036854775808 = 9223372036854775808 - v ∧ v - 9223372036854775808 = 9223372036854775808 - u
    --> ⊢ (↑v - 2 ^ 63) / 2 ^ 65 = -1 * ((↑u - 2 ^ 63) / 2 ^ 65)
    · linarith [show (u + v : ℝ) = 2 ^ 64 by norm_cast; /-> ⊢ u + v = 2 ^ 64 -/ omega]
    --> h✝ : ¬ax = 0;  e : v = u  ⊢ (↑v - 2 ^ 63) / 2 ^ 65 = 1 * ((↑u - 2 ^ 63) / 2 ^ 65)
    · simp [e]

lemma store_c : Store 1 fun h ax a b => covered h ax a b where
  sq := by simp
  swap := by simp [covered_eq]
  ins q l ax a b := not_imp_comm.1 fun h => by simp [null_of l h]
  tie h k ax a b e := by simp [((okTie1_eq ..).1 e).1]

def ff : Cfg → ℝ := ext (-1) fun h ax a b => fval (vat h ax a b)
def cov : Cfg → ℝ := ext 1 fun h ax a b => covered h ax a b

def SA (A : Cfg) (ax : ℕ) (φ : ℝ → Cfg → ℝ) : ℝ := ∑ e ∈ els A, if e.1.d.val % 2 = ax then φ (ec A e) (et A e) else 0
def Bad (A : Cfg) (ax r t e : ℕ) : Prop := ¬ b_ecand e < 448 ∧ ecf e = 0 ∨ tfr (FC A) ax (b_rc r) (b_rc t) (esi r e) = 0
structure Nb (A : Cfg) (ax r t e : ℕ) (B : Cfg) : Prop where
  lt : b_ecand e < 448
  fr : tfr (FC A) ax (b_rc r) (b_rc t) (esi r e) = FC B
  cls : b_scls (esi r e) = b_rc (b_erow e)
  fl : b_sflip (esi r e) < 2
  sm : Sm 0 B
  x : Row B ax (b_erow e)
  y : Wo B (1 - ax) t
  ex : ∃ x ∈ els A, x.1.d.val % 2 = ax ∧ ecf e = ec A x ∧ ∃ k d, B = fif k d (et A x)
  n : deg B ≤ deg A + 1 ∧ deg A ≤ deg B + 1
  nd : ndeg (deg A) (b_sm (esi r e) / 2) = deg B

lemma coef_ok (h : r < NR) (l : p < b_rlen r) : okCoef r (b_r0 r + p) = 1 := ((okPos_eq ..).1 (FA.1.pos r h p l)).1

omit FA in
lemma Can.mem (c : Can A ax m) : elOf A ax m i j ∈ els A ↔ i < 4 ∧ j < 4 ∧ nonzero (XW A ax 0) (XW A ax 1) (DG A ax m) i (IG A ax m) j = 1 := by
  have : cof (m / 2) ≠ 0 := by rw [← c.spec.2.1, co_def, if_pos c.spec.1]; /-> ⊢ (if (mv A (dir ax m) (m / 2)).p = 0 then if (mv A (dir ax m) (m / 2)).tog = true then if (mv A (dir ax m) (m / 2)).sw = true then chi else -chi else if (mv A (dir ax m) (m / 2)).t ∈ A.s then -0.6 else -0.4 else -1) ≠ 0 -/ split_ifs <;> norm_num [chi_pos.ne']
  simp [mem_els, c.ec, nonzero_eq, c.sm.ltr2, this, and_comm]; /-> ⊢ (elOf A ax m i j).2.1 < 4 ∧ (elOf A ax m i j).2.2 < 4 ∧ ¬MD (DG A ax m / 2) (word A (gap ax (DG A ax m))) i = 0 ∧ ¬MM (IG A ax m / 2) (word A (gap ax (IG A ax m))) j = 0 ↔ i < 4 ∧ j < 4 ∧ ¬MD (DG A ax m / 2) (word A (gap ax (DG A ax m))) i = 0 ∧ ¬MM (IG A ax m / 2) (word A (gap ax (IG A ax m))) j = 0 -/ rfl
omit FA in
lemma Can.ro (c : Can A ax m) (h : elOf A ax m i j ∈ els A) : ro (SD.et A (elOf A ax m i j)) ax =
    anyrow (ndeg (deg A) (m / 2)) (upd (XW A ax 0) 0 (DG A ax m) i (IG A ax m) j) (upd (XW A ax 1) 1 (DG A ax m) i (IG A ax m) j) := by
  obtain ⟨a, -, -, b⟩ := c.et h
  --> a : deg (SD.et A (elOf A ax m i j)) = ndeg (deg A) (m / 2)
  --> b : ∀ (k s : ℕ), s < 2 → XW (SD.et A (elOf A ax m i j)) k s = if k % 2 = ax % 2 then upd (XW A k s) s (DG A ax m) i (IG A ax m) j else XW A k s
  simp [SD.ro, a, b]

def elc (A : Cfg) (ax c : ℕ) : El := elOf A ax (c / 16) (c / 4 % 4) (c % 4)
lemma Idx.elem (h : Idx A ax r t) (l : p < b_rlen r) : let e := b_r0 r + p; let c := b_ecand e
    if c < 448 ∧ Valid A (dir ax (c / 16)) (c / 16 / 2) then Slot (deg A) (c / 16 / 2) ∧ b_pos r c = p ∧ ecf e = ec A (elc A ax c) ∧
      Nb A ax r t e (fif (b_sflip (esi r e)) (dir ax 0) (et A (elc A ax c))) else Bad A ax r t e := by
  obtain ⟨k, -, x⟩ := (okPos_eq ..).1 (FA.1.pos r h.3.2.1 p l)
  --> k : okCoef r (b_r0 r + p) = 1
  --> x : if b_ecand (b_r0 r + p) < 448 then b_pos r (b_ecand (b_r0 r + p)) = p ∧ okElem r (b_r0 r + p) (b_ecand (b_r0 r + p) / 16) (b_ecand (b_r0 r + p) / 4 % 4) (b_ecand (b_r0 r + p) % 4) = 1 else b_cs (b_ecid (b_r0 r + p)) = 14
  replace k := ((okCoef_eq ..).1 k).1
  --> k : b_erow (b_r0 r + p) < NR
  generalize b_r0 r + p = e at *
  --> e : ℕ
  --> x : if b_ecand e < 448 then b_pos r (b_ecand e) = p ∧ okElem r e (b_ecand e / 16) (b_ecand e / 4 % 4) (b_ecand e % 4) = 1 else b_cs (b_ecid e) = 14
  --> k : b_erow e < NR  ⊢ let e := e; …
  dsimp only
  --> ⊢ if b_ecand e < 448 ∧ Valid A (dir ax (b_ecand e / 16)) (b_ecand e / 16 / 2) then Slot (deg A) (b_ecand e / 16 / 2) ∧ b_pos r (b_ecand e) = p ∧ ecf e = ec A (elc A ax (b_ecand e)) ∧ Nb A ax r t e (fif (b_sflip (esi r e)) (dir ax 0) (et A (elc A ax (b_ecand e)))) else Bad A ax r t e
  split_ifs at x with u
  swap; rw [if_neg (mt And.left u)]; /-> u : ¬b_ecand e < 448;  x : b_cs (b_ecid e) = 14  ⊢ Bad A ax r t e -/ exact .inl ⟨u, by simp [ecf_eq, EC_eq, x, cof_eq]⟩
  --> u : b_ecand e < 448
  --> x : b_pos r (b_ecand e) = p ∧ okElem r e (b_ecand e / 16) (b_ecand e / 4 % 4) (b_ecand e % 4) = 1
  have m28 : b_ecand e / 16 < 28 := by omega
  have i4 : b_ecand e / 4 % 4 < 4 ∧ b_ecand e % 4 < 4 := by omega
  unfold elc
  --> ⊢ if … then Slot (deg A) (b_ecand e / 16 / 2) ∧ b_pos r (b_ecand e) = p ∧ ecf e = ec A (elOf A ax (b_ecand e / 16) (b_ecand e / 4 % 4) (b_ecand e % 4)) ∧ Nb A ax r t e (fif (b_sflip (esi r e)) (dir ax 0) (et A (elOf A ax (b_ecand e / 16) (b_ecand e / 4 % 4) (b_ecand e % 4)))) else Bad A ax r t e
  generalize b_ecand e / 16 = m, b_ecand e / 4 % 4 = i, b_ecand e % 4 = j at *
  --> m i j : ℕ;  x : b_pos r (b_ecand e) = p ∧ okElem r e m i j = 1;  m28 : m < 28;  i4 : i < 4 ∧ j < 4
  --> ⊢ if b_ecand e < 448 ∧ Valid A (dir ax m) (m / 2) then Slot (deg A) (m / 2) ∧ b_pos r (b_ecand e) = p ∧ ecf e = ec A (elOf A ax m i j) ∧ Nb A ax r t e (fif (b_sflip (esi r e)) (dir ax 0) (et A (elOf A ax m i j))) else Bad A ax r t e
  simp only [okElem_eq, h.3.eq, ← DG.eq_1, ← IG.eq_1, ← SC.eq_1, okKey_eq, okSlot_eq] at x
  obtain ⟨pos, mb, nz, key, ⟨s1, s2, s3, s4⟩, row⟩ := x
  --> pos : b_pos r (b_ecand e) = p;  mb : maybe (deg A) (XW A ax 0) (XW A ax 1) m = 1
  --> nz : nonzero (XW A ax 0) (XW A ax 1) (DG A ax m) i (IG A ax m) j = 1
  --> key : b_cs (b_ecid e) = m / 2 ∧ b_cdk (b_ecid e) = DG A ax m / 2 ∧ b_cdl (b_ecid e) = ltr2 (XW A ax 0) (XW A ax 1) (DG A ax m) ∧ b_cdi (b_ecid e) = i ∧ b_cik (b_ecid e) = IG A ax m / 2 ∧ b_cil (b_ecid e) = ltr2 (XW A ax 0) (XW A ax 1) (IG A ax m) ∧ b_cij (b_ecid e) = j
  --> row : b_erow e = anyrow (ndeg (deg A) (m / 2)) (upd (XW A ax 0) 0 (DG A ax m) i (IG A ax m) j) (upd (XW A ax 1) 1 (DG A ax m) i (IG A ax m) j)
  --> s1 : b_sm (esi r e) = m;  s2 : b_ssc (esi r e) = SC A ax m
  --> s3 : b_sflip (esi r e) = swapped (upd (XW A ax 0) 0 (DG A ax m) i (IG A ax m) j) (upd (XW A ax 1) 1 (DG A ax m) i (IG A ax m) j)
  --> s4 : b_scls (esi r e) = b_rc (b_erow e)
  have ir := ((check_iff (maybe_eq ..)).1 mb).1
  --> ir : inrange (deg A) (m / 2)
  have T : tfr (FC A) ax (b_rc r) (b_rc t) (esi r e) = _ := .trans (by
    --> ⊢ tfr (FC A) ax (b_rc r) (b_rc t) (esi r e) = mvf (FC A) (MK A 0) (MK A 1) (ax + 2 * (m % 2)) (m / 2) (SC A ax m) (b_sflip (esi r e) * (ax + 1))
    have x := Wo.spec h.3.2
    --> x : sw A ax = 0 ∧ b_mask (b_rc r) = MK A ax
    have y := Wo.spec h.4.2
    --> y : sw A (1 - ax) = 0 ∧ b_mask (b_rc t) = MK A (1 - ax)
    have := h.1
    --> this : ax < 2
    rw [tfr_eq, s1, s2]; clear * - x y this
    --> ⊢ mvf (FC A) (b_mask (sel ax (b_rc r) (b_rc t))) (b_mask (sel ax (b_rc t) (b_rc r))) (ax + 2 * (m % 2)) (m / 2) (SC A ax m) (b_sflip (esi r e) * (ax + 1)) = …
    interval_cases ax <;> simp [x, y]) (h.2.mvf (k := b_sflip (esi r e) * (ax + 1)) h.1 m28 ir)
  --> T : tfr (FC A) ax (b_rc r) (b_rc t) (esi r e) = if Valid A (dir ax m) (m / 2) then FC (flips (b_sflip (esi r e) * (ax + 1)) (tg A (mv A (dir ax m) (m / 2)))) else 0
  simp only [u, true_and]
  --> ⊢ if Valid A (dir ax m) (m / 2) then … else Bad A ax r t e
  split_ifs at T ⊢ with v
  swap; /-> v : ¬Valid A (dir ax m) (m / 2);  T : tfr (FC A) ax (b_rc r) (b_rc t) (esi r e) = 0  ⊢ Bad A ax r t e -/ exact .inr T
  --> v : Valid A (dir ax m) (m / 2)
  --> T : tfr (FC A) ax (b_rc r) (b_rc t) (esi r e) = FC (flips (b_sflip (esi r e) * (ax + 1)) (tg A (mv A (dir ax m) (m / 2))))
  --> ⊢ Slot (deg A) (m / 2) ∧ b_pos r (b_ecand e) = p ∧ ecf e = ec A (elOf A ax m i j) ∧ Nb A ax r t e (fif (b_sflip (esi r e)) (dir ax 0) (et A (elOf A ax m i j)))
  have c : Can A ax m := ⟨h.small.mono (by omega), m28, ir, v⟩
  have M := c.mem.2 ⟨i4.1, i4.2, nz⟩
  --> M : elOf A ax m i j ∈ els A
  rw [← c.ro M] at row
  --> row : b_erow e = ro (et A (elOf A ax m i j)) ax
  have sim := (el_spec M).2.1
  --> sim : Sim (tg A (elOf A ax m i j).1) (et A (elOf A ax m i j))
  obtain ⟨n, -, sm, w⟩ := c.et M
  --> n : deg (et A (elOf A ax m i j)) = ndeg (deg A) (m / 2)
  --> sm : ∀ (R : ℕ), Sm (R + 3) A → Sm R (et A (elOf A ax m i j))
  --> w : ∀ (k s : ℕ), s < 2 → XW (et A (elOf A ax m i j)) k s = if k % 2 = ax % 2 then upd (XW A k s) s (DG A ax m) i (IG A ax m) j else XW A k s
  generalize hB : et A _ = B at *
  --> B : Cfg;  hB : et A (elOf A ax m i j) = B;  row : b_erow e = ro B ax
  --> sim : Sim (tg A (elOf A ax m i j).1) B;  n : deg B = ndeg (deg A) (m / 2)
  --> sm : ∀ (R : ℕ), Sm (R + 3) A → Sm R B;  w : ∀ (k s : ℕ), s < 2 → XW B k s = …
  --> ⊢ Slot (deg A) (m / 2) ∧ b_pos r (b_ecand e) = p ∧ ecf e = ec A (elOf A ax m i j) ∧ Nb A ax r t e (fif (b_sflip (esi r e)) (dir ax 0) B)
  replace s3 : b_sflip (esi r e) = sw B ax := by simp [s3, sw, w]
  have lt := h.1
  --> lt : ax < 2
  have s := sw_lt B ax
  --> s : sw B ax < 2
  have ne : ax % 2 ≠ (1 - ax) % 2 := by omega
  rw [s3] at T ⊢
  --> T : tfr (FC A) ax (b_rc r) (b_rc t) (esi r e) = FC (flips (sw B ax * (ax + 1)) (tg A (mv A (dir ax m) (m / 2))))
  --> ⊢ Slot (deg A) (m / 2) ∧ b_pos r (b_ecand e) = p ∧ ecf e = ec A (elOf A ax m i j) ∧ Nb A ax r t e (fif (sw B ax) (dir ax 0) B)
  have E : ecf e = ec A (elOf A ax m i j) := by simp [ecf_eq, EC_eq, key, c.ec, h.2.ltr2]
  refine ⟨ir.1, pos, E, u, T.trans ?_, s4, s3 ▸ s, by simp [sm 0 c.sm], ?_, ?_,
    ⟨_, M, dir_ax.trans (Nat.mod_eq_of_lt lt), E, _, _, by rw [hB]⟩, ?_, by rw [deg_fif, n, s1]⟩
  --> ⊢ FC (flips (sw B ax * (ax + 1)) (tg A (mv A (dir ax m) (m / 2)))) = FC (fif (sw B ax) (dir ax 0) B)
  · rw [← sim.fif.code]; clear * - s lt; /-> ⊢ … = FC (fif (sw B ax) (dir ax 0) (tg A (elOf A ax m i j).1)) -/ interval_cases sw B ax <;> interval_cases ax <;> simp [flips, fif, dir, elOf]
  --> ⊢ Row (fif (sw B ax) (dir ax 0) B) ax (b_erow e)
  · simpa [← row, k] using row_ro (@sw_fif B ax _ (@dir_ax ax 0))
  --> ⊢ Wo (fif (sw B ax) (dir ax 0) B) (1 - ax) t
  · simp [Wo, XW_fif, ne, ne.symm, w, h.4.eq]
  --> ⊢ deg (fif (sw B ax) (dir ax 0) B) ≤ deg A + 1 ∧ deg A ≤ deg (fif (sw B ax) (dir ax 0) B) + 1
  · rw [deg_fif, n, ndeg_eq]; clear * -; /-> ⊢ (if m / 2 < 10 ∨ 14 ≤ m / 2 then deg A else deg A + 1 - 2 * (m / 2 % 2)) ≤ deg A + 1 ∧ deg A ≤ (if m / 2 < 10 ∨ 14 ≤ m / 2 then deg A else deg A + 1 - 2 * (m / 2 % 2)) + 1 -/ split_ifs <;> omega

lemma Idx.cases (h : Idx A ax r t) (l : p < b_rlen r) : Bad A ax r t (b_r0 r + p) ∨ ∃ B, Nb A ax r t (b_r0 r + p) B := by
  have := h.elem l
  --> this : have e := b_r0 r + p; have c := b_ecand e; if c < 448 ∧ Valid A (dir ax (c / 16)) (c / 16 / 2) then Slot (deg A) (c / 16 / 2) ∧ b_pos r c = p ∧ ecf e = ec A (elc A ax c) ∧ Nb A ax r t e (fif (b_sflip (esi r e)) (dir ax 0) (et A (elc A ax c))) else Bad A ax r t e
  dsimp only at this; split_ifs at this
  --> h✝ : b_ecand (b_r0 r + p) < 448 ∧ Valid A (dir ax (b_ecand (b_r0 r + p) / 16)) (b_ecand (b_r0 r + p) / 16 / 2)
  --> this : Slot (deg A) (b_ecand (b_r0 r + p) / 16 / 2) ∧ b_pos r (b_ecand (b_r0 r + p)) = p ∧ ecf (b_r0 r + p) = ec A (elc A ax (b_ecand (b_r0 r + p))) ∧ Nb A ax r t (b_r0 r + p) (fif (b_sflip (esi r (b_r0 r + p))) (dir ax 0) (et A (elc A ax (b_ecand (b_r0 r + p)))))
  exacts [.inr ⟨_, this.2.2.2⟩, .inl this]

lemma Idx.sum (h : Idx A ax r t) {φ : ℝ → Cfg → ℝ} {ψ : ℕ → ℝ}
    (z : ∀ c B, φ c B ≠ 0 → c ≠ 0 ∧ 1 ≤ deg B ∧ (Liv A ∧ deg A ≤ 7 ∨ Liv B))
    (bad : ∀ p < b_rlen r, Bad A ax r t (b_r0 r + p) → ψ p = 0)
    (good : ∀ p < b_rlen r, ∀ B, Nb A ax r t (b_r0 r + p) B → ψ p = φ (ecf (b_r0 r + p)) (fif (b_sflip (esi r (b_r0 r + p))) (dir ax 0) B)) :
    ∑ p ∈ range (b_rlen r), ψ p = SA A ax φ := by
  have s := @sum_blocks ℝ _
  --> s : ∀ (F : ℕ → ℝ) (n k : ℕ), ∑ c ∈ range (k * n), F c = ∑ m ∈ range n, ∑ i ∈ range k, F (k * m + i)
  have d (m) {i j} (a : i < 4) (b : j < 4) : (16 * m + (4 * i + j)) / 16 = m ∧ (16 * m + (4 * i + j)) / 4 % 4 = i ∧ (16 * m + (4 * i + j)) % 4 = j := by omega
  let F := fun c => if Slot (deg A) (c / 16 / 2) ∧ Valid A (dir ax (c / 16)) (c / 16 / 2) then φ (ec A (elc A ax c)) (et A (elc A ax c)) else 0
  trans ∑ c ∈ range (16 * 28), F c
  swap
  --> ⊢ ∑ c ∈ range (16 * 28), F c = SA A ax φ
  · have z (B) : φ 0 B = 0 := by_contra fun e => (z _ _ e).1 rfl
    rw [SA, sum_els _ (by simp +contextual [z]), sum_slots h.2.2 _ (by simp +contextual [ec, co_def, z]), s,
      sum_eq_single_of_mem ax (mem_range.2 h.1) (by simp +contextual [mv, Nat.mod_eq_of_lt])]
    --> ⊢ ∑ m ∈ range 28, ∑ i ∈ range 16, F (16 * m + i) = ∑ m ∈ range 28, if Slot (deg A) (m / 2) ∧ Valid A (dir ax m) (m / 2) then ∑ i ∈ range 4, ∑ j ∈ range 4, if ↑(mv A (dir ax m) (m / 2), i, j).1.d % 2 = ax then φ (ec A (mv A (dir ax m) (m / 2), i, j)) (et A (mv A (dir ax m) (m / 2), i, j)) else 0 else 0
    refine sum_congr rfl fun m _ => (s _ 4 4).trans ?_
    --> m : ℕ;  x✝ : m ∈ range 28  ⊢ ∑ m_1 ∈ range 4, ∑ i ∈ range 4, F (16 * m + (4 * m_1 + i)) = …
    simp +contextual only [F, elc, d, ← mem_range]
    --> ⊢ (∑ x ∈ range 4, ∑ x_1 ∈ range 4, if … then φ (ec A (elOf A ax m x x_1)) (et A (elOf A ax m x x_1)) else 0) = if Slot (deg A) (m / 2) ∧ Valid A (dir ax m) (m / 2) then ∑ x ∈ range 4, ∑ x_1 ∈ range 4, if ↑(mv A (dir ax m) (m / 2)).d % 2 = ax then φ (ec A (mv A (dir ax m) (m / 2), x, x_1)) (et A (mv A (dir ax m) (m / 2), x, x_1)) else 0 else 0
    simp [elOf, mv, Nat.mod_eq_of_lt h.1]
  --> ⊢ ∑ p ∈ range (b_rlen r), ψ p = ∑ c ∈ range (16 * 28), F c
  have k (p) (l : p < b_rlen r) : let c := b_ecand (b_r0 r + p); ψ p = (if c < 448 then F c else 0) ∧ (ψ p ≠ 0 → b_pos r c = p) := by
    have := h.elem l
    --> this : have e := b_r0 r + p; have c := b_ecand e; if c < 448 ∧ Valid A (dir ax (c / 16)) (c / 16 / 2) then Slot (deg A) (c / 16 / 2) ∧ b_pos r c = p ∧ ecf e = ec A (elc A ax c) ∧ Nb A ax r t e (fif (b_sflip (esi r e)) (dir ax 0) (et A (elc A ax c))) else Bad A ax r t e
    dsimp only at this; split_ifs at this with v
    --> v : b_ecand (b_r0 r + p) < 448 ∧ Valid A (dir ax (b_ecand (b_r0 r + p) / 16)) (b_ecand (b_r0 r + p) / 16 / 2)
    --> this : Slot (deg A) (b_ecand (b_r0 r + p) / 16 / 2) ∧ b_pos r (b_ecand (b_r0 r + p)) = p ∧ ecf (b_r0 r + p) = ec A (elc A ax (b_ecand (b_r0 r + p))) ∧ Nb A ax r t (b_r0 r + p) (fif (b_sflip (esi r (b_r0 r + p))) (dir ax 0) (et A (elc A ax (b_ecand (b_r0 r + p)))))
    · simp [F, v.1, ↓if_pos (And.intro this.1 v.2), this.2.1, this.2.2.1, good p l _ this.2.2.2]
    --> v : ¬(b_ecand (b_r0 r + p) < 448 ∧ Valid A (dir ax (b_ecand (b_r0 r + p) / 16)) (b_ecand (b_r0 r + p) / 16 / 2))
    --> this : Bad A ax r t (b_r0 r + p)
    · simp only [F, bad p l this]; clear * - v; /-> ⊢ (0 = if b_ecand (b_r0 r + p) < 448 then if Slot (deg A) (b_ecand (b_r0 r + p) / 16 / 2) ∧ Valid A (dir ax (b_ecand (b_r0 r + p) / 16)) (b_ecand (b_r0 r + p) / 16 / 2) then φ (ec A (elc A ax (b_ecand (b_r0 r + p)))) (et A (elc A ax (b_ecand (b_r0 r + p)))) else 0 else 0) ∧ (0 ≠ 0 → b_pos r (b_ecand (b_r0 r + p)) = p) -/ grind
  have o (c) (l : c < 448) (n : F c ≠ 0) : listed r c = 1 := by
    obtain ⟨⟨e, v⟩, n⟩ := ite_ne_right_iff.1 n
    --> n : φ (ec A (elc A ax c)) (et A (elc A ax c)) ≠ 0;  e : Slot (deg A) (c / 16 / 2)
    --> v : Valid A (dir ax (c / 16)) (c / 16 / 2)
    obtain ⟨n, a, b⟩ := z _ _ n
    --> n : ec A (elc A ax c) ≠ 0;  a : 1 ≤ deg (et A (elc A ax c))
    --> b : Liv A ∧ deg A ≤ 7 ∨ Liv (et A (elc A ax c))
    have M : elOf A ax (c / 16) (c / 4 % 4) (c % 4) ∈ els A := mem_els.2 ⟨Nat.mod_lt _ four_pos, Nat.mod_lt _ four_pos, n⟩
    have D := (deg_of_fr (el_spec M).2.1.1).symm.trans (v.spec e (by omega)).2.2
    --> D : deg (et A (elOf A ax (c / 16) (c / 4 % 4) (c % 4))) = ndeg (deg A) (c / 16 / 2)
    have C : Can A ax (c / 16) := ⟨h.small.mono (by omega), by omega,
      ⟨e, D ▸ a, b.elim (fun b => by rw [ndeg_eq]; split_ifs <;> omega) (D ▸ ·.1.2)⟩, v⟩
    have T := FA.1.move r h.3.2.1 _ C.lt
    --> T : maybe (b_rn r) (rx r) (ry r) (c / 16) ≠ 1 ∨ okMove r (c / 16) = 1
    simp only [okMove_eq, h.3.eq, ← DG.eq_1, ← IG.eq_1] at T
    --> T : maybe (deg A) (XW A ax 0) (XW A ax 1) (c / 16) ≠ 1 ∨ ∀ i < 4, ∀ j < 4, ¬nonzero (XW A ax 0) (XW A ax 1) (DG A ax (c / 16)) i (IG A ax (c / 16)) j = 1 ∨ ¬live r = 1 ∧ ¬live (anyrow (ndeg (deg A) (c / 16 / 2)) (upd (XW A ax 0) 0 (DG A ax (c / 16)) i (IG A ax (c / 16)) j) (upd (XW A ax 1) 1 (DG A ax (c / 16)) i (IG A ax (c / 16)) j)) = 1 ∨ listed r (16 * (c / 16) + 4 * i + j) = 1
    obtain ⟨i, j, nz⟩ := C.mem.1 M
    --> i : c / 4 % 4 < 4;  j : c % 4 < 4
    --> nz : nonzero (XW A ax 0) (XW A ax 1) (DG A ax (c / 16)) (c / 4 % 4) (IG A ax (c / 16)) (c % 4) = 1
    have T := (T.neg_resolve_left ((h.2.maybe v).2 C.ir) _ i _ j).neg_resolve_left nz
    --> T : ¬live r = 1 ∧ ¬live (anyrow (ndeg (deg A) (c / 16 / 2)) (upd (XW A ax 0) 0 (DG A ax (c / 16)) (c / 4 % 4) (IG A ax (c / 16)) (c % 4)) (upd (XW A ax 1) 1 (DG A ax (c / 16)) (c / 4 % 4) (IG A ax (c / 16)) (c % 4))) = 1 ∨ listed r (16 * (c / 16) + 4 * (c / 4 % 4) + c % 4) = 1
    rw [← C.ro M, show 16 * (c / 16) + 4 * (c / 4 % 4) + c % 4 = c by omega] at T
    --> T : ¬live r = 1 ∧ ¬live (ro (et A (elOf A ax (c / 16) (c / 4 % 4) (c % 4))) ax) = 1 ∨ listed r c = 1
    exact T.resolve_left fun x => b.elim (fun b => x.1 (h.3.ro ▸ b.1.2 _ h.1)) fun b => x.2 (b.2 _ h.1)
  clear_value F
  simp only [listed_eq] at k o
  --> k : ∀ p < b_rlen r, (ψ p = if b_ecand (b_r0 r + p) < 448 then F (b_ecand (b_r0 r + p)) else 0) ∧ (ψ p ≠ 0 → b_pos r (b_ecand (b_r0 r + p)) = p)
  --> o : ∀ c < 448, F c ≠ 0 → b_pos r c < b_rlen r ∧ b_ecand (b_r0 r + b_pos r c) = c
  clear * - k o
  refine sum_bij_ne_zero (fun p _ _ => b_ecand (b_r0 r + p)) (by grind) (by grind) (fun c _ _ => ⟨b_pos r c, ?_⟩) (by grind)
  --> c : ℕ;  x✝¹ : c ∈ range (16 * 28);  x✝ : F c ≠ 0
  --> ⊢ ∃ (_ : b_pos r c ∈ range (b_rlen r)) (_ : ψ (b_pos r c) ≠ 0), b_ecand (b_r0 r + b_pos r c) = c
  have := o c; have := k (b_pos r c); /-> this✝ : c < 448 → F c ≠ 0 → b_pos r c < b_rlen r ∧ b_ecand (b_r0 r + b_pos r c) = c;  this : b_pos r c < b_rlen r → (ψ (b_pos r c) = if b_ecand (b_r0 r + b_pos r c) < 448 then F (b_ecand (b_r0 r + b_pos r c)) else 0) ∧ (ψ (b_pos r c) ≠ 0 → b_pos r (b_ecand (b_r0 r + b_pos r c)) = b_pos r c) -/ grind
end
end SD
end
section

/-! The residual, its support, and two bounds on it. -/
namespace SD
open Finset Function Prog
noncomputable section

variable {A B : Cfg} {ax s k p q r t c o a b e v : ℕ} {d : Dir} {φ : ℝ → Cfg → ℝ}

lemma SA_flip : SA (A.flip d) ax φ = SA A ax fun c B => φ c (B.flip d) := sum_els_flip d fun a c B => if a = ax then φ c B else 0
@[simp] lemma has_flip : Has (A.flip d) = Has A := by simp [Has]
@[simp] lemma liv_flip : Liv (A.flip d) = Liv A := by simp [Liv]
lemma SA_add (φ : ℕ → ℝ → Cfg → ℝ) : SA A 0 (φ 0) + SA A 1 (φ 1) = ∑ e ∈ els A, φ (e.1.d % 2) (ec A e) (et A e) := by
  rw [SA, SA, ← sum_add_distrib]
  --> ⊢ ∑ x ∈ els A, ((if ↑x.1.d % 2 = 0 then φ 0 (ec A x) (et A x) else 0) + if ↑x.1.d % 2 = 1 then φ 1 (ec A x) (et A x) else 0) = …
  exact sum_congr rfl fun e _ => by rcases Nat.mod_two_eq_zero_or_one e.1.d with h | h <;> simp [h]
lemma SA_mul (x) : x * SA A ax φ = SA A ax fun c B => x * φ c B := by simp [SA, mul_sum]
lemma XW_one {p} : XW (cfg {p}) ax s = (ht (dir ax s) p).toNat := by simp [XW, hw, word_one]
lemma amp_pos [FA : Fact Facts] : 0 < b_amp (ro A ax) := FA.1.amp _ (by simp only [ro, anyrow_eq, findrow_eq]; split_ifs <;> omega)

def rq (A : Cfg) (ax r t : ℕ) : ℕ := record2 (FC A) ax (b_rc r) (b_rc t)
lemma rq_swap : rq A 1 t r = rq A 0 r t := record_swap two_pos
lemma rq_rec (l : ax < 2) (h : rq A ax r t < NQ) : b_qf (rq A ax r t) = FC A ∧ b_qc (rq A ax r t) ax = b_rc r ∧ b_qc (rq A ax r t) (1 - ax) = b_rc t :=
  ((record_cases l ..).resolve_right h.ne).2

def th (F q ax r t s : ℕ) : ℕ := if q < NQ then MH (b_mb (2 * q + ax) + s) else far F ax r t s
def tv (F q ax r t p : ℕ) : ℕ := vat (th F q ax r t (b_ess (b_el (b_r0 r + p)))) ax (b_erank (b_el (b_r0 r + p))) (b_ra t)
lemma cast_adiff : (adiff a b : ℝ) = if b ≤ a then (a - b : ℝ) else b - a := by
  split_ifs with h <;> rw [eq_sub_iff_add_eq, adiff_eq] <;> norm_cast <;> omega
lemma eterm_zero : eterm 0 ax e v = (if ax = 1 ∨ b_esx (b_el e) = b_esy (b_el e) then 1 else -1) * (2 ^ 65 * ecf e * fval v) := by
  simp only [eterm_eq, cast_adiff, fval_def, zero_ne_one, if_false, ← not_le]
  --> ⊢ (if if … then 9223372036854775808 ≤ v else ¬9223372036854775808 ≤ v then ecf e * if 9223372036854775808 ≤ v then ↑v - ↑9223372036854775808 else ↑9223372036854775808 - ↑v else -(ecf e * if 9223372036854775808 ≤ v then ↑v - ↑9223372036854775808 else ↑9223372036854775808 - ↑v)) = (if ax = 1 ∨ b_esx (b_el e) = b_esy (b_el e) then 1 else -1) * (2 ^ 65 * ecf e * ((↑v - 2 ^ 63) / 2 ^ 65))
  by_cases h : ax = 1 ∨ b_esx (b_el e) = b_esy (b_el e) <;> simp only [h, if_true, if_false] <;> split_ifs <;> ring
lemma esum_def {F g} (h : s ≠ 0 → g = th F q ax r t (s - 1)) : esum F q ax r t c k s g = ∑ p ∈ range k, eterm c ax (b_r0 r + p) (tv F q ax r t p) := by
  induction' k with k ih generalizing s g <;> rw [esum_eq]
  --> ⊢ (have e := b_r0 r + (0 - 1); have el := b_el e; have h := if 0 = 0 then 281474976710656 else if s = b_ess el + 1 then g else if q < NQ then memoh (2 * q + ax) el else far F ax r t (b_ess el); have v := vat h ax (b_erank el) (b_ra t); if 0 = 0 then 0 else if v = 9223372036854775808 then esum F q ax r t c (0 - 1) (b_ess el + 1) h else esum F q ax r t c (0 - 1) (b_ess el + 1) h + eterm c ax e v) = ∑ p ∈ range 0, …
  · simp
  --> ih : ∀ {s g : ℕ}, (s ≠ 0 → g = th F q ax r t (s - 1)) → esum F q ax r t c k s g = ∑ p ∈ range k, eterm c ax (b_r0 r + p) (tv F q ax r t p)
  --> ⊢ (long)
  have a (i) : (if s = i + 1 then g else th F q ax r t i) = th F q ax r t i := by clear ih; grind
  simp only [k.add_one_ne_zero, if_false, Nat.add_sub_cancel, memoh_eq, ← th.eq_1, a, ← tv.eq_1]
  --> ⊢ (if tv F q ax r t k = 9223372036854775808 then esum F q ax r t c k (b_ess (b_el (b_r0 r + k)) + 1) (th F q ax r t (b_ess (b_el (b_r0 r + k)))) else esum F q ax r t c k (b_ess (b_el (b_r0 r + k)) + 1) (th F q ax r t (b_ess (b_el (b_r0 r + k)))) + eterm c ax (b_r0 r + k) (tv F q ax r t k)) = ∑ p ∈ range (k + 1), …
  rw [ih (by simp), sum_range_succ]
  --> ⊢ (if … then ∑ p ∈ range k, … else ∑ p ∈ range k, eterm c ax (b_r0 r + p) (tv F q ax r t p) + eterm c ax (b_r0 r + k) (tv F q ax r t k)) = ∑ x ∈ range k, eterm c ax (b_r0 r + x) (tv F q ax r t x) + eterm c ax (b_r0 r + k) (tv F q ax r t k)
  refine ite_eq_right_iff.2 fun e => ?_
  --> e : tv F q ax r t k = 9223372036854775808
  --> ⊢ ∑ p ∈ range k, eterm c ax (b_r0 r + p) (tv F q ax r t p) = ∑ p ∈ range k, eterm c ax (b_r0 r + p) (tv F q ax r t p) + eterm c ax (b_r0 r + k) (tv F q ax r t k)
  simp only [e, eterm_eq, cast_adiff, sub_self, ite_self, mul_zero, neg_zero, zero_div, add_zero]
lemma rsum_def {F} : rsum F q ax r t = ∑ p ∈ range (b_flen r), eterm 0 ax (b_r0 r + p) (tv F q ax r t p) := by rw [rsum_eq, esum_def (by simp)]
lemma qsum_def {F} : qsum F q ax r t = ∑ p ∈ range (b_flen r), |ecf (b_r0 r + p)| * fval (tv F q ax r t p) ^ 2 / b_amp (b_erow (b_r0 r + p)) := by
  rw [qsum_eq, esum_def (by simp), sum_mul]
  --> ⊢ ∑ i ∈ range (b_flen r), eterm 1 ax (b_r0 r + i) (tv F q ax r t i) * UNIT2 = …
  refine sum_congr rfl fun p _ => ?_
  --> p : ℕ;  x✝ : p ∈ range (b_flen r)  ⊢ eterm 1 ax (b_r0 r + p) (tv F q ax r t p) * UNIT2 = …
  simp only [eterm_eq, if_true, abs_mul, Nat.abs_cast]
  --> ⊢ |ecf (b_r0 r + p)| * ↑(adiff (tv F q ax r t p) 9223372036854775808) * ↑(adiff (tv F q ax r t p) 9223372036854775808) / b_amp (b_erow (b_r0 r + p)) * UNIT2 = …
  rw [cast_adiff, fval_def, UNIT2_eq, UNIT_eq]; split_ifs <;> ring

lemma loop_def {f} : loop e k f = ∑ p ∈ range (min k 49), f (e % 4294967296 + p) := by
  rw [show range (min k 49) = {p ∈ range 49 | p < k} by grind, sum_filter, sum_blocks _ 7 7]
  --> ⊢ loop e k f = ∑ m ∈ range 7, ∑ i ∈ range 7, if 7 * m + i < k then f (e % 4294967296 + (7 * m + i)) else 0
  refine sum_congr rfl fun i a => ?_
  --> i : ℕ;  a : i ∈ range 7
  --> ⊢ (if 7 * (i % 8) < k then ∑ j ∈ range 7, if 7 * (i % 8) + j % 8 < k then f (e % 4294967296 + 7 * (i % 8) + j % 8) else 0 else 0) = ∑ i_1 ∈ range 7, if 7 * i + i_1 < k then f (e % 4294967296 + (7 * i + i_1)) else 0
  rw [ite_eq_left_iff.2 fun h => (sum_eq_zero fun j _ => if_neg (by omega)).symm]
  --> ⊢ (∑ x ∈ range 7, if 7 * (i % 8) + x % 8 < k then f (e % 4294967296 + 7 * (i % 8) + x % 8) else 0) = …
  exact sum_congr rfl fun j b => by rw [@Nat.mod_eq_of_lt i _ (by grind), @Nat.mod_eq_of_lt j _ (by grind), add_assoc]
lemma loop_rec {L : ℕ → ℕ → ℕ} {f} (h : ∀ e k, L e k = loop e k f + if k ≤ 49 then 0 else min (L (e + 49) (k - 49)) c) (l : e + k < 4294967296) :
    min (L e k) c = min (∑ p ∈ range k, f (e + p)) c := by
  induction' k using Nat.strong_induction_on with k ih generalizing e
  --> ih : ∀ m < k, ∀ {e : ℕ}, e + m < 4294967296 → min (L e m) c = min (∑ p ∈ range m, f (e + p)) c
  rw [h, loop_def, Nat.mod_eq_of_lt (by omega)]; split_ifs with a
  --> a : k ≤ 49  ⊢ min (∑ p ∈ range (min k 49), f (e + p) + 0) c = min (∑ p ∈ range k, f (e + p)) c
  · simp [a]
  --> a : ¬k ≤ 49
  --> ⊢ min (∑ p ∈ range (min k 49), f (e + p) + min (L (e + 49) (k - 49)) c) c = min (∑ p ∈ range k, f (e + p)) c
  obtain ⟨k, rfl⟩ := Nat.exists_eq_add_of_le (not_le.1 a).le
  --> ih : ∀ m < 49 + k, ∀ {e : ℕ}, e + m < 4294967296 → min (L e m) c = min (∑ p ∈ range m, f (e + p)) c
  --> l : e + (49 + k) < 4294967296;  a : ¬49 + k ≤ 49
  --> ⊢ min (∑ p ∈ range (min (49 + k) 49), f (e + p) + min (L (e + 49) (49 + k - 49)) c) c = min (∑ p ∈ range (49 + k), f (e + p)) c
  have := @ih k (by omega) (e + 49) (by omega)
  --> this : min (L (e + 49) k) c = min (∑ p ∈ range k, f (e + 49 + p)) c
  simp [sum_range_add, ← add_assoc]; /-> ⊢ min (∑ x ∈ range 49, f (e + x) + min (L (e + 49) k) c) c = min (∑ x ∈ range 49, f (e + x) + ∑ x ∈ range k, f (e + 49 + x)) c -/ omega

variable [FA : Fact Facts]

lemma par_ff : Par (-1) ff := store_f.par
lemma par_res : Par (-1) (res ff) := fun d A => by simp only [res, src_flip, Hc_flip, par_ff d, Hc_mul, sgn]; /-> ⊢ (if ↑d % 2 = 0 then -1 else 1) * src A - (if ↑d % 2 = 0 then -1 else 1) * Hc ff A = (if ↑d % 2 = 0 then -1 else 1) * (src A - Hc ff A) -/ ring
@[simp] lemma cov_flip : cov (A.flip d) = cov A := by simp [cov, store_c.par d]
@[simp] lemma ff_flip : ff (A.flip d) ^ 2 = ff A ^ 2 := by simp [par_ff d]
@[simp] lemma res_flip : res ff (A.flip d) ^ 2 = res ff A ^ 2 := by simp [par_res d]
omit FA in
lemma fs_of_sm {f : Cfg → ℝ} (h : ∀ A, f A ≠ 0 → Sm 0 A) : Fs f :=
  ⟨ball 8 150, fun A => not_imp_comm.1 fun e => mem_ball.2 ⟨(h A e).2, fun g => ((h A e).3 g).le⟩⟩
lemma ff_liv (h : ff A ≠ 0) : Liv A ∧ deg A ≤ 7 := store_f.liv h
@[fun_prop] lemma fs_ff : Fs ff := fs_of_sm fun _ h => (ff_liv h).1.1

lemma Idx.own (h : Idx A 0 r t) : fval (own (rq A 0 r t) r t) = ff A ∧ covered (b_handle (rq A 0 r t)) 0 (b_ra r) (b_ra t) = cov A :=
  ⟨own_eq .. ▸ store_f.look h.1 h.2 h.3.2 h.4.2, store_c.look h.1 h.2 h.3.2 h.4.2⟩

lemma entry_ex (h : q < NQ) (i : Ins (b_handle q) 0 a b) : ∃ A, Idx A 0 (qsig q 0 + a) (qsig q 1 + b) ∧
    rq A 0 (qsig q 0 + a) (qsig q 1 + b) = q ∧ b_ra (qsig q 0 + a) = a ∧ b_ra (qsig q 1 + b) = b := by
  have x := (isRow_eq ..).1 (span_row h two_pos (i.span two_pos h).1).1
  --> x : qsig q 0 + a < NR ∧ b_rn (qsig q 0 + a) = fdeg (b_qf q) ∧ b_rc (qsig q 0 + a) = b_qc q 0 ∧ b_ra (qsig q 0 + a) = a
  have y := (isRow_eq ..).1 (span_row h one_lt_two (i.span two_pos h).2).1
  --> y : qsig q 1 + b < NR ∧ b_rn (qsig q 1 + b) = fdeg (b_qf q) ∧ b_rc (qsig q 1 + b) = b_qc q 1 ∧ b_ra (qsig q 1 + b) = b
  generalize qsig q 0 + a = r, qsig q 1 + b = t at *
  --> r t : ℕ;  x : r < NR ∧ b_rn r = fdeg (b_qf q) ∧ b_rc r = b_qc q 0 ∧ b_ra r = a
  --> y : t < NR ∧ b_rn t = fdeg (b_qf q) ∧ b_rc t = b_qc q 1 ∧ b_ra t = b
  --> ⊢ ∃ A, Idx A 0 r t ∧ rq A 0 r t = q ∧ b_ra r = a ∧ b_ra t = b
  obtain ⟨f, -, k⟩ := FA.1.record q h
  --> f : okFrame (b_qf q) = 1;  k : ∀ ax < 2, okAxis q ax = 1 ∧ okTie q ax = 1
  obtain ⟨A, n1, n7, e⟩ := frame_ex f
  --> A : Cfg;  n1 : 1 ≤ deg A;  n7 : deg A ≤ 7;  e : b_qf q = FC A
  have n := n7.trans (Nat.le_succ _)
  --> n : deg A ≤ Nat.succ 7
  obtain ⟨X, m, z⟩ : ∃ X : Dir → ℕ, (∀ d, okHalf (X d) = 1 ∧ okMask (FC A) d (mask (X d)) = 1) ∧ X 0 = rx r ∧ X 1 = rx t ∧ X 2 = ry r ∧ X 3 = ry t := by
    have u := (okAxis_eq ..).1 (k 0 two_pos).1
    --> u : have F := b_qf q; have c := b_qc q 0; have z := 2 * q + 0; okMask F 0 (b_mask c / 256) = 1 ∧ okMask F (0 + 2) (b_mask c % 256) = 1 ∧ c < b_nc ∧ span q 0 ≤ b_nlive (fdeg F) c ∧ okDiag F (qmask q 0) (qmask q 1) 0 (b_dq z) = 1 ∧ ∀ ss < b_nss (fdeg F) c, b_mdec (b_mb z + ss) = z
    have v := (okAxis_eq ..).1 (k 1 one_lt_two).1
    --> v : have F := b_qf q; have c := b_qc q 1; have z := 2 * q + 1; okMask F 1 (b_mask c / 256) = 1 ∧ okMask F (1 + 2) (b_mask c % 256) = 1 ∧ c < b_nc ∧ span q 1 ≤ b_nlive (fdeg F) c ∧ okDiag F (qmask q 0) (qmask q 1) 1 (b_dq z) = 1 ∧ ∀ ss < b_nss (fdeg F) c, b_mdec (b_mb z + ss) = z
    simp [← x.2.2.1, ← y.2.2.1, row_ok x.1, row_ok y.1, mask2_spec, e] at u v
    --> u : okMask (FC A) 0 (mask (rx r)) = 1 ∧ okMask (FC A) 2 (mask (ry r)) = 1 ∧ b_rc r < b_nc ∧ span q 0 ≤ b_nlive (fdeg (FC A)) (b_rc r) ∧ okDiag (FC A) (qmask q 0) (qmask q 1) 0 (b_dq (2 * q)) = 1 ∧ ∀ ss < b_nss (fdeg (FC A)) (b_rc r), b_mdec (b_mb (2 * q) + ss) = 2 * q
    --> v : okMask (FC A) 1 (mask (rx t)) = 1 ∧ okMask (FC A) 3 (mask (ry t)) = 1 ∧ b_rc t < b_nc ∧ span q 1 ≤ b_nlive (fdeg (FC A)) (b_rc t) ∧ okDiag (FC A) (qmask q 0) (qmask q 1) 1 (b_dq (2 * q + 1)) = 1 ∧ ∀ ss < b_nss (fdeg (FC A)) (b_rc t), b_mdec (b_mb (2 * q + 1) + ss) = 2 * q + 1
    exact ⟨![rx r, rx t, ry r, ry t], by simp [Fin.forall_fin_succ, u, v, row_ok x.1, row_ok y.1]⟩
  simp only [okHalf_eq, okMask_eq, fm_FC n, bx_num] at m
  --> m : ∀ (d : Dir), (X d / 72057594037927936 < 256 ∧ ∀ k < 8, ltr (X d) (k + 1) + 3 < bx (k + 1)) ∧ ∀ k < 8, if k < (fr A).m d then islo (FC A) (↑d) (k + 1) ≤ mask (X d) / 2 ^ k % 2 else mask (X d) / 2 ^ k % 2 = 0
  have l (d) : X d < 256 ^ 8 := by have := (m d).1.1; /-> this : X d / 72057594037927936 < 256 -/ omega
  have k (g : Gap) : ltr (X g.1) g.2 < 150 ∧ (ltr (X g.1) g.2 ≠ 0 → (fr A).act g) ∧ ((fr A).act g → (fr A).lo g → ltr (X g.1) g.2 ≠ 0) := by
    obtain ⟨d, _ | k⟩ := g
    --> d : Dir
    --> ⊢ ltr (X (d, 0).1) (d, 0).2 < 150 ∧ (ltr (X (d, 0).1) (d, 0).2 ≠ 0 → (fr A).act (d, 0)) ∧ ((fr A).act (d, 0) → (fr A).lo (d, 0) → ltr (X (d, 0).1) (d, 0).2 ≠ 0)
    · simp [Fr.act]
    --> d : Dir;  k : ℕ
    --> ⊢ ltr (X (d, k + 1).1) (d, k + 1).2 < 150 ∧ (ltr (X (d, k + 1).1) (d, k + 1).2 ≠ 0 → (fr A).act (d, k + 1)) ∧ ((fr A).act (d, k + 1) → (fr A).lo (d, k + 1) → ltr (X (d, k + 1).1) (d, k + 1).2 ≠ 0)
    have := m_le A d
    --> this : (fr A).m d ≤ deg A
    rcases lt_or_ge k 8 with e | e
    --> e : k < 8
    · have a := (m d).1.2 k e
      --> i : Ins (b_handle q) 0 a✝ b;  x : r < NR ∧ b_rn r = fdeg (b_qf q) ∧ b_rc r = b_qc q 0 ∧ b_ra r = a✝
      --> a : ltr (X d) (k + 1) + 3 < bx (k + 1)
      have b := (m d).2 k e
      --> i : Ins (b_handle q) 0 a✝ b✝;  y : t < NR ∧ b_rn t = fdeg (b_qf q) ∧ b_rc t = b_qc q 1 ∧ b_ra t = b✝
      --> b : if k < (fr A).m d then islo (FC A) (↑d) (k + 1) ≤ mask (X d) / 2 ^ k % 2 else mask (X d) / 2 ^ k % 2 = 0
      have c := @bx_le (k + 1) _ e
      --> c : bx (k + 1) ≤ 128
      have i := @islo_FC A (k + 1) d n
      --> i : k + 1 ≤ (fr A).m d → islo (FC A) (↑d) (k + 1) = if (fr A).lo (d, k + 1) then 1 else 0
      rw [(mask_spec _ _).2, if_pos e] at b
      --> b : if k < (fr A).m d then islo (FC A) (↑d) (k + 1) ≤ min (ltr (X d) (k + 1)) 1 else min (ltr (X d) (k + 1)) 1 = 0
      clear * - a b c i; grind
    --> e : 8 ≤ k
    · simp [ltr_succ, Nat.div_eq_of_lt ((l d).trans_le (Nat.pow_le_pow_right (by omega) e)), Fr.act]; /-> ⊢ k < (fr A).m d → (fr A).perm d k ≤ (fr A).perm d (k + 1) -/ omega
  have w := word_rew fun g => (k g).2
  --> w : word ((fr A).rew fun g => ltr (X g.1) g.2) = fun g => ltr (X g.1) g.2
  have f := fr_rew fun g => (k g).2
  --> f : fr ((fr A).rew fun g => ltr (X g.1) g.2) = fr A
  generalize (fr A).rew _ = B at *
  --> B : Cfg;  w : word B = fun g => ltr (X g.1) g.2;  f : fr B = fr A
  have W (d) : hw (word B) d = X d := by simp only [hw, w, ← mod_sum, Nat.mod_eq_of_lt (l d)]
  have N := deg_of_fr f
  --> N : deg B = deg A
  refine ⟨B, ⟨two_pos, ⟨N ▸ n1, N ▸ n, fun g => w ▸ (k g).1⟩, ?_, ?_⟩, Rec.eq two_pos ⟨h, ?_⟩, x.2.2.2, y.2.2.2⟩
  --> ⊢ Row B 0 r
  iterate 2 simp [Row, x, y, XW, W, dir, z, e, N, FC_spec n]
  --> ⊢ b_qf q = FC B ∧ b_qc q 0 = b_rc r ∧ b_qc q (1 - 0) = b_rc t
  simp [x, y, e, FC, f]

lemma Idx.src (h : Idx A 0 r t) : (issrc r t = 1 ↔ A = one 0) ∧ A ≠ one 2 := by
  simp only [issrc_eq, h.3.eq, h.4.eq]
  --> ⊢ (deg A = 1 ∧ XW A 0 0 = 1 ∧ XW A 0 1 = 0 ∧ XW A (1 - 0) 0 = 0 ∧ XW A (1 - 0) 1 = 0 ↔ A = one 0) ∧ A ≠ one 2
  refine ⟨⟨fun e => ?_, ?_⟩, ?_⟩
  --> e : deg A = 1 ∧ XW A 0 0 = 1 ∧ XW A 0 1 = 0 ∧ XW A (1 - 0) 0 = 0 ∧ XW A (1 - 0) 1 = 0  ⊢ A = one 0
  · obtain ⟨p, -, rfl⟩ := deg_eq_one e.1
    --> p : Problem.Site;  h : Idx (cfg {p}) 0 r t
    --> e : deg (cfg {p}) = 1 ∧ XW (cfg {p}) 0 0 = 1 ∧ XW (cfg {p}) 0 1 = 0 ∧ XW (cfg {p}) (1 - 0) 0 = 0 ∧ XW (cfg {p}) (1 - 0) 1 = 0
    --> ⊢ cfg {p} = one 0
    simp [XW_one, dir, ht, ev] at e
    --> e : deg (cfg {p}) = 1 ∧ p.1.toNat = 1 ∧ 0 ≤ p.1 ∧ p.2 ≤ 0 ∧ 0 ≤ p.2
    rw [one, show p = ev 0 by simp [ev, Prod.ext_iff]; /-> ⊢ p.1 = 1 ∧ p.2 = 0 -/ omega]
  --> ⊢ A = one 0 → deg A = 1 ∧ XW A 0 0 = 1 ∧ XW A 0 1 = 0 ∧ XW A (1 - 0) 0 = 0 ∧ XW A (1 - 0) 1 = 0
  · rintro rfl; /-> h : Idx (one 0) 0 r t  ⊢ deg (one 0) = 1 ∧ XW (one 0) 0 0 = 1 ∧ XW (one 0) 0 1 = 0 ∧ XW (one 0) (1 - 0) 0 = 0 ∧ XW (one 0) (1 - 0) 1 = 0 -/ simp [one, XW_one, deg_one, dir, ht, ev]
  --> ⊢ A ≠ one 2
  · rintro rfl; /-> h : Idx (one 2) 0 r t  ⊢ False -/ simpa [one, sw, XW_one, dir, ht, ev, swapped_eq, mask_eq, usum8] using (Wo.spec h.3.2).1

lemma ff_one : ff (one 0) = fval V0 ∧ cov (one 0) = 1 := by
  obtain ⟨a, b, c, -⟩ := FA.1.src
  --> a : b_q0 < NQ;  b : covered (b_handle b_q0) 0 0 0 = 1;  c : issrc (qsig b_q0 0) (qsig b_q0 1) = 1
  obtain ⟨A, i, e⟩ := entry_ex a (store_c.ins _ a.le 0 0 0 (by simp [b]))
  --> A : Cfg;  i : Idx A 0 (qsig b_q0 0 + 0) (qsig b_q0 1 + 0)
  --> e : rq A 0 (qsig b_q0 0 + 0) (qsig b_q0 1 + 0) = b_q0 ∧ b_ra (qsig b_q0 0 + 0) = 0 ∧ b_ra (qsig b_q0 1 + 0) = 0
  simp only [← i.src.1.1 c, ← i.own.1, ← i.own.2, own_eq, e, V0_eq, b, Nat.cast_one, and_self]

omit FA in
lemma Idx.trec (h : Idx A ax r t) : trec (FC A) ax (b_rc r) (b_rc t) (b_ess (b_el e)) = if tfr (FC A) ax (b_rc r) (b_rc t) (esi r e) = 0 then 281474976710656 else
    b_handle (record2 (tfr (FC A) ax (b_rc r) (b_rc t) (esi r e)) ax (b_scls (esi r e)) (b_rc t)) := by simp only [trec_eq, esi_eq, FC_spec h.2.2, h.3.1]
lemma Idx.memo (h : Idx A ax r t) (l : p < b_rlen r) (q : rq A ax r t < NQ) :
    MH (b_mb (2 * rq A ax r t + ax) + b_ess (b_el (b_r0 r + p))) = Prog.trec (FC A) ax (b_rc r) (b_rc t) (b_ess (b_el (b_r0 r + p))) := by
  have a := h.1
  --> a : ax < 2
  have b := ((okCoef_eq ..).1 (coef_ok h.3.2.1 l)).2.2.1
  --> b : b_ess (b_el (b_r0 r + p)) < b_nss (b_rn r) (b_rc r)
  have n := (FC_spec h.2.2).1.trans h.3.1.symm
  --> n : fdeg (FC A) = b_rn r
  have := ((okAxis_eq ..).1 ((FA.1.record _ q).2.2 ax a).1).2.2.2.2.2
  --> this : ∀ ss < b_nss (fdeg (b_qf (rq A ax r t))) (b_qc (rq A ax r t) ax), b_mdec (b_mb (2 * rq A ax r t + ax) + ss) = 2 * rq A ax r t + ax
  simp only [rq_rec a q, n] at this
  --> this : ∀ ss < b_nss (b_rn r) (b_rc r), b_mdec (b_mb (2 * rq A ax r t + ax) + ss) = 2 * rq A ax r t + ax
  simp [MH_eq, this _ b, memo_eq, Nat.mul_add_div, Nat.div_eq_of_lt a, Nat.mod_eq_of_lt a, rq_rec a q]

lemma vat_nul : vat (b_handle NQ) ax a b = 9223372036854775808 ∧ vat 281474976710656 ax a b = 9223372036854775808 := by
  constructor <;> refine (vat_eq ..).trans ((isnull_eq ..).1 (null_out ?_)).1
  --> ⊢ extent (b_handle NQ) ≤ sel ax b a
  exacts [by simp [FA.1.null], by simp [extent_eq]]

lemma Idx.esum (h : Idx A ax r t) (F : ℕ → ℕ → ℝ) (F0 : ∀ e v, ecf e = 0 ∨ fval v = 0 → F e v = 0) (z : ∀ c B, φ c B ≠ 0 → c ≠ 0 ∧ ff B ≠ 0)
    (k : ∀ e B v, okCoef r e = 1 → Nb A ax r t e B → ff B = fval v → F e v = φ (ecf e) (fif (b_sflip (esi r e)) (dir ax 0) B)) :
    ∑ p ∈ range (b_flen r), F (b_r0 r + p) (tv (FC A) (rq A ax r t) ax r t p) = SA A ax φ := by
  have V {p} (l : p < b_rlen r) {B} (n : Nb A ax r t (b_r0 r + p) B) : ff B = fval (tv (FC A) (rq A ax r t) ax r t p) := by
    simp +contextual only [tv, th, h.memo l, far_eq, h.trec, n.fr, n.cls, ((okCoef_eq ..).1 (coef_ok h.3.2.1 l)).2.1, n.sm.ne, if_false]
    --> ⊢ ff B = fval (vat (if rq A ax r t < NQ then b_handle (record2 (FC B) ax (b_rc (b_erow (b_r0 r + p))) (b_rc t)) else if b_ra t < b_nlive (ndeg (fdeg (FC A)) (b_sm (b_si (fdeg (FC A)) (b_rc r) (b_ess (b_el (b_r0 r + p)))) / 2)) (b_rc t) then b_handle (record2 (FC B) ax (b_rc (b_erow (b_r0 r + p))) (b_rc t)) else 281474976710656) ax (b_ra (b_erow (b_r0 r + p))) (b_ra t))
    split_ifs with _ e
    --> _ : rq A ax r t < NQ  ⊢ ff B = fval (vat (b_handle …) ax (b_ra (b_erow (b_r0 r + p))) (b_ra t))
    iterate 2 exact (store_f.look h.1 n.sm n.x.2 n.y).symm
    --> _ : ¬rq A ax r t < NQ
    --> e : ¬b_ra t < b_nlive (ndeg (fdeg (FC A)) (b_sm (b_si (fdeg (FC A)) (b_rc r) (b_ess (b_el (b_r0 r + p)))) / 2)) (b_rc t)
    --> ⊢ ff B = fval (vat 281474976710656 ax (b_ra (b_erow (b_r0 r + p))) (b_ra t))
    refine .trans (by_contra fun x => e ?_) (fval_zero.2 vat_nul.2).symm
    --> x : ¬ff B = 0
    --> ⊢ b_ra t < b_nlive (ndeg (fdeg (FC A)) (b_sm (b_si (fdeg (FC A)) (b_rc r) (b_ess (b_el (b_r0 r + p)))) / 2)) (b_rc t)
    have L := (live_eq _).1 ((ff_liv x).1.2 _ h.swap.1)
    --> L : ro B (1 - ax) < NR ∧ b_ra (ro B (1 - ax)) < b_nlive (b_rn (ro B (1 - ax))) (b_rc (ro B (1 - ax)))
    have R := row_ro n.y.spec.1 L.1
    --> R : Row B (1 - ax) (ro B (1 - ax))
    simpa only [n.y.same R.2, R.1, ← n.nd, esi_eq, FC_spec h.2.2, h.3.1] using L.2
  have bad (p) (l : p < b_rlen r) (b : Bad A ax r t (b_r0 r + p)) := F0 _ (tv (FC A) (rq A ax r t) ax r t p) (b.imp (·.2) fun b => by
    --> p : ℕ;  l : p < b_rlen r;  b✝ : Bad A ax r t (b_r0 r + p)
    --> b : tfr (FC A) ax (b_rc r) (b_rc t) (esi r (b_r0 r + p)) = 0
    --> ⊢ fval (tv (FC A) (rq A ax r t) ax r t p) = 0
    simp +contextual [tv, th, h.memo l, far_eq, h.trec, b, fval_zero, vat_nul])
  --> bad : ∀ p < b_rlen r, Bad A ax r t (b_r0 r + p) → F (b_r0 r + p) (tv (FC A) (rq A ax r t) ax r t p) = 0
  refine (sum_subset (range_mono (FA.1.sums r h.3.2.1).1) fun p l e => ?_).trans
    (h.sum (fun c B e => (z c B e).imp_right fun e => ⟨(ff_liv e).1.1.1, .inr (ff_liv e).1⟩) bad fun p l B n => k _ B _ (coef_ok h.3.2.1 l) n (V l n))
  --> p : ℕ;  l : p ∈ range (b_rlen r);  e : p ∉ range (b_flen r)
  --> ⊢ F (b_r0 r + p) (tv (FC A) (rq A ax r t) ax r t p) = 0
  rw [mem_range] at l e
  --> l : p < b_rlen r;  e : ¬p < b_flen r
  refine (h.cases l).elim (bad p l) fun ⟨B, n⟩ => F0 _ _ (.inr ((V l n).symm.trans (by_contra fun x => ?_)))
  --> x✝ : ∃ B, Nb A ax r t (b_r0 r + p) B;  B : Cfg;  n : Nb A ax r t (b_r0 r + p) B;  x : ¬ff B = 0
  --> ⊢ False
  exact ((okPos_eq ..).1 (FA.1.pos r h.3.2.1 p l)).2.1.resolve_left e (n.x.ro ▸ (ff_liv x).1.2 _ h.1)

lemma Idx.rsum (h : Idx A ax r t) : rsum (FC A) (rq A ax r t) ax r t = 2 ^ 65 * SA A ax fun c B => c * ff B := by
  rw [rsum_def, SA_mul]
  --> ⊢ ∑ p ∈ range (b_flen r), eterm 0 ax (b_r0 r + p) (tv (FC A) (rq A ax r t) ax r t p) = SA A ax fun c B => 2 ^ 65 * (c * ff B)
  refine h.esum _ (by simp +contextual [eterm_zero, or_imp]) (by simp) fun e B v c n k => ?_
  --> e : ℕ;  B : Cfg;  v : ℕ;  c : okCoef r e = 1;  n : Nb A ax r t e B;  k : ff B = fval v
  --> ⊢ eterm 0 ax e v = 2 ^ 65 * (ecf e * ff (fif (b_sflip (esi r e)) (dir ax 0) B))
  obtain ⟨-, -, -, -, -, a, b, -⟩ := (okCoef_eq ..).1 c
  --> a : b_esy (b_el e) < 2;  b : b_esx (b_el e) = (b_esy (b_el e) + b_sflip (esi r e)) % 2
  have := n.fl
  --> this : b_sflip (esi r e) < 2
  have := h.1
  --> this : ax < 2
  rw [par_ff.fif, k, eterm_zero, dir_ax]; /-> ⊢ (if ax = 1 ∨ b_esx (b_el e) = b_esy (b_el e) then 1 else -1) * (2 ^ 65 * ecf e * fval v) = 2 ^ 65 * (ecf e * ((if b_sflip (esi r e) ≠ 0 ∧ ax % 2 = 0 then -1 else 1) * fval v)) -/ split_ifs <;> first | omega | ring1

def shr (A : Cfg) (ax : ℕ) (c : ℝ) (B : Cfg) : ℝ := 2.25 * ZZ (ro A ax) * (|c| * ff B ^ 2 / b_amp (ro B ax))
def selfs (A : Cfg) : ℝ := (12 * deg A + 13) ^ 2 * ff A ^ 2
def II (A : Cfg) : ℝ := SA A 0 (shr A 0) + SA A 1 (shr A 1) + selfs A
@[simp] lemma II_flip : II (A.flip d) = II A := by unfold II shr; /-> ⊢ ((SA (Cfg.flip d A) 0 fun c B => 2.25 * ZZ (ro (Cfg.flip d A) 0) * (|c| * ff B ^ 2 / b_amp (ro B 0))) + SA (Cfg.flip d A) 1 fun c B => 2.25 * ZZ (ro (Cfg.flip d A) 1) * (|c| * ff B ^ 2 / b_amp (ro B 1))) + selfs (Cfg.flip d A) = ((SA A 0 fun c B => 2.25 * ZZ (ro A 0) * (|c| * ff B ^ 2 / b_amp (ro B 0))) + SA A 1 fun c B => 2.25 * ZZ (ro A 1) * (|c| * ff B ^ 2 / b_amp (ro B 1))) + selfs A -/ simp [SA_flip, selfs]

lemma Idx.qsum (h : Idx A ax r t) : SA A ax (shr A ax) = 2.25 * ZZ r * qsum (FC A) (rq A ax r t) ax r t := by
  rw [qsum_def, h.esum (φ := fun c B => |c| * ff B ^ 2 / b_amp (ro B ax)) (fun e v => |ecf e| * fval v ^ 2 / b_amp (b_erow e)) (by simp +contextual) (by simp +contextual)
    fun e B v c n k => by simp [par_ff.fif, k, n.x.ro], SA_mul, ← h.3.ro]; /-> ⊢ SA A ax (shr A ax) = SA A ax fun c B => 2.25 * ZZ (ro A ax) * (|c| * ff B ^ 2 / b_amp (ro B ax)) -/ rfl

lemma Idx.intensity (h : Idx A 0 r t) : intensity (FC A) (rq A 0 r t) r t (ff A) = II A := by
  rw [II, h.qsum, h.swap.qsum, rq_swap, intensity_eq, (FC_spec h.2.2).1, selfs]; push_cast; /-> ⊢ 2.25 * (ZZ r * Prog.qsum (FC A) (rq A 0 r t) 0 r t + ZZ t * Prog.qsum (FC A) (rq A 0 r t) 1 t r) + ((12 * ↑(deg A) + 13) * ff A) ^ 2 = 2.25 * ZZ r * Prog.qsum (FC A) (rq A 0 r t) 0 r t + 2.25 * ZZ t * Prog.qsum (FC A) (rq A 0 r t) 1 t r + (12 * ↑(deg A) + 13) ^ 2 * ff A ^ 2 -/ ring

lemma Idx.DT (h : Idx A ax r t) (q : rq A ax r t < NQ) :
    DT (256 * b_dq (2 * rq A ax r t + ax) + b_pat r) = Prog.diag (FC A) (MK A 0) (MK A 1) ax (XW A ax 0) (XW A ax 1) := by
  have a := (okDiag_eq ..).1 ((okAxis_eq ..).1 ((FA.1.record _ q).2.2 ax h.1).1).2.2.2.2.1
  --> a : b_dn (b_dq (2 * rq A ax r t + ax)) = fdeg (b_qf (rq A ax r t)) ∧ b_dm (b_dq (2 * rq A ax r t + ax)) = sel ax (qmask (rq A ax r t) 0) (qmask (rq A ax r t) 1) ∧ ∀ m < 20, ∀ s < 2, ¬(m / 2 < fdeg (b_qf (rq A ax r t)) ∨ 8 ≤ m / 2) ∨ b_dok (b_dq (2 * rq A ax r t + ax)) m (s + 1) = okm (b_qf (rq A ax r t)) (qmask (rq A ax r t) 0) (qmask (rq A ax r t) 1) (ax + 2 * (m % 2)) (m / 2) (s + 1)
  have b := FA.1.pat r h.3.2.1
  --> b : b_pat r < 256 ∧ ∀ m < 20, ¬(m / 2 < b_rn r ∨ 8 ≤ m / 2) ∨ b_rs (b_rn r) (b_mask (b_rc r)) (b_pat r) m = scale (b_rn r) (rx r) (ry r) m
  have m := both_ax (P := fun k => qmask (rq A ax r t) k = MK A k) h.1 (by simp [qmask_eq, rq_rec h.1 q, Wo.spec h.3.2])
    (by simp [qmask_eq, rq_rec h.1 q, Wo.spec h.4.2])
  --> m : ∀ ax_1 < 2, qmask (rq A ax r t) ax_1 = MK A ax_1
  simp only [rq_rec h.1 q, FC_spec h.2.2, m 0 two_pos, m 1 one_lt_two, sel_ax h.1, h.3.eq, Wo.spec h.3.2] at a b
  --> a : b_dn (b_dq (2 * rq A ax r t + ax)) = deg A ∧ b_dm (b_dq (2 * rq A ax r t + ax)) = MK A ax ∧ ∀ m < 20, ∀ s < 2, ¬(m / 2 < deg A ∨ 8 ≤ m / 2) ∨ … = okm (FC A) (MK A 0) (MK A 1) (ax + 2 * (m % 2)) (m / 2) (s + 1)
  --> b : b_pat r < 256 ∧ ∀ m < 20, ¬(m / 2 < deg A ∨ 8 ≤ m / 2) ∨ b_rs (deg A) (MK A ax) (b_pat r) m = scale (deg A) (XW A ax 0) (XW A ax 1) m
  simp only [DT_eq, Nat.mul_add_div b.1.pos, Nat.div_eq_of_lt b.1, add_zero, Nat.mul_add_mod, Nat.mod_eq_of_lt b.1, a, Prog.diag_eq, FC_spec h.2.2, diagOf]
  --> ⊢ (∑ x ∈ range 20, if x / 2 < deg A ∨ 8 ≤ x / 2 then b_dok (b_dq (2 * rq A ax r t + ax)) x (b_rs (deg A) (MK A ax) (b_pat r) x) * if x < 16 then 5 else x / 2 - 6 else 0) = ∑ x ∈ range 20, if x / 2 < deg A ∨ 8 ≤ x / 2 then okm (FC A) (MK A 0) (MK A 1) (ax + 2 * (x % 2)) (x / 2) (scale (deg A) (XW A ax 0) (XW A ax 1) x) * if x < 16 then 5 else x / 2 - 6 else 0
  refine sum_congr rfl fun m l => ite_congr rfl (fun s => ?_) fun _ => rfl
  --> m : ℕ;  l : m ∈ range 20;  s : m / 2 < deg A ∨ 8 ≤ m / 2
  --> ⊢ (b_dok (b_dq (2 * rq A ax r t + ax)) m (b_rs (deg A) (MK A ax) (b_pat r) m) * if m < 16 then 5 else m / 2 - 6) = okm (FC A) (MK A 0) (MK A 1) (ax + 2 * (m % 2)) (m / 2) (scale (deg A) (XW A ax 0) (XW A ax 1) m) * if m < 16 then 5 else m / 2 - 6
  rw [mem_range] at l
  --> l : m < 20
  rw [b.2 m l |>.neg_resolve_left s, ← SC]
  --> ⊢ (b_dok (b_dq (2 * rq A ax r t + ax)) m (SC A ax m) * if m < 16 then 5 else m / 2 - 6) = okm (FC A) (MK A 0) (MK A 1) (ax + 2 * (m % 2)) (m / 2) (SC A ax m) * if m < 16 then 5 else m / 2 - 6
  rcases SC_cases A ax m with e | e <;> rw [e] <;> congr 1 <;> exact (a.2.2 m l _ (by decide)).neg_resolve_left s

lemma Idx.resid (h : Idx A 0 r t) : resid (FC A) (rq A 0 r t) r t (Prog.own (rq A 0 r t) r t) = res ff A := by
  have a : dg5 (rq A 0 r t) r t (Prog.own (rq A 0 r t) r t) * 0.2 * ff A = dg A * ff A := by
    rw [dg5_eq]; split_ifs with e
    --> e : Prog.own (rq A 0 r t) r t = 9223372036854775808  ⊢ ↑0 * 0.2 * ff A = dg A * ff A
    · simp [← h.own.1, fval_zero.2 e]
    --> e : ¬Prog.own (rq A 0 r t) r t = 9223372036854775808
    --> ⊢ ↑(Prog.DT (256 * b_dq (2 * rq A 0 r t) + b_pat r) + Prog.DT (256 * b_dq (2 * rq A 0 r t + 1) + b_pat t)) * 0.2 * ff A = dg A * ff A
    have q : rq A 0 r t < NQ := ((record_cases h.1 ..).resolve_right fun k => e (by rw [own_eq, rq, k, vat_nul.1])).1
    have := h.swap.DT
    --> this : rq A (1 - 0) t r < NQ → Prog.DT (256 * b_dq (2 * rq A (1 - 0) t r + (1 - 0)) + b_pat t) = Prog.diag (FC A) (MK A 0) (MK A 1) (1 - 0) (XW A (1 - 0) 0) (XW A (1 - 0) 1)
    rw [rq_swap] at this
    --> this : rq A 0 r t < NQ → Prog.DT (256 * b_dq (2 * rq A 0 r t + (1 - 0)) + b_pat t) = …
    rw [this q, ← h.2.diag, ← h.DT q, add_zero]
  rw [res, Hc, ← SA_add fun _ c B => c * ff B, ← a, resid_eq, h.rsum, ← rq_swap, Idx.rsum (ax := 1) h.swap, rq_swap, ← h.own.1, fval_def, UNIT_eq, ZR_eq]
  simp [SD.src, dl, h.src, cof_eq, chi]; split_ifs <;> ring

lemma Nb.other (n : Nb A ax r t e B) (h : Idx A ax r t) (l : Liv A) : let y := b_row (deg B) (b_rc t) (b_ra t)
    Idx B ax (b_erow e) y ∧ b_oi y ≤ b_op t * b_kappa (deg A) (deg B) := by
  have a := FA.1.other t h.4.2.1 _ (Nat.lt_succ_of_le n.sm.2) |>.neg_resolve_left (h.4.ro ▸ l.2 _ h.swap.1)
  --> a : deg B = 0 ∨ 1 < adiff (deg B) (b_rn t) ∨ deg B < below (rx t) (rx t) + below (ry t) (ry t) ∨ okOther t (deg B) = 1
  have := n.sm.bel_le (1 - ax) 0
  --> this : below (XW B (1 - ax) 0) (XW B (1 - ax) 0) ≤ (SD.fr B).m (dir (1 - ax) 0)
  have := n.sm.bel_le (1 - ax) 1
  --> this : below (XW B (1 - ax) 1) (XW B (1 - ax) 1) ≤ (SD.fr B).m (dir (1 - ax) 1)
  have := m_dir B (1 - ax)
  --> this : (SD.fr B).m (dir (1 - ax) 0) + (SD.fr B).m (dir (1 - ax) 1) = deg B
  have := n.n
  --> this : deg B ≤ deg A + 1 ∧ deg A ≤ deg B + 1
  have := n.sm.1
  --> this : 1 ≤ deg B
  simp only [n.y.2, h.4.1, adiff_eq, ← or_assoc] at a
  --> a : ((deg B = 0 ∨ 1 < deg B - deg A + (deg A - deg B)) ∨ deg B < below (XW B (1 - ax) 0) (XW B (1 - ax) 0) + below (XW B (1 - ax) 1) (XW B (1 - ax) 1)) ∨ okOther t (deg B) = 1
  have a := (okOther_eq ..).1 (a.resolve_left (by omega))
  --> a : have t_1 := b_row (deg B) (b_rc t) (b_ra t); isRow t_1 (deg B) (b_rc t) (b_ra t) = 1 ∧ ↑(b_oi t_1) ≤ ↑(b_op t) * b_kappa (b_rn t) (deg B)
  exact ⟨⟨h.1, n.sm, n.x, n.y.row a.1⟩, h.4.1 ▸ a.2⟩

lemma res_has (h : ¬ Has A) : res ff A = 0 ∧ ff A = 0 := by
  classical
  have z : ff A = 0 := by_contra fun e => h (ff_liv e).1.has
  refine ⟨?_, z⟩
  --> ⊢ res ff A = 0
  by_cases n : deg A = 0
  --> n : deg A = 0
  · have := par_res 0 A
    --> this : res ff (Cfg.flip 0 A) = (if ↑0 % 2 = 0 then -1 else 1) * res ff A
    rw [show A.flip 0 = A from map_self fun x a => by rw [card_le_one.1 (by rw [card_s, n]) x a 0 A.z, fl_zero]] at this
    --> this : res ff A = (if ↑0 % 2 = 0 then -1 else 1) * res ff A
    simp at this; /-> this : res ff A = -res ff A -/ linarith
  --> n : ¬deg A = 0
  have o : ff (one 0) ≠ 0 := by have := FA.1.src.2.2.2; rw [ff_one.1, ne_eq, fval_zero]; /-> this : V0 < 9223354444668731392  ⊢ ¬V0 = 9223372036854775808 -/ omega
  have o' : ff (one 2) ≠ 0 := fun e => by simpa [flip_one, fd, e, o] using par_ff 0 (one 0)
  suffices k : ∀ e ∈ els A, ff (et A e) = 0 by
    --> k : ∀ e ∈ els A, ff (et A e) = 0
    simp +contextual [res, Hc, k, src, dl, z, ne_of_apply_ne ff (z ▸ o.symm), ne_of_apply_ne ff (z ▸ o'.symm)]
  refine fun e m => by_contra fun x => ?_
  --> e : El;  m : e ∈ els A;  x : ¬ff (et A e) = 0  ⊢ False
  have k (ax) (l : ax < 2) (B) : Liv B ∧ deg B ≤ 7 → SA B ax (fun c A => if c ≠ 0 ∧ deg A ≠ 0 ∧ ¬ Has A then 1 else 0) = 0 := by
    induction B using canon with
    --> d : Dir;  i : Liv B ∧ deg B ≤ 7 → (SA B ax fun c A => if c ≠ 0 ∧ deg A ≠ 0 ∧ ¬Has A then 1 else 0) = 0
    --> ⊢ Liv (Cfg.flip d B) ∧ deg (Cfg.flip d B) ≤ 7 → (SA (Cfg.flip d B) ax …) = 0
    | inv d B i => simpa only [liv_flip, has_flip, SA_flip, deg_flip] using i
    | base B a b =>
      --> a : sw B 0 = 0;  b : sw B 1 = 0
      intro L
      --> L : Liv B ∧ deg B ≤ 7
      have i := L.1.has.idx a b l
      --> i : Idx B ax (ro B ax) (ro B (1 - ax))
      exact (i.sum (ψ := 0) (fun c A e => by have := (ite_ne_right_iff.1 e).1; exact ⟨this.1, by omega, .inl L⟩) (by simp)
        fun p _ A n => by simp [fif_inv Has, (n.other i L.1).1.has]).symm.trans (by simp)
  have := (sum_eq_zero_iff_of_nonneg fun _ _ => by positivity).1 (k _ (Nat.mod_lt (er A e).1.d two_pos) _ (ff_liv x)) _ (er_spec m).2.1
  --> this : (if ↑(er A e).1.d % 2 = ↑(er A e).1.d % 2 then (fun c A => if c ≠ 0 ∧ deg A ≠ 0 ∧ ¬Has A then 1 else 0) (ec (et A e) (er A e)) (et (et A e) (er A e)) else 0) = 0
  simp [er_spec m, (mem_els.1 m).2.2, n, h] at this

lemma erow_amp (h : r < NR) (l : p ∈ range (b_rlen r)) : 0 < b_amp (b_erow (b_r0 r + p)) :=
  FA.1.amp _ ((okCoef_eq ..).1 (coef_ok h (mem_range.1 l))).1.step
lemma ZZ_nonneg (h : r < NR) : 0 ≤ ZZ r := ZZ_eq r ▸ sum_nonneg fun _ l => mul_nonneg (abs_nonneg _) (erow_amp h l).le
lemma Has.shr (h : Has A) (e : El) : 0 ≤ shr A (e.1.d % 2) (ec A e) (et A e) := by
  have := ZZ_nonneg (h.2 _ (Nat.mod_lt e.1.d two_pos))
  --> this : 0 ≤ ZZ (ro A (↑e.1.d % 2))
  have := @amp_pos (et A e) (e.1.d % 2) _
  --> this : 0 < b_amp (ro (et A e) (↑e.1.d % 2))
  unfold SD.shr; /-> ⊢ 0 ≤ 2.25 * ZZ (ro A (↑e.1.d % 2)) * (|ec A e| * ff (et A e) ^ 2 / b_amp (ro (et A e) (↑e.1.d % 2))) -/ positivity
lemma Has.self_le (h : Has A) : selfs A ≤ II A := by
  rw [II, SA_add]; /-> ⊢ selfs A ≤ ∑ e ∈ els A, SD.shr A (↑e.1.d % 2) (ec A e) (et A e) + selfs A -/ exact le_add_of_nonneg_left (sum_nonneg fun e _ => h.shr e)
omit FA in
lemma er_ax {e : El} : (er A e).1.d.val % 2 = e.1.d.val % 2 := by simp only [er, tr, Mv.map_d, Mv.rev]; /-> ⊢ ↑(if e.1.sw = true then e.1.d + 2 else e.1.d) % 2 = ↑e.1.d % 2 -/ split_ifs <;> omega
lemma Has.shr_le {e : El} (h : Has (et A e)) (m : e ∈ els A) : SD.shr (et A e) (e.1.d % 2) (ec A e) A ≤ II (et A e) := by
  grw [II, SA_add, ← single_le_sum (fun e _ => h.shr e) (er_spec m).2.1]
  --> ⊢ … ≤ SD.shr (et A e) (↑(er A e).1.d % 2) (ec (et A e) (er A e)) (et (et A e) (er A e)) + selfs (et A e)
  simp [er_spec m, er_ax, selfs]; /-> ⊢ 0 ≤ (12 * ↑(deg (et A e)) + 13) ^ 2 * ff (et A e) ^ 2 -/ positivity

lemma rsum_sq {F} (h : r < NR) : (rsum F q ax r t / 2 ^ 65) ^ 2 ≤ ZZ r * qsum F q ax r t := by
  have s := range_mono (FA.1.sums r h).1
  --> s : range (b_flen r) ⊆ range (b_rlen r)
  simp only [rsum_def, qsum_def, sum_div, ZZ_eq]
  --> ⊢ (∑ i ∈ range (b_flen r), eterm 0 ax (b_r0 r + i) (tv F q ax r t i) / 2 ^ 65) ^ 2 ≤ (∑ p ∈ range (b_rlen r), |ecf (b_r0 r + p)| * b_amp (b_erow (b_r0 r + p))) * ∑ p ∈ range (b_flen r), |ecf (b_r0 r + p)| * fval (tv F q ax r t p) ^ 2 / b_amp (b_erow (b_r0 r + p))
  rw [← inter_eq_right.2 s, ← sum_ite_mem, ← sum_ite_mem]
  --> ⊢ (∑ i ∈ range (b_rlen r), if i ∈ range (b_flen r) then … else 0) ^ 2 ≤ … * ∑ i ∈ range (b_rlen r), if i ∈ range (b_flen r) then |ecf (b_r0 r + i)| * fval (tv F q ax r t i) ^ 2 / b_amp (b_erow (b_r0 r + i)) else 0
  apply sum_sq_le_sum_mul_sum_of_sq_le_mul <;> intro p l <;> have := erow_amp h l
  --> p : ℕ;  l : p ∈ range (b_rlen r);  this : 0 < b_amp (b_erow (b_r0 r + p))
  --> ⊢ 0 ≤ |ecf (b_r0 r + p)| * b_amp (b_erow (b_r0 r + p))
  iterate 2 positivity
  --> p : ℕ;  l : p ∈ range (b_rlen r);  this : 0 < b_amp (b_erow (b_r0 r + p))
  --> ⊢ (if p ∈ range (b_flen r) then eterm 0 ax (b_r0 r + p) (tv F q ax r t p) / 2 ^ 65 else 0) ^ 2 ≤ … * if p ∈ range (b_flen r) then |ecf (b_r0 r + p)| * fval (tv F q ax r t p) ^ 2 / b_amp (b_erow (b_r0 r + p)) else 0
  simp only [eterm_zero]
  --> ⊢ (if p ∈ range (b_flen r) then (if ax = 1 ∨ b_esx (b_el (b_r0 r + p)) = b_esy (b_el (b_r0 r + p)) then 1 else -1) * (2 ^ 65 * ecf (b_r0 r + p) * fval (tv F q ax r t p)) / 2 ^ 65 else 0) ^ 2 ≤ …
  split_ifs <;> field_simp <;> simp [mul_comm] <;> norm_num

lemma res_sq (h : Has A) (c : cov A ≠ 1) : res ff A ^ 2 + ff A ^ 2 ≤ II A := by
  induction A using canon with
  --> d : Dir;  B : Cfg;  i : Has B → cov B ≠ 1 → res ff B ^ 2 + ff B ^ 2 ≤ II B;  h : Has (Cfg.flip d B)
  --> c : cov (Cfg.flip d B) ≠ 1  ⊢ res ff (Cfg.flip d B) ^ 2 + ff (Cfg.flip d B) ^ 2 ≤ II (Cfg.flip d B)
  | inv d B i => simpa using i (by simpa [Has] using h) (by simpa using c)
  | base A a b =>
    --> a : sw A 0 = 0;  b : sw A 1 = 0
    have i := h.idx a b two_pos
    --> i : Idx A 0 (ro A 0) (ro A (1 - 0))
    have k {ax r t} (i : Idx A ax r t) : 2.25 * SA A ax (fun c B => c * ff B) ^ 2 ≤ SA A ax (shr A ax) := by
      grw [i.qsum, mul_assoc, ← rsum_sq i.3.2.1, i.rsum]; /-> ⊢ 2.25 * (SA A ax fun c B => c * ff B) ^ 2 ≤ 2.25 * ((2 ^ 65 * SA A ax fun c B => c * ff B) / 2 ^ 65) ^ 2 -/ simp
    grw [II, ← k i, ← @k 1 _ _ i.swap, selfs, res, Hc, ← SA_add fun _ c B => c * ff B]
    --> ⊢ (src A - (dg A * ff A + ((SA A 0 fun c B => c * ff B) + SA A 1 fun c B => c * ff B))) ^ 2 + ff A ^ 2 ≤ 2.25 * (SA A 0 fun c B => c * ff B) ^ 2 + 2.25 * (SA A 1 fun c B => c * ff B) ^ 2 + (12 * ↑(deg A) + 13) ^ 2 * ff A ^ 2
    have : 9 * dg A ^ 2 + 1 ≤ (12 * deg A + 13) ^ 2 := by have := dg_le A; /-> this : 0 ≤ dg A ∧ dg A ≤ 4 * ↑(deg A) + 4 -/ nlinarith
    grw [← this, show src A = 0 by simp [src, dl, i.src.2, show A ≠ one 0 by rintro rfl; /-> a : sw (one 0) 0 = 0;  b : sw (one 0) 1 = 0;  h : Has (one 0);  c : cov (one 0) ≠ 1;  i : Idx (one 0) 0 (ro (one 0) 0) (ro (one 0) (1 - 0));  k : ∀ {ax r t : ℕ}, Idx (one 0) ax r t → 2.25 * (SA (one 0) ax fun c B => c * ff B) ^ 2 ≤ SA (one 0) ax (shr (one 0) ax);  this : 9 * dg (one 0) ^ 2 + 1 ≤ (12 * ↑(deg (one 0)) + 13) ^ 2  ⊢ False -/ simp [ff_one] at c]]
    --> ⊢ (0 - …) ^ 2 + ff A ^ 2 ≤ … + (9 * dg A ^ 2 + 1) * ff A ^ 2
    generalize SA A 0 _ = x, SA A 1 _ = y
    --> x y : ℝ
    --> ⊢ (0 - (dg A * ff A + (x + y))) ^ 2 + ff A ^ 2 ≤ 2.25 * x ^ 2 + 2.25 * y ^ 2 + (9 * dg A ^ 2 + 1) * ff A ^ 2
    linarith [sq_nonneg (x - y), sq_nonneg (x + y - 8 * dg A * ff A)]

lemma fterm_le {z i j} (h : okCoef r e = 1) (l : ax < 2) :
    let T := fterm (biased (b_el e) ax) (b_xv z (i % 2) (j % 2))
    T < 2 ^ 57 → |32 * eterm 0 ax e (fv z i j) - (T - 2 ^ 25 * (biased (b_el e) ax + 16777216 : ℕ))| ≤ 3 * 2 ^ 24 := by
  obtain ⟨-, -, -, a, b, c, d, -⟩ := (okCoef_eq ..).1 h
  --> a : b_ecoef (b_el e) ≤ 16777216
  --> b : |(if b_esy (b_el e) = 0 then ecf e else -ecf e) * 16777216 - ↑(b_ecoef (b_el e))| ≤ 1
  --> c : b_esy (b_el e) < 2;  d : b_esx (b_el e) = (b_esy (b_el e) + b_sflip (esi r e)) % 2
  simp only [fterm_eq, fv_eq]
  generalize b_xv z _ _ = X, b_fine z _ _ = W
  --> X W : ℕ
  --> ⊢ (if X < 67108864 then biased (b_el e) ax * X + 16777216 * (67108864 - X) else 144115188075855872) < 2 ^ 57 → |32 * eterm 0 ax e (if X < 67108864 then 9223354444668731392 + X * 524288 + W % 524288 else W) - (↑(if X < 67108864 then biased (b_el e) ax * X + 16777216 * (67108864 - X) else 144115188075855872) - …)| ≤ 3 * 2 ^ 24
  by_cases x : X < 67108864
  swap; /-> x : ¬X < 67108864 -/ simp [x]
  --> x : X < 67108864
  rw [if_pos x, if_pos x]
  --> ⊢ … < 2 ^ 57 → |32 * eterm 0 ax e (9223354444668731392 + X * 524288 + W % 524288) - (↑(biased (b_el e) ax * X + 16777216 * (67108864 - X)) - …)| ≤ 3 * 2 ^ 24
  rintro -
  --> ⊢ |32 * eterm 0 ax e (9223354444668731392 + X * 524288 + W % 524288) - (↑(biased (b_el e) ax * X + 16777216 * (67108864 - X)) - 2 ^ 25 * ↑(biased (b_el e) ax + 16777216))| ≤ 3 * 2 ^ 24
  have y : W % 524288 < 524288 := by omega
  generalize W % 524288 = Y at *
  --> Y : ℕ;  y : Y < 524288  ⊢ |32 * eterm 0 ax e (9223354444668731392 + X * 524288 + Y) - …| ≤ 3 * 2 ^ 24
  have k (u : ℝ) (h : |u| ≤ 1) : |u * (X - 2 ^ 25 + Y / 2 ^ 19) + b_ecoef (b_el e) * Y / 2 ^ 19| ≤ 3 * 2 ^ 24 := by
    rw [← Nat.add_one_le_iff] at x; rify at x y
    --> x : ↑X + 1 ≤ 67108864;  y : ↑Y < 524288
    grw [abs_add_le, abs_mul, h, (abs_le (b := 2 ^ 25)).2 (by constructor <;> linarith [X.cast_nonneg (α := ℝ), Y.cast_nonneg (α := ℝ)]),
      abs_of_nonneg (by positivity), a, y]
    --> ⊢ 1 * 2 ^ 25 + ↑16777216 * 524288 / 2 ^ 19 ≤ 3 * 2 ^ 24
    norm_num
  refine le_of_eq_of_le (abs_eq_abs.2 ?_) (k _ b)
  rw [eterm_zero, fval_def, biased_eq]
  replace d : b_esx (b_el e) < 2 := by omega
  clear * - a c d l x
  interval_cases ax <;> interval_cases b_esx (b_el e) <;> interval_cases b_esy (b_el e) <;>
    simp [a, x.le] <;> first | (left; ring1) | (right; ring1)

lemma words_ok (h : r < NR) (l : p < b_rlen r) : okWords (b_r0 r + p) = 1 := (FA.1.words r h).1 p l
lemma small_ok (h : t < NR) (l : ax < 2) (k : q < NQ) : b_mb (2 * q + ax) % 4294967296 = b_mb (2 * q + ax) ∧ b_ra t % 65536 = b_ra t :=
  ⟨Nat.mod_eq_of_lt (FA.1.small.2 _ (by omega)), Nat.mod_eq_of_lt (FA.1.small.1 t h).2⟩

def fat (q ax b e : ℕ) : ℕ := let el := b_el e; let x := sel ax (b_erank el) b; let y := sel ax b (b_erank el)
  fterm (biased el ax) (b_xv (addr (MH (b_mb (2 * q + ax) + b_ess el)) x y) (x % 2) (y % 2))
lemma fast1_def (h : r < NR) (n : t < NR) (l : ax < 2) (k : q < NQ) : fast1 q ax r t = min (∑ p ∈ range (b_flen r), fat q ax (b_ra t) (b_r0 r + p)) (2 ^ 57) := by
    have s := small_ok n l k
    --> s : b_mb (2 * q + ax) % 4294967296 = b_mb (2 * q + ax) ∧ b_ra t % 65536 = b_ra t
    have e := (Nat.add_le_add_left (FA.1.sums r h).1 _).trans_lt (FA.1.small.1 r h).1
    --> e : b_r0 r + b_flen r < 4294967296
    rw [fast1_eq]
    --> ⊢ (have mb := b_mb (2 * q + ax); have b := b_ra t; have e := b_r0 r; have k := b_flen r; min (if ax = 0 then fastx mb b e k else fasty mb b e k) 144115188075855872) = …
    interval_cases ax <;> simp only [one_ne_zero, if_true, if_false, loop_rec (fastx_eq _ _) e, loop_rec (fasty_eq _ _) e] <;>
    · refine congrArg₂ _ (sum_congr rfl fun p l => ?_) rfl
      have w := words_ok h ((mem_range.1 l).trans_le (FA.1.sums r h).1)
      simp only [okWords_eq, okFast_eq] at w
      simp only [fat, fxel_eq, fyel_eq, s, w, sel_zero, sel_one]

def Near (s S z k : ℕ) : Prop := 1073741824 * S + 31457280 * z ≤ s ∧ s ≤ 1073741824 * (S + k) + 31457280 * z
lemma pterm_near (c2 : c ≤ 33554432) (u : a < 32768) : pterm c a ≤ 131072 ∧ Near (fterm c (128 * a + 31457280)) (pterm c a) (c + 16777216) 1 := by
  have := Nat.mul_le_mul_right a c2
  --> this : c * a ≤ 33554432 * a
  rw [Near, pterm_eq, fterm_eq, if_pos (by omega), mul_add c, mul_left_comm c]; /-> ⊢ (c * a + 16777216 * (32768 - a)) / 8388608 ≤ 131072 ∧ 1073741824 * ((c * a + 16777216 * (32768 - a)) / 8388608) + 31457280 * (c + 16777216) ≤ 128 * (c * a) + c * 31457280 + 16777216 * (67108864 - (128 * a + 31457280)) ∧ 128 * (c * a) + c * 31457280 + 16777216 * (67108864 - (128 * a + 31457280)) ≤ 1073741824 * ((c * a + 16777216 * (32768 - a)) / 8388608 + 1) + 31457280 * (c + 16777216) -/ omega
lemma pel_near {w} (o : okCoef r e = 1) (f : okFast w (b_el e) (biased (b_el e) ax) = 1) : let P := pel (b_mb (2 * q + ax)) ax (b / 2) w
    ax < 2 → P < 144115188075855872 → ∃ x y z, x ≤ 131072 ∧ y ≤ 131072 ∧ P = x + 16777216 * y + 281474976710656 * z ∧
      (b_ew e ≤ 4200 * b_ewt w → okWords e = 1 → dweight (b_mb (2 * q + ax)) ax b e ≤ 4200 * z) ∧ Near (fat q ax b e) (sel (b % 2) x y) (biased (b_el e) ax + 16777216) 1 := by
  have c := ((okCoef_eq ..).1 o).2.2.2.1
  --> c : b_ecoef (b_el e) ≤ 16777216
  have N (a) := @pterm_near (biased (b_el e) ax) (a % 32768) _ (by rw [biased_eq]; split_ifs <;> omega) (by omega)
  --> N : ∀ (a : ℕ), pterm (biased (b_el e) ax) (a % 32768) ≤ 131072 ∧ Near (fterm (biased (b_el e) ax) (128 * (a % 32768) + 31457280)) (pterm (biased (b_el e) ax) (a % 32768)) (biased (b_el e) ax + 16777216) 1
  have s (c z) : seek c (2 * (b / 2)) z = seek c b z := by simp [seek_eq]
  intro P l; unfold P; clear P
  --> l : ax < 2
  --> ⊢ … < 144115188075855872 → ∃ x y z, x ≤ 131072 ∧ y ≤ 131072 ∧ pel (b_mb (2 * q + ax)) ax (b / 2) w = … ∧ …
  interval_cases ax <;> simp only [pel_eq, (okFast_eq ..).1 f, fat, sel_zero, sel_one, addr_eq, col_eq, s] <;>
  · split; simp
    rename_i z
    refine fun _ => ⟨_, _, _, (N _).1, (N _).1, rfl, fun a o => ?_, ?_⟩
    · simp only [dweight_eq, (okFast_eq ..).1 ((okWords_eq _).1 o).2.2, cv_eq, sel_zero, sel_one, addr_eq, col_eq]
      rw [← mul_assoc 4200]; gcongr ?_ * (_ * (1 - ?_))
      rcases b.mod_two_eq_zero_or_one with k | k <;> rw [k] <;> clear * -
      exacts [mul_le_of_le_one_right' (by omega), mul_le_of_le_one_left' (by omega)]
    rcases b.mod_two_eq_zero_or_one with k | k <;> simp only [k, sel_zero, sel_one, b_xv_eq, not_or.1 z, if_false, N]

def Hint1 (q ax r t S : ℕ) : Prop := S < 1073741824 → ∃ s, fast1 q ax r t = min s (2 ^ 57) ∧ Near s S (b_rsum r ax) (b_flen r)
def Hint (q r t S : ℕ) : Prop := ∃ x y, S = x + y ∧ Hint1 q 0 r t x ∧ Hint1 q 1 t r y ∨ 1073741824 ≤ S
lemma hint_none : Hint q r t 1073741824 := ⟨0, 0, .inr le_rfl⟩
def Dead (q ax r t D : ℕ) : Prop := D < 512 → ∑ p ∈ range (b_flen r), dweight (b_mb (2 * q + ax)) ax (b_ra t) (b_r0 r + p) ≤ 4200 * D
def Hint2 (q ax r t x : ℕ) : Prop := Hint1 q ax r t (field x (b_ra t)) ∧ Dead q ax r t (min (x / 281474976710656) 512)
def Hints (q r t S : ℕ) : Prop := Hint q r t (S % 4294967296) ∧ Dead q 0 r t (S / 4294967296 % 1024) ∧ Dead q 1 t r (S / 4398046511104)
lemma hint2_none (h : ¬ k < 144115188075855872) : Hint2 q ax r t k := ⟨by simp [Hint1, field_eq, h], fun _ => by omega⟩
lemma hints_of {T} (x : Hint2 q 0 r t (T (a / 2 * 4 + a % 2))) (y : Hint2 q 1 t r (T (a / 2 * 4 + 2 + b % 2))) (e : b_ra r = a ∧ b_ra t = b) : Hints q r t (hint T a b) := by
  have f (x j) : field x j ≤ 1073741824 := by rw [field_eq]; /-> ⊢ (if x < 144115188075855872 then sel (j % 2) x (x / 16777216) % 16777216 else 1073741824) ≤ 1073741824 -/ split_ifs <;> omega
  simp only [Hint2, e, hint] at x y ⊢
  --> x : Hint1 q 0 r t (field (T (a / 2 * 4 + a % 2)) b) ∧ Dead q 0 r t (min (T (a / 2 * 4 + a % 2) / 281474976710656) 512)
  --> y : Hint1 q 1 t r (field (T (a / 2 * 4 + 2 + b % 2)) a) ∧ Dead q 1 t r (min (T (a / 2 * 4 + 2 + b % 2) / 281474976710656) 512)
  --> ⊢ Hints q r t (field (T (a / 2 * 4 + a % 2)) b + field (T (a / 2 * 4 + 2 + b % 2)) a + 4294967296 * min (T (a / 2 * 4 + a % 2) / 281474976710656) 512 + 4398046511104 * min (T (a / 2 * 4 + 2 + b % 2) / 281474976710656) 512)
  generalize T (_ + a % 2) = u, T (_ + b % 2) = v at x y ⊢
  --> u v : ℕ;  x : Hint1 q 0 r t (field u b) ∧ Dead q 0 r t (min (u / 281474976710656) 512)
  --> y : Hint1 q 1 t r (field v a) ∧ Dead q 1 t r (min (v / 281474976710656) 512)
  --> ⊢ Hints q r t (field u b + field v a + 4294967296 * min (u / 281474976710656) 512 + 4398046511104 * min (v / 281474976710656) 512)
  have := f u b; have := f v a
  --> this✝ : field u b ≤ 1073741824;  this : field v a ≤ 1073741824
  exact ⟨⟨_, _, .inl ⟨by omega, x.1, y.1⟩⟩, cast (congrArg _ (by omega)) x.2, cast (congrArg _ (by omega)) y.2⟩
lemma pair_near (h : r < NR) (n : t < NR) (l : ax < 2) (k : q < NQ) : Hint2 q ax r t (pair q ax r (b_ra t / 2)) := by
  have s := (small_ok n l k).imp_right fun e => show b_ra t / 2 % 65536 = b_ra t / 2 by omega
  --> s : b_mb (2 * q + ax) % 4294967296 = b_mb (2 * q + ax) ∧ b_ra t / 2 % 65536 = b_ra t / 2
  have e := (Nat.add_le_add_left (FA.1.sums r h).1 _).trans_lt (FA.1.small.1 r h).1
  --> e : b_r0 r + b_flen r < 4294967296
  let W := fun p => sel ax (b_fx (b_r0 r + p)) (b_fy (b_r0 r + p))
  have E : pair q ax r (b_ra t / 2) < 144115188075855872 → b_flen r < 128 ∧ pair q ax r (b_ra t / 2) = ∑ p ∈ range (b_flen r), pel (b_mb (2 * q + ax)) ax (b_ra t / 2) (W p) := by
    unfold W; clear W
    --> ⊢ … → b_flen r < 128 ∧ pair q ax r (b_ra t / 2) = ∑ p ∈ range (b_flen r), pel (b_mb (2 * q + ax)) ax (b_ra t / 2) (sel ax (b_fx (b_r0 r + p)) (b_fy (b_r0 r + p)))
    interval_cases ax <;> simp only [pair_eq, one_ne_zero, if_true, if_false, loop_rec (pairx_eq _ _) e, loop_rec (pairy_eq _ _) e, pxel_eq, pyel_eq, s, sel_zero, sel_one] <;> split_ifs <;> omega
  refine by_cases (fun c => ?_) hint2_none
  --> c : pair q ax r (b_ra t / 2) < 144115188075855872
  rw [Hint2, field_eq, if_pos c]
  --> ⊢ Hint1 q ax r t (sel (b_ra t % 2) (pair q ax r (b_ra t / 2)) (pair q ax r (b_ra t / 2) / 16777216) % 16777216) ∧ Dead q ax r t (min (pair q ax r (b_ra t / 2) / 281474976710656) 512)
  obtain ⟨m, E⟩ := E c
  --> m : b_flen r < 128
  --> E : pair q ax r (b_ra t / 2) = ∑ p ∈ range (b_flen r), pel (b_mb (2 * q + ax)) ax (b_ra t / 2) (W p)
  rw [E] at c ⊢
  --> c : ∑ p ∈ range (b_flen r), pel (b_mb (2 * q + ax)) ax (b_ra t / 2) (W p) < 144115188075855872
  --> ⊢ Hint1 q ax r t (sel (b_ra t % 2) (∑ p ∈ range (b_flen r), pel (b_mb (2 * q + ax)) ax (b_ra t / 2) (W p)) ((∑ p ∈ range (b_flen r), pel (b_mb (2 * q + ax)) ax (b_ra t / 2) (W p)) / 16777216) % 16777216) ∧ Dead q ax r t (min ((∑ p ∈ range (b_flen r), pel (b_mb (2 * q + ax)) ax (b_ra t / 2) (W p)) / 281474976710656) 512)
  choose! x y z a a' b D N using fun p (i : p ∈ range (b_flen r)) => have j := (mem_range.1 i).trans_le (FA.1.sums r h).1
    pel_near (w := W p) (q := q) (b := b_ra t) (coef_ok h j) (by have := (okWords_eq _).1 (words_ok h j); unfold W; clear * - this l; interval_cases ax <;> simp [this]) l
      (c.trans_le' (by grw [← single_le_sum (fun _ _ => Nat.zero_le _) i]))
  --> x y z : ℕ → ℕ;  a : ∀ p ∈ range (b_flen r), x p ≤ 131072;  a' : ∀ p ∈ range (b_flen r), y p ≤ 131072
  --> b : ∀ p ∈ range (b_flen r), pel (b_mb (2 * q + ax)) ax (b_ra t / 2) (W p) = x p + 16777216 * y p + 281474976710656 * z p
  --> D : ∀ p ∈ range (b_flen r), b_ew (b_r0 r + p) ≤ 4200 * b_ewt (W p) → okWords (b_r0 r + p) = 1 → dweight (b_mb (2 * q + ax)) ax (b_ra t) (b_r0 r + p) ≤ 4200 * z p
  --> N : ∀ p ∈ range (b_flen r), Near (fat q ax (b_ra t) (b_r0 r + p)) (sel (b_ra t % 2) (x p) (y p)) (biased (b_el (b_r0 r + p)) ax + 16777216) 1
  refine ⟨fun _ => ⟨_, fast1_def h n l k, ?_⟩, ?_⟩
  swap
  --> ⊢ Dead q ax r t (min ((∑ p ∈ range (b_flen r), pel (b_mb (2 * q + ax)) ax (b_ra t / 2) (W p)) / 281474976710656) 512)
  · have D := sum_le_sum fun p i => D p i (FA.1.ewt r h p (mem_range.1 i) ax l) (words_ok h ((mem_range.1 i).trans_le (FA.1.sums r h).1))
    --> D : ∑ i ∈ range (b_flen r), dweight (b_mb (2 * q + ax)) ax (b_ra t) (b_r0 r + i) ≤ ∑ i ∈ range (b_flen r), 4200 * z i
    rw [sum_congr rfl b, Dead]; clear * - D
    --> ⊢ min ((∑ x_1 ∈ range (b_flen r), (x x_1 + 16777216 * y x_1 + 281474976710656 * z x_1)) / 281474976710656) 512 < 512 → ∑ p ∈ range (b_flen r), dweight (b_mb (2 * q + ax)) ax (b_ra t) (b_r0 r + p) ≤ 4200 * min ((∑ x_1 ∈ range (b_flen r), (x x_1 + 16777216 * y x_1 + 281474976710656 * z x_1)) / 281474976710656) 512
    simp only [sum_add_distrib, ← mul_sum] at D ⊢; /-> D : … ≤ 4200 * ∑ i ∈ range (b_flen r), z i  ⊢ min ((∑ x_1 ∈ range (b_flen r), x x_1 + 16777216 * ∑ i ∈ range (b_flen r), y i + 281474976710656 * ∑ i ∈ range (b_flen r), z i) / 281474976710656) 512 < 512 → … ≤ 4200 * min ((∑ x_1 ∈ range (b_flen r), x x_1 + 16777216 * ∑ i ∈ range (b_flen r), y i + 281474976710656 * ∑ i ∈ range (b_flen r), z i) / 281474976710656) 512 -/ omega
  --> x✝ : sel (b_ra t % 2) (∑ p ∈ range (b_flen r), pel (b_mb (2 * q + ax)) ax (b_ra t / 2) (W p)) ((∑ p ∈ range (b_flen r), pel (b_mb (2 * q + ax)) ax (b_ra t / 2) (W p)) / 16777216) % 16777216 < 1073741824
  --> ⊢ Near (∑ p ∈ range (b_flen r), fat q ax (b_ra t) (b_r0 r + p)) … (b_rsum r ax) (b_flen r)
  have a : ∑ i ∈ _, x i ≤ _ ∧ ∑ i ∈ _, y i ≤ _ := ⟨sum_le_sum a, sum_le_sum a'⟩
  --> a : ∑ i ∈ range (b_flen r), x i ≤ ∑ i ∈ range (b_flen r), 131072 ∧ ∑ i ∈ range (b_flen r), y i ≤ ∑ i ∈ range (b_flen r), 131072
  have u := sum_le_sum fun p i => (N p i).1
  --> u : ∑ i ∈ range (b_flen r), (1073741824 * sel (b_ra t % 2) (x i) (y i) + 31457280 * (biased (b_el (b_r0 r + i)) ax + 16777216)) ≤ ∑ i ∈ range (b_flen r), fat q ax (b_ra t) (b_r0 r + i)
  have v := sum_le_sum fun p i => (N p i).2
  --> v : ∑ i ∈ range (b_flen r), fat q ax (b_ra t) (b_r0 r + i) ≤ ∑ i ∈ range (b_flen r), (1073741824 * (sel (b_ra t % 2) (x i) (y i) + 1) + 31457280 * (biased (b_el (b_r0 r + i)) ax + 16777216))
  rw [sum_congr rfl b, Near, (FA.1.words r h).2 ax l]; clear * - a u v m
  rcases (b_ra t).mod_two_eq_zero_or_one with k | k <;> simp only [k, sel_zero, sel_one, sum_add_distrib, ← mul_sum] at u v ⊢ <;>
    simp only [sum_const, card_range, smul_eq_mul] at a u v ⊢ <;> omega

lemma loop_le {F} (h : r < NR) (n : t < NR) (l : ax < 2) (k : q < NQ) : fast1 q ax r t < 2 ^ 57 →
    |32 * rsum F q ax r t - (fast1 q ax r t - 2 ^ 25 * b_rsum r ax)| ≤ (3 : ℝ) * 2 ^ 24 * b_flen r := by
  rw [fast1_def h n l k]
  --> ⊢ min (∑ p ∈ range (b_flen r), fat q ax (b_ra t) (b_r0 r + p)) (2 ^ 57) < 2 ^ 57 → |32 * rsum F q ax r t - (↑(min (∑ p ∈ range (b_flen r), fat q ax (b_ra t) (b_r0 r + p)) (2 ^ 57)) - 2 ^ 25 * ↑(b_rsum r ax))| ≤ 3 * 2 ^ 24 * ↑(b_flen r)
  intro s
  --> s : min (∑ p ∈ range (b_flen r), fat q ax (b_ra t) (b_r0 r + p)) (2 ^ 57) < 2 ^ 57
  simp only [min_lt_iff, lt_irrefl, or_false] at s
  --> s : ∑ p ∈ range (b_flen r), fat q ax (b_ra t) (b_r0 r + p) < 2 ^ 57
  rw [min_eq_left s.le]; simp only [fat] at s
  --> s : ∑ p ∈ range (b_flen r), fterm (biased (b_el (b_r0 r + p)) ax) (b_xv (addr (MH (b_mb (2 * q + ax) + b_ess (b_el (b_r0 r + p)))) (sel ax (b_erank (b_el (b_r0 r + p))) (b_ra t)) (sel ax (b_ra t) (b_erank (b_el (b_r0 r + p))))) (sel ax (b_erank (b_el (b_r0 r + p))) (b_ra t) % 2) (sel ax (b_ra t) (b_erank (b_el (b_r0 r + p))) % 2)) < 2 ^ 57
  --> ⊢ |32 * rsum F q ax r t - (↑… - 2 ^ 25 * ↑(b_rsum r ax))| ≤ 3 * 2 ^ 24 * ↑(b_flen r)
  simp only [fat, rsum_def, tv, th, if_pos k, vat_eq, (FA.1.words r h).2 ax l, Nat.cast_sum, mul_sum, ← sum_sub_distrib]
  grw [abs_sum_le_sum_abs, sum_le_card_nsmul _ _ _ fun p e => fterm_le (coef_ok h ((mem_range.1 e).trans_le (FA.1.sums r h).1)) l
    (s.trans_le' (by grw [← single_le_sum (fun _ _ => Nat.zero_le _) e]))]
  --> ⊢ #(range (b_flen r)) • (3 * 2 ^ 24) ≤ 3 * 2 ^ 24 * ↑(b_flen r)
  simp; /-> ⊢ ↑(b_flen r) * (3 * 2 ^ 24) ≤ 3 * 2 ^ 24 * ↑(b_flen r) -/ linarith

omit FA in
lemma adiff_div {x y} (e : adiff x y / k = v) (h : 0 < k) : |(x : ℝ) - y| ≤ k * (v + 1) := by
  have := Nat.lt_mul_div_succ (adiff x y) h
  --> this : adiff x y < k * (adiff x y / k + 1)
  rw [e, adiff_eq] at this
  --> this : x - y + (y - x) < k * (v + 1)
  simp only [abs_sub_le_iff, sub_le_iff_le_add]; norm_cast; /-> ⊢ x ≤ k * (v + 1) + y ∧ y ≤ k * (v + 1) + x -/ omega

lemma Idx.fast (h : Idx A 0 r t) (q : rq A 0 r t < NQ) {S} (H : Hint (rq A 0 r t) r t S) : let R := fast (rq A 0 r t) r t (Prog.own (rq A 0 r t) r t) S
    R ≠ 1099511627776 → |res ff A| ≤ R / 2 ^ 46 := by
  have o := h.own.1
  --> o : fval (Prog.own (rq A 0 r t) r t) = ff A
  rw [← h.resid]
  --> ⊢ let R := …; R ≠ 1099511627776 → |Prog.resid (FC A) (rq A 0 r t) r t (Prog.own (rq A 0 r t) r t)| ≤ ↑R / 2 ^ 46
  generalize Prog.own _ r t = v at *
  --> v : ℕ;  o : fval v = ff A
  --> ⊢ let R := Prog.fast (rq A 0 r t) r t v S; R ≠ 1099511627776 → |Prog.resid (FC A) (rq A 0 r t) r t v| ≤ ↑R / 2 ^ 46
  generalize rq A 0 r t = p at *
  --> p : ℕ;  q : p < NQ;  H : Hint p r t S
  --> ⊢ let R := Prog.fast p r t v S; R ≠ 1099511627776 → |Prog.resid (FC A) p r t v| ≤ ↑R / 2 ^ 46
  simp only [fast_eq, resid_eq]
  intro e
  have e := (ite_ne_right_iff.1 e).1
  --> e : (if S < 1073741824 then 1073741824 * S + 536870912 * (b_flen r + b_flen t) + 31457280 * (b_rsum r 0 + b_rsum t 1) else fast1 p 0 r t + fast1 p 1 t r) + 536870912 * (b_flen r + b_flen t) < 144115188075855872 ∧ 0 < (v - 9223354444668731392) / 524288 ∧ (v - 9223354444668731392) / 524288 < 67108864
  --> ⊢ (long)
  rw [if_pos e, if_neg fun k => by rw [h.src.1.1 k, ff_one.1] at o; simp [fval_def] at o; have := FA.1.src.2.2.2; /-> k : issrc r t = 1;  o : v = V0;  this : V0 < 9223354444668731392  ⊢ False -/ omega]
  generalize hs : ite (S < _) _ (fast1 _ _ _ _ + _) = s, hk : ite (S < _) 35 3 * _ = k at e ⊢
  --> s k : ℕ
  --> hs : (if S < 1073741824 then 1073741824 * S + 536870912 * (b_flen r + b_flen t) + 31457280 * (b_rsum r 0 + b_rsum t 1) else fast1 p 0 r t + fast1 p 1 t r) = s
  --> hk : (if S < 1073741824 then 35 else 3) * (b_flen r + b_flen t) = k
  --> e : s + 536870912 * (b_flen r + b_flen t) < 144115188075855872 ∧ …
  --> ⊢ |0 - (↑(dg5 p r t v) * (↑v - ZR) * 0.2 + Prog.rsum (FC A) p 0 r t + Prog.rsum (FC A) p 1 t r) * UNIT| ≤ ↑(adiff (5 * s + dg5 p r t v * ((v - 9223354444668731392) / 524288) * 16777216) ((5 * (b_rsum r 0 + b_rsum t 1) + dg5 p r t v * 16777216) * 33554432) / 83886080 + k + dg5 p r t v + 1) / 2 ^ 46
  have K : let f := fast1 p 0 r t + fast1 p 1 t r; let n := 50331648 * (b_flen r + b_flen t)
      f < 2 ^ 57 ∧ f + n ≤ s + 16777216 * k ∧ s + n ≤ f + 16777216 * k := by
    have e := e.1; clear * - e hs hk H
    --> e : s + 536870912 * (b_flen r + b_flen t) < 144115188075855872
    dsimp only; split_ifs at hs hk with c
    swap; /-> c : ¬S < 1073741824;  hs : fast1 p 0 r t + fast1 p 1 t r = s;  hk : 3 * (b_flen r + b_flen t) = k  ⊢ fast1 p 0 r t + fast1 p 1 t r < 2 ^ 57 ∧ fast1 p 0 r t + fast1 p 1 t r + 50331648 * (b_flen r + b_flen t) ≤ s + 16777216 * k ∧ s + 50331648 * (b_flen r + b_flen t) ≤ fast1 p 0 r t + fast1 p 1 t r + 16777216 * k -/ omega
    --> c : S < 1073741824
    --> hs : 1073741824 * S + 536870912 * (b_flen r + b_flen t) + 31457280 * (b_rsum r 0 + b_rsum t 1) = s
    --> hk : 35 * (b_flen r + b_flen t) = k
    --> ⊢ fast1 p 0 r t + fast1 p 1 t r < 2 ^ 57 ∧ fast1 p 0 r t + fast1 p 1 t r + 50331648 * (b_flen r + b_flen t) ≤ s + 16777216 * k ∧ s + 50331648 * (b_flen r + b_flen t) ≤ fast1 p 0 r t + fast1 p 1 t r + 16777216 * k
    obtain ⟨x, y, H⟩ := H
    --> x y : ℕ;  H : S = x + y ∧ Hint1 p 0 r t x ∧ Hint1 p 1 t r y ∨ 1073741824 ≤ S
    obtain ⟨rfl, a, b⟩ := H.resolve_right c.not_ge
    --> c : x + y < 1073741824
    --> hs : 1073741824 * (x + y) + 536870912 * (b_flen r + b_flen t) + 31457280 * (b_rsum r 0 + b_rsum t 1) = s
    --> H : x + y = x + y ∧ Hint1 p 0 r t x ∧ Hint1 p 1 t r y ∨ 1073741824 ≤ x + y;  a : Hint1 p 0 r t x
    --> b : Hint1 p 1 t r y
    obtain ⟨_, _, _, _⟩ := a (by omega)
    --> left✝¹ : fast1 p 0 r t = min w✝ (2 ^ 57);  left✝ : 1073741824 * x + 31457280 * b_rsum r 0 ≤ w✝
    --> right✝ : w✝ ≤ 1073741824 * (x + b_flen r) + 31457280 * b_rsum r 0
    obtain ⟨_, _, _, _⟩ := b (by omega)
    --> left✝³ : fast1 p 0 r t = min w✝¹ (2 ^ 57);  left✝² : 1073741824 * x + 31457280 * b_rsum r 0 ≤ w✝¹
    --> right✝¹ : w✝¹ ≤ 1073741824 * (x + b_flen r) + 31457280 * b_rsum r 0
    --> left✝¹ : fast1 p 1 t r = min w✝ (2 ^ 57);  left✝ : 1073741824 * y + 31457280 * b_rsum t 1 ≤ w✝
    --> right✝ : w✝ ≤ 1073741824 * (y + b_flen t) + 31457280 * b_rsum t 1
    clear a b; omega
  obtain ⟨K, K1, K2⟩ := K
  --> K : fast1 p 0 r t + fast1 p 1 t r < 2 ^ 57
  --> K1 : fast1 p 0 r t + fast1 p 1 t r + 50331648 * (b_flen r + b_flen t) ≤ s + 16777216 * k
  --> K2 : s + 50331648 * (b_flen r + b_flen t) ≤ fast1 p 0 r t + fast1 p 1 t r + 16777216 * k
  clear hs hk; rify at K1 K2
  --> K1 : ↑(fast1 p 0 r t) + ↑(fast1 p 1 t r) + 50331648 * (↑(b_flen r) + ↑(b_flen t)) ≤ ↑s + 16777216 * ↑k
  --> K2 : ↑s + 50331648 * (↑(b_flen r) + ↑(b_flen t)) ≤ ↑(fast1 p 0 r t) + ↑(fast1 p 1 t r) + 16777216 * ↑k
  have a := @loop_le 0 p r t _ (FC A) h.3.2.1 h.4.2.1 two_pos q (by omega)
  --> a : |32 * Prog.rsum (FC A) p 0 r t - (↑(fast1 p 0 r t) - 2 ^ 25 * ↑(b_rsum r 0))| ≤ 3 * 2 ^ 24 * ↑(b_flen r)
  have b := @loop_le 1 p t r _ (FC A) h.4.2.1 h.3.2.1 one_lt_two q (by omega)
  --> b : |32 * Prog.rsum (FC A) p 1 t r - (↑(fast1 p 1 t r) - 2 ^ 25 * ↑(b_rsum t 1))| ≤ 3 * 2 ^ 24 * ↑(b_flen t)
  generalize hx : (v - _) / 524288 = x at *
  --> x : ℕ;  hx : (v - 9223354444668731392) / 524288 = x
  --> e : s + 536870912 * (b_flen r + b_flen t) < 144115188075855872 ∧ 0 < x ∧ x < 67108864
  --> ⊢ … ≤ ↑(adiff (5 * s + dg5 p r t v * x * 16777216) … / 83886080 + k + dg5 p r t v + 1) / 2 ^ 46
  have x : 9223354444668731392 + 524288 * x ≤ v ∧ v ≤ 9223354444668731392 + 524288 * (x + 1) := by omega
  --> ⊢ … ≤ ↑(adiff (5 * s + dg5 p r t v * x✝ * 16777216) … / 83886080 + k + dg5 p r t v + 1) / 2 ^ 46
  generalize hz : adiff _ _ / 83886080 = z
  --> z : ℕ
  --> hz : adiff (5 * s + dg5 p r t v * x✝ * 16777216) ((5 * (b_rsum r 0 + b_rsum t 1) + dg5 p r t v * 16777216) * 33554432) / 83886080 = z
  --> ⊢ … ≤ ↑(z + k + dg5 p r t v + 1) / 2 ^ 46
  have c := adiff_div hz (by norm_num)
  --> c : |↑(5 * s + dg5 p r t v * x✝ * 16777216) - ↑((5 * (b_rsum r 0 + b_rsum t 1) + dg5 p r t v * 16777216) * 33554432)| ≤ ↑83886080 * (↑z + 1)
  rify at x
  --> x : 9223354444668731392 + 524288 * ↑x✝ ≤ ↑v ∧ ↑v ≤ 9223354444668731392 + 524288 * (↑x✝ + 1)
  simp only [abs_le, sel_zero, sel_one, UNIT_eq, ZR_eq] at a b c ⊢
  --> a : -(3 * 2 ^ 24 * ↑(b_flen r)) ≤ … ∧ 32 * Prog.rsum (FC A) p 0 r t - (↑(fast1 p 0 r t) - 2 ^ 25 * ↑(b_rsum r 0)) ≤ 3 * 2 ^ 24 * ↑(b_flen r)
  --> b : -(3 * 2 ^ 24 * ↑(b_flen t)) ≤ … ∧ 32 * Prog.rsum (FC A) p 1 t r - (↑(fast1 p 1 t r) - 2 ^ 25 * ↑(b_rsum t 1)) ≤ 3 * 2 ^ 24 * ↑(b_flen t)
  --> c : -(↑83886080 * (↑z + 1)) ≤ … ∧ ↑(5 * s + dg5 p r t v * x✝ * 16777216) - ↑((5 * (b_rsum r 0 + b_rsum t 1) + dg5 p r t v * 16777216) * 33554432) ≤ ↑83886080 * (↑z + 1)
  --> ⊢ -(↑(z + k + dg5 p r t v + 1) / 2 ^ 46) ≤ 0 - (↑(dg5 p r t v) * (↑v - 9223372036854775808) * 0.2 + Prog.rsum (FC A) p 0 r t + Prog.rsum (FC A) p 1 t r) * (1 / 2 ^ 65) ∧ 0 - (↑(dg5 p r t v) * (↑v - 9223372036854775808) * 0.2 + Prog.rsum (FC A) p 0 r t + Prog.rsum (FC A) p 1 t r) * (1 / 2 ^ 65) ≤ ↑(z + k + dg5 p r t v + 1) / 2 ^ 46
  push_cast at a b c ⊢
  --> c : -(83886080 * (↑z + 1)) ≤ 5 * ↑s + ↑(dg5 p r t v) * ↑x✝ * 16777216 - (5 * (↑(b_rsum r 0) + ↑(b_rsum t 1)) + ↑(dg5 p r t v) * 16777216) * 33554432 ∧ 5 * ↑s + ↑(dg5 p r t v) * ↑x✝ * 16777216 - (5 * (↑(b_rsum r 0) + ↑(b_rsum t 1)) + ↑(dg5 p r t v) * 16777216) * 33554432 ≤ 83886080 * (↑z + 1)
  --> ⊢ -((↑z + ↑k + ↑(dg5 p r t v) + 1) / 2 ^ 46) ≤ … ∧ … ≤ (↑z + ↑k + ↑(dg5 p r t v) + 1) / 2 ^ 46
  have d := (dg5 p r t v).cast_nonneg (α := ℝ)
  --> d : 0 ≤ ↑(dg5 p r t v)
  constructor <;> linarith only [K1, K2, a.1, a.2, b.1, b.2, c.1, c.2, d, mul_le_mul_of_nonneg_left x.1 d, mul_le_mul_of_nonneg_left x.2 d]

lemma mulhi_near (x y : ℕ) : |(x * y / 2 ^ 62 : ℝ) - mulhi x y| ≤ 2 := by
  have a : 2 ^ 62 * mulhi x y ≤ x * y ∧ x * y ≤ 2 ^ 62 * (mulhi x y + 2) := by
    have k (n) : x * y = n * n * (x / n * (y / n)) + n * (x / n * (y % n) + x % n * (y / n)) + x % n * (y % n) := by
      nth_rw 1 [← Nat.div_add_mod x n, ← Nat.div_add_mod y n]; /-> ⊢ (n * (x / n) + x % n) * (n * (y / n) + y % n) = … -/ ring
    have := Nat.mul_le_mul (x.mod_lt (show 0 < 2147483648 by omega)).le (y.mod_lt (show 0 < 2147483648 by omega)).le
    --> this : x % 2147483648 * (y % 2147483648) ≤ 2147483648 * 2147483648
    rw [mulhi_eq, k 2147483648]; clear k; omega
  rify at a; rw [abs_le]; /-> a : 2 ^ 62 * ↑(mulhi x y) ≤ ↑x * ↑y ∧ ↑x * ↑y ≤ 2 ^ 62 * (↑(mulhi x y) + 2)  ⊢ -2 ≤ ↑x * ↑y / 2 ^ 62 - ↑(mulhi x y) ∧ ↑x * ↑y / 2 ^ 62 - ↑(mulhi x y) ≤ 2 -/ constructor <;> linarith [a.1, a.2]
lemma gterm_le (h : okCoef r e = 1) (f : okFine e = 1) (l : ax < 2) (s : gterm2 ax e v < 288230376151711744) : |eterm 0 ax e v - (gterm2 ax e v - 2 ^ 50)| ≤ 3 := by
  obtain ⟨-, -, -, -, -, c, d, -⟩ := (okCoef_eq ..).1 h
  --> c : b_esy (b_el e) < 2;  d : b_esx (b_el e) = (b_esy (b_el e) + b_sflip (esi r e)) % 2
  simp only [gterm2_eq, eterm_eq, okFine_eq, zero_ne_one, if_false, max_lt_iff] at s f ⊢
  --> s : (if adiff v 9223372036854775808 < 1125899906842624 ∧ mulhi (b_ep e) (adiff v 9223372036854775808) < 1125899906842624 then if (sel ax (b_esx (b_el e)) (b_esy (b_el e)) + v / 9223372036854775808) % 2 = 1 then 1125899906842624 + mulhi (b_ep e) (adiff v 9223372036854775808) else 1125899906842624 - mulhi (b_ep e) (adiff v 9223372036854775808) else 288230376151711744) < 288230376151711744
  --> f : |(if b_esy (b_el e) = 0 then ecf e else -ecf e) * 4611686018427387904 - ↑(b_ep e)| ≤ 4096
  --> ⊢ (long)
  have m := mulhi_near (b_ep e) (adiff v 9223372036854775808)
  --> m : |↑(b_ep e) * ↑(adiff v 9223372036854775808) / 2 ^ 62 - ↑(mulhi (b_ep e) (adiff v 9223372036854775808))| ≤ 2
  --> ⊢ (long)
  generalize hx : adiff v _ = x at s m ⊢
  --> x : ℕ;  hx : adiff v 9223372036854775808 = x
  --> s : (if x < 1125899906842624 ∧ mulhi (b_ep e) x < 1125899906842624 then if … then 1125899906842624 + mulhi (b_ep e) x else 1125899906842624 - mulhi (b_ep e) x else 288230376151711744) < 288230376151711744
  --> m : |↑(b_ep e) * ↑x / 2 ^ 62 - ↑(mulhi (b_ep e) x)| ≤ 2
  --> ⊢ |(if if ax = 1 ∨ b_esx (b_el e) = b_esy (b_el e) then 9223372036854775808 ≤ v else v < 9223372036854775808 then ecf e * ↑x else -(ecf e * ↑x)) - (↑(if x < 1125899906842624 ∧ mulhi (b_ep e) x < 1125899906842624 then if (sel ax (b_esx (b_el e)) (b_esy (b_el e)) + v / 9223372036854775808) % 2 = 1 then 1125899906842624 + mulhi (b_ep e) x else 1125899906842624 - mulhi (b_ep e) x else 288230376151711744) - 2 ^ 50)| ≤ 3
  generalize mulhi _ x = y at s m ⊢
  --> y : ℕ
  --> s : (if x < 1125899906842624 ∧ y < 1125899906842624 then if … then 1125899906842624 + y else 1125899906842624 - y else 288230376151711744) < 288230376151711744
  --> m : |↑(b_ep e) * ↑x / 2 ^ 62 - ↑y| ≤ 2
  --> ⊢ |… - (↑(if x < 1125899906842624 ∧ y < 1125899906842624 then if … then 1125899906842624 + y else 1125899906842624 - y else 288230376151711744) - 2 ^ 50)| ≤ 3
  split at s
  swap; /-> h✝ : ¬(x < 1125899906842624 ∧ y < 1125899906842624);  s : 288230376151711744 < 288230376151711744 -/ omega
  --> h✝ : x < 1125899906842624 ∧ y < 1125899906842624
  --> s : (if … then 1125899906842624 + y else 1125899906842624 - y) < 288230376151711744
  rename_i z
  --> z : x < 1125899906842624 ∧ y < 1125899906842624
  have k (u : ℝ) (h : |u| ≤ 4096) : |u * x / 2 ^ 62 + (b_ep e * x / 2 ^ 62 - y)| ≤ 3 := by
    grw [abs_add_le, m, abs_div, abs_mul, h, Nat.abs_cast, z.1.le]; /-> ⊢ 4096 * ↑1125899906842624 / |2 ^ 62| + 2 ≤ 3 -/ norm_num
  refine le_of_eq_of_le (abs_eq_abs.2 ?_) (k _ f)
  simp only [if_pos z, show v / 9223372036854775808 = if 9223372036854775808 ≤ v then 1 else 0 by rw [adiff_eq] at hx; clear * - hx z; split_ifs <;> omega, ← not_le (b := v)]
  replace d : b_esx (b_el e) < 2 := by omega
  clear * - c d l z
  by_cases x : 9223372036854775808 ≤ v <;> simp only [x] <;> interval_cases ax <;> interval_cases b_esx (b_el e) <;> interval_cases b_esy (b_el e) <;>
    simp [z.2.le] <;> first | (left; ring1) | (right; ring1)
lemma gsum_le {F} (h : r < NR) (l : ax < 2) (Q : q < NQ) (n : k ≤ b_flen r) : gsum q ax t (b_r0 r) k s < 288230376151711744 → s < 288230376151711744 ∧
    |∑ p ∈ range k, eterm 0 ax (b_r0 r + p) (tv F q ax r t p) - (gsum q ax t (b_r0 r) k s - s - 2 ^ 50 * k)| ≤ (3 : ℝ) * k := by
  induction' k with k ih generalizing s <;> rw [gsum_eq]
  --> n : 0 ≤ b_flen r
  --> ⊢ (if 0 = 0 ∨ 288230376151711744 ≤ s then s else gsum q ax t (b_r0 r) (0 - 1) (s + gterm q ax t (b_r0 r + (0 - 1)))) < 288230376151711744 → s < 288230376151711744 ∧ |∑ p ∈ range 0, … - (↑(if 0 = 0 ∨ 288230376151711744 ≤ s then s else gsum q ax t (b_r0 r) (0 - 1) (s + gterm q ax t (b_r0 r + (0 - 1)))) - ↑s - 2 ^ 50 * ↑0)| ≤ 3 * ↑0
  · simp
  --> ih : ∀ {s : ℕ}, k ≤ b_flen r → gsum q ax t (b_r0 r) k s < 288230376151711744 → s < 288230376151711744 ∧ |∑ p ∈ range k, eterm 0 ax (b_r0 r + p) (tv F q ax r t p) - (↑(gsum q ax t (b_r0 r) k s) - ↑s - 2 ^ 50 * ↑k)| ≤ 3 * ↑k
  --> n : k + 1 ≤ b_flen r
  --> ⊢ (if k + 1 = 0 ∨ 288230376151711744 ≤ s then s else gsum q ax t (b_r0 r) (k + 1 - 1) (s + gterm q ax t (b_r0 r + (k + 1 - 1)))) < 288230376151711744 → s < 288230376151711744 ∧ |∑ p ∈ range (k + 1), … - (↑(if k + 1 = 0 ∨ 288230376151711744 ≤ s then s else gsum q ax t (b_r0 r) (k + 1 - 1) (s + gterm q ax t (b_r0 r + (k + 1 - 1)))) - ↑s - 2 ^ 50 * ↑(k + 1))| ≤ 3 * ↑(k + 1)
  simp only [k.add_one_ne_zero, false_or]
  --> ⊢ (if 288230376151711744 ≤ s then s else …) < 288230376151711744 → s < 288230376151711744 ∧ |… - (↑(if 288230376151711744 ≤ s then s else …) - ↑s - 2 ^ 50 * ↑(k + 1))| ≤ 3 * ↑(k + 1)
  split_ifs with c <;> intro e
  --> c : 288230376151711744 ≤ s;  e : s < 288230376151711744
  --> ⊢ s < 288230376151711744 ∧ |… - (↑s - ↑s - 2 ^ 50 * ↑(k + 1))| ≤ 3 * ↑(k + 1)
  · omega
  --> c : ¬288230376151711744 ≤ s
  --> e : gsum q ax t (b_r0 r) (k + 1 - 1) (s + gterm q ax t (b_r0 r + (k + 1 - 1))) < 288230376151711744
  --> ⊢ s < 288230376151711744 ∧ |… - (↑(gsum q ax t (b_r0 r) (k + 1 - 1) …) - ↑s - 2 ^ 50 * ↑(k + 1))| ≤ 3 * ↑(k + 1)
  rw [Nat.add_sub_cancel, show gterm q ax t _ = gterm2 ax (b_r0 r + k) (tv F q ax r t k) by rw [gterm_eq, tv, th, if_pos Q, memoh_eq]] at e ⊢
  --> e : gsum q ax t (b_r0 r) k (s + gterm2 ax (b_r0 r + k) (tv F q ax r t k)) < 288230376151711744
  --> ⊢ s < 288230376151711744 ∧ |… - (↑(gsum q ax t (b_r0 r) k (s + gterm2 ax (b_r0 r + k) (tv F q ax r t k))) - ↑s - 2 ^ 50 * ↑(k + 1))| ≤ 3 * ↑(k + 1)
  obtain ⟨a, b⟩ := ih (by omega) e
  --> a : s + gterm2 ax (b_r0 r + k) (tv F q ax r t k) < 288230376151711744
  --> b : |∑ p ∈ range k, eterm 0 ax (b_r0 r + p) (tv F q ax r t p) - (↑(gsum q ax t (b_r0 r) k (s + gterm2 ax (b_r0 r + k) (tv F q ax r t k))) - ↑(s + gterm2 ax (b_r0 r + k) (tv F q ax r t k)) - 2 ^ 50 * ↑k)| ≤ 3 * ↑k
  have g := gterm_le (v := tv F q ax r t k) (coef_ok h (n.trans (FA.1.sums r h).1)) (FA.1.fine r h k n) l (by omega)
  --> g : |eterm 0 ax (b_r0 r + k) (tv F q ax r t k) - (↑(gterm2 ax (b_r0 r + k) (tv F q ax r t k)) - 2 ^ 50)| ≤ 3
  rw [sum_range_succ]; rw [abs_le] at b g ⊢; push_cast at b ⊢
  --> g : -3 ≤ … ∧ eterm 0 ax (b_r0 r + k) (tv F q ax r t k) - (↑(gterm2 ax (b_r0 r + k) (tv F q ax r t k)) - 2 ^ 50) ≤ 3
  --> b : -(3 * ↑k) ≤ … - (… - (↑s + ↑(gterm2 ax (b_r0 r + k) (tv F q ax r t k))) - 2 ^ 50 * ↑k) ∧ ∑ p ∈ range k, eterm 0 ax (b_r0 r + p) (tv F q ax r t p) - (↑(gsum q ax t (b_r0 r) k …) - (↑s + ↑(gterm2 ax (b_r0 r + k) (tv F q ax r t k))) - 2 ^ 50 * ↑k) ≤ 3 * ↑k
  --> ⊢ s < 288230376151711744 ∧ -(3 * (↑k + 1)) ≤ ∑ x ∈ range k, eterm 0 ax (b_r0 r + x) (tv F q ax r t x) + eterm 0 ax (b_r0 r + k) (tv F q ax r t k) - (… - 2 ^ 50 * (↑k + 1)) ∧ ∑ x ∈ range k, eterm 0 ax (b_r0 r + x) (tv F q ax r t x) + eterm 0 ax (b_r0 r + k) (tv F q ax r t k) - (↑(gsum q ax t (b_r0 r) k (s + gterm2 ax (b_r0 r + k) (tv F q ax r t k))) - ↑s - 2 ^ 50 * (↑k + 1)) ≤ 3 * (↑k + 1)
  exact ⟨by omega, by linarith only [b.1, g.1], by linarith only [b.2, g.2]⟩

lemma Idx.finer (h : Idx A 0 r t) (Q : q < NQ) : |Prog.resid (b_qf q) q r t v| ≤ |finer q r t v| := by
  rw [finer_eq]; generalize hs : ite (b_tame r t = 1 ∧ b_rn r ≠ 1 ∧ adiff v _ < _) 0 288230376151711744 = s
  --> s : ℕ
  --> hs : (if b_tame r t = 1 ∧ b_rn r ≠ 1 ∧ adiff v 9223372036854775808 < 1125899906842624 then 0 else 288230376151711744) = s
  --> ⊢ |Prog.resid (b_qf q) q r t v| ≤ |have s := gsum q 1 r (b_r0 t) (b_flen t) (gsum q 0 t (b_r0 r) (b_flen r) s); have k := b_flen r + b_flen t; have d := dg5 q r t v; if s < 288230376151711744 then ↑(adiff (5 * s + d * (v - 9222246136947933184)) ((5 * k + d) * 1125899906842624) / 5 + 3 * k + 1) * UNIT else Prog.resid (b_qf q) q r t v|
  dsimp only; split_ifs with c
  swap; /-> c : ¬gsum q 1 r (b_r0 t) (b_flen t) (gsum q 0 t (b_r0 r) (b_flen r) s) < 288230376151711744  ⊢ |Prog.resid (b_qf q) q r t v| ≤ |Prog.resid (b_qf q) q r t v| -/ rfl
  --> c : gsum q 1 r (b_r0 t) (b_flen t) (gsum q 0 t (b_r0 r) (b_flen r) s) < 288230376151711744
  --> ⊢ |Prog.resid (b_qf q) q r t v| ≤ |↑(adiff (5 * … + dg5 q r t v * (v - 9222246136947933184)) ((5 * (b_flen r + b_flen t) + dg5 q r t v) * 1125899906842624) / 5 + 3 * (b_flen r + b_flen t) + 1) * UNIT|
  obtain ⟨c, a⟩ := gsum_le (F := b_qf q) h.4.2.1 one_lt_two Q le_rfl c
  --> c : gsum q 0 t (b_r0 r) (b_flen r) s < 288230376151711744
  --> a : |∑ p ∈ range (b_flen t), eterm 0 1 (b_r0 t + p) (tv (b_qf q) q 1 t r p) - (↑(gsum q 1 r (b_r0 t) (b_flen t) (gsum q 0 t (b_r0 r) (b_flen r) s)) - ↑(gsum q 0 t (b_r0 r) (b_flen r) s) - 2 ^ 50 * ↑(b_flen t))| ≤ 3 * ↑(b_flen t)
  obtain ⟨c, b⟩ := gsum_le (F := b_qf q) h.3.2.1 two_pos Q le_rfl c
  --> c : s < 288230376151711744
  --> b : |∑ p ∈ range (b_flen r), eterm 0 0 (b_r0 r + p) (tv (b_qf q) q 0 r t p) - (↑(gsum q 0 t (b_r0 r) (b_flen r) s) - ↑s - 2 ^ 50 * ↑(b_flen r))| ≤ 3 * ↑(b_flen r)
  have k := (ite_ne_right_iff.1 (hs ▸ c.ne)).1
  --> k : b_tame r t = 1 ∧ b_rn r ≠ 1 ∧ adiff v 9223372036854775808 < 1125899906842624
  obtain rfl := (if_pos k).symm.trans hs
  --> hs : (if b_tame r t = 1 ∧ b_rn r ≠ 1 ∧ adiff v 9223372036854775808 < 1125899906842624 then 0 else 288230376151711744) = 0
  --> c✝¹ : gsum q 1 r (b_r0 t) (b_flen t) (gsum q 0 t (b_r0 r) (b_flen r) 0) < 288230376151711744
  --> c✝ : gsum q 0 t (b_r0 r) (b_flen r) 0 < 288230376151711744
  --> a : |… - (↑(gsum q 1 r (b_r0 t) (b_flen t) (gsum q 0 t (b_r0 r) (b_flen r) 0)) - ↑(gsum q 0 t (b_r0 r) (b_flen r) 0) - 2 ^ 50 * ↑(b_flen t))| ≤ 3 * ↑(b_flen t)
  --> c : 0 < 288230376151711744
  --> b : |… - (↑(gsum q 0 t (b_r0 r) (b_flen r) 0) - ↑0 - 2 ^ 50 * ↑(b_flen r))| ≤ 3 * ↑(b_flen r)
  --> ⊢ |Prog.resid (b_qf q) q r t v| ≤ |↑(adiff (5 * gsum q 1 r (b_r0 t) (b_flen t) (gsum q 0 t (b_r0 r) (b_flen r) 0) + …) … / 5 + 3 * (b_flen r + b_flen t) + 1) * UNIT|
  obtain ⟨-, n, x⟩ := k
  --> n : b_rn r ≠ 1;  x : adiff v 9223372036854775808 < 1125899906842624
  generalize hz : adiff _ _ / 5 = z
  --> z : ℕ
  --> hz : adiff (5 * gsum q 1 r (b_r0 t) (b_flen t) (gsum q 0 t (b_r0 r) (b_flen r) 0) + dg5 q r t v * (v - 9222246136947933184)) ((5 * (b_flen r + b_flen t) + dg5 q r t v) * 1125899906842624) / 5 = z
  --> ⊢ |Prog.resid (b_qf q) q r t v| ≤ |↑(z + 3 * (b_flen r + b_flen t) + 1) * UNIT|
  have c := adiff_div hz (by norm_num)
  --> c : |↑(5 * gsum q 1 r (b_r0 t) (b_flen t) (gsum q 0 t (b_r0 r) (b_flen r) 0) + dg5 q r t v * (v - 9222246136947933184)) - ↑((5 * (b_flen r + b_flen t) + dg5 q r t v) * 1125899906842624)| ≤ ↑5 * (↑z + 1)
  rw [resid_eq, if_neg fun k => n ((issrc_eq ..).1 k).1, rsum_def, rsum_def, UNIT_eq, ZR_eq]
  --> ⊢ |0 - (↑(dg5 q r t v) * (↑v - 9223372036854775808) * 0.2 + ∑ p ∈ range (b_flen r), eterm 0 0 (b_r0 r + p) (tv (b_qf q) q 0 r t p) + ∑ p ∈ range (b_flen t), eterm 0 1 (b_r0 t + p) (tv (b_qf q) q 1 t r p)) * (1 / 2 ^ 65)| ≤ |… * (1 / 2 ^ 65)|
  refine le_trans ?_ (le_abs_self _)
  --> ⊢ |0 - (↑(dg5 q r t v) * (↑v - 9223372036854775808) * 0.2 + ∑ p ∈ range (b_flen r), eterm 0 0 (b_r0 r + p) (tv (b_qf q) q 0 r t p) + ∑ p ∈ range (b_flen t), eterm 0 1 (b_r0 t + p) (tv (b_qf q) q 1 t r p)) * (1 / 2 ^ 65)| ≤ ↑(z + 3 * (b_flen r + b_flen t) + 1) * (1 / 2 ^ 65)
  rw [abs_le] at a b c ⊢
  --> a : -(3 * ↑(b_flen t)) ≤ … ∧ ∑ p ∈ range (b_flen t), eterm 0 1 (b_r0 t + p) (tv (b_qf q) q 1 t r p) - (↑(gsum q 1 r (b_r0 t) (b_flen t) (gsum q 0 t (b_r0 r) (b_flen r) 0)) - ↑(gsum q 0 t (b_r0 r) (b_flen r) 0) - 2 ^ 50 * ↑(b_flen t)) ≤ 3 * ↑(b_flen t)
  --> b : -(3 * ↑(b_flen r)) ≤ … ∧ ∑ p ∈ range (b_flen r), eterm 0 0 (b_r0 r + p) (tv (b_qf q) q 0 r t p) - (↑(gsum q 0 t (b_r0 r) (b_flen r) 0) - ↑0 - 2 ^ 50 * ↑(b_flen r)) ≤ 3 * ↑(b_flen r)
  --> c : -(↑5 * (↑z + 1)) ≤ … ∧ ↑(5 * gsum q 1 r (b_r0 t) (b_flen t) (gsum q 0 t (b_r0 r) (b_flen r) 0) + dg5 q r t v * (v - 9222246136947933184)) - ↑((5 * (b_flen r + b_flen t) + dg5 q r t v) * 1125899906842624) ≤ ↑5 * (↑z + 1)
  --> ⊢ (long)
  push_cast [show 9222246136947933184 ≤ v by rw [adiff_eq] at x; clear * - x; omega] at b c ⊢
  --> b : -(3 * ↑(b_flen r)) ≤ … - (↑(gsum q 0 t (b_r0 r) (b_flen r) 0) - 0 - 2 ^ 50 * ↑(b_flen r)) ∧ … - (↑(gsum q 0 t (b_r0 r) (b_flen r) 0) - 0 - 2 ^ 50 * ↑(b_flen r)) ≤ 3 * ↑(b_flen r)
  --> c : -(5 * (↑z + 1)) ≤ 5 * ↑(gsum q 1 r (b_r0 t) (b_flen t) (gsum q 0 t (b_r0 r) (b_flen r) 0)) + ↑(dg5 q r t v) * (↑v - 9222246136947933184) - (5 * (↑(b_flen r) + ↑(b_flen t)) + ↑(dg5 q r t v)) * 1125899906842624 ∧ 5 * ↑(gsum q 1 r (b_r0 t) (b_flen t) (gsum q 0 t (b_r0 r) (b_flen r) 0)) + ↑(dg5 q r t v) * (↑v - 9222246136947933184) - (5 * (↑(b_flen r) + ↑(b_flen t)) + ↑(dg5 q r t v)) * 1125899906842624 ≤ 5 * (↑z + 1)
  --> ⊢ -((↑z + 3 * (↑(b_flen r) + ↑(b_flen t)) + 1) * (1 / 2 ^ 65)) ≤ … ∧ 0 - (↑(dg5 q r t v) * (↑v - 9223372036854775808) * 0.2 + ∑ p ∈ range (b_flen r), eterm 0 0 (b_r0 r + p) (tv (b_qf q) q 0 r t p) + ∑ p ∈ range (b_flen t), eterm 0 1 (b_r0 t + p) (tv (b_qf q) q 1 t r p)) * (1 / 2 ^ 65) ≤ (↑z + 3 * (↑(b_flen r) + ↑(b_flen t)) + 1) * (1 / 2 ^ 65)
  constructor <;> linarith only [a.1, a.2, b.1, b.2, c.1, c.2]
end
end SD
end
section

/-! Sampling the powers of `PP`. -/
namespace SD
open Finset Function Prog Chance
noncomputable section

variable {A B : Cfg} {ax m i j k n r t b z R G H : ℕ} {u x : ℝ} {y : Cfg → ℝ} {w : ℕ → ℕ} {μ β : ℕ → ℝ} {f Z : ℕ → Draw → ℝ}

macro "at% " f:term:max A:term:max : term => `($f (FC $A) (XW $A 0 0) (XW $A 1 0) (XW $A 0 1) (XW $A 1 1))

lemma Est.cast {X m B m' B'} (h : Est X m B) (a : m' = m) (b : B ≤ B') : Est X m' B' := a ▸ h.mono b

lemma pick_spec {P : ℕ → ℕ → ℕ → ℕ} (h : ∀ b k u, P b (k + 1) u = if u < w b then 0 else P (b + 1) k (u - w b) + 1) (l : j ≤ k) :
    P b k (∑ i ∈ range j, w (b + i) + z) = j + if j < k ∧ z < w (b + j) then 0 else P (b + j) (k - j) z := by
  obtain ⟨k, rfl⟩ := Nat.exists_eq_add_of_le l
  --> l : j ≤ j + k
  --> ⊢ P b (j + k) (∑ i ∈ range j, w (b + i) + z) = j + if j < j + k ∧ z < w (b + j) then 0 else P (b + j) (j + k - j) z
  trans j + P (b + j) k z
  --> ⊢ P b (j + k) (∑ i ∈ range j, w (b + i) + z) = j + P (b + j) k z
  · clear l
    induction' j with j ih generalizing k z
    --> ⊢ P b (0 + k) (∑ i ∈ range 0, w (b + i) + z) = 0 + P (b + 0) k z
    · simp
    --> ih : ∀ {z : ℕ} (k : ℕ), P b (j + k) (∑ i ∈ range j, w (b + i) + z) = j + P (b + j) k z
    --> ⊢ P b (j + 1 + k) (∑ i ∈ range (j + 1), w (b + i) + z) = j + 1 + P (b + (j + 1)) k z
    rw [sum_range_succ, add_assoc, add_assoc, ih, add_comm 1, h]; simp [add_assoc]; /-> ⊢ P (b + (j + 1)) k z + 1 = 1 + P (b + (j + 1)) k z -/ omega
  --> ⊢ j + P (b + j) k z = j + if j < j + k ∧ z < w (b + j) then 0 else P (b + j) (j + k - j) z
  · cases k <;> simp +contextual [h]

lemma search_spec (a : n ≤ 32) (l : j < n) (e : z < w j) : search n w (∑ i ∈ range j, w i + z) % 32 = j ∧ search n w (∑ i ∈ range j, w i + z) / 32 = z := by
  have s {i j} (h : i ≤ j) := sum_le_sum_of_subset (f := w) (range_mono h)
  --> s : ∀ {i j : ℕ}, i ≤ j → ∑ x ∈ range i, w x ≤ ∑ x ∈ range j, w x
  let S := fun i => i + 32 * (∑ i ∈ range j, w i + z - ∑ i ∈ range i, w i)
  have k (h i t) (b : i ≤ j ∧ (i + h ≤ j → t = i + h) ∧ (j < i + h → t = i)) : half n w h (S i) = S t := by
    have := @s (i + h) j; have := s b.1; have := sum_range_add w i h
    --> this✝¹ : i + h ≤ j → ∑ x ∈ range (i + h), w x ≤ ∑ x ∈ range j, w x
    --> this✝ : ∑ x ∈ range i, w x ≤ ∑ x ∈ range j, w x
    --> this : ∑ x ∈ range (i + h), w x = ∑ x ∈ range i, w x + ∑ x ∈ range h, w (i + x)
    have := @s (j + 1) (i + h)
    --> this : j + 1 ≤ i + h → ∑ x ∈ range (j + 1), w x ≤ ∑ x ∈ range (i + h), w x
    rw [sum_range_succ] at this
    --> this : j + 1 ≤ i + h → ∑ x ∈ range j, w x + w j ≤ ∑ x ∈ range (i + h), w x
    simp only [half, show S i % 32 = i by simp only [S]; /-> ⊢ (i + 32 * (∑ i ∈ range j, w i + z - ∑ i ∈ range i, w i)) % 32 = i -/ omega]
    --> ⊢ (if (if i + h < n then ∑ x ∈ range h, w (i + x) else S i / 32 + 1) ≤ S i / 32 then S i + h - 32 * if i + h < n then ∑ x ∈ range h, w (i + x) else S i / 32 + 1 else S i) = S t
    rcases le_or_gt (i + h) j with c | c <;> [rw [b.2.1 c]; rw [b.2.2 c]] <;> simp only [S] <;> split_ifs <;> omega
  rw [search, show 32 * (_ + z) = S 0 from (zero_add (32 * (∑ i ∈ range j, w i + z))).symm, k 16 0 (j / 16 * 16), k 8 _ (j / 8 * 8), k 4 _ (j / 4 * 4), k 2 _ (j / 2 * 2), k 1 _ j]
  --> ⊢ S j % 32 = j ∧ S j / 32 = z
  dsimp only [S]
  --> ⊢ (j + 32 * (∑ i ∈ range j, w i + z - ∑ i ∈ range j, w i)) % 32 = j ∧ (j + 32 * (∑ i ∈ range j, w i + z - ∑ i ∈ range j, w i)) / 32 = z
  all_goals omega

lemma Est.avg {X m B} (h : Est X m B) (k) : Est (mean · k X) m B :=
  ((Est.sum (n := k + 1) fun i _ => h.part i).mul (k + 1)⁻¹).congr (by simp [Prog.mean, inv_mul_eq_div])
    (by simp; field_simp) (by rw [abs_of_nonneg (by positivity)]; simp; field_simp; /-> ⊢ B ≤ B -/ rfl)
lemma sample_congr {d} (h : ∀ i < k, f i = Z i) : sample d b k f = sample d b k Z := by simp +contextual only [sample, h]

lemma EstN.choice (s : ℕ) (x0 : 0 ≤ x) (h : ∀ j < k, Est (f j) (μ j) (x * w j))
    (e : ∀ j < k, ∀ z < w j, ∀ d, Z (∑ i ∈ range j, w i + z) d = s / w j * f j d) : EstN (∑ i ∈ range k, w i) Z (s * ∑ i ∈ range k, μ i) (s * x) := by
  rw [mul_sum]
  --> ⊢ EstN (∑ i ∈ range k, w i) Z (∑ i ∈ range k, ↑s * μ i) (↑s * x)
  refine .sum fun j l => .const (fun z a => ((h j l).mul _).congr (e j l z a) (by ring) ?_) fun e => ?_
  --> j : ℕ;  l : j < k;  z : ℕ;  a : z < w j  ⊢ |↑s / ↑(w j)| * (x * ↑(w j)) ≤ ↑s * x
  · have := a.pos
    --> this : 0 < w j
    rw [abs_of_nonneg (by positivity)]; field_simp; /-> ⊢ ↑s * x ≤ ↑s * x -/ rfl
  --> j : ℕ;  l : j < k;  e : w j = 0  ⊢ ↑s * μ j = 0
  · have := (h j l).le
    --> this : ∀ (d : Draw), |f j d| ≤ x * ↑(w j)
    simp [e] at this; /-> this : ∀ (d : Draw), f j d = 0 -/ simp [← (h j l).eq, this]

lemma est_sample (o : okWt b k x β) (x0 : 0 ≤ x) (h : ∀ i < k, Est (f i) (μ i) (β i)) : Est (sample · b k f) (∑ i ∈ range k, μ i) x := by
  have p (j z) := @pick_spec j k b z wt pick fun b k u => by rw [pick_eq]; /-> o : okWt b✝ k✝ x β;  h : ∀ i < k✝, Est (f i) (μ i) (β i);  j z u : ℕ  ⊢ (have w := wt b; if k + 1 = 0 then 0 else if u < w then 0 else pick (b + 1) (k + 1 - 1) (u - w) + 1) = if u < wt b then 0 else pick (b + 1) k (u - wt b) + 1 -/ simp
  --> p : ∀ (j z : ℕ), j ≤ k → pick b k (∑ i ∈ range j, wt (b + i) + z) = j + if j < k ∧ z < wt (b + j) then 0 else pick (b + j) (k - j) z
  let Z := fun u d => if pick b k u < k then INV (wt (b + pick b k u)) * f (pick b k u) d else 0
  have a := (EstN.choice (Z := Z) (w := fun i => wt (b + i)) (x := x / 65536) 65536 (by positivity)
    (fun j l => (h j l).mono (by linarith [o.2 j l])) fun j l z e d => by simp [Z, p j z l.le, l, e, INV_eq]).add
    (k := 65536 - ∑ i ∈ range k, wt (b + i)) (m' := 0) (.const (fun z _ => .zero (by simp [Z, p]) (by simp) (by positivity)) fun _ => rfl)
  --> a : EstN (∑ i ∈ range k, wt (b + i) + (65536 - ∑ i ∈ range k, wt (b + i))) Z (↑65536 * ∑ i ∈ range k, μ i + 0) (↑65536 * (x / 65536))
  rw [Nat.add_sub_cancel' o.1] at a
  --> a : EstN 65536 Z (↑65536 * ∑ i ∈ range k, μ i + 0) (↑65536 * (x / 65536))
  exact (a.bind (by omega)).congr (fun _ => by simp only [sample, Z]) (by simp) (by push_cast; /-> ⊢ 65536 * (x / 65536) ≤ x -/ linarith)

lemma okWt_mul (o : okWt b k x β) (h : 0 ≤ u) : okWt b k (x * u) (β · * u) :=
  ⟨o.1, fun i l => by linear_combination mul_le_mul_of_nonneg_right (o.2 i l) h⟩
lemma est_sample' {c : ℕ → ℝ} (o : okWt b k x fun i => |c i| * β i) (u) (u0 : 0 ≤ u) (x0 : 0 ≤ x) (h : ∀ i < k, c i ≠ 0 → Est (f i) (μ i) (β i * u)) :
    Est (sample · b k fun i d => c i * f i d) (∑ i ∈ range k, c i * μ i) (x * u) :=
  est_sample (okWt_mul o u0) (by positivity) fun i l => (Est.mul' (h i l)).mono (mul_assoc ..).ge

lemma HH_pos (j k l) : 0 < HH j k l := by rw [HH_eq]; /-> ⊢ 0 < if l = 0 then 1 else Real.exp (b_h j k l) -/ positivity
lemma HN_pos (j n) : 0 < HN j n := by rw [HN_eq]; /-> ⊢ 0 < Real.exp (b_hn j n) -/ positivity
@[simp] lemma HH_zero : HH j k 0 = 1 := by simp [HH_eq]
lemma QQ_nonneg (n) : 0 ≤ QQ n := by rw [QQ_eq]; /-> ⊢ 0 ≤ if lazy n then |b_q n| else 0 -/ positivity
lemma QQ_ne (h : QQ n ≠ 0) : 4 ≤ n ∧ n ≤ 8 := (ite_ne_right_iff.1 (QQ_eq n ▸ h)).1

irreducible_def GS : Finset Gap := univ ×ˢ range 9
@[simp] lemma mem_GS {g} : g ∈ GS ↔ g.2 ≤ 8 := by simp [GS]; /-> ⊢ g.2 < 9 ↔ g.2 ≤ 8 -/ omega
def hv (j : ℕ) (w : Wd) : ℝ := ∏ g ∈ GS, HH j g.2 (w g)
def hp (j : ℕ) (A : Cfg) : ℝ := HN j (deg A) * hv j (word A)
lemma hv_pos (j w) : 0 < hv j w := prod_pos fun _ _ => HH_pos ..
lemma hp_pos (j A) : 0 < hp j A := mul_pos (HN_pos ..) (hv_pos ..)
def ORow (A : Cfg) (ax r : ℕ) : Prop := odeg r = deg A ∧ r < 2 * NR ∧ ox r = XW A ax 0 ∧ oy r = XW A ax 1
lemma ORow.eq (h : ORow A ax r) : odeg r = deg A ∧ r < 2 * NR ∧ ox r = XW A ax 0 ∧ oy r = XW A ax 1 := h
structure Ori (A : Cfg) (ax r t : ℕ) : Prop where
  small : Sm 22 A
  sm : Sm 0 A
  x : ORow A ax r
  y : ORow A (1 - ax) t
  box : ∀ g, word A g + 3 < BX g
lemma Ori.axis (h : Ori A 0 r t) (l : ax < 2) : Ori A ax (sel ax r t) (sel (1 - ax) r t) := by
  interval_cases ax <;> simp
  --> l : 0 < 2  ⊢ Ori A 0 r t
  exacts [h, ⟨h.1, h.2, h.4, h.3, h.5⟩]
lemma Ori.hp (h : Ori A 0 r t) (j) : hp j A = HN j (deg A) * hrow j r * hrow j t := by
  simp only [SD.hp, hv, GS, prod_product, Fin.prod_univ_four, hrow_eq, hhalf_eq, h.3.eq, h.4.eq, XW, h.2.hw]
  --> ⊢ HN j (deg A) * ((((∏ x ∈ range 9, HH j x (word A (0, x))) * ∏ x ∈ range 9, HH j x (word A (1, x))) * ∏ x ∈ range 9, HH j x (word A (2, x))) * ∏ x ∈ range 9, HH j x (word A (3, x))) = HN j (deg A) * ((∏ x ∈ range 9, HH j x (word A (dir 0 0, x))) * ∏ x ∈ range 9, HH j x (word A (dir 0 1, x))) * ((∏ x ∈ range 9, HH j x (word A (dir (1 - 0) 0, x))) * ∏ x ∈ range 9, HH j x (word A (dir (1 - 0) 1, x)))
  simp [dir]; /-> ⊢ … = HN j (deg A) * ((∏ x ∈ range 9, HH j x (word A (0, x))) * ∏ x ∈ range 9, HH j x (word A (2, x))) * ((∏ x ∈ range 9, HH j x (word A (1, x))) * ∏ x ∈ range 9, HH j x (word A (3, x))) -/ ring
lemma Ori.pot (h : Ori A 0 r t) : pot (deg A) r t = SD.hp 0 A := by simp only [h.hp, pot_eq, HR_eq]

open Classical in
def MS (y : Cfg → ℝ) (A : Cfg) (ax m : ℕ) : ℝ := if Can A ax m then cq (deg A) (m / 2) *
  ∑ i ∈ range 4, MD (DG A ax m / 2) (word A (gap ax (DG A ax m))) i *
    ∑ j ∈ range 4, MM (IG A ax m / 2) (word A (gap ax (IG A ax m))) j * y (et A (elOf A ax m i j)) else 0

lemma kw_slot {d s} (v : Valid A d s) (e : Slot (deg A) s) : kw A (mv A d s) ↔ s < 8 ∨ deg A < 8 + s % 2 := by
  simp only [kw, mv_zero e, v]; /-> ⊢ (8 ≤ s → deg A < 8 + if 8 ≤ s ∧ s % 2 = 1 then 1 else 0) ↔ s < 8 ∨ deg A < 8 + s % 2 -/ split_ifs <;> omega

lemma Sm.Hc (h : Sm 3 A) (z : ∀ B, y B ≠ 0 → lazy (deg B) ∨ lazy (deg A)) :
    Ht y A = @dg trim A * y A + ∑ ax ∈ range 2, ∑ m ∈ range 28, MS y A ax m := by
  rw [Ht_eq, sum_els _ (by simp +contextual [ec_trim]), sum_slots h.2 _ (by simp +contextual [ec, co])]
  --> ⊢ (dg A * y A + ∑ ax ∈ range 2, ∑ m ∈ range 28, if Slot (deg A) (m / 2) ∧ Valid A (dir ax m) (m / 2) then ∑ i ∈ range 4, ∑ j ∈ range 4, ec A (mv A (dir ax m) (m / 2), i, j) * y (et A (mv A (dir ax m) (m / 2), i, j)) else 0) = …
  refine congrArg _ (sum_congr rfl fun ax _ => sum_congr rfl fun m l => ?_)
  --> ax : ℕ;  x✝ : ax ∈ range 2;  m : ℕ;  l : m ∈ range 28  ⊢ (if … then … else 0) = MS y A ax m
  rw [mem_range] at l
  --> l : m < 28
  have n := h.2
  --> n : deg A ≤ 8
  by_cases c : Can A ax m
  --> c : Can A ax m
  · rw [MS, if_pos c, if_pos ⟨c.ir.1, c.v⟩]
    --> ⊢ … = cq (deg A) (m / 2) * ∑ i ∈ range 4, MD (DG A ax m / 2) (word A (gap ax (DG A ax m))) i * ∑ j ∈ range 4, MM (IG A ax m / 2) (word A (gap ax (IG A ax m))) j * y (et A (elOf A ax m i j))
    simp only [ec_trim, cq_eq, (kw_slot c.v c.ir.1).trans (show _ ↔ ¬ (deg A = 8 ∧ m / 2 = 8) by have := c.ir.2.2; rw [ndeg_eq] at this; /-> this : (if m / 2 < 10 ∨ 14 ≤ m / 2 then deg A else deg A + 1 - 2 * (m / 2 % 2)) ≤ 8 -/ split_ifs at this <;> omega)]
    --> ⊢ ∑ x ∈ range 4, ∑ x_1 ∈ range 4, (if ¬(deg A = 8 ∧ m / 2 = 8) then ec A (mv A (dir ax m) (m / 2), x, x_1) else 0) * y (et A (mv A (dir ax m) (m / 2), x, x_1)) = (if deg A = 8 ∧ m / 2 = 8 then 0 else cof (m / 2)) * …
    split_ifs
    --> h✝ : deg A = 8 ∧ m / 2 = 8  ⊢ ∑ x ∈ range 4, ∑ x_1 ∈ range 4, 0 * … = 0 * …
    · simp
    --> h✝ : ¬(deg A = 8 ∧ m / 2 = 8)  ⊢ ∑ x ∈ range 4, ∑ x_1 ∈ range 4, … * … = cof (m / 2) * …
    simp only [mul_sum, ← mul_assoc, ← c.ec, elOf]
  --> c : ¬Can A ax m
  rw [MS, if_neg c, ite_eq_right_iff]
  --> ⊢ Slot (deg A) (m / 2) ∧ Valid A (dir ax m) (m / 2) → ∑ i ∈ range 4, ∑ j ∈ range 4, ec A (mv A (dir ax m) (m / 2), i, j) * y (et A (mv A (dir ax m) (m / 2), i, j)) = 0
  refine fun ⟨e, v⟩ => sum_eq_zero fun i a => sum_eq_zero fun j b => by_contra fun x => c ⟨h, l, ⟨e, ?_⟩, v⟩
  --> x✝ : Slot (deg A) (m / 2) ∧ Valid A (dir ax m) (m / 2);  e : Slot (deg A) (m / 2)
  --> v : Valid A (dir ax m) (m / 2);  i : ℕ;  a : i ∈ range 4;  j : ℕ;  b : j ∈ range 4
  --> x : ¬ec A (mv A (dir ax m) (m / 2), i, j) * y (et A (mv A (dir ax m) (m / 2), i, j)) = 0
  --> ⊢ 1 ≤ ndeg (deg A) (m / 2) ∧ ndeg (deg A) (m / 2) ≤ 8
  rw [mul_eq_zero, not_or, ec_trim, ← ne_eq, ite_ne_right_iff, kw_slot v e] at x
  --> x : ((m / 2 < 8 ∨ deg A < 8 + m / 2 % 2) ∧ … ≠ 0) ∧ ¬… = 0
  have D := (deg_of_fr (el_spec (mem_els.2 ⟨mem_range.1 a, mem_range.1 b, x.1.2⟩)).2.1.1).symm.trans (v.spec e (by omega)).2.2
  --> D : deg (et A (mv A (dir ax m) (m / 2), i, j)) = ndeg (deg A) (m / 2)
  have := And.intro (D ▸ z _ x.2) x.1.1
  --> this : (lazy (ndeg (deg A) (m / 2)) ∨ lazy (deg A)) ∧ (m / 2 < 8 ∨ deg A < 8 + m / 2 % 2)
  simp only [lazy, ndeg_eq] at this ⊢; clear * - this n; /-> this : ((4 ≤ if m / 2 < 10 ∨ 14 ≤ m / 2 then deg A else deg A + 1 - 2 * (m / 2 % 2)) ∧ (if m / 2 < 10 ∨ 14 ≤ m / 2 then deg A else deg A + 1 - 2 * (m / 2 % 2)) ≤ 8 ∨ 4 ≤ deg A ∧ deg A ≤ 8) ∧ (m / 2 < 8 ∨ deg A < 8 + m / 2 % 2)  ⊢ (1 ≤ if m / 2 < 10 ∨ 14 ≤ m / 2 then deg A else deg A + 1 - 2 * (m / 2 % 2)) ∧ (if m / 2 < 10 ∨ 14 ≤ m / 2 then deg A else deg A + 1 - 2 * (m / 2 % 2)) ≤ 8 -/ grind

lemma Sm.moved (h : Sm 3 A) (a : ax < 2) (l : m < 28) (e : inrange (deg A) (m / 2)) :
    (at% moved A) ax m = 0 ∧ ¬ Can A ax m ∨ Can A ax m ∧ let E := tg A (mv A (dir ax m) (m / 2)); Sm 0 E ∧ (at% moved A) ax m = FC E := by
  rw [moved_eq, sel_ax a (XW A · 0), sel_ax a (XW A · 1), (FC_spec h.2).1, ← MK, ← MK, ← SC, h.mvf a l e]
  --> ⊢ (if Valid A (dir ax m) (m / 2) then FC (flips 0 (tg A (mv A (dir ax m) (m / 2)))) else 0) = 0 ∧ ¬Can A ax m ∨ Can A ax m ∧ let E := tg A (mv A (dir ax m) (m / 2)); Sm 0 E ∧ (if Valid A (dir ax m) (m / 2) then FC (flips 0 (tg A (mv A (dir ax m) (m / 2)))) else 0) = FC E
  split_ifs with v
  swap; /-> v : ¬Valid A (dir ax m) (m / 2)  ⊢ 0 = 0 ∧ ¬Can A ax m ∨ Can A ax m ∧ have E := tg A (mv A (dir ax m) (m / 2)); Sm 0 E ∧ 0 = FC E -/ exact .inl ⟨rfl, fun c => v c.v⟩
  --> v : Valid A (dir ax m) (m / 2)
  --> ⊢ … = 0 ∧ ¬Can A ax m ∨ Can A ax m ∧ have E := tg A (mv A (dir ax m) (m / 2)); Sm 0 E ∧ … = FC E
  have c : Can A ax m := ⟨h, l, e, v⟩
  refine .inr ⟨c, ⟨c.spec.2.2 ▸ e.2.1, c.spec.2.2 ▸ e.2.2, fun g => ?_⟩, rfl⟩
  --> g : Gap  ⊢ word (tg A (mv A (dir ax m) (m / 2))) g + 0 < 150
  by_cases z : g.2 = 0
  --> z : g.2 = 0
  · simp [word_dummy z]
  --> z : ¬g.2 = 0
  have := h.3 g
  --> this : word A g + 3 < 150
  have := c.spec.1.word g z
  --> this : (word (tg A (mv A (dir ax m) (m / 2))) g + if SD.dec A (mv A (dir ax m) (m / 2)) = g then 1 else 0) = word A g + if SD.inc A (mv A (dir ax m) (m / 2)) = g then 1 else 0
  split_ifs at this <;> omega

lemma Sm.isfree (h : Sm R A) (a : ax < 2) (l : m < 28) (e : Slot (deg A) (m / 2)) : (at% isfree A) ax m = if Valid A (dir ax m) (m / 2) then 1 else 0 := by
  rw [← h.okm a l e, isfree_eq, sel_ax a (XW A · 0), sel_ax a (XW A · 1), (FC_spec h.2).1, ← MK, ← MK, ← SC]
  --> ⊢ (if SC A ax m = 1 then Prog.okm (FC A) (MK A 0) (MK A 1) (ax + 2 * (m % 2)) (m / 2) 1 else 1 - m / 16 * (m / 2 % 2)) = Prog.okm (FC A) (MK A 0) (MK A 1) (ax + 2 * (m % 2)) (m / 2) (SC A ax m)
  split_ifs with s
  --> s : SC A ax m = 1
  --> ⊢ Prog.okm (FC A) (MK A 0) (MK A 1) (ax + 2 * (m % 2)) (m / 2) 1 = Prog.okm (FC A) (MK A 0) (MK A 1) (ax + 2 * (m % 2)) (m / 2) (SC A ax m)
  · rw [s]
  --> s : ¬SC A ax m = 1
  --> ⊢ 1 - m / 16 * (m / 2 % 2) = Prog.okm (FC A) (MK A 0) (MK A 1) (ax + 2 * (m % 2)) (m / 2) (SC A ax m)
  rw [okm_eq, if_neg s]; clear * - l; revert m; /-> ⊢ ∀ {m : ℕ}, m < 28 → 1 - m / 16 * (m / 2 % 2) = if 0 = m / 2 / 8 * (m / 2 % 2) then 1 else 0 -/ decide
lemma valid_two (l : 16 ≤ m) (k : m < 28) (e : m / 2 % 2 = 0) : Valid A (dir ax (m + 2)) ((m + 2) / 2) ↔ ¬ Valid A (dir ax m) (m / 2) := by
  have a : 8 ≤ m / 2 := by omega
  simp [Valid, dir, mv, Mv.t, mrk, a, e, show 7 ≤ m / 2 by omega, show (m / 2 + 1) % 2 = 1 by omega]
abbrev Held (A : Cfg) (ax m : ℕ) : Prop := mayhold (deg A) m ∧ ¬ Valid A (dir ax m) (m / 2)
lemma Sm.held (h : Sm R A) (a : ax < 2) (l : m < 28) : mayhold (deg A) m ∧ (at% Prog.isfree A) ax m = 0 ↔ Held A ax m :=
  and_congr_right fun e => by simp [h.isfree a l (e.imp_right Eq.ge)]
def HD (A : Cfg) (ax m : ℕ) : ℝ := if Held A ax m then idle (deg A) m else 0

lemma Sm.stay (h : Sm R A) : 2 * idle (deg A) 28 + ∑ ax ∈ range 2, ∑ m ∈ range 28, HD A ax m = 1 - QQ (deg A) * @dg trim A := by
  have k (ax) (a : ax < 2) : ∑ m ∈ range 28, HD A ax m = 0.5 - idle (deg A) 28 + QQ (deg A) * ∑ m ∈ range 28,
      if Slot (deg A) (m / 2) ∧ Valid A (dir ax m) (m / 2) then if (mv A (dir ax m) (m / 2)).tog then 0 else @co trim A (mv A (dir ax m) (m / 2)) else 0 := by
    obtain ⟨v, e⟩ : ∃ v : ℕ → ℝ, ∀ m, v m = if Valid A (dir ax m) (m / 2) then 1 else 0 := ⟨_, fun _ => rfl⟩
    have t (m) (l : 16 ≤ m ∧ m < 18) : v (m + 2) = 1 - v m := by simp only [e, valid_two l.1 (by omega) (by omega)]; /-> ⊢ (if ¬Valid A (dir ax m) (m / 2) then 1 else 0) = 1 - if Valid A (dir ax m) (m / 2) then 1 else 0 -/ split_ifs <;> simp
    symm
    --> ⊢ (0.5 - idle (deg A) 28 + …) = ∑ m ∈ range 28, HD A ax m
    rw [sum_congr rfl (g := fun m => if Slot (deg A) (m / 2) ∧ m < 20 then v m * cq (deg A) (m / 2) else 0) fun m l => by
      --> m : ℕ;  l : m ∈ range 28
      --> ⊢ (if … then … else 0) = if Slot (deg A) (m / 2) ∧ m < 20 then v m * cq (deg A) (m / 2) else 0
      by_cases c : Slot (deg A) (m / 2) ∧ Valid A (dir ax m) (m / 2)
      swap; rw [if_neg c, e]; clear * - c; /-> c : ¬(Slot (deg A) (m / 2) ∧ Valid A (dir ax m) (m / 2))  ⊢ 0 = if Slot (deg A) (m / 2) ∧ m < 20 then (if Valid A (dir ax m) (m / 2) then 1 else 0) * cq (deg A) (m / 2) else 0 -/ grind
      --> c : Slot (deg A) (m / 2) ∧ Valid A (dir ax m) (m / 2)
      simp only [co_trim, kw_slot c.2 c.1, e, c, (c.2.spec c.1 (by rw [mem_range] at l; omega)).2.1, cq_eq]
      --> ⊢ (if True ∧ Valid A (dir ax m) (m / 2) then if … then 0 else if m / 2 < 8 ∨ deg A < 8 + m / 2 % 2 then cof (m / 2) else 0 else 0) = if True ∧ m < 20 then (if Valid A (dir ax m) (m / 2) then 1 else 0) * if deg A = 8 ∧ m / 2 = 8 then 0 else cof (m / 2) else 0
      have := h.2; clear * - this; simp only [mv]; /-> this : deg A ≤ 8  ⊢ (if True ∧ Valid A (dir ax m) (m / 2) then if decide (10 ≤ m / 2) = true then 0 else … else 0) = … -/ grind]
    --> ⊢ (0.5 - idle (deg A) 28 + QQ (deg A) * ∑ m ∈ range 28, if Slot (deg A) (m / 2) ∧ m < 20 then v m * cq (deg A) (m / 2) else 0) = ∑ m ∈ range 28, HD A ax m
    simp only [show ∀ m, HD A ax m = if mayhold (deg A) m then (1 - v m) * idle (deg A) m else 0 from fun m => by rw [HD, ite_and, e]; /-> m : ℕ  ⊢ (if mayhold (deg A) m then if ¬Valid A (dir ax m) (m / 2) then idle (deg A) m else 0 else 0) = if mayhold (deg A) m then (1 - if Valid A (dir ax m) (m / 2) then 1 else 0) * idle (deg A) m else 0 -/ split_ifs <;> simp]
    --> ⊢ … = ∑ x ∈ range 28, if mayhold (deg A) x then (1 - v x) * idle (deg A) x else 0
    have n := h.2
    --> n : deg A ≤ 8
    generalize deg A = N at n ⊢; clear e
    --> N : ℕ;  n : N ≤ 8
    --> ⊢ (0.5 - idle N 28 + QQ N * ∑ m ∈ range 28, if Slot N (m / 2) ∧ m < 20 then v m * cq N (m / 2) else 0) = ∑ x ∈ range 28, if mayhold N x then (1 - v x) * idle N x else 0
    simp [sum_range_succ, mayhold, Slot, idle_eq, cq_eq, cof_eq, t 16, t 17]
    interval_cases N <;> simp <;> ring
  rw [sum_range_succ, sum_range_one, k 0 two_pos, k 1 one_lt_two, @SD.dg.eq_1 trim, sum_slots h.le _ (by simp +contextual [co]), sum_range_succ _ 1, sum_range_one]; ring

variable [FA : Fact Facts]

lemma Idx.ori (h : Idx A 0 r t) (l : k < 4) : Ori (flips k A) 0 (2 * r + k % 2) (2 * t + k / 2) := by
  have b (d k) := h.box (d, k)
  --> b : ∀ (d : Dir) (k : ℕ), word A (d, k) + 3 < BX (d, k)
  have x := h.3.2.1; have y := h.4.2.1
  --> x : r < NR;  y : t < NR
  interval_cases k <;> constructor <;> simp [flips, fif, h.2, h.small, ORow, odeg_eq, ox_eq, oy_eq, Nat.mul_add_div, h.3.eq, h.4.eq, XW_flip, word_flip] <;>
    first | omega | exact fun _ _ => b _ _
lemma Idx.pot (h : Idx A 0 r t) : pot (deg A) (2 * r) (2 * t) = hp 0 A := (h.ori four_pos).pot

def YY (u : ℝ) (B : Cfg) : ℝ := squash u (hp 0 B) (res ff B)

lemma Sm.fin (h : Sm R A) : (at% fin A) u = YY u A := by
  simp only [fin_eq, FC_spec h.2, ← ro.eq_1, ← MK.eq_1, ← sw.eq_1, h.flipf]
  --> ⊢ (if ro A 0 < NR ∧ ro A 1 < NR then fin2 (FC (flips (sw A 0 + 2 * sw A 1) A)) (ro A 0) (ro A 1) (if sw A 0 = 0 then u else -u) else 0) = YY u A
  split
  --> h✝ : ro A 0 < NR ∧ ro A 1 < NR
  --> ⊢ fin2 (FC (flips (sw A 0 + 2 * sw A 1) A)) (ro A 0) (ro A 1) (if sw A 0 = 0 then u else -u) = YY u A
  · rename_i e
    --> e : ro A 0 < NR ∧ ro A 1 < NR
    have a := sw_lt A 0
    --> a : sw A 0 < 2
    have i := Has.idx (A := can A) ⟨by simp [can, h.mono], by simpa [can] using both_ax (P := (ro A · < NR)) two_pos e.1 e.2⟩ (sw_can A).1 (sw_can A).2 two_pos
    --> i : Idx (can A) 0 (ro (can A) 0) (ro (can A) (1 - 0))
    simp only [show ∀ ax, ro (can A) ax = ro A ax by simp [can], Nat.sub_zero] at i
    --> i : Idx (can A) 0 (ro A 0) (ro A 1)
    rw [show flips _ A = can A by rw [flips, can]; /-> ⊢ fif ((sw A 0 + 2 * sw A 1) / 2) 1 (fif ((sw A 0 + 2 * sw A 1) % 2) 0 A) = fif (sw A 1) 1 (fif (sw A 0) 0 A) -/ congr <;> omega]
    --> ⊢ fin2 (FC (can A)) (ro A 0) (ro A 1) (if sw A 0 = 0 then u else -u) = YY u A
    simp only [fin2_eq, zero_mul, add_zero, record_zero, ← rq.eq_1, i.resid, FC_spec i.2.2, i.pot]
    --> ⊢ Prog.squash (if sw A 0 = 0 then u else -u) (hp 0 (can A)) (res ff (can A)) = YY u A
    rw [show hp 0 (can A) = hp 0 A by
      have this (d) (A : Cfg) : hp 0 (A.flip d) = hp 0 A := by
        rw [hp, deg_flip]; /-> ⊢ HN 0 (deg A) * hv 0 (word (Cfg.flip d A)) = hp 0 A -/ exact congrArg _ (prod_bijective (fg d) (Involutive.bijective fun _ => fg_fg) (by simp) (by simp [word_flip]))
      simp only [can, fif_inv (hp 0) this]]
    --> ⊢ Prog.squash (if sw A 0 = 0 then u else -u) (hp 0 A) (res ff (can A)) = YY u A
    split_ifs with s <;> simp [can, par_res.fif, s, YY, squash, neg_div]
  --> h✝ : ¬(ro A 0 < NR ∧ ro A 1 < NR)  ⊢ 0 = YY u A
  · rename_i e
    --> e : ¬(ro A 0 < NR ∧ ro A 1 < NR)
    simp [YY, squash, res_has fun k => e ⟨k.2 0 two_pos, k.2 1 one_lt_two⟩]

lemma Sm.step2 (h : Sm (R + 3) A) (a : ax < 2) (l : m < 28) (e : inrange (deg A) (m / 2)) (j3 : j < 3)
    {f : Draw → ℕ → ℕ → ℕ → ℕ → ℕ → ℝ} (ih : ∀ B, Sm R B → Est (fun d => at% (f d) B) (y B) (hp j B)) :
    Est (fun d => (at% (step2 d) A) j ax m f) (-MS (fun B => QQ (deg B) * y B) A ax m)
      (|cq (deg A) (m / 2) * QQ (ndeg (deg A) (m / 2))| * HN j (ndeg (deg A) (m / 2)) * b_thd j * b_thu j * hv (j + 1) (word A)) := by
  obtain ⟨td, tu⟩ := FA.1.qq.2 j j3
  --> td : 0 < b_thd j;  tu : 0 < b_thu j
  have := hv_pos (j + 1) (word A)
  --> this : 0 < hv (j + 1) (word A)
  have := HN_pos j (ndeg (deg A) (m / 2))
  --> this : 0 < HN j (ndeg (deg A) (m / 2))
  rcases (h.mono (by omega)).moved a l e with z | ⟨c, s, z⟩
  --> z : Prog.moved (FC A) (XW A 0 0) (XW A 1 0) (XW A 0 1) (XW A 1 1) ax m = 0 ∧ ¬Can A ax m
  · exact .zero (by simp [Prog.step2, z]) (by simp [MS, z]) (by positivity)
  --> c : Can A ax m;  s : Sm 0 (tg A (mv A (dir ax m) (m / 2)))
  --> z : Prog.moved (FC A) (XW A 0 0) (XW A 1 0) (XW A 0 1) (XW A 1 1) ax m = FC (tg A (mv A (dir ax m) (m / 2)))
  simp only [Prog.step2, z, s.ne, if_false, sel_ax a (XW A · 0), sel_ax a (XW A · 1), FC_spec h.2, ← DG.eq_1, ← IG.eq_1, h.ltr2, MM_num, MD_num, MS, if_pos c]
  obtain ⟨g8, h8, ne⟩ := c.le
  --> g8 : DG A ax m / 2 ≤ 8;  h8 : IG A ax m / 2 ≤ 8;  ne : gap ax (DG A ax m) ≠ gap ax (IG A ax m)
  --> ⊢ (long)
  have E (i j) := c.et (i := i) (j := j)
  --> E : ∀ (i j : ℕ), elOf A ax m i j ∈ els A → have B := et A (elOf A ax m i j); deg B = ndeg (deg A) (m / 2) ∧ word B = mw (word A) (gap ax (DG A ax m)) i (gap ax (IG A ax m)) j ∧ (∀ (R : ℕ), Sm (R + 3) A → Sm R B) ∧ ∀ (k s : ℕ), s < 2 → XW B k s = if k % 2 = ax % 2 then upd (XW A k s) s (DG A ax m) i (IG A ax m) j else XW A k s
  --> ⊢ (long)
  have F (i j) (h : elOf A ax m i j ∈ els A) := (el_spec h).2.1.code
  --> F : ∀ (i j : ℕ), elOf A ax m i j ∈ els A → FC (tg A (elOf A ax m i j).1) = FC (et A (elOf A ax m i j))
  --> ⊢ (long)
  simp only [c.mem, nonzero_eq, h.ltr2, MM_num, MD_num] at E F
  --> E : ∀ (i j : ℕ), i < 4 ∧ j < 4 ∧ MM (IG A ax m / 2) (word A (gap ax (IG A ax m))) j ≠ 0 ∧ MD (DG A ax m / 2) (word A (gap ax (DG A ax m))) i ≠ 0 → deg (et A (elOf A ax m i j)) = ndeg (deg A) (m / 2) ∧ word (et A (elOf A ax m i j)) = … ∧ (∀ (R : ℕ), Sm (R + 3) A → Sm R (et A (elOf A ax m i j))) ∧ ∀ (k s : ℕ), s < 2 → XW (et A (elOf A ax m i j)) k s = …
  --> F : ∀ (i j : ℕ), i < 4 ∧ j < 4 ∧ MM (IG A ax m / 2) (word A (gap ax (IG A ax m))) j ≠ 0 ∧ MD (DG A ax m / 2) (word A (gap ax (DG A ax m))) i ≠ 0 → …
  --> ⊢ (long)
  generalize DG A ax m = G, IG A ax m = H at *
  --> G H : ℕ;  g8 : G / 2 ≤ 8;  h8 : H / 2 ≤ 8;  ne : gap ax G ≠ gap ax H
  --> E : ∀ (i j : ℕ), i < 4 ∧ j < 4 ∧ MM (H / 2) (word A (gap ax H)) j ≠ 0 ∧ MD (G / 2) (word A (gap ax G)) i ≠ 0 → … ∧ word (et A (elOf A ax m i j)) = mw (word A) (gap ax G) i (gap ax H) j ∧ … ∧ ∀ (k s : ℕ), s < 2 → XW (et A (elOf A ax m i j)) k s = if k % 2 = ax % 2 then upd (XW A k s) s G i H j else XW A k s
  --> F : ∀ (i j : ℕ), i < 4 ∧ j < 4 ∧ MM (H / 2) (word A (gap ax H)) j ≠ 0 ∧ MD (G / 2) (word A (gap ax G)) i ≠ 0 → …
  --> ⊢ (long)
  have H1 (g : Gap) (l : g.2 ≤ 8) := FA.1.hh j j3 g.2 (by omega) (word A g) (by linarith [h.3 g])
  --> H1 : ∀ (g : Gap), g.2 ≤ 8 → HH j g.2 (word A g) ≤ HH (j + 1) g.2 (word A g) ∧ (okWt (b_bdn j g.2 (word A g)) 4 (b_thd j * HH (j + 1) g.2 (word A g)) fun i => |Prog.MD g.2 (word A g) i| * HH j g.2 (word A g - i)) ∧ okWt (b_bup j g.2 (word A g)) 4 (b_thu j * HH (j + 1) g.2 (word A g)) fun i => |Prog.MM g.2 (word A g) i| * HH j g.2 (word A g + i)
  --> ⊢ (long)
  let S := (GS.erase (gap ax G)).erase (gap ax H)
  have V (j w) : hv j w = HH j (G / 2) (w (gap ax G)) * (HH j (H / 2) (w (gap ax H)) * ∏ g ∈ S, HH j g.2 (w g)) := by
    rw [hv, ← mul_prod_erase _ _ ((@mem_GS (gap ax G)).2 g8), ← mul_prod_erase _ _ (mem_erase.2 ⟨ne.symm, mem_GS.2 h8⟩)]; /-> ⊢ HH j (gap ax G).2 (w (gap ax G)) * (HH j (gap ax H).2 (w (gap ax H)) * ∏ x ∈ (GS.erase (gap ax G)).erase (gap ax H), HH j x.2 (w x)) = … -/ rfl
  let X := HN j (ndeg (deg A) (m / 2)) * ∏ g ∈ S, HH (j + 1) g.2 (word A g)
  have X0 : 0 < X := mul_pos (HN_pos ..) (prod_pos fun _ _ => HH_pos ..)
  have := HH_pos (j + 1) (G / 2) (word A (gap ax G))
  --> this : 0 < HH (j + 1) (G / 2) (word A (gap ax G))  ⊢ (long)
  have := HH_pos (j + 1) (H / 2) (word A (gap ax H))
  --> this : 0 < HH (j + 1) (H / 2) (word A (gap ax H))  ⊢ (long)
  simp only [MM_num, MD_num] at H1
  --> H1 : ∀ (g : Gap), g.2 ≤ 8 → … ∧ (okWt (b_bdn j g.2 (word A g)) 4 … fun i => |MD g.2 (word A g) i| * HH j g.2 (word A g - i)) ∧ okWt (b_bup j g.2 (word A g)) 4 … fun i => |MM g.2 (word A g) i| * HH j g.2 (word A g + i)
  --> ⊢ (long)
  refine Est.cast (.mul (est_sample' (H1 (gap ax G) g8).2.1 (b_thu j * HH (j + 1) (H / 2) (word A (gap ax H)) * X) (by positivity) (mul_pos td (HH_pos ..)).le fun i i4 p =>
    .mono (est_sample' (H1 (gap ax H) h8).2.2 (HH j (G / 2) (word A (gap ax G) - i) * X) (mul_pos (HH_pos ..) X0).le (mul_pos tu (HH_pos ..)).le fun k k4 q =>
    (?_ : Est _ (y (et A (elOf A ax m i k))) _)) (by simp only [gap_snd]; linarith)) _) ?_ (by rw [abs_neg, V]; simp only [X, gap_snd]; /-> ⊢ … * (b_thd j * HH (j + 1) (G / 2) (word A (gap ax G)) * (b_thu j * HH (j + 1) (H / 2) (word A (gap ax H)) * (HN j (ndeg (deg A) (m / 2)) * ∏ g ∈ S, HH (j + 1) g.2 (word A g)))) ≤ |cq (deg A) (m / 2) * QQ (ndeg (deg A) (m / 2))| * HN j (ndeg (deg A) (m / 2)) * b_thd j * b_thu j * (HH (j + 1) (G / 2) (word A (gap ax G)) * (HH (j + 1) (H / 2) (word A (gap ax H)) * ∏ g ∈ S, HH (j + 1) g.2 (word A g))) -/ linarith)
  --> i : ℕ;  i4 : i < 4;  p : MD (gap ax G).2 (word A (gap ax G)) i ≠ 0;  k : ℕ;  k4 : k < 4
  --> q : MM (gap ax H).2 (word A (gap ax H)) k ≠ 0
  --> ⊢ Est (fun d2 => f d2 (FC (tg A (mv A (dir ax m) (m / 2)))) (upd4 (XW A 0 0) 0 ax G i H k) (upd4 (XW A 1 0) 1 ax G i H k) (upd4 (XW A 0 1) 2 ax G i H k) (upd4 (XW A 1 1) 3 ax G i H k)) (y (et A (elOf A ax m i k))) (HH j (gap ax H).2 (word A (gap ax H) + k) * (HH j (G / 2) (word A (gap ax G) - i) * X))
  · obtain ⟨n, w, s, x⟩ := E i k ⟨i4, k4, q, p⟩
    --> n : deg (et A (elOf A ax m i k)) = ndeg (deg A) (m / 2)
    --> w : word (et A (elOf A ax m i k)) = mw (word A) (gap ax G) i (gap ax H) k
    --> s : ∀ (R : ℕ), Sm (R + 3) A → Sm R (et A (elOf A ax m i k))
    --> x : ∀ (k_1 s : ℕ), s < 2 → XW (et A (elOf A ax m i k)) k_1 s = if k_1 % 2 = ax % 2 then upd (XW A k_1 s) s G i H k else XW A k_1 s
    refine (ih _ (s R h)).congr (fun d => ?_) rfl ?_
    --> d : Draw
    --> ⊢ f d … (upd4 (XW A 0 0) 0 ax G i H k) (upd4 (XW A 1 0) 1 ax G i H k) (upd4 (XW A 0 1) 2 ax G i H k) (upd4 (XW A 1 1) 3 ax G i H k) = f d (FC (et A (elOf A ax m i k))) (XW (et A (elOf A ax m i k)) 0 0) (XW (et A (elOf A ax m i k)) 1 0) (XW (et A (elOf A ax m i k)) 0 1) (XW (et A (elOf A ax m i k)) 1 1)
    · rw [← F i k ⟨i4, k4, q, p⟩]; simp [x, upd4_eq, Nat.mod_eq_of_lt a]; rfl
    --> ⊢ hp j (et A (elOf A ax m i k)) ≤ … * …
    have := HH_pos j (G / 2) (word A (gap ax G) - i)
    --> this : 0 < HH j (G / 2) (word A (gap ax G) - i)
    have := HH_pos j (H / 2) (word A (gap ax H) + k)
    --> this : 0 < HH j (H / 2) (word A (gap ax H) + k)
    simp only [hp, n, w, V, mw, ne, ne.symm, if_true, if_false, add_zero, Nat.sub_zero, X, gap_snd]
    --> ⊢ HN j (ndeg (deg A) (m / 2)) * (… * (HH j (H / 2) (word A (gap ax H) + k) * ∏ g ∈ S, HH j g.2 ((word A g + if gap ax H = g then k else 0) - if gap ax G = g then i else 0))) ≤ HH j (H / 2) (word A (gap ax H) + k) * (HH j (G / 2) (word A (gap ax G) - i) * (HN j (ndeg (deg A) (m / 2)) * ∏ g ∈ S, HH (j + 1) g.2 (word A g)))
    grw [prod_le_prod (g := fun g : Gap => HH (j + 1) g.2 (word A g)) (fun _ _ => (HH_pos ..).le) fun g e => by
      --> g : Gap;  e : g ∈ S  ⊢ … ≤ HH (j + 1) g.2 (word A g)
      simp only [S, mem_erase, mem_GS] at e; /-> e : g ≠ gap ax H ∧ g ≠ gap ax G ∧ g.2 ≤ 8 -/ simpa [e.1.symm, e.2.1.symm] using (H1 g e.2.2).1]
    --> ⊢ HN j (ndeg (deg A) (m / 2)) * (… * (… * ∏ i ∈ S, HH (j + 1) i.2 (word A i))) ≤ …
    linarith
  --> ⊢ -(cq (deg A) (m / 2) * ∑ x ∈ range 4, MD (G / 2) (word A (gap ax G)) x * ∑ x_1 ∈ range 4, MM (H / 2) (word A (gap ax H)) x_1 * (QQ (deg (et A (elOf A ax m x x_1))) * y (et A (elOf A ax m x x_1)))) = -(cq (deg A) (m / 2) * QQ (ndeg (deg A) (m / 2))) * ∑ i ∈ range 4, MD (gap ax G).2 (word A (gap ax G)) i * ∑ i_1 ∈ range 4, MM (gap ax H).2 (word A (gap ax H)) i_1 * y (et A (elOf A ax m i i_1))
  simp only [mul_sum, ← sum_neg_distrib, gap_snd]
  --> ⊢ ∑ x ∈ range 4, ∑ x_1 ∈ range 4, -(cq (deg A) (m / 2) * (MD (G / 2) (word A (gap ax G)) x * (MM (H / 2) (word A (gap ax H)) x_1 * …))) = ∑ x ∈ range 4, ∑ i ∈ range 4, … * (MD (G / 2) (word A (gap ax G)) x * (MM (H / 2) (word A (gap ax H)) i * y (et A (elOf A ax m x i))))
  refine sum_congr rfl fun i p => sum_congr rfl fun k q => ?_
  --> i : ℕ;  p : i ∈ range 4;  k : ℕ;  q : k ∈ range 4
  --> ⊢ -(cq (deg A) (m / 2) * (MD (G / 2) (word A (gap ax G)) i * (MM (H / 2) (word A (gap ax H)) k * (QQ (deg (et A (elOf A ax m i k))) * y (et A (elOf A ax m i k)))))) = … * (MD (G / 2) (word A (gap ax G)) i * (MM (H / 2) (word A (gap ax H)) k * y (et A (elOf A ax m i k))))
  have := fun x => (E i k ⟨mem_range.1 p, mem_range.1 q, x⟩).1
  --> this : MM (H / 2) (word A (gap ax H)) k ≠ 0 ∧ MD (G / 2) (word A (gap ax G)) i ≠ 0 → deg (et A (elOf A ax m i k)) = ndeg (deg A) (m / 2)
  clear * - this; grind

lemma Sm.hp_le (h : Sm R A) (l : j < 3) : hp j A ≤ HN j (deg A) * hv (j + 1) (word A) :=
  mul_le_mul_of_nonneg_left (prod_le_prod (fun _ _ => (HH_pos ..).le) fun g e =>
    (FA.1.hh j l _ (Nat.lt_succ_of_le (mem_GS.1 e)) _ (by linarith [h.3 g, R.zero_le])).1) (HN_pos ..).le

lemma Sm.step3 (h : Sm (R + 3) A) (a : ax < 2) (l : m < 28) (j3 : j < 3)
    {f : Draw → ℕ → ℕ → ℕ → ℕ → ℕ → ℝ} (ih : ∀ B, Sm R B → Est (fun d => at% (f d) B) (y B) (hp j B)) : let M := MS (fun B => QQ (deg B) * y B) A ax
    Est (fun d => (at% (step3 d) A) j ax m f) (HD A ax m * y A - if m < 16 then M m else if m / 2 % 2 = 1 then M m + M (m - 2) else 0)
      (slotw j (deg A) m * hv (j + 1) (word A)) := by
  intro M
  --> M : ℕ → ℝ
  --> ⊢ Est (fun d => Prog.step3 d (FC A) (XW A 0 0) (XW A 1 0) (XW A 0 1) (XW A 1 1) j ax m f) (HD A ax m * y A - if m < 16 then M m else if m / 2 % 2 = 1 then M m + M (m - 2) else 0) (slotw j (deg A) m * hv (j + 1) (word A))
  have p := hv_pos (j + 1) (word A)
  --> p : 0 < hv (j + 1) (word A)
  have q := HN_pos j (deg A)
  --> q : 0 < HN j (deg A)
  have z (k) (e : ¬ (inrange (deg A) (k / 2) ∧ Valid A (dir ax k) (k / 2))) : M k = 0 := if_neg fun c => e ⟨c.ir, c.v⟩
  have v (e : 16 ≤ m ∧ m / 2 % 2 = 1) : Valid A (dir ax m) (m / 2) ↔ ¬ Valid A (dir ax (m - 2)) ((m - 2) / 2) := by
    rw [← valid_two, Nat.sub_add_cancel] <;> omega
  have n := h.2
  --> n : deg A ≤ 8
  simp only [Prog.step3, FC_spec n, h.held a l, and_congr_right fun e : 16 ≤ m => show (at% Prog.isfree A) ax m = 0 ↔ ¬ Valid A (dir ax m) (m / 2) by
    simp [h.isfree a l (.inr (by omega))], HD, slotw_eq]
  generalize hk : (if 16 ≤ m ∧ ¬ Valid A (dir ax m) (m / 2) then m - 2 else m) = k
  --> k : ℕ;  hk : (if 16 ≤ m ∧ ¬Valid A (dir ax m) (m / 2) then m - 2 else m) = k  ⊢ (long)
  have z0 := z m; have z2 := z (m - 2)
  --> z0 : ¬(inrange (deg A) (m / 2) ∧ Valid A (dir ax m) (m / 2)) → M m = 0
  --> z2 : ¬(inrange (deg A) ((m - 2) / 2) ∧ Valid A (dir ax (m - 2)) ((m - 2) / 2)) → M (m - 2) = 0
  --> ⊢ (long)
  by_cases e : Held A ax m
  --> e : Held A ax m  ⊢ (long)
  · simp only [if_pos e, if_pos e.1]
    --> ⊢ Est (fun d => idle (deg A) m * f d (FC A) (XW A 0 0) (XW A 1 0) (XW A 0 1) (XW A 1 1)) (idle (deg A) m * y A - …) (max (|idle (deg A) m| * HN j (deg A)) (if carries m then max (mvw j (deg A) (m / 2)) (mvw j (deg A) ((m - m / 16 * 2) / 2)) else 0) * hv (j + 1) (word A))
    refine ((ih A (h.mono (by omega))).mul _).cast (by clear * - z0 e n; grind) ?_
    --> ⊢ |idle (deg A) m| * hp j A ≤ … * hv (j + 1) (word A)
    grw [← le_max_left, h.hp_le j3, mul_assoc]
  --> e : ¬Held A ax m  ⊢ (long)
  simp only [if_neg e]; clear e
  --> ⊢ Est (fun d => if carries m ∧ inrange (deg A) (k / 2) then Prog.step2 d (FC A) (XW A 0 0) (XW A 1 0) (XW A 0 1) (XW A 1 1) j ax k f else 0) (0 * y A - …) (max (if mayhold (deg A) m then |idle (deg A) m| * HN j (deg A) else 0) (if carries m then max (mvw j (deg A) (m / 2)) (mvw j (deg A) ((m - m / 16 * 2) / 2)) else 0) * hv (j + 1) (word A))
  by_cases e : carries m ∧ inrange (deg A) (k / 2)
  swap; /-> e : ¬(carries m ∧ inrange (deg A) (k / 2)) -/ exact .zero (fun _ => if_neg e) (by clear * - z0 z2 e v hk; grind) (by positivity)
  --> e : carries m ∧ inrange (deg A) (k / 2)
  simp only [if_pos e, if_pos e.1]
  --> ⊢ Est (fun d => …) … (max … (max (mvw j (deg A) (m / 2)) …) * hv (j + 1) (word A))
  refine (h.step2 a (by split_ifs at hk <;> omega) e.2 j3 ih).cast (?_ : _ = -M k) ?_
  --> ⊢ (0 * y A - if m < 16 then M m else if m / 2 % 2 = 1 then M m + M (m - 2) else 0) = -M k
  · have := e.1; clear * - z0 z2 this v hk; /-> this : carries m -/ grind
  --> ⊢ |cq (deg A) (k / 2) * QQ (ndeg (deg A) (k / 2))| * HN j (ndeg (deg A) (k / 2)) * b_thd j * b_thu j * hv (j + 1) (word A) ≤ … * hv (j + 1) (word A)
  gcongr; refine le_max_of_le_right ?_
  --> ⊢ … ≤ max (mvw j (deg A) (m / 2)) …
  rw [← (mvw_eq j _ _).trans (if_pos e.2)]
  --> ⊢ mvw j (deg A) (k / 2) ≤ max (mvw j (deg A) (m / 2)) (mvw j (deg A) ((m - m / 16 * 2) / 2))
  rcases (by split_ifs at hk <;> omega : k = m ∨ k = m - m / 16 * 2) with e | e <;> simp [e]

lemma Sm.step (h : Sm (3 * j) A) (l : j ≤ 3) : Est (fun d => (at% (step d) A) u j) ((PP QQ)^[j] (YY u) A) (hp j A) := by
  induction' j with j ih generalizing A
  --> h : Sm (3 * 0) A;  l : 0 ≤ 3
  --> ⊢ Est (fun d => Prog.step d (FC A) (XW A 0 0) (XW A 1 0) (XW A 0 1) (XW A 1 1) u 0) ((PP QQ)^[0] (YY u) A) (hp 0 A)
  · exact (Est.const (abs_squash (hp_pos 0 A))).congr (fun d => by rw [step_eq, if_pos rfl, h.fin, YY]) rfl le_rfl
  --> ih : ∀ {A : Cfg}, Sm (3 * j) A → j ≤ 3 → Est (fun d => Prog.step d (FC A) (XW A 0 0) (XW A 1 0) (XW A 0 1) (XW A 1 1) u j) ((PP QQ)^[j] (YY u) A) (hp j A)
  --> h : Sm (3 * (j + 1)) A;  l : j + 1 ≤ 3
  --> ⊢ Est (fun d => Prog.step d (FC A) (XW A 0 0) (XW A 1 0) (XW A 0 1) (XW A 1 1) u (j + 1)) ((PP QQ)^[j + 1] (YY u) A) (hp (j + 1) A)
  replace ih (B) (s) := @ih B s (by omega)
  --> ih : ∀ (B : Cfg), Sm (3 * j) B → Est (fun d => Prog.step d (FC B) (XW B 0 0) (XW B 1 0) (XW B 0 1) (XW B 1 1) u j) ((PP QQ)^[j] (YY u) B) (hp j B)
  rw [iterate_succ_apply']
  --> ⊢ Est … (PP QQ ((PP QQ)^[j] (YY u)) A) (hp (j + 1) A)
  generalize (PP QQ)^[j] (YY u) = y at *
  --> y : Cfg → ℝ;  ih : ∀ (B : Cfg), Sm (3 * j) B → Est … (y B) (hp j B)
  --> ⊢ Est … (PP QQ y A) (hp (j + 1) A)
  let M := MS (fun B => QQ (deg B) * y B) A
  let F := fun ax m => HD A ax m * y A - if m < 16 then M ax m else if m / 2 % 2 = 1 then M ax m + M ax (m - 2) else 0
  refine (est_sample (okWt_mul (FA.1.hn j l _ (Nat.lt_succ_of_le h.2)) (hv_pos (j + 1) (word A)).le) (hp_pos _ A).le
    (μ := fun i => if i = 56 then 2 * idle (deg A) 28 * y A else F (i % 2) (i / 2))
    fun i e => ?_).congr (fun d => by rw [step_eq]; simp only [FC_spec h.2, j.add_one_ne_zero, if_false, Nat.add_sub_cancel]; rfl) ?_ le_rfl
  --> i : ℕ;  e : i < 57  ⊢ (long)
  · split_ifs with a
    --> a : i = 56
    --> ⊢ Est (fun d1 => 2 * idle (deg A) 28 * Prog.step d1 (FC A) (XW A 0 0) (XW A 1 0) (XW A 0 1) (XW A 1 1) u j) (2 * idle (deg A) 28 * y A) (|2 * idle (deg A) 28| * HN j (deg A) * hv (j + 1) (word A))
    · exact ((ih _ (h.mono (by omega))).mul _).mono (by grw [h.hp_le l, mul_assoc])
    --> a : ¬i = 56
    --> ⊢ Est (fun d1 => Prog.step3 d1 (FC A) (XW A 0 0) (XW A 1 0) (XW A 0 1) (XW A 1 1) j (i % 2) (i / 2) fun d2 E v0 v1 v2 v3 => Prog.step d2 E v0 v1 v2 v3 u j) (F (i % 2) (i / 2)) (slotw j (deg A) (i / 2) * hv (j + 1) (word A))
    · exact Sm.step3 (R := 3 * j) h (by omega) (by omega) l ih
  --> ⊢ PP QQ y A = ∑ i ∈ range 57, if i = 56 then 2 * idle (deg A) 28 * y A else F (i % 2) (i / 2)
  have s (n) : ∑ i ∈ range (2 * n), F (i % 2) (i / 2) = ∑ m ∈ range n, ∑ a ∈ range 2, F a m := by
    clear * -; induction n <;> simp [mul_add, sum_range_succ, *, Nat.mul_add_div, add_assoc]
  have t (a) : ∑ m ∈ range 28, F a m = (∑ m ∈ range 28, HD A a m) * y A - ∑ m ∈ range 28, M a m := by
    rw [sum_sub_distrib, sum_mul]; congr 1; simp [sum_range_succ]; ring
  rw [sum_range_succ, sum_ite_of_false (by grind), s 28, sum_comm, PP, (h.mono (by omega)).Hc fun B e => .inl (QQ_ne (left_ne_zero_of_mul e)), if_pos rfl]
  --> ⊢ y A - (dg A * (QQ (deg A) * y A) + ∑ ax ∈ range 2, ∑ m ∈ range 28, MS (fun B => QQ (deg B) * y B) A ax m) = ∑ y ∈ range 2, ∑ x ∈ range 28, F y x + 2 * idle (deg A) 28 * y A
  simp only [t, sum_sub_distrib, ← sum_mul]
  --> ⊢ … = (∑ i ∈ range 2, ∑ m ∈ range 28, HD A i m) * y A - ∑ x ∈ range 2, ∑ m ∈ range 28, M x m + 2 * idle (deg A) 28 * y A
  linear_combination -y A * h.stay
end
end SD
end
section

/-! Sampling a move, the heat kernel and another move; the estimator of one index. -/
namespace SD
open Finset Function Prog Chance
noncomputable section

variable {A B E : Cfg} {ax a m i j k n r t G H c : ℕ} {u : ℝ} {g : Gap}

def rho (ax G H : ℕ) (g : Gap) : ℕ := if gap ax G = g then 1 else if gap ax H = g then 2 else 0
lemma rho_lt : rho ax G H g < 3 := by unfold rho; /-> ⊢ (if gap ax G = g then 1 else if gap ax H = g then 2 else 0) < 3 -/ split_ifs <;> omega
lemma role_eq (l : ax < 2) (k : a < 2) (h : c / 2 ≠ 0) : roleOf c (if a = ax then G else 0) (if a = ax then H else 0) = rho ax G H (gap a c) := by
  simp only [roleOf_eq, rho, gap_inj]; /-> ⊢ (if c = if a = ax then G else 0 then 1 else if c = if a = ax then H else 0 then 2 else 0) = if ax % 2 = a % 2 ∧ G = c then 1 else if ax % 2 = a % 2 ∧ H = c then 2 else 0 -/ grind
lemma Sm.typ (h : Sm 0 E) (l : a < 2) (e : (fr E).act (gap a c)) : typeOf (FC E) a c = typ (fr E) (gap a c) := by
  simp only [typeOf_eq, dir_val l, fm_FC h.2, FC_spec h.2, @islo_FC E (c / 2) (dir a c) h.2 e.2, SD.typ, kind, gap, dir_ax, Nat.mod_eq_of_lt l, add_assoc]; /-> ⊢ 36 * (fr E).m (dir a c) + (4 * (c / 2) + ((if deg E = 1 ∧ a = 0 then 2 else 0) + if (fr E).lo (dir a c, c / 2) then 1 else 0)) = 36 * (fr E).m (dir a c) + (4 * (c / 2) + ((if (fr E).n = 1 ∧ a = 0 then 2 else 0) + if (fr E).lo (dir a c, c / 2) then 1 else 0)) -/ rfl
def GA (E : Cfg) (a i : ℕ) : ℕ := gapAt ((fr E).m (dir a 0)) i
lemma gap_GA : gap a (GA E a i) = if i < (fr E).m (dir a 0) then (dir a 0, i + 1) else (dir a 1, i - (fr E).m (dir a 0) + 1) := by
  rw [GA, gapAt_eq]; /-> ⊢ gap a (if i < (fr E).m (dir a 0) then 2 * i + 2 else 2 * (i - (fr E).m (dir a 0)) + 3) = … -/ split_ifs <;> simp only [gap, Prod.mk.injEq, dir_inj, true_and] <;> omega
lemma act_GA (h : i < deg E) : (fr E).act (gap a (GA E a i)) := by have := m_dir E a; rw [gap_GA]; /-> this : (fr E).m (dir a 0) + (fr E).m (dir a 1) = deg E  ⊢ (fr E).act (if i < (fr E).m (dir a 0) then (dir a 0, i + 1) else (dir a 1, i - (fr E).m (dir a 0) + 1)) -/ split_ifs <;> simp [Fr.act] <;> omega
lemma sum_GA (f : Gap → ℕ) : ∑ g ∈ (fr E).acts, f g = ∑ i ∈ range (deg E), f (gap 0 (GA E 0 i)) + ∑ i ∈ range (deg E), f (gap 1 (GA E 1 i)) := by
  nth_rw 1 [← m_dir E 0, ← m_dir E 1]
  --> ⊢ ∑ g ∈ (fr E).acts, f g = ∑ i ∈ range ((fr E).m (dir 0 0) + (fr E).m (dir 0 1)), f (gap 0 (GA E 0 i)) + ∑ i ∈ range ((fr E).m (dir 1 0) + (fr E).m (dir 1 1)), f (gap 1 (GA E 1 i))
  simp only [sum_acts, sum_range_add, Fin.sum_univ_four, gap_GA]
  simp +contextual only [← mem_range, if_true]
  simp [dir]; /-> ⊢ ∑ k ∈ range ((fr E).m 0), f (0, k + 1) + ∑ k ∈ range ((fr E).m 1), f (1, k + 1) + ∑ k ∈ range ((fr E).m 2), f (2, k + 1) + ∑ k ∈ range ((fr E).m 3), f (3, k + 1) = ∑ x ∈ range ((fr E).m 0), f (0, x + 1) + ∑ k ∈ range ((fr E).m 2), f (2, k + 1) + (∑ x ∈ range ((fr E).m 1), f (1, x + 1) + ∑ k ∈ range ((fr E).m 3), f (3, k + 1)) -/ ring

lemma beta_ge : 1 ≤ BETA := BETA_eq ▸ Real.one_le_exp (by positivity)
def GW (y : Cfg → ℝ) (F : Fr) (w : Wd) : ℝ := ∑ t ∈ range (NT F.n), b_tau t * TT BX F.acts (KE F t) (fun w => y (F.rew w)) w

lemma FT_dec (h : b_fdec c = 65536 * n + 16384 * r + 128 * i + j) (a : r < 3) (b : i + 3 < 128) (l : j < 128) : FT c = FF n r i j := by
  simp only [FT_eq, h]; /-> ⊢ FF ((65536 * n + 16384 * r + 128 * i + j) / 65536) ((65536 * n + 16384 * r + 128 * i + j) / 16384 % 4) ((65536 * n + 16384 * r + 128 * i + j) / 128 % 128) ((65536 * n + 16384 * r + 128 * i + j) % 128) = FF n r i j -/ congr 1 <;> omega

structure Leg (A E : Cfg) (ax G H : ℕ) : Prop where
  side : SIDE ≠ 1
  lt : ax < 2
  s : Sm 0 A
  e : Sm 0 E
  box : ∀ g, word A g + 3 < BX g
  w : ∀ g, g.2 ≠ 0 → word E g + (if gap ax G = g then 1 else 0) = word A g + if gap ax H = g then 1 else 0
  ne : gap ax G = gap ax H → G / 2 = 0
  le : G / 2 ≤ 8 ∧ H / 2 ≤ 8

def lrg (A E : Cfg) (ax G H t : ℕ) (g : Gap) : ℕ := b_lr (b_eu (typ (fr E) g) t) (rho ax G H g) (word A g)
def SPR (A E : Cfg) (ax G H a sh : ℕ) : ℕ := spread (deg E) (XW A a 0) (XW A a 1) (if a = ax then G else 0) (if a = ax then H else 0) sh

variable [FA : Fact Facts]

lemma IW_le (j) : 256 * BETA ^ j ≤ IW j ∧ IW j ≤ 258 * BETA ^ j := by
  have a : BETA ^ 32 = 2 := by rw [BETA_eq, ← Real.exp_nat_mul]; /-> ⊢ Real.exp (↑32 * (Real.log 2 / 32)) = 2 -/ simp [mul_div_cancel₀, Real.exp_log]
  rw [show BETA ^ j = BETA ^ (j % 32) * 2 ^ (j / 32) by rw [← a, ← pow_mul, ← pow_add, Nat.mod_add_div]]
  --> ⊢ 256 * (BETA ^ (j % 32) * 2 ^ (j / 32)) ≤ ↑(IW j) ∧ ↑(IW j) ≤ 258 * (BETA ^ (j % 32) * 2 ^ (j / 32))
  simpa [IW_eq, ← mul_assoc] using FA.1.iw (j % 32) (by omega)

lemma eu_ok (s : SIDE ≠ 1) (h : Sm 0 E) (e : g ∈ (fr E).acts) (l : t < 32) :
    b_eu (typ (fr E) g) t < b_nu ∧ b_ukind (b_eu (typ (fr E) g) t) / 4 = g.2 ∧ EE (b_eu (typ (fr E) g) t) = KE (fr E) t g := by
  obtain ⟨k, m, n, g9⟩ := kind_ok (Nat.lt_succ_of_le h.2) e
  --> k : KOk (kind (fr E) g);  m : g.2 ≤ (fr E).m g.1;  n : (fr E).m g.1 < 9;  g9 : g.2 < 9
  obtain ⟨a, b, -⟩ := ((FA.1.eu.resolve_left s _ k.1 _ n t l).neg_resolve_left k.2).resolve_left (by simpa [kind_spec])
  --> a : b_eu (36 * (fr E).m g.1 + kind (fr E) g) t < b_nu
  --> b : b_ukind (b_eu (36 * (fr E).m g.1 + kind (fr E) g) t) = kind (fr E) g
  rw [← typ] at a b
  --> a : b_eu (typ (fr E) g) t < b_nu;  b : b_ukind (b_eu (typ (fr E) g) t) = kind (fr E) g
  refine ⟨a, by simp [b, kind_spec], funext₂ fun l i => ?_⟩
  --> l i : ℕ  ⊢ EE (b_eu (typ (fr E) g) t) l i = KE (fr E) t g l i
  have d := FA.1.edec _ a (max l i)
  --> d : max l i < boxn (b_ukind (b_eu (typ (fr E) g) t) / 4) → ∀ i_1 < max l i + 1, b_edec (b_eidx (b_eu (typ (fr E) g) t) (max l i) i_1) = 16384 * b_eu (typ (fr E) g) t + 128 * max l i + i_1
  simp only [EE_eq, b, bx_num, kind_spec] at d ⊢
  --> d : max l i < bx g.2 → …
  --> ⊢ (if kind (fr E) g % 2 ≤ min l i ∧ max l i < bx g.2 then ET (b_eidx (b_eu (typ (fr E) g) t) (max l i) (min l i)) else 0) = KE (fr E) t g l i
  refine ite_congr (by simp only [← (kind_spec _ _).2.2, BX, eq_iff_iff]; omega) (fun ⟨_, x, y⟩ => ?_) fun _ => rfl
  --> x✝ : ((fr E).lo g → l ≠ 0 ∧ i ≠ 0) ∧ l < BX g ∧ i < BX g;  left✝ : (fr E).lo g → l ≠ 0 ∧ i ≠ 0
  --> x : l < BX g;  y : i < BX g
  --> ⊢ ET (b_eidx (b_eu (typ (fr E) g) t) (max l i) (min l i)) = EK (typ (fr E) g) t l i
  have := bx_le (Nat.le_of_lt_succ g9)
  --> this : bx g.2 ≤ 128
  have c (u) : (16384 * u + 128 * max l i + min l i) / 16384 = u ∧ (16384 * u + 128 * max l i + min l i) / 128 % 128 = max l i ∧
    (16384 * u + 128 * max l i + min l i) % 128 = min l i := by unfold BX at x y; clear * - x y this; /-> x : l < bx g.2;  y : i < bx g.2 -/ omega
  simp only [ET_eq, d (max_lt x y) _ (Nat.lt_succ_of_le min_le_max), c, b, bx_num, EX_eq, EK, show typ (fr E) g % 36 = _ from Nat.mul_add_mod_self_left .., Nat.mod_eq_of_lt k.1]
  --> ⊢ ∑ x ∈ range (bx (kind (fr E) g / 4)), Real.exp (-(b_utime (b_eu (typ (fr E) g) t) * b_mu (kind (fr E) g) x)) * b_W (kind (fr E) g) x (max l i) * b_W (kind (fr E) g) x (min l i) = ∑ x ∈ range (bx (kind (fr E) g / 4)), Real.exp (-(Cert.tm (typ (fr E) g) t * Cert.mu (kind (fr E) g) x)) * Cert.W (kind (fr E) g) x l * Cert.W (kind (fr E) g) x i
  rcases le_total l i with h | h <;> simp [h, Cert.tm, Cert.mu, Cert.W, mul_right_comm _ (b_W _ _ l)]

namespace Leg
variable (L : Leg A E ax G H)
include L

lemma jump (l : t < 32) (i) (v : Wd) (n : i ≤ 32) : let S := {g ∈ (fr E).acts | 4 * g.2 + g.1.val < i + 4}
    (∀ g, if (fr E).act g ∧ i + 4 ≤ 4 * g.2 + g.1.val then v g < 128 ∧ ((fr E).lo g → v g ≠ 0) else v g = 0) →
    Est (fun d => jump d (FC E) (XW A 0 0) (XW A 1 0) (XW A 0 1) (XW A 1 1) ax G H t (hw v (dir 0 0)) (hw v (dir 1 0)) (hw v (dir 0 1)) (hw v (dir 1 1)) u i)
      (∑ w ∈ cube BX S, (∏ g ∈ S, FF (b_eu (typ (fr E) g) t) (rho ax G H g) (word A g) (w g)) * PP QQ (YY u) ((fr E).rew (v + w)))
      (HN 1 (deg E) * hv 1 v * ∏ g ∈ S, href (rho ax G H g) g.2 (word A g) * (BETA ^ lrg A E ax G H t g / BETA ^ 2000)) := by
  induction' i with i ih generalizing v <;> intro S h
  --> n : 0 ≤ 32;  S : Finset Gap
  --> h : ∀ (g : Gap), if (fr E).act g ∧ 0 + 4 ≤ 4 * g.2 + ↑g.1 then v g < 128 ∧ ((fr E).lo g → v g ≠ 0) else v g = 0
  --> ⊢ Est (fun d => Prog.jump d (FC E) (XW A 0 0) (XW A 1 0) (XW A 0 1) (XW A 1 1) ax G H t (hw v (dir 0 0)) (hw v (dir 1 0)) (hw v (dir 0 1)) (hw v (dir 1 1)) u 0) … …
  · have a : (fr E).Adm v := fun g => by have := h g; clear * - this; /-> g : Gap;  this : if (fr E).act g ∧ 0 + 4 ≤ 4 * g.2 + ↑g.1 then v g < 128 ∧ ((fr E).lo g → v g ≠ 0) else v g = 0  ⊢ (v g ≠ 0 → (fr E).act g) ∧ ((fr E).act g → (fr E).lo g → v g ≠ 0) -/ grind
    have n := deg_of_fr (fr_rew a)
    --> n : deg ((fr E).rew v) = deg E
    have := Sm.step (u := u) (j := 1) (A := (fr E).rew v) ⟨n ▸ L.e.1, n ▸ L.e.2, fun g => by have := h g; rw [word_rew a]; clear * - this; grind⟩ (by omega)
    --> this : Est (fun d => step d (FC ((fr E).rew v)) (XW ((fr E).rew v) 0 0) (XW ((fr E).rew v) 1 0) (XW ((fr E).rew v) 0 1) (XW ((fr E).rew v) 1 1) u 1) ((PP QQ)^[1] (YY u) ((fr E).rew v)) (hp 1 ((fr E).rew v))
    rw [show S = ∅ from filter_false_of_mem fun g e => by have := (mem_acts.1 e).1; /-> g : Gap;  e : g ∈ (fr E).acts;  this : g.2 ≠ 0  ⊢ ¬4 * g.2 + ↑g.1 < 0 + 4 -/ omega]
    --> ⊢ Est … (∑ w ∈ cube BX ∅, (∏ g ∈ ∅, …) * PP QQ (YY u) ((fr E).rew (v + w))) (HN 1 (deg E) * hv 1 v * ∏ g ∈ ∅, …)
    simpa [jump_eq (i := 0), steps_eq, hp, XW, FC, fr_rew a, word_rew a, n] using this.avg (b_nend (fdeg (FC E)))
  --> n : i + 1 ≤ 32;  S : Finset Gap
  --> h : ∀ (g : Gap), if (fr E).act g ∧ i + 1 + 4 ≤ 4 * g.2 + ↑g.1 then v g < 128 ∧ ((fr E).lo g → v g ≠ 0) else v g = 0
  --> ⊢ Est (fun d => Prog.jump d (FC E) (XW A 0 0) (XW A 1 0) (XW A 0 1) (XW A 1 1) ax G H t (hw v (dir 0 0)) (hw v (dir 1 0)) (hw v (dir 0 1)) (hw v (dir 1 1)) u (i + 1)) … …
  have J (d v0 v1 v2 v3) := jump_eq d (FC E) (XW A 0 0) (XW A 1 0) (XW A 0 1) (XW A 1 1) ax G H t v0 v1 v2 v3 u (i + 1)
  generalize ha : (i + 1 + 3) % 2 = a, hc : (i + 1 + 3) / 2 = c at J
  --> a c : ℕ;  ha : (i + 1 + 3) % 2 = a;  hc : (i + 1 + 3) / 2 = c
  have a2 : a < 2 := by omega
  have k (g : Gap) : g = gap a c ↔ 4 * g.2 + g.1.val = i + 4 := by simp only [gap, dir, Prod.ext_iff, Fin.ext_iff]; /-> ⊢ ↑g.1 = a % 2 + 2 * (c % 2) ∧ g.2 = c / 2 ↔ 4 * g.2 + ↑g.1 = i + 4 -/ omega
  have c0 : c / 2 ≠ 0 ∧ c / 2 ≤ 8 := by omega
  simp only [i.add_one_ne_zero, if_false, Nat.add_sub_cancel, dir_val a2, fm_FC L.e.2, role_eq L.lt a2 c0.1, sel_ax a2 (XW A · 0), sel_ax a2 (XW A · 1)] at J
  simp only [J]; clear J ha hc
  replace ih (v) := ih v (by omega)
  have ac : (fr E).act (gap a c) ↔ c / 2 ≤ (fr E).m (dir a c) := and_iff_right c0.1
  split_ifs with e <;> rw [← ac] at e
  swap
  --> e : ¬(fr E).act (gap a c)
  --> ⊢ Est (fun d => Prog.jump d (FC E) (XW A 0 0) (XW A 1 0) (XW A 0 1) (XW A 1 1) ax G H t (hw v (dir 0 0)) (hw v (dir 1 0)) (hw v (dir 0 1)) (hw v (dir 1 1)) u i) … …
  · rw [show S = {g ∈ (fr E).acts | 4 * g.2 + g.1.val < i + 4} from filter_congr fun g m => by have := k g; rw [mem_acts] at m; clear * - this m e; /-> g : Gap;  m : (fr E).act g;  this : g = gap a c ↔ 4 * g.2 + ↑g.1 = i + 4  ⊢ 4 * g.2 + ↑g.1 < i + 1 + 4 ↔ 4 * g.2 + ↑g.1 < i + 4 -/ grind]
    --> ⊢ Est … (∑ w ∈ cube BX ({g ∈ (fr E).acts | 4 * g.2 + ↑g.1 < i + 4}), (∏ g ∈ (fr E).acts with 4 * g.2 + ↑g.1 < i + 4, …) * PP QQ (YY u) ((fr E).rew (v + w))) (HN 1 (deg E) * hv 1 v * ∏ g ∈ (fr E).acts with 4 * g.2 + ↑g.1 < i + 4, …)
    exact ih v fun g => by have a := h g; have := k g; clear * - this a e; /-> e : ¬(fr E).act (gap a✝ c);  g : Gap;  a : if (fr E).act g ∧ i + 1 + 4 ≤ 4 * g.2 + ↑g.1 then v g < 128 ∧ ((fr E).lo g → v g ≠ 0) else v g = 0;  this : g = gap a✝ c ↔ 4 * g.2 + ↑g.1 = i + 4  ⊢ if (fr E).act g ∧ i + 4 ≤ 4 * g.2 + ↑g.1 then v g < 128 ∧ ((fr E).lo g → v g ≠ 0) else v g = 0 -/ grind
  --> e : (fr E).act (gap a c)
  --> ⊢ Est (fun d => jump2 d (FC E) (XW A a 0) (XW A a 1) a c (rho ax G H (gap a c)) t fun j d1 => Prog.jump d1 (FC E) (XW A 0 0) (XW A 1 0) (XW A 0 1) (XW A 1 1) ax G H t (upd4 (hw v (dir 0 0)) 0 a 0 0 c j) (upd4 (hw v (dir 1 0)) 1 a 0 0 c j) (upd4 (hw v (dir 0 1)) 2 a 0 0 c j) (upd4 (hw v (dir 1 1)) 3 a 0 0 c j) u i) … …
  obtain ⟨nu, k4, ee⟩ := eu_ok L.side L.e (mem_acts.2 e) l
  --> nu : b_eu (typ (fr E) (gap a c)) t < b_nu
  --> k4 : b_ukind (b_eu (typ (fr E) (gap a c)) t) / 4 = (gap a c).2
  --> ee : EE (b_eu (typ (fr E) (gap a c)) t) = KE (fr E) t (gap a c)
  have o := (okJump_eq ..).1 (FA.1.jump _ nu _ (@rho_lt ax G H (gap a c)) (word A (gap a c)) (by rw [k4, bx_num]; /-> ⊢ word A (gap a c) < bx (gap a c).2 -/ exact Nat.lt_of_add_right_lt (L.box _)))
  simp only [k4, bx_num, ← lrg.eq_1] at o
  simp only [jump2, L.e.typ a2 e, L.s.ltr2, bx_num]
  --> ⊢ Est (fun d => sample d (b_bjump (b_eu (typ (fr E) (gap a c)) t) (rho ax G H (gap a c)) (word A (gap a c))) (bx (c / 2)) fun j d1 => FT (b_bjump (b_eu (typ (fr E) (gap a c)) t) (rho ax G H (gap a c)) (word A (gap a c)) + j) * …) … …
  obtain ⟨o, ft⟩ := o
  --> o : okWt (b_bjump (b_eu (typ (fr E) (gap a c)) t) (rho ax G H (gap a c)) (word A (gap a c))) (bx (gap a c).2) (href (rho ax G H (gap a c)) (gap a c).2 (word A (gap a c)) * (BETA ^ lrg A E ax G H t (gap a c) / BETA ^ 2000)) fun i => |FT (b_bjump (b_eu (typ (fr E) (gap a c)) t) (rho ax G H (gap a c)) (word A (gap a c)) + i)| * HH 1 (gap a c).2 i
  --> ft : ∀ i < bx (gap a c).2, b_fdec (b_bjump (b_eu (typ (fr E) (gap a c)) t) (rho ax G H (gap a c)) (word A (gap a c)) + i) = 65536 * b_eu (typ (fr E) (gap a c)) t + 16384 * rho ax G H (gap a c) + 128 * word A (gap a c) + i
  replace ft (j l) := FT_dec (ft j l) rho_lt ((L.box _).trans_le (bx_le c0.2)) (l.trans_le (bx_le c0.2))
  --> ft : ∀ j < bx (gap a c).2, FT (… + j) = FF (b_eu (typ (fr E) (gap a c)) t) (rho ax G H (gap a c)) (word A (gap a c)) j
  rw [funext fun d => sample_congr fun j l => by rw [ft j l]]
  --> ⊢ Est (fun d => sample d … (bx (c / 2)) fun j d1 => FF (b_eu (typ (fr E) (gap a c)) t) (rho ax G H (gap a c)) (word A (gap a c)) j * …) … …
  simp +contextual only [okWt, ft] at o
  --> o : ∑ i ∈ range (bx (gap a c).2), wt … ≤ 65536 ∧ ∀ i < bx (gap a c).2, |FF (b_eu (typ (fr E) (gap a c)) t) (rho ax G H (gap a c)) (word A (gap a c)) i| * HH 1 (gap a c).2 i * 65536 ≤ href (rho ax G H (gap a c)) (gap a c).2 (word A (gap a c)) * (BETA ^ lrg A E ax G H t (gap a c) / BETA ^ 2000) * ↑(wt (b_bjump (b_eu (typ (fr E) (gap a c)) t) (rho ax G H (gap a c)) (word A (gap a c)) + i))
  clear ft
  have W (j k s) (l : s < 2) := @hw_mw a s 0 j 0 c v (by simp) (by omega) (by simp) k l
  --> W : ∀ (j k s : ℕ), s < 2 → hw (mw v (gap a 0) 0 (gap a c) j) (dir k s) = if k % 2 = a % 2 then upd (hw v (dir k s)) s 0 0 c j else hw v (dir k s)
  have b := bx_le c0.2
  --> b : bx (c / 2) ≤ 128
  rw [← @gap_snd a] at b c0 ⊢
  --> c0 : (gap a c).2 ≠ 0 ∧ (gap a c).2 ≤ 8;  b : bx (gap a c).2 ≤ 128
  --> ⊢ Est (fun d => sample d … (bx (gap a c).2) …) … …
  generalize gap a c = g at *
  --> g : Gap;  k : ∀ (g_1 : Gap), g_1 = g ↔ 4 * g_1.2 + ↑g_1.1 = i + 4;  c0 : g.2 ≠ 0 ∧ g.2 ≤ 8
  --> ac : (fr E).act g ↔ c / 2 ≤ (fr E).m (dir a c);  e : (fr E).act g;  nu : b_eu (typ (fr E) g) t < b_nu
  --> k4 : b_ukind (b_eu (typ (fr E) g) t) / 4 = g.2;  ee : EE (b_eu (typ (fr E) g) t) = KE (fr E) t g
  --> o : ∑ i ∈ range (bx g.2), wt (b_bjump (b_eu (typ (fr E) g) t) (rho ax G H g) (word A g) + i) ≤ 65536 ∧ ∀ i < bx g.2, |FF (b_eu (typ (fr E) g) t) (rho ax G H g) (word A g) i| * HH 1 g.2 i * 65536 ≤ href (rho ax G H g) g.2 (word A g) * (BETA ^ lrg A E ax G H t g / BETA ^ 2000) * ↑(wt (b_bjump (b_eu (typ (fr E) g) t) (rho ax G H g) (word A g) + i))
  --> W : ∀ (j k s : ℕ), s < 2 → hw (mw v (gap a 0) 0 g j) (dir k s) = …;  b : bx g.2 ≤ 128
  --> ⊢ Est (fun d => sample d (b_bjump (b_eu (typ (fr E) g) t) (rho ax G H g) (word A g)) (bx g.2) fun j d1 => FF (b_eu (typ (fr E) g) t) (rho ax G H g) (word A g) j * …) … …
  have N : g ∉ {g ∈ (fr E).acts | 4 * g.2 + g.1.val < i + 4} := fun x => (mem_filter.1 x).2.ne ((k g).1 rfl)
  rw [show S = insert g {g ∈ (fr E).acts | 4 * g.2 + g.1.val < i + 4} by
    ext g'; have := k g'; simp only [S, mem_insert, mem_filter, mem_acts]; clear * - this e; grind, sum_cube N, sum_comm]
  --> ⊢ Est … (∑ y ∈ range (BX g), ∑ x ∈ cube BX ({g ∈ (fr E).acts | 4 * g.2 + ↑g.1 < i + 4}), (∏ g_1 ∈ insert g ({g ∈ (fr E).acts | 4 * g.2 + ↑g.1 < i + 4}), FF (b_eu (typ (fr E) g_1) t) (rho ax G H g_1) (word A g_1) (update x g y g_1)) * PP QQ (YY u) ((fr E).rew (v + update x g y))) (HN 1 (deg E) * hv 1 v * ∏ g ∈ insert g ({g ∈ (fr E).acts | 4 * g.2 + ↑g.1 < i + 4}), …)
  simp only [prod_insert N]
  have p (r k l j) : 0 ≤ href r k l * (BETA ^ j / BETA ^ 2000) := by have := HH_pos 0 k l; have := beta_ge; rw [href_eq]; /-> this✝ : 0 < HH 0 k l;  this : 1 ≤ BETA  ⊢ 0 ≤ (if r = 1 ∧ l = 1 then 1 else HH 0 k l) * (BETA ^ j / BETA ^ 2000) -/ positivity
  have z : v g = 0 := (if_neg (by have := (k g).1 rfl; omega)).mp (h g)
  refine (est_sample' o (HN 1 (deg E) * hv 1 v * ∏ g ∈ (fr E).acts with 4 * g.2 + g.1.val < i + 4, href (rho ax G H g) g.2 (word A g) * (BETA ^ lrg A E ax G H t g / BETA ^ 2000))
    (mul_nonneg (mul_pos (HN_pos ..) (hv_pos ..)).le (prod_nonneg fun _ _ => p ..)) (p ..)
    fun j x y => (ih (update v g j) fun g' => ?_).congr (fun d => ?_) rfl (le_of_eq ?_)).congr (fun _ => rfl) (sum_congr rfl fun j _ => ?_) (mul_left_comm ..).le
  --> j : ℕ;  x : j < bx g.2;  y : FF (b_eu (typ (fr E) g) t) (rho ax G H g) (word A g) j ≠ 0;  g' : Gap
  --> ⊢ if (fr E).act g' ∧ i + 4 ≤ 4 * g'.2 + ↑g'.1 then update v g j g' < 128 ∧ ((fr E).lo g' → update v g j g' ≠ 0) else update v g j g' = 0
  · have q : (fr E).lo g → j ≠ 0 := fun l e => y (by simp [FF_eq, ee, KE, l, e])
    have := k g'; have r := h g'; clear * - this r q x b e; /-> this : g' = g ↔ 4 * g'.2 + ↑g'.1 = i + 4;  r : if (fr E).act g' ∧ i + 1 + 4 ≤ 4 * g'.2 + ↑g'.1 then v g' < 128 ∧ ((fr E).lo g' → v g' ≠ 0) else v g' = 0 -/ grind
  --> j : ℕ;  x : j < bx g.2;  y : FF (b_eu (typ (fr E) g) t) (rho ax G H g) (word A g) j ≠ 0;  d : Draw
  --> ⊢ Prog.jump d (FC E) (XW A 0 0) (XW A 1 0) (XW A 0 1) (XW A 1 1) ax G H t (upd4 (hw v (dir 0 0)) 0 a 0 0 c j) (upd4 (hw v (dir 1 0)) 1 a 0 0 c j) (upd4 (hw v (dir 0 1)) 2 a 0 0 c j) (upd4 (hw v (dir 1 1)) 3 a 0 0 c j) u i = Prog.jump d (FC E) (XW A 0 0) (XW A 1 0) (XW A 0 1) (XW A 1 1) ax G H t (hw (update v g j) (dir 0 0)) (hw (update v g j) (dir 1 0)) (hw (update v g j) (dir 0 1)) (hw (update v g j) (dir 1 1)) u i
  · rw [show update v g j = mw v (gap a 0) 0 g j by ext; unfold mw; clear * - z; /-> ⊢ update v g j x✝ = (v x✝ + if g = x✝ then j else 0) - if gap a 0 = x✝ then 0 else 0 -/ grind]
    --> ⊢ … = Prog.jump d (FC E) (XW A 0 0) (XW A 1 0) (XW A 0 1) (XW A 1 1) ax G H t (hw (mw v (gap a 0) 0 g j) (dir 0 0)) (hw (mw v (gap a 0) 0 g j) (dir 1 0)) (hw (mw v (gap a 0) 0 g j) (dir 0 1)) (hw (mw v (gap a 0) 0 g j) (dir 1 1)) u i
    simp [W, upd4_eq, Nat.mod_eq_of_lt a2]
  --> j : ℕ;  x : j < bx g.2;  y : FF (b_eu (typ (fr E) g) t) (rho ax G H g) (word A g) j ≠ 0
  --> ⊢ HN 1 (deg E) * hv 1 (update v g j) * ∏ g ∈ (fr E).acts with 4 * g.2 + ↑g.1 < i + 4, … = HH 1 g.2 j * (HN 1 (deg E) * hv 1 v * ∏ g ∈ (fr E).acts with 4 * g.2 + ↑g.1 < i + 4, href (rho ax G H g) g.2 (word A g) * (BETA ^ lrg A E ax G H t g / BETA ^ 2000))
  · simp +contextual only [hv, ← mul_prod_erase _ _ (mem_GS.2 c0.2), z, HH_zero, update_self, @ne_of_mem_erase _ _ GS g, update_of_ne, ne_eq, not_false_eq_true]
    --> ⊢ HN 1 (deg E) * (HH 1 g.2 j * ∏ x ∈ GS.erase g, HH 1 x.2 (v x)) * … = HH 1 g.2 j * (HN 1 (deg E) * (1 * ∏ x ∈ GS.erase g, HH 1 x.2 (v x)) * …)
    ring
  --> j : ℕ;  x✝ : j ∈ range (bx g.2)  ⊢ (long)
  · rw [mul_sum]; refine sum_congr rfl fun w x => ?_
    --> w : Wd;  x : w ∈ cube BX ({g ∈ (fr E).acts | 4 * g.2 + ↑g.1 < i + 4})
    --> ⊢ (FF (b_eu (typ (fr E) g) t) (rho ax G H g) (word A g) (update w g j g) * ∏ g_1 ∈ (fr E).acts with 4 * g_1.2 + ↑g_1.1 < i + 4, FF (b_eu (typ (fr E) g_1) t) (rho ax G H g_1) (word A g_1) (update w g j g_1)) * PP QQ (YY u) ((fr E).rew (v + update w g j)) = … * ((∏ g ∈ (fr E).acts with 4 * g.2 + ↑g.1 < i + 4, FF (b_eu (typ (fr E) g) t) (rho ax G H g) (word A g) (w g)) * PP QQ (YY u) ((fr E).rew (update v g j + w)))
    have := (if_neg N).mp (mem_cube.1 x g)
    --> this : w g = 0
    rw [update_self, mul_assoc, show v + update w g j = update v g j + w by ext; simp only [Pi.add_apply]; clear * - z this; /-> ⊢ v x✝ + update w g j x✝ = update v g j x✝ + w x✝ -/ grind,
      prod_congr rfl fun _ e => by rw [update_of_ne (ne_of_mem_of_not_mem e N)]]

omit FA in
lemma act : (G / 2 ≠ 0 → word A (gap ax G) ≠ 0 ∧ (word A (gap ax G) ≠ 1 → gap ax G ∈ (fr E).acts)) ∧ (H / 2 ≠ 0 → gap ax H ∈ (fr E).acts) ∧
    ∀ g, word A g ≠ 0 → gap ax G ≠ g → g ∈ (fr E).acts := by
  have a (g) := mem_acts.2 ∘ (adm_word E g).1
  --> a : ∀ (g : Gap), word E g ≠ 0 → g ∈ (fr E).acts
  have w := L.w
  --> w : ∀ (g : Gap), g.2 ≠ 0 → (word E g + if gap ax G = g then 1 else 0) = word A g + if gap ax H = g then 1 else 0
  have n := L.ne
  --> n : gap ax G = gap ax H → G / 2 = 0
  have z := @word_dummy A
  --> z : ∀ {g : Gap}, g.2 = 0 → word A g = 0
  simp only [← @gap_snd ax] at n ⊢
  --> n : gap ax G = gap ax H → (gap ax G).2 = 0
  --> ⊢ ((gap ax G).2 ≠ 0 → …) ∧ ((gap ax H).2 ≠ 0 → gap ax H ∈ (fr E).acts) ∧ …
  generalize gap ax G = G, gap ax H = H at a w n ⊢
  --> L : Leg A E ax G✝ H✝;  G H : Gap
  --> w : ∀ (g : Gap), g.2 ≠ 0 → (word E g + if G = g then 1 else 0) = word A g + if H = g then 1 else 0
  --> n : G = H → G.2 = 0
  --> ⊢ (G.2 ≠ 0 → word A G ≠ 0 ∧ (word A G ≠ 1 → G ∈ (fr E).acts)) ∧ (H.2 ≠ 0 → H ∈ (fr E).acts) ∧ ∀ (g : Gap), word A g ≠ 0 → G ≠ g → g ∈ (fr E).acts
  have x := w G; have y := w H
  --> x : G.2 ≠ 0 → (word E G + if G = G then 1 else 0) = word A G + if H = G then 1 else 0
  --> y : H.2 ≠ 0 → (word E H + if G = H then 1 else 0) = word A H + if H = H then 1 else 0
  clear * - a w n z x y; grind

lemma kernel (l : t < 32) (w : Wd) : ∏ g ∈ (fr E).acts, FF (b_eu (typ (fr E) g) t) (rho ax G H g) (word A g) (w g) =
    ∑ i ∈ range 4, MD (G / 2) (word A (gap ax G)) i * ∑ j ∈ range 4, MM (H / 2) (word A (gap ax H)) j *
      ∏ g ∈ (fr E).acts, KE (fr E) t g (mw (word A) (gap ax G) i (gap ax H) j g) (w g) := by
  have p (c : ℕ → ℝ) (a : Gap → ℕ → ℝ) (G) (h : G ∉ (fr E).acts → ∑ i ∈ range 4, c i = 1) : ∑ i ∈ range 4, c i * ∏ g ∈ (fr E).acts, a g (if G = g then i else 0) =
      ∏ g ∈ (fr E).acts, if G = g then ∑ i ∈ range 4, c i * a g i else a g 0 := by
    by_cases e : G ∈ (fr E).acts
    --> e : G ∈ (fr E).acts
    · simp +contextual only [← mul_prod_erase _ _ e, @eq_comm _ G, @ne_of_mem_erase _ _ (fr E).acts G, if_true, if_false, sum_mul, mul_assoc]
    --> e : G ∉ (fr E).acts
    · simp +contextual only [fun g (x : g ∈ _) => (ne_of_mem_of_not_mem x e).symm, if_false, ← sum_mul, h e, one_mul]
  obtain ⟨x, y, -⟩ := L.act
  --> x : G / 2 ≠ 0 → word A (gap ax G) ≠ 0 ∧ (word A (gap ax G) ≠ 1 → gap ax G ∈ (fr E).acts)
  --> y : H / 2 ≠ 0 → gap ax H ∈ (fr E).acts
  simp only [mw, fun i => p (MM (H / 2) (word A (gap ax H))) (fun g j => KE (fr E) t g (word A g + j - if gap ax G = g then i else 0) (w g)) (gap ax H)
    fun e => by simp [not_imp_comm.1 y e, MM]]
  --> ⊢ … = ∑ x ∈ range 4, MD (G / 2) (word A (gap ax G)) x * ∏ g ∈ (fr E).acts, if gap ax H = g then ∑ i ∈ range 4, MM (H / 2) (word A (gap ax H)) i * KE (fr E) t g (word A g + i - if gap ax G = g then x else 0) (w g) else KE (fr E) t g (word A g + 0 - if gap ax G = g then x else 0) (w g)
  refine .trans (prod_congr rfl fun g e => ?_) (p _ (fun g i => if gap ax H = g then ∑ j ∈ range 4, MM (H / 2) (word A (gap ax H)) j *
    KE (fr E) t g (word A g + j - i) (w g) else KE (fr E) t g (word A g + 0 - i) (w g)) _ fun e => ?_).symm
  --> g : Gap;  e : g ∈ (fr E).acts
  --> ⊢ … = if gap ax G = g then ∑ i ∈ range 4, MD (G / 2) (word A (gap ax G)) i * if gap ax H = g then ∑ j ∈ range 4, MM (H / 2) (word A (gap ax H)) j * KE (fr E) t g (word A g + j - i) (w g) else KE (fr E) t g (word A g + 0 - i) (w g) else if gap ax H = g then ∑ j ∈ range 4, MM (H / 2) (word A (gap ax H)) j * KE (fr E) t g (word A g + j - 0) (w g) else KE (fr E) t g (word A g + 0 - 0) (w g)
  · simp only [FF_eq, eu_ok L.side L.e e l, MM_num, MD_num, rho]
    --> ⊢ (if (if gap ax G = g then 1 else if gap ax H = g then 2 else 0) = 0 then KE (fr E) t g (word A g) (w g) else if (if gap ax G = g then 1 else if gap ax H = g then 2 else 0) = 1 then ∑ x ∈ range 4, MD g.2 (word A g) x * KE (fr E) t g (word A g - x) (w g) else ∑ x ∈ range 4, MM g.2 (word A g) x * KE (fr E) t g (word A g + x) (w g)) = …
    by_cases a : gap ax G = g <;> by_cases b : gap ax H = g
    --> a : gap ax G = g;  b : gap ax H = g
    · exact ((mem_acts.1 e).1 (a ▸ L.ne (a.trans b.symm))).elim
    --> a : gap ax G = g;  b : ¬gap ax H = g
    all_goals simp only [← @gap_snd ax]; simp [a, b]
  --> e : gap ax G ∉ (fr E).acts  ⊢ ∑ i ∈ range 4, MD (G / 2) (word A (gap ax G)) i = 1
  by_cases z : G / 2 = 0
  --> z : G / 2 = 0
  · simpa [z, dn] using congrFun (@dn_zero _ 1) _
  --> z : ¬G / 2 = 0
  · simp [not_imp_comm.1 (x z).2 e, sum_range_succ, MD, MM, z]

lemma LR_at (l : t < 32) (k : a < 2) (e : (fr E).act (gap a c)) (y) :
    LR (lrAt y c (XW A a 0) (XW A a 1) (if a = ax then G else 0) (if a = ax then H else 0) + t) =
    let f := fun y => b_lr (b_eu y t) (rho ax G H (gap a c)) (word A (gap a c))
    if y < 324 then f y else max (max (f (y - 324)) (f (y - 323))) (max (f (y / 4 * 4 - 324)) (f (y / 4 * 4 - 323))) := by
  have b := (L.box _).trans_le (bx_le (e.2.trans ((m_le _ _).trans L.e.2)))
  --> b : word A (gap a c) + 3 < 128
  have r := @rho_lt ax G H (gap a c)
  --> r : rho ax G H (gap a c) < 3
  rw [lrAt_eq, role_eq L.lt k e.1, L.s.ltr2]
  --> ⊢ LR (12288 * y + 4096 * rho ax G H (gap a c) + 32 * word A (gap a c) + t) = …
  generalize rho _ _ _ _ = x, word A _ = w at b r ⊢
  --> x w : ℕ;  b : w + 3 < 128;  r : x < 3
  --> ⊢ LR (12288 * y + 4096 * x + 32 * w + t) = let f := fun y => b_lr (b_eu y t) x w; …
  generalize h : _ + t = i
  --> i : ℕ;  h : 12288 * y + 4096 * x + 32 * w + t = i
  --> ⊢ LR i = let f := fun y => b_lr (b_eu y t) x w; if y < 324 then f y else max (max (f (y - 324)) (f (y - 323))) (max (f (y / 4 * 4 - 324)) (f (y / 4 * 4 - 323)))
  simp only [LR_eq, lr_eq, show i / 12288 = y ∧ i / 4096 % 3 = x ∧ i / 32 % 128 = w ∧ i % 32 = t by omega]

lemma spread (k : a < 2) (sh) : ∑ t ∈ range (NT (deg E)),
    IW (2 * (b_lt t + ∑ i ∈ range (deg E), lrg A E ax G H t (gap a (GA E a i)) - (2000 * deg E + sh))) ≤ SPR A E ax G H a sh := by
  have w : word E = mw (word A) (gap ax G) (min (G / 2) 1) (gap ax H) (min (H / 2) 1) := funext fun g => by
    --> g : Gap  ⊢ word E g = mw (word A) (gap ax G) (min (G / 2) 1) (gap ax H) (min (H / 2) 1) g
    have w := L.w g; have a := @word_dummy A g; have b := @word_dummy E g
    --> k : a✝ < 2
    --> w : g.2 ≠ 0 → (word E g + if gap ax G = g then 1 else 0) = word A g + if gap ax H = g then 1 else 0
    --> a : g.2 = 0 → word A g = 0;  b : g.2 = 0 → word E g = 0
    simp only [← @gap_snd ax, mw]; clear * - w a b; /-> ⊢ word E g = (word A g + if gap ax H = g then min (gap ax H).2 1 else 0) - if gap ax G = g then min (gap ax G).2 1 else 0 -/ grind
  have x (s) (l : s < 2) : upd (XW A a s) s (if a = ax then G else 0) (min ((if a = ax then G else 0) / 2) 1)
      (if a = ax then H else 0) (min ((if a = ax then H else 0) / 2) 1) = XW E a s := by
    have := L.le; have := fun h => (L.act.1 h).1
    --> this✝ : G / 2 ≤ 8 ∧ H / 2 ≤ 8;  this : G / 2 ≠ 0 → word A (gap ax G) ≠ 0
    rw [XW, XW, w, hw_mw (by omega) (by omega) (by omega) a l, Nat.mod_eq_of_lt k, Nat.mod_eq_of_lt L.lt]
    --> ⊢ upd (hw (word A) (dir a s)) s (if a = ax then G else 0) … (if a = ax then H else 0) … = if a = ax then upd (hw (word A) (dir a s)) s G (min (G / 2) 1) H (min (H / 2) 1) else hw (word A) (dir a s)
    split_ifs <;> simp [upd_eq]
  have s (n x y G H m lo hi) (a : lo ≤ m) (b : m < hi) : split1 n m x y G H sh ≤ splits n x y G H sh lo hi := by
    induction' hi with hi ih
    --> b : m < 0  ⊢ split1 n m x y G H sh ≤ splits n x y G H sh lo 0
    · omega
    --> ih : m < hi → split1 n m x y G H sh ≤ splits n x y G H sh lo hi;  b : m < hi + 1
    --> ⊢ split1 n m x y G H sh ≤ splits n x y G H sh lo (hi + 1)
    rw [splits_eq]; clear * - a b ih; /-> ⊢ split1 n m x y G H sh ≤ if hi + 1 ≤ lo then 0 else max (split1 n (hi + 1 - 1) x y G H sh) (splits n x y G H sh lo (hi + 1 - 1)) -/ grind
  have m := m_dir E a
  --> m : (fr E).m (dir a 0) + (fr E).m (dir a 1) = deg E
  simp only [SPR, spread_eq, x 0 two_pos, x 1 one_lt_two]
  --> ⊢ … ≤ splits (deg E) (XW A a 0) (XW A a 1) (if a = ax then G else 0) (if a = ax then H else 0) sh (below (XW E a 0) (XW E a 0)) (deg E + 1 - below (XW E a 1) (XW E a 1))
  grw [← s _ _ _ _ _ _ _ _ (L.e.bel_le a 0) (by have := L.e.bel_le a 1; omega), split1_eq]
  --> ⊢ … ≤ have «at» := fun i => lrAt ((324 + 36 * if i < (fr E).m (dir a 0) then (fr E).m (dir a 0) else deg E - (fr E).m (dir a 0)) + 4 * (gapAt ((fr E).m (dir a 0)) i / 2) + if deg E = 1 then 2 else 0) (gapAt ((fr E).m (dir a 0)) i) (XW A a 0) (XW A a 1) (if a = ax then G else 0) (if a = ax then H else 0); ∑ t ∈ range (NT (deg E)), IW (2 * (b_lt t + ∑ i ∈ range (deg E), LR («at» i + t) - (2000 * deg E + sh)))
  have M : Monotone IW := monotone_nat_of_le_succ fun j => Nat.cast_le.1 ((IW_le j).2.trans (le_trans (by
    --> j : ℕ  ⊢ 258 * BETA ^ j ≤ 256 * BETA ^ (j + 1)
    have : 1.01 ≤ BETA := by grw [BETA_eq, ← Real.add_one_le_exp, ← Real.log_two_gt_d9]; /-> ⊢ 1.01 ≤ 0.6931471803 / 32 + 1 -/ norm_num
    rw [pow_succ]; nlinarith [one_le_pow₀ (n := j) beta_ge]) (IW_le _).1))
  refine sum_le_sum fun t l => M ?_
  --> t : ℕ;  l : t ∈ range (NT (deg E))
  --> ⊢ 2 * … ≤ 2 * (b_lt t + ∑ i ∈ range (deg E), LR ((fun i => …) i + t) - (2000 * deg E + sh))
  gcongr with i n
  --> i : ℕ;  n : i ∈ range (deg E)  ⊢ lrg A E ax G H t (gap a (GA E a i)) ≤ …
  have e := @act_GA E a i (mem_range.1 n)
  --> e : (fr E).act (gap a (GA E a i))
  simp only [← GA.eq_1, L.LR_at (t := t) (by simp [NT_eq] at l; omega) k e]
  rw [if_neg (by omega), lrg, show ite (i < _) _ _ = (fr E).m (gap a (GA E a i)).1 by rw [gap_GA]; split_ifs <;> simp [← m], ← @gap_snd a]
  generalize gap a _ = g
  --> g : Gap  ⊢ (long)
  generalize h : 324 + _ + _ + _ = y
  --> y : ℕ;  h : (324 + 36 * (fr E).m g.1 + 4 * g.2 + if deg E = 1 then 2 else 0) = y
  --> ⊢ b_lr (b_eu (typ (fr E) g) t) (rho ax G H g) (word A g) ≤ max (max (b_lr (b_eu (y - 324) t) (rho ax G H g) (word A g)) (b_lr (b_eu (y - 323) t) (rho ax G H g) (word A g))) (max (b_lr (b_eu (y / 4 * 4 - 324) t) (rho ax G H g) (word A g)) (b_lr (b_eu (y / 4 * 4 - 323) t) (rho ax G H g) (word A g)))
  rcases (by simp only [← h, typ, kind, show (fr E).n = deg E from rfl]; clear * -; split_ifs <;> omega :
    typ (fr E) g = y - 324 ∨ typ (fr E) g = y - 323 ∨ typ (fr E) g = y / 4 * 4 - 324 ∨ typ (fr E) g = y / 4 * 4 - 323) with h | h | h | h <;> simp [h]

lemma heat (s0 s1) : Est (fun d => heat d (FC E) (XW A 0 0) (XW A 1 0) (XW A 0 1) (XW A 1 1) ax G H (s0 + s1) u)
    (∑ i ∈ range 4, MD (G / 2) (word A (gap ax G)) i * ∑ j ∈ range 4, MM (H / 2) (word A (gap ax H)) j *
      GW (PP QQ (YY u)) (fr E) (mw (word A) (gap ax G) i (gap ax H) j))
    (HN 1 (deg E) * (hv 0 (word A) / if word A (gap ax G) = 1 then HH 0 (G / 2) 1 else 1) * (BETA ^ s0 / BETA ^ 500) * (BETA ^ s1 / BETA ^ 500) / 256 *
      (1.01 * (√(SPR A E ax G H 0 s0) * √(SPR A E ax G H 1 s1)))) := by
  have b1 := beta_ge
  --> b1 : 1 ≤ BETA
  have hr : (hv 0 (word A) / if word A (gap ax G) = 1 then HH 0 (G / 2) 1 else 1) = ∏ g ∈ (fr E).acts, href (rho ax G H g) g.2 (word A g) := by
    rw [prod_subset (s₂ := GS) (fun g e => mem_GS.2 ((mem_acts.1 e).2.trans ((m_le _ _).trans L.e.2))) fun g _ e => by
      --> g : Gap;  x✝ : g ∈ GS;  e : g ∉ (fr E).acts  ⊢ href (rho ax G H g) g.2 (word A g) = 1
      have a := L.act; have b := @word_dummy A g; have c := @gap_snd ax G
      --> a : (G / 2 ≠ 0 → word A (gap ax G) ≠ 0 ∧ (word A (gap ax G) ≠ 1 → gap ax G ∈ (fr E).acts)) ∧ (H / 2 ≠ 0 → gap ax H ∈ (fr E).acts) ∧ ∀ (g : Gap), word A g ≠ 0 → gap ax G ≠ g → g ∈ (fr E).acts
      --> b : g.2 = 0 → word A g = 0;  c : (gap ax G).2 = G / 2
      simp only [href_eq, rho]; clear * - a b c e; /-> ⊢ (if (if gap ax G = g then 1 else if gap ax H = g then 2 else 0) = 1 ∧ word A g = 1 then 1 else HH 0 g.2 (word A g)) = 1 -/ grind [HH_zero]]
    --> ⊢ … = ∏ x ∈ GS, href (rho ax G H x) x.2 (word A x)
    simp +contextual only [hv, ← mul_prod_erase _ _ ((@mem_GS (gap ax G)).2 L.le.1), href_eq, @ne_of_mem_erase _ _ GS (gap ax G), false_and, if_false, true_and,
      show ∀ g, rho ax G H g = 1 ↔ g = gap ax G by unfold rho; clear * -; /-> ⊢ ∀ (g : Gap), (if gap ax G = g then 1 else if gap ax H = g then 2 else 0) = 1 ↔ g = gap ax G -/ grind]
    --> ⊢ ((HH 0 (gap ax G).2 (word A (gap ax G)) * ∏ g ∈ GS.erase (gap ax G), HH 0 g.2 (word A g)) / …) = (if word A (gap ax G) = 1 then 1 else HH 0 (gap ax G).2 (word A (gap ax G))) * ∏ g ∈ GS.erase (gap ax G), HH 0 g.2 (word A g)
    split_ifs with e <;> simp [e, (HH_pos ..).ne']
  generalize hX : _ / (256 : ℝ) = X
  --> X : ℝ
  --> hX : HN 1 (deg E) * (hv 0 (word A) / if word A (gap ax G) = 1 then HH 0 (G / 2) 1 else 1) * (BETA ^ s0 / BETA ^ 500) * (BETA ^ s1 / BETA ^ 500) / 256 = X
  --> ⊢ Est (fun d => Prog.heat d (FC E) (XW A 0 0) (XW A 1 0) (XW A 0 1) (XW A 1 1) ax G H (s0 + s1) u) (∑ i ∈ range 4, MD (G / 2) (word A (gap ax G)) i * ∑ j ∈ range 4, MM (H / 2) (word A (gap ax H)) j * GW (PP QQ (YY u)) (fr E) (mw (word A) (gap ax G) i (gap ax H) j)) (X * (1.01 * (√↑(SPR A E ax G H 0 s0) * √↑(SPR A E ax G H 1 s1))))
  have X0 : 0 ≤ X := by have := HN_pos 1 (deg E); have := hv_pos 0 (word A); have := HH_pos 0 (G / 2) 1; rw [← hX]; /-> this✝¹ : 0 < HN 1 (deg E);  this✝ : 0 < hv 0 (word A);  this : 0 < HH 0 (G / 2) 1  ⊢ 0 ≤ HN 1 (deg E) * (hv 0 (word A) / if word A (gap ax G) = 1 then HH 0 (G / 2) 1 else 1) * (BETA ^ s0 / BETA ^ 500) * (BETA ^ s1 / BETA ^ 500) / 256 -/ positivity
  let e := fun t => 2 * b_lt t + ∑ g ∈ (fr E).acts, lrg A E ax G H t g - (4000 * deg E + (s0 + s1))
  have n : NT (deg E) ≤ 32 := by simp [NT_eq]
  obtain ⟨w, hw, h⟩ : ∃ w : ℕ → ℕ, (∀ d, Prog.heat d (FC E) (XW A 0 0) (XW A 1 0) (XW A 0 1) (XW A 1 1) ax G H (s0 + s1) u =
      let s := ∑ t ∈ range (NT (deg E)), w t; let t := search (NT (deg E)) w (randint d 0 s) % 32
      s / w t * (b_tau t * Prog.jump (part d 0) (FC E) (XW A 0 0) (XW A 1 0) (XW A 0 1) (XW A 1 1) ax G H t 0 0 0 0 u (4 * deg E))) ∧ ∀ t < 32, w t = IW (e t) := by
    have f (a) (l : a < 2) : fm (FC E) a = (fr E).m (dir a 0) := by rw [← fm_FC L.e.2, ← dir_val l]; /-> ⊢ fm (FC E) a = fm (FC E) (a + 2 * (0 % 2)) -/ rfl
    let o := fun a i t => LR (lrOf (FC E) (XW A 0 0) (XW A 1 0) (XW A 0 1) (XW A 1 1) ax G H a (GA E a i) + t)
    refine ⟨fun t => IW (2 * b_lt t + ∑ i ∈ range (deg E), (o 0 i t + o 1 i t) - (4000 * deg E + (s0 + s1))), fun d => ?_, fun t l => ?_⟩
    --> d : Draw
    --> ⊢ … = let s := ∑ t ∈ range (NT (deg E)), (fun t => IW (2 * b_lt t + ∑ i ∈ range (deg E), (o 0 i t + o 1 i t) - (4000 * deg E + (s0 + s1)))) t; let t := search (NT (deg E)) (fun t => IW (2 * b_lt t + ∑ i ∈ range (deg E), (o 0 i t + o 1 i t) - (4000 * deg E + (s0 + s1)))) (randint d 0 s) % 32; ↑s / ↑((fun t => IW (2 * b_lt t + ∑ i ∈ range (deg E), (o 0 i t + o 1 i t) - (4000 * deg E + (s0 + s1)))) t) * …
    · simp [heat_eq, FC_spec L.e.2, o, f, GA, Nat.mul_add_div]
    --> t : ℕ;  l : t < 32
    --> ⊢ (fun t => IW (2 * b_lt t + ∑ i ∈ range (deg E), (o 0 i t + o 1 i t) - (4000 * deg E + (s0 + s1)))) t = IW (e t)
    have this (a) (k : a < 2) (i) (h : i ∈ range (deg E)) : o a i t = lrg A E ax G H t (gap a (GA E a i)) := by
      have e := @act_GA E a i (mem_range.1 h)
      --> e : (fr E).act (gap a (GA E a i))
      simp only [o, lrOf_eq, sel_ax k (XW A · 0), sel_ax k (XW A · 1), L.LR_at l k e, L.e.typ k e]
      obtain ⟨⟨_, _⟩, _⟩ := kind_ok (Nat.lt_succ_of_le L.e.2) (mem_acts.2 e)
      --> right✝¹ : (gap a (GA E a i)).2 ≤ (fr E).m (gap a (GA E a i)).1 ∧ (fr E).m (gap a (GA E a i)).1 < 9 ∧ (gap a (GA E a i)).2 < 9
      --> left✝ : kind (fr E) (gap a (GA E a i)) < 36
      --> right✝ : 4 ≤ kind (fr E) (gap a (GA E a i)) ∧ (kind (fr E) (gap a (GA E a i)) < 8 ∨ kind (fr E) (gap a (GA E a i)) % 4 < 2)
      --> ⊢ (long)
      exact if_pos (by unfold typ; /-> ⊢ 36 * (fr E).m (gap a (GA E a i)).1 + kind (fr E) (gap a (GA E a i)) < 324 -/ omega)
    simp +contextual only [e, sum_GA, sum_add_distrib, this 0 two_pos, this 1 one_lt_two]
  have w0 : 0 < ∑ t ∈ range (NT (deg E)), w t := sum_pos_iff.2 ⟨0, by have := FA.1.tau.2.2.2; simp [NT_eq] at this ⊢; /-> this : 0 < b_nt 1 ∧ 0 < b_nt 0  ⊢ 0 < b_nt (if deg E = 1 then 1 else 0) -/ split_ifs <;> simp [this],
    h 0 (by omega) ▸ Nat.cast_pos.1 ((IW_le _).1.trans_lt' (by positivity))⟩
  have J (t) (l : t < NT (deg E)) := L.jump (u := u) (l.trans_le n) (4 * deg E) 0 (by linarith [L.e.2]) fun g =>
    (if_neg fun x => by have := x.1.2; have := m_le E g.1; omega).mpr rfl
  rw [filter_true_of_mem fun g x => by have := (mem_acts.1 x).2; have := m_le E g.1; omega] at J
  simp only [show ∀ d, SD.hw 0 d = 0 by simp [SD.hw], show hv 1 0 = 1 by simp [hv], zero_add] at J
  --> J : ∀ t < NT (deg E), Est (fun d => Prog.jump d (FC E) (XW A 0 0) (XW A 1 0) (XW A 0 1) (XW A 1 1) ax G H t 0 0 0 0 u (4 * deg E)) (∑ x ∈ cube BX (fr E).acts, (∏ g ∈ (fr E).acts, FF (b_eu (typ (fr E) g) t) (rho ax G H g) (word A g) (x g)) * PP QQ (YY u) ((fr E).rew x)) (HN 1 (deg E) * 1 * ∏ g ∈ (fr E).acts, href (rho ax G H g) g.2 (word A g) * (BETA ^ lrg A E ax G H t g / BETA ^ 2000))
  refine ((EstN.choice (w := w) (Z := fun z d => let t := search (NT (deg E)) w z % 32; (∑ t ∈ range (NT (deg E)), w t : ℕ) / w t *
    (b_tau t * Prog.jump d (FC E) (XW A 0 0) (XW A 1 0) (XW A 0 1) (XW A 1 1) ax G H t 0 0 0 0 u (4 * deg E))) (∑ t ∈ range (NT (deg E)), w t) X0
    (fun t l => ((J t l).mul (b_tau t)).mono ?_) fun t l z x d => by simp only [search_spec n l x]).bind w0).congr hw ?_ ?_ <;> clear J hw
  --> t : ℕ;  l : t < NT (deg E)
  --> ⊢ |b_tau t| * (HN 1 (deg E) * 1 * ∏ g ∈ (fr E).acts, href (rho ax G H g) g.2 (word A g) * (BETA ^ lrg A E ax G H t g / BETA ^ 2000)) ≤ X * ↑(w t)
  · obtain ⟨a, -, b⟩ := FA.1.tau.1 t (by omega)
    --> a : 0 ≤ b_tau t;  b : b_tau t * (BETA ^ 500) ^ 2 ≤ BETA ^ (2 * b_lt t)
    grw [h t (by omega), ← (IW_le _).1, ← hX, hr, prod_mul_distrib, prod_div_distrib, prod_pow_eq_pow_sum, prod_const, card_acts, abs_of_nonneg a]
    --> ⊢ b_tau t * (HN 1 (deg E) * 1 * ((∏ x ∈ (fr E).acts, href (rho ax G H x) x.2 (word A x)) * ((BETA ^ ∑ i ∈ (fr E).acts, lrg A E ax G H t i) / (BETA ^ 2000) ^ (2 * deg E)))) ≤ (HN 1 (deg E) * ∏ g ∈ (fr E).acts, href (rho ax G H g) g.2 (word A g)) * (BETA ^ s0 / BETA ^ 500) * (BETA ^ s1 / BETA ^ 500) / 256 * (256 * BETA ^ e t)
    have p : 0 < ∏ g ∈ (fr E).acts, href (rho ax G H g) g.2 (word A g) := prod_pos fun g _ => by rw [href_eq]; /-> g : Gap;  x✝ : g ∈ (fr E).acts  ⊢ 0 < if rho ax G H g = 1 ∧ word A g = 1 then 1 else HH 0 g.2 (word A g) -/ split_ifs <;> simp [HH_pos]
    have := HN_pos 1 (deg E)
    --> this : 0 < HN 1 (deg E)
    generalize ∏ g ∈ (fr E).acts, href _ _ _ = P at p
    --> P : ℝ;  p : 0 < P
    --> ⊢ b_tau t * (HN 1 (deg E) * 1 * (P * …)) ≤ HN 1 (deg E) * P * (BETA ^ s0 / BETA ^ 500) * (BETA ^ s1 / BETA ^ 500) / 256 * (256 * BETA ^ e t)
    have k : b_tau t * (BETA ^ 500) ^ 2 * BETA ^ ∑ g ∈ (fr E).acts, lrg A E ax G H t g ≤ BETA ^ (e t + 2000 * (2 * deg E) + s0 + s1) := by
      grw [b, ← pow_add]; /-> ⊢ BETA ^ (2 * b_lt t + ∑ g ∈ (fr E).acts, lrg A E ax G H t g) ≤ BETA ^ (e t + 2000 * (2 * deg E) + s0 + s1) -/ exact pow_le_pow_right₀ b1 (by simp only [e]; /-> ⊢ 2 * b_lt t + … ≤ 2 * b_lt t + ∑ g ∈ (fr E).acts, lrg A E ax G H t g - (4000 * deg E + (s0 + s1)) + 2000 * (2 * deg E) + s0 + s1 -/ omega)
    rw [pow_add, pow_add, pow_add, pow_mul] at k
    --> k : … ≤ BETA ^ e t * (BETA ^ 2000) ^ (2 * deg E) * BETA ^ s0 * BETA ^ s1
    have x : 0 < BETA ^ 500 := by positivity
    have y : 0 < (BETA ^ 2000) ^ (2 * deg E) := by positivity
    generalize BETA ^ 500 = x, (BETA ^ 2000) ^ (2 * deg E) = y at k x y ⊢
    --> k : b_tau t * x✝ ^ 2 * BETA ^ ∑ g ∈ (fr E).acts, lrg A E ax G H t g ≤ BETA ^ e t * y✝ * BETA ^ s0 * BETA ^ s1
    --> x : 0 < x✝;  y : 0 < y✝
    --> ⊢ b_tau t * (HN 1 (deg E) * 1 * (P * (… / y✝))) ≤ HN 1 (deg E) * P * (BETA ^ s0 / x✝) * (BETA ^ s1 / x✝) / 256 * (256 * BETA ^ e t)
    field_simp; /-> ⊢ (b_tau t * BETA ^ ∑ i ∈ (fr E).acts, lrg A E ax G H t i) * x✝ ^ 2 ≤ y✝ * BETA ^ s0 * BETA ^ s1 * BETA ^ e t -/ linarith
  --> ⊢ ∑ i ∈ range 4, … = (↑(∑ t ∈ range (NT (deg E)), w t) * ∑ i ∈ range (NT (deg E)), b_tau i * ∑ x ∈ cube BX (fr E).acts, (∏ g ∈ (fr E).acts, FF (b_eu (typ (fr E) g) i) (rho ax G H g) (word A g) (x g)) * PP QQ (YY u) ((fr E).rew x)) / ↑(∑ i ∈ range (NT (deg E)), w i)
  · rw [mul_div_cancel_left₀ _ (by positivity), sum_congr (s₁ := range (NT _)) rfl fun t l => by rw [sum_congr rfl fun w _ => by rw [L.kernel ((mem_range.1 l).trans_le n)]]]
    --> ⊢ … = ∑ t ∈ range (NT (deg E)), b_tau t * ∑ w ∈ cube BX (fr E).acts, (∑ i ∈ range 4, MD (G / 2) (word A (gap ax G)) i * ∑ j ∈ range 4, MM (H / 2) (word A (gap ax H)) j * ∏ g ∈ (fr E).acts, KE (fr E) t g (mw (word A) (gap ax G) i (gap ax H) j g) (w g)) * PP QQ (YY u) ((fr E).rew w)
    simp only [GW, TT, mul_sum, sum_mul, sum_comm (s := range 4) (t := range (NT _)), sum_comm (s := range 4) (t := cube _ _)]
    congr! 4; /-> a✝³ : x✝³ ∈ range (NT (deg E));  x✝² : Wd;  a✝² : x✝² ∈ cube BX (fr E).acts;  a✝¹ : x✝¹ ∈ range 4;  a✝ : x✝ ∈ range 4  ⊢ (long) -/ ring
  --> ⊢ ↑(∑ t ∈ range (NT (deg E)), w t) * X ≤ X * (1.01 * (√↑(SPR A E ax G H 0 s0) * √↑(SPR A E ax G H 1 s1)))
  rw [mul_comm]; gcongr
  --> ⊢ ↑(∑ t ∈ range (NT (deg E)), w t) ≤ 1.01 * (√↑(SPR A E ax G H 0 s0) * √↑(SPR A E ax G H 1 s1))
  grw [← L.spread two_pos, ← L.spread one_lt_two, Nat.cast_sum, Nat.cast_sum, Nat.cast_sum,
    ← Real.sum_sqrt_mul_sqrt_le _ (fun _ => Nat.cast_nonneg _) fun _ => Nat.cast_nonneg _, mul_sum]
  --> ⊢ ∑ x ∈ range (NT (deg E)), ↑(w x) ≤ ∑ i ∈ range (NT (deg E)), 1.01 * (√↑(IW (2 * (b_lt i + ∑ i_1 ∈ range (deg E), lrg A E ax G H i (gap 0 (GA E 0 i_1)) - (2000 * deg E + s0)))) * √↑(IW (2 * (b_lt i + ∑ i_1 ∈ range (deg E), lrg A E ax G H i (gap 1 (GA E 1 i_1)) - (2000 * deg E + s1)))))
  have s (j) : 16 * BETA ^ j ≤ √(IW (2 * j)) := Real.le_sqrt_of_sq_le (le_of_eq_of_le (by ring) (IW_le _).1)
  refine sum_le_sum fun t l => ?_
  --> t : ℕ;  l : t ∈ range (NT (deg E))
  --> ⊢ ↑(w t) ≤ 1.01 * (√↑(IW (2 * (b_lt t + ∑ i ∈ range (deg E), lrg A E ax G H t (gap 0 (GA E 0 i)) - (2000 * deg E + s0)))) * √↑(IW (2 * (b_lt t + ∑ i ∈ range (deg E), lrg A E ax G H t (gap 1 (GA E 1 i)) - (2000 * deg E + s1)))))
  grw [← s, ← s, h t ((mem_range.1 l).trans_le n), (IW_le _).2, mul_mul_mul_comm, ← pow_add, ← mul_assoc]
  --> ⊢ 258 * BETA ^ e t ≤ 1.01 * (16 * 16) * BETA ^ (… - (2000 * deg E + s0) + …)
  gcongr; /-> ⊢ 258 ≤ 1.01 * (16 * 16) -/ norm_num
  --> ⊢ e t ≤ b_lt t + ∑ i ∈ range (deg E), lrg A E ax G H t (gap 0 (GA E 0 i)) - (2000 * deg E + s0) + (b_lt t + ∑ i ∈ range (deg E), lrg A E ax G H t (gap 1 (GA E 1 i)) - (2000 * deg E + s1))
  simp only [e, sum_GA]; /-> ⊢ 2 * b_lt t + (… + …) - (4000 * deg E + (s0 + s1)) ≤ b_lt t + ∑ i ∈ range (deg E), lrg A E ax G H t (gap 0 (GA E 0 i)) - (2000 * deg E + s0) + (b_lt t + ∑ i ∈ range (deg E), lrg A E ax G H t (gap 1 (GA E 1 i)) - (2000 * deg E + s1)) -/ omega
end Leg

lemma Ori.leg (h : Ori A 0 r t) (s : SIDE ≠ 1) (l : ax < 2) (k : m < 29) (e : usable (sel ax r t) m = 1) :
    Est (fun d => (at% (leg d) A) ax m (b_sh r + b_sh t) u)
      (if m = 28 then idle (deg A) 28 * GG (PP QQ (YY u)) A else HD A ax m * GG (PP QQ (YY u)) A - QQ (deg A) * MS (GG (PP QQ (YY u))) A ax m)
      (SD.hp 0 A * (b_oo r * b_oo t) / 256000 * b_mw (29 * sel ax r t + m)) := by
  have i := h.axis l
  --> i : Ori A ax (sel ax r t) (sel (1 - ax) r t)
  have b1 := beta_ge
  --> b1 : 1 ≤ BETA
  have so (r j) (l : j < 3) := SO_eq (3 * r + j)
  --> so : ∀ (r j : ℕ), j < 3 → SO (3 * r + j) = have r_1 := (3 * r + j) / 3; if (3 * r + j) % 3 = 1 ∨ lazy (odeg r_1) ∧ odeg r_1 + (3 * r + j) % 3 < 10 then spread (odeg r_1 + (3 * r + j) % 3 - 1) (ox r_1) (oy r_1) 0 0 (b_sh r_1) else 0
  simp +contextual only [Nat.mul_add_div three_pos, Nat.div_eq_of_lt, Nat.mul_add_mod, Nat.mod_eq_of_lt, add_zero] at so
  --> so : ∀ (r j : ℕ), j < 3 → SO (3 * r + j) = if j = 1 ∨ lazy (odeg r) ∧ odeg r + j < 10 then spread (odeg r + j - 1) (ox r) (oy r) 0 0 (b_sh r) else 0
  obtain ⟨-, p, -, v⟩ := FA.1.mw.resolve_left s _ i.3.2.1
  --> p : 0 < b_oo (sel ax r t)
  --> v : ∀ m < 29, if usable (sel ax r t) m = 1 then (m = 28 ∨ AQ (odeg (sel ax r t)) m 0 * legw (sel ax r t) m ≤ b_oo (sel ax r t) * ↑(b_mw (29 * sel ax r t + m))) ∧ (¬(m = 28 ∨ m < 18 ∧ scale (odeg (sel ax r t)) (ox (sel ax r t)) (oy (sel ax r t)) m = 1) ∨ AQ (odeg (sel ax r t)) m 1 * legw (sel ax r t) 28 ≤ b_oo (sel ax r t) * ↑(b_mw (29 * sel ax r t + m))) else b_mw (29 * sel ax r t + m) = 0
  replace v := (if_pos e).mp (v m k)
  --> v : (m = 28 ∨ AQ (odeg (sel ax r t)) m 0 * legw (sel ax r t) m ≤ b_oo (sel ax r t) * ↑(b_mw (29 * sel ax r t + m))) ∧ (¬(m = 28 ∨ m < 18 ∧ scale (odeg (sel ax r t)) (ox (sel ax r t)) (oy (sel ax r t)) m = 1) ∨ AQ (odeg (sel ax r t)) m 1 * legw (sel ax r t) 28 ≤ b_oo (sel ax r t) * ↑(b_mw (29 * sel ax r t + m)))
  simp only [i.3.eq, AQ_eq, if_true, one_ne_zero, if_false] at v
  --> v : (m = 28 ∨ |cq (deg A) (m / 2) * QQ (deg A)| * legw (sel ax r t) m ≤ …) ∧ (¬(m = 28 ∨ m < 18 ∧ scale (deg A) (XW A ax 0) (XW A ax 1) m = 1) ∨ |idle (deg A) m| * legw (sel ax r t) 28 ≤ …)
  generalize b_mw _ = W at v ⊢
  --> W : ℕ;  v : (m = 28 ∨ … ≤ b_oo (sel ax r t) * ↑W) ∧ (… ∨ … ≤ b_oo (sel ax r t) * ↑W)
  --> ⊢ Est … … (… * ↑W)
  have key {E G H} (m) (k : m < 29) (e : usable (sel ax r t) m = 1) (L : Leg A E ax G H) (n : deg E = ndeg (deg A) (m / 2))
      (a : G = if m = 28 then 0 else DG A ax m) (b : H = if m = 28 then 0 else IG A ax m)
      (c) (v : |c| * legw (sel ax r t) m ≤ b_oo (sel ax r t) * W) := ((L.heat (u := u) (b_sh r) (b_sh t)).mul c).mono
      (B' := SD.hp 0 A * (b_oo r * b_oo t) / 256000 * W) (by
    --> k✝ : m✝ < 29;  e✝ : usable (sel ax r t) m✝ = 1
    --> v✝ : (m✝ = 28 ∨ |cq (deg A) (m✝ / 2) * QQ (deg A)| * legw (sel ax r t) m✝ ≤ b_oo (sel ax r t) * ↑W) ∧ (¬(m✝ = 28 ∨ m✝ < 18 ∧ scale (deg A) (XW A ax 0) (XW A ax 1) m✝ = 1) ∨ |idle (deg A) m✝| * legw (sel ax r t) 28 ≤ b_oo (sel ax r t) * ↑W)
    --> E : Cfg;  G H : ℕ;  L : Leg A E ax G H;  n : deg E = ndeg (deg A) (m / 2)
    --> a : G = if m = 28 then 0 else DG A ax m;  b : H = if m = 28 then 0 else IG A ax m;  c : ℝ
    --> v : |c| * legw (sel ax r t) m ≤ b_oo (sel ax r t) * ↑W
    --> ⊢ |c| * (HN 1 (deg E) * (hv 0 (word A) / if word A (gap ax G) = 1 then HH 0 (G / 2) 1 else 1) * (BETA ^ b_sh r / BETA ^ 500) * (BETA ^ b_sh t / BETA ^ 500) / 256 * (1.01 * (√↑(SPR A E ax G H 0 (b_sh r)) * √↑(SPR A E ax G H 1 (b_sh t))))) ≤ … * ↑W
    have sp := SP_eq (29 * sel ax r t + m)
    --> sp : SP (29 * sel ax r t + m) = have r_1 := (29 * sel ax r t + m) / 29; have m := (29 * sel ax r t + m) % 29; have n := odeg r_1; have G := if usable r_1 m = 1 then decG n (ox r_1) (oy r_1) m else 0; if m = 28 then SO (3 * r_1 + 1) else if usable r_1 m = 1 then spread (ndeg n (m / 2)) (ox r_1) (oy r_1) G (incG n G m) (b_sh r_1) else 0
    simp only [Nat.mul_add_div k.pos, Nat.div_eq_of_lt k, Nat.mul_add_mod, Nat.mod_eq_of_lt k, add_zero, e, if_true, i.3.eq, ← DG.eq_1, ← IG.eq_1] at sp
    --> sp : SP (29 * sel ax r t + m) = if m = 28 then SO (3 * sel ax r t + 1) else spread (ndeg (deg A) (m / 2)) (XW A ax 0) (XW A ax 1) (DG A ax m) (IG A ax m) (b_sh (sel ax r t))
    have e' := (usable_eq ..).1 e
    --> e' : m = 28 ∨ lazy (odeg (sel ax r t)) ∧ maybe (odeg (sel ax r t)) (ox (sel ax r t)) (oy (sel ax r t)) m = 1
    simp only [i.3.eq] at e'
    --> e' : m = 28 ∨ lazy (deg A) ∧ maybe (deg A) (XW A ax 0) (XW A ax 1) m = 1
    obtain ⟨-, q, w, -⟩ := FA.1.mw.resolve_left s _ i.4.2.1
    --> q : 0 < b_oo (sel (1 - ax) r t)
    --> w : ∀ j < 3, √↑(SO (3 * sel (1 - ax) r t + j)) * SH (sel (1 - ax) r t) ≤ b_oo (sel (1 - ax) r t) * b_kappo (odeg (sel (1 - ax) r t)) (odeg (sel (1 - ax) r t) + j - 1)
    have j : deg E + 1 - deg A < 3 ∧ deg A + (deg E + 1 - deg A) - 1 = deg E ∧ (deg E + 1 - deg A = 1 ∨ lazy (deg A) ∧ deg A + (deg E + 1 - deg A) < 10) := by
      have := L.e.2
      --> this : deg E ≤ 8
      rw [n, ndeg_eq] at this ⊢; unfold lazy at *; clear * - e' this; /-> e' : m = 28 ∨ (4 ≤ deg A ∧ deg A ≤ 8) ∧ maybe (deg A) (XW A ax 0) (XW A ax 1) m = 1;  this : (if m / 2 < 10 ∨ 14 ≤ m / 2 then deg A else deg A + 1 - 2 * (m / 2 % 2)) ≤ 8  ⊢ (long) -/ grind
    have w := w _ j.1
    --> w : √↑(SO (3 * sel (1 - ax) r t + (deg E + 1 - deg A))) * SH (sel (1 - ax) r t) ≤ b_oo (sel (1 - ax) r t) * b_kappo (odeg (sel (1 - ax) r t)) (odeg (sel (1 - ax) r t) + (deg E + 1 - deg A) - 1)
    simp only [so _ _ j.1, i.4.eq, j, if_true] at w
    --> w : √↑(spread (deg E) (XW A (1 - ax) 0) (XW A (1 - ax) 1) 0 0 (b_sh (sel (1 - ax) r t))) * SH (sel (1 - ax) r t) ≤ b_oo (sel (1 - ax) r t) * b_kappo (deg A) (deg E)
    simp only [legw_eq, i.3.eq, ← n] at v
    --> v : |c| * (1010 * HN 1 (deg E) / (HN 0 (deg A) * hdec (deg A) (XW A ax 0) (XW A ax 1) m) * b_kappo (deg A) (deg E) * (√↑(SP (29 * sel ax r t + m)) * SH (sel ax r t))) ≤ b_oo (sel ax r t) * ↑W
    rw [show Prog.spread _ _ _ _ _ _ = SPR A E ax G H (1 - ax) (b_sh (sel (1 - ax) r t)) by simp [SPR, show 1 - ax ≠ ax by omega]] at w
    --> w : √↑(SPR A E ax G H (1 - ax) (b_sh (sel (1 - ax) r t))) * SH (sel (1 - ax) r t) ≤ …
    rw [show SP _ = SPR A E ax G H ax (b_sh (sel ax r t)) by rw [sp, a, b, SPR, n]; /-> ⊢ (if m = 28 then SO (3 * sel ax r t + 1) else spread (ndeg (deg A) (m / 2)) (XW A ax 0) (XW A ax 1) (DG A ax m) (IG A ax m) (b_sh (sel ax r t))) = spread (ndeg (deg A) (m / 2)) (XW A ax 0) (XW A ax 1) (if ax = ax then if m = 28 then 0 else DG A ax m else 0) (if ax = ax then if m = 28 then 0 else IG A ax m else 0) (b_sh (sel ax r t)) -/ by_cases z : m = 28 <;> simp [z, so, i.3.eq, ndeg_eq],
      show hdec _ _ _ _ = if word A (gap ax G) = 1 then HH 0 (G / 2) 1 else 1 by by_cases z : m = 28 <;> simp [hdec_eq, a, z, h.2.ltr2, DG, gap]] at v
    --> v : |c| * (1010 * HN 1 (deg E) / (HN 0 (deg A) * if word A (gap ax G) = 1 then HH 0 (G / 2) 1 else 1) * b_kappo (deg A) (deg E) * (√↑(SPR A E ax G H ax (b_sh (sel ax r t))) * SH (sel ax r t))) ≤ b_oo (sel ax r t) * ↑W
    have D : 0 < if word A (gap ax G) = 1 then HH 0 (G / 2) 1 else 1 := by split_ifs <;> simp [HH_pos]
    generalize ite (word A _ = 1) (HH _ _ _) _ = d at v D ⊢
    --> d : ℝ
    --> v : |c| * (1010 * HN 1 (deg E) / (HN 0 (deg A) * d) * b_kappo (deg A) (deg E) * …) ≤ b_oo (sel ax r t) * ↑W
    --> D : 0 < d
    --> ⊢ |c| * (HN 1 (deg E) * (hv 0 (word A) / d) * (BETA ^ b_sh r / BETA ^ 500) * (BETA ^ b_sh t / BETA ^ 500) / 256 * …) ≤ …
    have := HN_pos 1 (deg E); have := HN_pos 0 (deg A); have := hv_pos 0 (word A)
    --> this✝¹ : 0 < HN 1 (deg E);  this✝ : 0 < HN 0 (deg A);  this : 0 < hv 0 (word A)
    have S (r) : 0 ≤ SH r := by rw [SH_eq]; /-> ⊢ 0 ≤ BETA ^ b_sh r / BETA ^ 500 -/ positivity
    have := S (sel ax r t); have := S r; have := S t
    --> this✝¹ : 0 ≤ SH (sel ax r t);  this✝ : 0 ≤ SH r;  this : 0 ≤ SH t
    simp only [← SH_eq, SD.hp]
    --> ⊢ |c| * (HN 1 (deg E) * (hv 0 (word A) / d) * SH r * SH t / 256 * …) ≤ HN 0 (deg A) * hv 0 (word A) * (b_oo r * b_oo t) / 256000 * ↑W
    have v := mul_le_mul_of_nonneg_left v (a := HN 0 (deg A) * hv 0 (word A) * b_oo (sel (1 - ax) r t) / 256000) (by positivity)
    --> v : HN 0 (deg A) * hv 0 (word A) * b_oo (sel (1 - ax) r t) / 256000 * (|c| * …) ≤ HN 0 (deg A) * hv 0 (word A) * b_oo (sel (1 - ax) r t) / 256000 * (b_oo (sel ax r t) * ↑W)
    have w := mul_le_mul_of_nonneg_left w (a := |c| * HN 1 (deg E) * hv 0 (word A) / d * 1.01 / 256 *
      √(SPR A E ax G H ax (b_sh (sel ax r t))) * SH (sel ax r t)) (by positivity)
    --> w : |c| * HN 1 (deg E) * hv 0 (word A) / d * 1.01 / 256 * √↑(SPR A E ax G H ax (b_sh (sel ax r t))) * SH (sel ax r t) * (… * SH (sel (1 - ax) r t)) ≤ |c| * HN 1 (deg E) * hv 0 (word A) / d * 1.01 / 256 * √↑(SPR A E ax G H ax (b_sh (sel ax r t))) * SH (sel ax r t) * (b_oo (sel (1 - ax) r t) * b_kappo (deg A) (deg E))
    refine le_of_eq_of_le ?_ (w.trans (le_of_eq_of_le (by field_simp; ring) (v.trans_eq ?_))) <;> clear * - h l <;>
      interval_cases ax <;> simp only [Nat.reduceSub, sel_zero, sel_one] <;> ring)
  have stay (c v) := (@key A 0 0 28 (by omega) (by simp [usable_eq]) ⟨s, l, h.2, h.2, h.box, by simp, by simp, by simp⟩ (by simp [ndeg_eq]) rfl rfl c v).cast
    (m' := c * GG (PP QQ (YY u)) A) (congrArg _ (by simp [MD, MM, sum_range_succ, show mw (word A) (gap ax 0) 0 (gap ax 0) 0 = word A by ext; simp [mw]]; rfl)) le_rfl
  --> stay : ∀ (c : ℝ), |c| * legw (sel ax r t) 28 ≤ b_oo (sel ax r t) * ↑W → Est (fun d => c * heat d (FC A) (XW A 0 0) (XW A 1 0) (XW A 0 1) (XW A 1 1) ax 0 0 (b_sh r + b_sh t) u) (c * GG (PP QQ (YY u)) A) (SD.hp 0 A * (b_oo r * b_oo t) / 256000 * ↑W)
  replace key {E G H} := @key E G H m k e
  have e' := (usable_eq ..).1 e
  --> e' : m = 28 ∨ lazy (odeg (sel ax r t)) ∧ maybe (odeg (sel ax r t)) (ox (sel ax r t)) (oy (sel ax r t)) m = 1
  simp only [leg_eq, i.3.eq, FC_spec h.2.2, sel_ax l (XW A · 0), sel_ax l (XW A · 1), ← DG.eq_1, ← IG.eq_1] at e' ⊢
  --> e' : m = 28 ∨ lazy (deg A) ∧ maybe (deg A) (XW A ax 0) (XW A ax 1) m = 1  ⊢ (long)
  by_cases z : m = 28
  --> z : m = 28  ⊢ (long)
  · subst z; /-> k : 28 < 29;  e : usable (sel ax r t) 28 = 1;  v : (28 = 28 ∨ |cq (deg A) (28 / 2) * QQ (deg A)| * legw (sel ax r t) 28 ≤ b_oo (sel ax r t) * ↑W) ∧ (¬(28 = 28 ∨ 28 < 18 ∧ scale (deg A) (XW A ax 0) (XW A ax 1) 28 = 1) ∨ |idle (deg A) 28| * legw (sel ax r t) 28 ≤ b_oo (sel ax r t) * ↑W);  e' : 28 = 28 ∨ lazy (deg A) ∧ maybe (deg A) (XW A ax 0) (XW A ax 1) 28 = 1  ⊢ (long) -/ exact (stay _ (v.2.neg_resolve_left (.inl rfl))).congr (by simp) rfl le_rfl
  --> z : ¬m = 28  ⊢ (long)
  have m28 : m < 28 := by omega
  simp only [z, if_false, false_or, h.2.held l m28, HD] at key ⊢
  by_cases o : Held A ax m
  --> o : Held A ax m  ⊢ (long)
  · refine (stay _ (v.2.neg_resolve_left (.inr ?_))).congr (fun _ => if_pos o) (by rw [if_pos o, MS, if_neg fun c => o.2 c.v]; ring) le_rfl
    --> ⊢ m < 18 ∧ scale (deg A) (XW A ax 0) (XW A ax 1) m = 1
    have a := ((h.2.held l m28).2 o).2
    --> a : isfree (FC A) (XW A 0 0) (XW A 1 0) (XW A 0 1) (XW A 1 1) ax m = 0
    have n := h.2.2; have o := o.1
    --> n : deg A ≤ 8;  o : mayhold (deg A) m
    rw [isfree_eq, sel_ax l (XW A · 0), sel_ax l (XW A · 1), (FC_spec n).1] at a
    --> a : (if scale (deg A) (XW A ax 0) (XW A ax 1) m = 1 then okm (FC A) (mask2 (XW A 0 0) (XW A 0 1)) (mask2 (XW A 1 0) (XW A 1 1)) (ax + 2 * (m % 2)) (m / 2) 1 else 1 - m / 16 * (m / 2 % 2)) = 0
    have b : m < 18 := by unfold mayhold at o; /-> o : m / 2 < deg A ∨ m / 2 = 8 -/ omega
    exact ⟨b, by_contra fun x => by rw [if_neg x] at a; clear * - a b; /-> a : 1 - m / 16 * (m / 2 % 2) = 0  ⊢ False -/ interval_cases m <;> cases a⟩
  --> o : ¬Held A ax m  ⊢ (long)
  simp only [if_neg o, zero_mul, zero_sub, ← neg_mul (QQ _)]
  --> ⊢ Est (fun d => if moved (FC A) (XW A 0 0) (XW A 1 0) (XW A 0 1) (XW A 1 1) ax m = 0 then 0 else -(cq (deg A) (m / 2) * QQ (deg A)) * heat d (moved (FC A) (XW A 0 0) (XW A 1 0) (XW A 0 1) (XW A 1 1) ax m) (XW A 0 0) (XW A 1 0) (XW A 0 1) (XW A 1 1) ax (DG A ax m) (IG A ax m) (b_sh r + b_sh t) u) (-QQ (deg A) * MS (GG (PP QQ (YY u))) A ax m) …
  rcases (h.small.mono (by omega)).moved l (by omega) ((check_iff (maybe_eq ..)).1 (e'.resolve_left z).2).1 with x | ⟨c, y, x⟩
  --> x : moved (FC A) (XW A 0 0) (XW A 1 0) (XW A 0 1) (XW A 1 1) ax m = 0 ∧ ¬Can A ax m
  · have := (FA.1.mw.resolve_left s _ h.3.2.1).2.1; have := (FA.1.mw.resolve_left s _ h.4.2.1).2.1; have := hp_pos 0 A
    --> this✝¹ : 0 < b_oo r;  this✝ : 0 < b_oo t;  this : 0 < SD.hp 0 A
    exact .zero (by simp [x]) (by simp [MS, x]) (by positivity)
  --> c : Can A ax m;  y : Sm 0 (tg A (mv A (dir ax m) (m / 2)))
  --> x : moved (FC A) (XW A 0 0) (XW A 1 0) (XW A 0 1) (XW A 1 1) ax m = FC (tg A (mv A (dir ax m) (m / 2)))
  refine (key ⟨s, l, h.2, y, h.box, c.dec ▸ c.inc ▸ c.spec.1.word, (c.le.2.2 · |>.elim), c.le.1, c.le.2.1⟩ c.spec.2.2 rfl rfl (-(cq (deg A) (m / 2) * QQ (deg A)))
    (by rw [abs_neg]; exact v.1.resolve_left z)).congr
    (fun _ => by rw [x, if_neg y.ne]) ?_ le_rfl
  --> ⊢ -QQ (deg A) * MS (GG (PP QQ (YY u))) A ax m = -(cq (deg A) (m / 2) * QQ (deg A)) * ∑ i ∈ range 4, MD (DG A ax m / 2) (word A (gap ax (DG A ax m))) i * ∑ j ∈ range 4, MM (IG A ax m / 2) (word A (gap ax (IG A ax m))) j * GW (PP QQ (YY u)) (fr (tg A (mv A (dir ax m) (m / 2)))) (mw (word A) (gap ax (DG A ax m)) i (gap ax (IG A ax m)) j)
  simp only [MS, if_pos c, mul_sum]
  refine sum_congr rfl fun i p => sum_congr rfl fun j q => ?_
  --> i : ℕ;  p : i ∈ range 4;  j : ℕ;  q : j ∈ range 4
  --> ⊢ -QQ (deg A) * (cq (deg A) (m / 2) * (… * (… * GG (PP QQ (YY u)) (et A (elOf A ax m i j))))) = -(cq (deg A) (m / 2) * QQ (deg A)) * (MD (DG A ax m / 2) (word A (gap ax (DG A ax m))) i * (MM (IG A ax m / 2) (word A (gap ax (IG A ax m))) j * …))
  by_cases M : elOf A ax m i j ∈ els A
  --> M : elOf A ax m i j ∈ els A
  · rw [← (c.et M).2.1, show fr (tg A (mv _ _ _)) = _ from (el_spec M).2.1.1, show GG _ _ = GW _ (fr _) _ from rfl]; /-> ⊢ -QQ (deg A) * (cq (deg A) (m / 2) * (… * (… * GW (PP QQ (YY u)) (fr (et A (elOf A ax m i j))) (word (et A (elOf A ax m i j)))))) = -(cq (deg A) (m / 2) * QQ (deg A)) * (… * (… * GW (PP QQ (YY u)) (fr (et A (elOf A ax m i j))) (word (et A (elOf A ax m i j))))) -/ ring
  --> M : elOf A ax m i j ∉ els A
  · simp only [c.mem, nonzero_eq, h.2.ltr2, ← mem_range, p, q, true_and, MM_num, MD_num, not_and_or, not_not] at M
    --> M : MM (IG A ax m / 2) (word A (gap ax (IG A ax m))) j = 0 ∨ MD (DG A ax m / 2) (word A (gap ax (DG A ax m))) i = 0
    rcases M with M | M <;> simp [M]

lemma Ori.path (h : Ori A 0 r t) (s : SIDE ≠ 1) : Est (path · (FC A) r t u) (PT QQ (GG (PP QQ (YY u))) A)
    ((AW r + AW t : ℕ) * (SD.hp 0 A * (b_oo r * b_oo t) / 256000)) := by
  obtain ⟨p, _, -⟩ := FA.1.mw.resolve_left s _ h.3.2.1
  --> p : 0 < AW r;  left✝ : 0 < b_oo r
  obtain ⟨-, _, -⟩ := FA.1.mw.resolve_left s _ h.4.2.1
  --> left✝ : 0 < b_oo t
  have := hp_pos 0 A
  --> this : 0 < SD.hp 0 A
  have a (ax) (l : ax < 2) := EstN.choice (k := 29) (w := fun m => b_mw (29 * sel ax r t + m)) (Z := fun z d => path2 d (FC A) r t ax z u)
    (f := fun m d => if usable (sel ax r t) m = 1 then (at% (Prog.leg d) A) ax m (b_sh r + b_sh t) u else 0)
    (x := SD.hp 0 A * (b_oo r * b_oo t) / 256000) (AW r + AW t) (by positivity)
    (fun m k => if e : usable (sel ax r t) m = 1 then (h.leg s l k e).congr (fun _ => if_pos e) rfl le_rfl else .zero (fun _ => if_neg e) (by
      --> ax : ℕ;  l : ax < 2;  m : ℕ;  k : m < 29;  e : ¬usable (sel ax r t) m = 1
      --> ⊢ (if m = 28 then idle (deg A) 28 * GG (PP QQ (YY u)) A else HD A ax m * GG (PP QQ (YY u)) A - QQ (deg A) * MS (GG (PP QQ (YY u))) A ax m) = 0
      simp only [usable_eq, (h.axis l).3.eq, not_or] at e
      --> e : ¬m = 28 ∧ ¬(lazy (deg A) ∧ maybe (deg A) (XW A ax 0) (XW A ax 1) m = 1)
      by_cases q : QQ (deg A) = 0
      --> q : QQ (deg A) = 0
      · simp [e.1, HD, idle_eq, q]
      --> q : ¬QQ (deg A) = 0
      have n := QQ_ne q
      --> n : 4 ≤ deg A ∧ deg A ≤ 8
      rw [if_neg e.1, MS, if_neg fun c => e.2 ⟨n, (h.2.maybe c.v).2 c.ir⟩, HD, if_neg fun c => e.2 ⟨n, by
        --> c : Held A ax m  ⊢ maybe (deg A) (XW A ax 0) (XW A ax 1) m = 1
        have := c.1; simp only [maybe_eq, inrange, ndeg_eq]; clear * - this n; /-> this : mayhold (deg A) m  ⊢ (if ((m / 2 < deg A ∨ 8 ≤ m / 2) ∧ (1 ≤ if m / 2 < 10 ∨ 14 ≤ m / 2 then deg A else deg A + 1 - 2 * (m / 2 % 2)) ∧ (if m / 2 < 10 ∨ 14 ≤ m / 2 then deg A else deg A + 1 - 2 * (m / 2 % 2)) ≤ 8) ∧ (m < 16 ∨ m / 2 % 2 = 0 ∨ ltr2 (XW A ax 0) (XW A ax 1) (decG (deg A) (XW A ax 0) (XW A ax 1) m) = 1) then 1 else 0) = 1 -/ grind⟩]
      --> ⊢ 0 * GG (PP QQ (YY u)) A - QQ (deg A) * 0 = 0
      ring) (by positivity)) fun m k z e d => by
      --> ax : ℕ;  l : ax < 2;  m : ℕ;  k : m < 29;  z : ℕ;  e : z < b_mw (29 * sel ax r t + m);  d : Draw
      --> ⊢ path2 d (FC A) r t ax (∑ i ∈ range m, b_mw (29 * sel ax r t + i) + z) u = ↑(AW r + AW t) / ↑(b_mw (29 * sel ax r t + m)) * if usable (sel ax r t) m = 1 then Prog.leg d (FC A) (XW A 0 0) (XW A 1 0) (XW A 0 1) (XW A 1 1) ax m (b_sh r + b_sh t) u else 0
      have := (FA.1.mw.resolve_left s _ (h.axis l).3.2.1).2.2.2 m k
      --> this : if usable (sel ax r t) m = 1 then (m = 28 ∨ AQ (odeg (sel ax r t)) m 0 * legw (sel ax r t) m ≤ b_oo (sel ax r t) * ↑(b_mw (29 * sel ax r t + m))) ∧ (¬(m = 28 ∨ m < 18 ∧ scale (odeg (sel ax r t)) (ox (sel ax r t)) (oy (sel ax r t)) m = 1) ∨ AQ (odeg (sel ax r t)) m 1 * legw (sel ax r t) 28 ≤ b_oo (sel ax r t) * ↑(b_mw (29 * sel ax r t + m))) else b_mw (29 * sel ax r t + m) = 0
      split_ifs at this ⊢
      swap; /-> h✝ : ¬usable (sel ax r t) m = 1;  this : b_mw (29 * sel ax r t + m) = 0  ⊢ path2 d (FC A) r t ax (∑ i ∈ range m, b_mw (29 * sel ax r t + i) + z) u = ↑(AW r + AW t) / ↑(b_mw (29 * sel ax r t + m)) * 0 -/ omega
      --> h✝ : usable (sel ax r t) m = 1
      --> this : (m = 28 ∨ AQ (odeg (sel ax r t)) m 0 * legw (sel ax r t) m ≤ b_oo (sel ax r t) * ↑(b_mw (29 * sel ax r t + m))) ∧ (¬(m = 28 ∨ m < 18 ∧ scale (odeg (sel ax r t)) (ox (sel ax r t)) (oy (sel ax r t)) m = 1) ∨ AQ (odeg (sel ax r t)) m 1 * legw (sel ax r t) 28 ≤ b_oo (sel ax r t) * ↑(b_mw (29 * sel ax r t + m)))
      --> ⊢ path2 d (FC A) r t ax (∑ i ∈ range m, b_mw (29 * sel ax r t + i) + z) u = ↑(AW r + AW t) / ↑(b_mw (29 * sel ax r t + m)) * Prog.leg d (FC A) (XW A 0 0) (XW A 1 0) (XW A 0 1) (XW A 1 1) ax m (b_sh r + b_sh t) u
      simp only [path2_eq, search_spec (w := fun m => b_mw (29 * sel ax r t + m)) (by omega) k e, h.3.eq, h.4.eq]
  --> a : ∀ ax < 2, EstN (∑ i ∈ range 29, b_mw (29 * sel ax r t + i)) (fun z d => path2 d (FC A) r t ax z u) (↑(AW r + AW t) * ∑ i ∈ range 29, if i = 28 then idle (deg A) 28 * GG (PP QQ (YY u)) A else HD A ax i * GG (PP QQ (YY u)) A - QQ (deg A) * MS (GG (PP QQ (YY u))) A ax i) (↑(AW r + AW t) * (SD.hp 0 A * (b_oo r * b_oo t) / 256000))
  simp only [← AW_eq] at a
  --> a : ∀ ax < 2, EstN (AW (sel ax r t)) … … …
  have x := a 0 two_pos
  --> x : EstN (AW (sel 0 r t)) (fun z d => path2 d (FC A) r t 0 z u) (↑(AW r + AW t) * ∑ i ∈ range 29, if i = 28 then idle (deg A) 28 * GG (PP QQ (YY u)) A else HD A 0 i * GG (PP QQ (YY u)) A - QQ (deg A) * MS (GG (PP QQ (YY u))) A 0 i) (↑(AW r + AW t) * (SD.hp 0 A * (b_oo r * b_oo t) / 256000))
  have y := a 1 one_lt_two
  --> y : EstN (AW (sel 1 r t)) (fun z d => path2 d (FC A) r t 1 z u) (↑(AW r + AW t) * ∑ i ∈ range 29, if i = 28 then idle (deg A) 28 * GG (PP QQ (YY u)) A else HD A 1 i * GG (PP QQ (YY u)) A - QQ (deg A) * MS (GG (PP QQ (YY u))) A 1 i) (↑(AW r + AW t) * (SD.hp 0 A * (b_oo r * b_oo t) / 256000))
  rw [sel_zero] at x; rw [sel_one] at y
  --> x : EstN (AW r) … … …;  y : EstN (AW t) … … …
  refine ((EstN.add (Z := fun z d => if z < AW r then path2 d (FC A) r t 0 z u else path2 d (FC A) r t 1 (z - AW r) u)
    (x.congr fun _ l _ => if_pos l) (y.congr (by simp))).bind (by omega)).congr (fun _ => path_eq ..) ?_ le_rfl
  --> ⊢ PT QQ (GG (PP QQ (YY u))) A = ((↑(AW r + AW t) * ∑ i ∈ range 29, if i = 28 then idle (deg A) 28 * GG (PP QQ (YY u)) A else HD A 0 i * GG (PP QQ (YY u)) A - QQ (deg A) * MS (GG (PP QQ (YY u))) A 0 i) + ↑(AW r + AW t) * ∑ i ∈ range 29, if i = 28 then idle (deg A) 28 * GG (PP QQ (YY u)) A else HD A 1 i * GG (PP QQ (YY u)) A - QQ (deg A) * MS (GG (PP QQ (YY u))) A 1 i) / ↑(AW r + AW t)
  rw [← mul_add, mul_div_cancel_left₀ _ (by positivity), PT, sum_range_succ _ 28, sum_range_succ _ 28,
    sum_ite_of_false (by clear * -; grind), sum_ite_of_false (by clear * -; /-> ⊢ ∀ x ∈ range 28, ¬x = 28 -/ grind)]
  have a := h.2.stay
  --> a : 2 * idle (deg A) 28 + ∑ ax ∈ range 2, ∑ m ∈ range 28, HD A ax m = 1 - QQ (deg A) * dg A  ⊢ (long)
  have b := (mul_eq_mul_left_iff (a := QQ (deg A))).2 (or_iff_not_imp_right.2 fun q => (h.small.mono (by omega)).Hc (y := GG (PP QQ (YY u))) fun _ _ => .inr (QQ_ne q))
  --> b : QQ (deg A) * Ht (GG (PP QQ (YY u))) A = QQ (deg A) * (dg A * GG (PP QQ (YY u)) A + ∑ ax ∈ range 2, ∑ m ∈ range 28, MS (GG (PP QQ (YY u))) A ax m)
  --> ⊢ (long)
  simp only [if_true, sum_sub_distrib, ← mul_sum, ← sum_mul, sum_range_succ (M := ℝ) _ 1, sum_range_one] at a b ⊢
  --> a : 2 * idle (deg A) 28 + (∑ m ∈ range 28, HD A 0 m + ∑ m ∈ range 28, HD A 1 m) = 1 - QQ (deg A) * dg A
  --> b : … = QQ (deg A) * (dg A * GG (PP QQ (YY u)) A + (∑ m ∈ range 28, MS (GG (PP QQ (YY u))) A 0 m + ∑ m ∈ range 28, MS (GG (PP QQ (YY u))) A 1 m))
  --> ⊢ GG (PP QQ (YY u)) A - QQ (deg A) * Ht (GG (PP QQ (YY u))) A = (∑ i ∈ range 28, HD A 0 i) * GG (PP QQ (YY u)) A - QQ (deg A) * ∑ i ∈ range 28, MS (GG (PP QQ (YY u))) A 0 i + … + ((∑ i ∈ range 28, HD A 1 i) * GG (PP QQ (YY u)) A - QQ (deg A) * ∑ i ∈ range 28, MS (GG (PP QQ (YY u))) A 1 i + …)
  linear_combination -GG (PP QQ (YY u)) A * a - b

def XR (A : Cfg) : ℝ := LAM * res ff A * (res ff A / hp 0 A * AA QQ alpha NJ (if SIDE = 1 then 0 else 1) (YY (res ff A / hp 0 A)) A)
def fs (A : Cfg) : ℝ := if cov A = 1 ∧ (b_big (deg A) + 0.5) * UNIT < |ff A| then 0 else ff A
lemma lead_fs (e : c = 1 ↔ cov A = 1) : lead (deg A) c (ff A) = fs A := by simp only [lead_eq, fs, e]
lemma par_fs : Par (-1) fs := fun d A => by simp only [fs, cov_flip, deg_flip, par_ff d A]; /-> ⊢ (if cov A = 1 ∧ (↑(b_big (deg A)) + 0.5) * UNIT < |(if ↑d % 2 = 0 then -1 else 1) * ff A| then 0 else (if ↑d % 2 = 0 then -1 else 1) * ff A) = (if ↑d % 2 = 0 then -1 else 1) * if cov A = 1 ∧ (↑(b_big (deg A)) + 0.5) * UNIT < |ff A| then 0 else ff A -/ by_cases e : d.val % 2 = 0 <;> simp [e, neg_ite]
lemma abs_fs : |fs A| ≤ |ff A| := by unfold fs; /-> ⊢ |if cov A = 1 ∧ (↑(b_big (deg A)) + 0.5) * UNIT < |ff A| then 0 else ff A| ≤ |ff A| -/ split_ifs <;> simp
def XX (A : Cfg) : ℝ := LAM * res ff A * fs A + XR A
lemma abs_LAM : |LAM| = b_lam := by rw [LAM_eq]; /-> ⊢ |if SIDE = 1 then -b_lam else b_lam| = b_lam -/ split_ifs <;> simp [FA.1.om.1.le]

lemma Ori.plant (h : Ori A 0 r t) (k) : ∃ o ≥ 0, b_lam * (1 + o) ≤ omeg (r / 2) (t / 2) ∧
    Est (plant · (FC A) r t (res ff A) k) (XR A) (b_lam * o * res ff A ^ 2) := by
  have M {X m B} (h : Est X m B) (j k) := (h.avg k).part j
  --> M : ∀ {X : Draw → ℝ} {m B : ℝ}, Est X m B → ∀ (j k : ℕ), Est (fun d => mean (part d j) k X) m B
  obtain ⟨l, ab, -, om⟩ := FA.1.om
  --> l : 0 < b_lam;  ab : 0 < b_abar
  --> om : ∀ r < 2 * NR, b_lam * OM r ≤ (↑(b_oi (r / 2)) * 262144) ^ 2 ∧ 0 < b_oi (r / 2)
  let P := if SIDE = 1 then 0 else (AW r + AW t) * |b_oo r * b_oo t| / 256000
  let Q := fun j r => hrow j r / HR r
  have Q0 (j r) : 0 < hrow j r := by simp only [hrow_eq, hhalf_eq, HH_eq]; /-> ⊢ 0 < (∏ x ∈ range 9, if ltr (ox r) x = 0 then 1 else Real.exp (b_h j x (ltr (ox r) x))) * ∏ x ∈ range 9, if ltr (oy r) x = 0 then 1 else Real.exp (b_h j x (ltr (oy r) x)) -/ positivity
  have p := hp_pos 0 A
  --> p : 0 < SD.hp 0 A
  have q := QQ_nonneg (deg A)
  --> q : 0 ≤ QQ (deg A)
  refine ⟨QQ (deg A) * ∑ j ∈ range NJ, |alpha j| * (SD.hp j A / SD.hp 0 A) + P, by simp only [SD.hp, hv, HN_eq, HH_eq]; positivity, ?_, ?_⟩
  --> ⊢ b_lam * (1 + (QQ (deg A) * ∑ j ∈ range NJ, |alpha j| * (SD.hp j A / SD.hp 0 A) + P)) ≤ omeg (r / 2) (t / 2)
  · obtain ⟨a, x0⟩ := om r h.3.2.1
    --> a : b_lam * OM r ≤ (↑(b_oi (r / 2)) * 262144) ^ 2;  x0 : 0 < b_oi (r / 2)
    obtain ⟨b, y0⟩ := om t h.4.2.1
    --> b : b_lam * OM t ≤ (↑(b_oi (t / 2)) * 262144) ^ 2;  y0 : 0 < b_oi (t / 2)
    rify at x0 y0
    --> x0 : 0 < ↑(b_oi (r / 2));  y0 : 0 < ↑(b_oi (t / 2))
    simp only [OM_eq, h.3.1, h.4.1, omeg_eq] at a b ⊢; push_cast at a b ⊢
    --> a : b_lam * (1 + QQ (deg A) * ∑ x ∈ range NJ, |alpha x| * (HN x (deg A) / HN 0 (deg A) * (hrow x r / HR r) ^ 2) + if SIDE = 1 then 0 else b_oo r ^ 2 * (↑(AW r) ^ 2 / b_abar + b_abar) / 256000) ≤ (↑(b_oi (r / 2)) * 262144) ^ 2
    --> b : b_lam * (1 + QQ (deg A) * ∑ x ∈ range NJ, |alpha x| * (HN x (deg A) / HN 0 (deg A) * (hrow x t / HR t) ^ 2) + if SIDE = 1 then 0 else b_oo t ^ 2 * (↑(AW t) ^ 2 / b_abar + b_abar) / 256000) ≤ (↑(b_oi (t / 2)) * 262144) ^ 2
    --> ⊢ … ≤ ↑(b_oi (r / 2)) * 262144 * (↑(b_oi (t / 2)) * 262144)
    generalize (b_oi (r / 2) : ℝ) = x, (b_oi (t / 2) : ℝ) = y at *
    --> x y : ℝ;  x0 : 0 < x;  y0 : 0 < y;  a : … ≤ (x * 262144) ^ 2;  b : … ≤ (y * 262144) ^ 2
    --> ⊢ … ≤ x * 262144 * (y * 262144)
    have c (j) : 2 * x * y * (|alpha j| * (SD.hp j A / SD.hp 0 A)) ≤ y ^ 2 * (|alpha j| * (HN j (deg A) / HN 0 (deg A) * Q j r ^ 2)) +
        x ^ 2 * (|alpha j| * (HN j (deg A) / HN 0 (deg A) * Q j t ^ 2)) := by
      have : 0 ≤ |alpha j| * (HN j (deg A) / HN 0 (deg A)) * (y * Q j r - x * Q j t) ^ 2 := by simp only [HN_eq]; /-> ⊢ 0 ≤ |alpha j| * (Real.exp (b_hn j (deg A)) / Real.exp (b_hn 0 (deg A))) * (y * Q j r - x * Q j t) ^ 2 -/ positivity
      simp only [h.hp, Q, HR_eq] at this ⊢; /-> this : 0 ≤ |alpha j| * (HN j (deg A) / HN 0 (deg A)) * (y * (hrow j r / hrow 0 r) - x * (hrow j t / hrow 0 t)) ^ 2  ⊢ 2 * x * y * (|alpha j| * (HN j (deg A) * hrow j r * hrow j t / (HN 0 (deg A) * hrow 0 r * hrow 0 t))) ≤ y ^ 2 * (|alpha j| * (HN j (deg A) / HN 0 (deg A) * (hrow j r / hrow 0 r) ^ 2)) + x ^ 2 * (|alpha j| * (HN j (deg A) / HN 0 (deg A) * (hrow j t / hrow 0 t) ^ 2)) -/ linear_combination this
    have c := sum_le_sum (s := range NJ) fun j _ => c j
    --> c : ∑ i ∈ range NJ, 2 * x * y * (|alpha i| * (SD.hp i A / SD.hp 0 A)) ≤ ∑ i ∈ range NJ, (y ^ 2 * (|alpha i| * (HN i (deg A) / HN 0 (deg A) * Q i r ^ 2)) + x ^ 2 * (|alpha i| * (HN i (deg A) / HN 0 (deg A) * Q i t ^ 2)))
    simp only [sum_add_distrib, ← mul_sum, Q] at c
    --> c : 2 * x * y * ∑ i ∈ range NJ, |alpha i| * (SD.hp i A / SD.hp 0 A) ≤ y ^ 2 * ∑ i ∈ range NJ, |alpha i| * (HN i (deg A) / HN 0 (deg A) * (hrow i r / HR r) ^ 2) + x ^ 2 * ∑ i ∈ range NJ, |alpha i| * (HN i (deg A) / HN 0 (deg A) * (hrow i t / HR t) ^ 2)
    have d : 2 * x * y * P ≤ y ^ 2 * (if SIDE = 1 then 0 else b_oo r ^ 2 * (AW r ^ 2 / b_abar + b_abar) / 256000) +
        x ^ 2 * if SIDE = 1 then 0 else b_oo t ^ 2 * (AW t ^ 2 / b_abar + b_abar) / 256000 := by
      simp only [P, abs_mul]; split_ifs
      --> h✝ : SIDE = 1  ⊢ 2 * x * y * 0 ≤ y ^ 2 * 0 + x ^ 2 * 0
      · simp
      --> h✝ : ¬SIDE = 1
      --> ⊢ 2 * x * y * ((↑(AW r) + ↑(AW t)) * (|b_oo r| * |b_oo t|) / 256000) ≤ y ^ 2 * (… / 256000) + x ^ 2 * (… / 256000)
      rw [← sq_abs (b_oo r), ← sq_abs (b_oo t)]; field_simp
      --> ⊢ 2 * x * y * (↑(AW r) + ↑(AW t)) * |b_oo r| * |b_oo t| * b_abar ≤ y ^ 2 * |b_oo r| ^ 2 * (↑(AW r) ^ 2 + b_abar ^ 2) + x ^ 2 * |b_oo t| ^ 2 * (↑(AW t) ^ 2 + b_abar ^ 2)
      linear_combination sq_nonneg (y * |b_oo r| * AW r - x * |b_oo t| * b_abar) + sq_nonneg (y * |b_oo r| * b_abar - x * |b_oo t| * AW t)
    refine le_of_mul_le_mul_left ?_ (by positivity : 0 < 2 * x * y)
    --> ⊢ 2 * x * y * (b_lam * …) ≤ 2 * x * y * (x * 262144 * (y * 262144))
    linear_combination y ^ 2 * a + x ^ 2 * b + b_lam * QQ (deg A) * c + b_lam * d + b_lam * sq_nonneg (x - y)
  --> ⊢ Est … (XR A) (b_lam * (QQ (deg A) * ∑ j ∈ range NJ, |alpha j| * (SD.hp j A / SD.hp 0 A) + P) * res ff A ^ 2)
  have a (u) : Est (fun d => if SIDE = 1 then 0 else mean (part d 4) (b_npath k) (Prog.path · (FC A) r t u))
      ((if SIDE = 1 then 0 else 1) * PT QQ (GG (PP QQ (YY u))) A) (P * SD.hp 0 A) := by
    simp only [P]; split_ifs with s
    --> s : SIDE = 1  ⊢ Est (fun d => 0) (0 * PT QQ (GG (PP QQ (YY u))) A) (0 * SD.hp 0 A)
    · exact .zero (by simp) (by simp) (by simp)
    --> s : ¬SIDE = 1
    --> ⊢ Est (fun d => …) (1 * PT QQ (GG (PP QQ (YY u))) A) ((↑(AW r) + ↑(AW t)) * |b_oo r * b_oo t| / 256000 * SD.hp 0 A)
    · exact (M (h.path s) 4 _).congr (fun _ => rfl) (one_mul _) (by grw [← le_abs_self]; push_cast; /-> ⊢ (↑(AW r) + ↑(AW t)) * (SD.hp 0 A * (b_oo r * b_oo t) / 256000) ≤ (↑(AW r) + ↑(AW t)) * (b_oo r * b_oo t) / 256000 * SD.hp 0 A -/ linarith)
  have n : NJ ≤ 4 := by rw [NJ_eq]; /-> ⊢ (if SIDE = 1 then 4 else 2) ≤ 4 -/ split_ifs <;> omega
  refine ((((((Est.sum (n := NJ) fun j l => (M ((h.small.mono (by omega)).step (u := res ff A / SD.hp 0 A) (j := j) (by omega)) j
    (b_nstep j k)).mul (alpha j)).mul (QQ (deg A))).add (a (res ff A / SD.hp 0 A))).mul (res ff A / SD.hp 0 A))).mul (LAM * res ff A)).congr
    (fun d => by simp only [plant_eq, steps_eq, FC_spec h.2.2, h.pot, h.3.eq, h.4.eq]) rfl (le_of_eq ?_)
  --> ⊢ |LAM * res ff A| * (|res ff A / SD.hp 0 A| * (|QQ (deg A)| * ∑ i ∈ range NJ, |alpha i| * SD.hp i A + P * SD.hp 0 A)) = … * res ff A ^ 2
  rw [← sq_abs]
  --> ⊢ … = … * |res ff A| ^ 2
  simp only [abs_mul, abs_div, abs_of_pos p, abs_of_nonneg q, abs_LAM, ← mul_div_assoc, ← sum_div]
  --> ⊢ b_lam * |res ff A| * (|res ff A| / SD.hp 0 A * (QQ (deg A) * … + P * SD.hp 0 A)) = b_lam * ((QQ (deg A) * ∑ i ∈ range NJ, |alpha i| * SD.hp i A) / SD.hp 0 A + P) * |res ff A| ^ 2
  field_simp
end
end SD
end
section

/-! Every index is found at the right rate, so the product of all trials is an e-value. -/
namespace SD
open Finset Function Prog Chance
noncomputable section

variable {A B : Cfg} {ax D a b c e k n p q r t v ρ : ℕ} {m s x y : ℝ} {d : Dir} {X : Draw → ℝ} {Z : ℕ → Draw → ℝ}

lemma EstN.pad (h : EstN n Z m 1) (l : n ≤ k) (z : ∀ i d, Z (n + i) d = 0) : EstN k Z m 1 := by
  simpa [l] using h.add (k := k - n) (m' := 0) (.const (fun i _ => .zero (z i) (by simp) zero_le_one) fun _ => rfl)
def Hit (X : Draw → ℝ) (ρ : ℕ) (m : ℝ) : Prop := Est X (∫ d, X d ∂law) 1 ∧ ρ * (∫ d, X d ∂law) / 2 ^ 40 = m
lemma Hit.zero (h : ∀ d, X d = 0) : Hit X ρ 0 := by simpa [Hit, h] using .zero h rfl zero_le_one
lemma Est.times (h : Est X m 1) (n) : EstN n (fun _ => X) (n * m) 1 := by simpa using EstN.of (n := n) fun _ _ => h

lemma quad_ge (x o p : ℕ) : (x : ℝ) ^ 2 * o * p / 2 ^ 28 ≤ quad x o p := by
  have k (x n : ℕ) (h : 0 < n) : (x / n : ℝ) ≤ (x / n + 1 : ℕ) := by
    rw [div_le_iff₀' (by positivity)]; /-> ⊢ ↑x ≤ ↑n * ↑(x / n + 1) -/ exact mod_cast (Nat.lt_mul_div_succ x h).le
  grw [quad_eq, ← k _ _ (by norm_num), Nat.cast_mul, ← k _ _ (by norm_num), ← k _ _ (by norm_num)]
  --> ⊢ ↑x ^ 2 * ↑o * ↑p / 2 ^ 28 ≤ ↑(x * o) / ↑1024 * (↑(x * p) / ↑1024) / ↑256
  push_cast; /-> ⊢ ↑x ^ 2 * ↑o * ↑p / 2 ^ 28 ≤ ↑x * ↑o / 1024 * (↑x * ↑p / 1024) / 256 -/ linarith
lemma size_ge (v) : |fval v| ≤ size v / 2 ^ 46 := by
  rw [size_eq, fval_def, abs_div, show ∀ a b : ℕ, max a b - min a b = adiff a b by simp only [adiff_eq]; /-> ⊢ ∀ (a b : ℕ), max a b - min a b = a - b + (b - a) -/ omega]
  --> ⊢ |↑v - 2 ^ 63| / |2 ^ 65| ≤ ↑(adiff v 9223372036854775808 / 524288 + 1) / 2 ^ 46
  generalize h : adiff _ _ / _ = z
  --> z : ℕ;  h : adiff v 9223372036854775808 / 524288 = z  ⊢ |↑v - 2 ^ 63| / |2 ^ 65| ≤ ↑(z + 1) / 2 ^ 46
  have := adiff_div h (by norm_num)
  --> this : |↑v - ↑9223372036854775808| ≤ ↑524288 * (↑z + 1)
  norm_num at this ⊢; /-> this : |↑v - 9223372036854775808| ≤ 524288 * (↑z + 1)  ⊢ |↑v - 9223372036854775808| / 36893488147419103232 ≤ (↑z + 1) / 70368744177664 -/ linarith
lemma omeg_def (r t) : omeg r t = 2 ^ 36 * b_oi r * b_oi t := by rw [omeg_eq]; push_cast; /-> ⊢ ↑(b_oi r) * 262144 * (↑(b_oi t) * 262144) = 2 ^ 36 * ↑(b_oi r) * ↑(b_oi t) -/ ring
lemma mass_def : mass (omeg r t) c y x = omeg r t * |x| ^ 2 + if c = 1 then b_kf * 2 ^ 30 * (|y| * |x|) else omeg r t * y ^ 2 := by
  rw [mass_eq, sq_abs, abs_mul, KF_eq]; /-> ⊢ (if c = 1 then omeg r t * x * x + ↑b_kf * 1073741824 * (|y| * |x|) else omeg r t * (x * x + y * y)) = omeg r t * x ^ 2 + … -/ split_ifs <;> ring

def mu1 (A : Cfg) (ax : ℕ) : ℝ := if XW A ax 0 = XW A ax 1 then 1 else if sw A ax = 0 then 2 else 0
lemma mu1_flip : mu1 (A.flip d) ax = if d.val % 2 = ax % 2 then 2 - mu1 A ax else mu1 A ax := by
  have := sw_lt A ax
  --> this : sw A ax < 2
  simp only [mu1, tie_flip, sw_flip]; /-> ⊢ (if XW A ax 0 = XW A ax 1 then 1 else if (if ↑d % 2 = ax % 2 ∧ XW A ax 0 ≠ XW A ax 1 then 1 - sw A ax else sw A ax) = 0 then 2 else 0) = if ↑d % 2 = ax % 2 then 2 - if XW A ax 0 = XW A ax 1 then 1 else if sw A ax = 0 then 2 else 0 else if XW A ax 0 = XW A ax 1 then 1 else if sw A ax = 0 then 2 else 0 -/ grind
lemma mu1_ne (h : mu1 A ax ≠ 0) : sw A ax = 0 := by have := @sw_tie A ax; unfold mu1 at h; /-> h : (if XW A ax 0 = XW A ax 1 then 1 else if sw A ax = 0 then 2 else 0) ≠ 0;  this : XW A ax 0 = XW A ax 1 → sw A ax = 0 -/ grind
lemma hs_flip {F : Cfg → ℝ} (h : HasSum F x) (d) : HasSum (fun A => F (.flip d A)) x :=
  (Involutive.toPerm (Cfg.flip d) fun _ => flip_flip).hasSum_iff.2 h
def avg (F : Cfg → ℝ) (A : Cfg) : ℝ := (F A + F (A.flip 0) + F (A.flip 1) + F ((A.flip 0).flip 1)) / 4
lemma hs_avg {F} (h : HasSum F x) : HasSum (avg F) x := by
  have := (((h.add (hs_flip h 0)).add (hs_flip h 1)).add (hs_flip (hs_flip h 1) 0)).div_const 4
  --> this : HasSum (fun i => (F i + F (Cfg.flip 0 i) + F (Cfg.flip 1 i) + F (Cfg.flip 1 (Cfg.flip 0 i))) / 4) ((x + x + x + x) / 4)
  rwa [show (x + x + x + x) / 4 = x by ring] at this
@[simp] lemma avg_flip {F} : avg F (A.flip d) = avg F A := by
  have f : Cfg.flip 2 = .flip 0 ∧ Cfg.flip 3 = .flip 1 := ⟨rfl, rfl⟩
  rcases dir_four d with rfl | rfl | rfl | rfl <;> simp only [avg, f, fun A => @flip_comm A 1 0, flip_flip] <;> ring

lemma est_trial {w : ℕ → ℕ} {μ : ℕ → ℝ} {f : Draw → ℕ → ℕ → ℝ} (l : k ≤ 32) (e : ∑ i ∈ range k, w i = n)
    (h : ∀ i < k, EstN (w i) (fun z d => f d i z) (2 ^ 40 * μ i) 1) :
    EV (fun d => ∏ j ∈ range (n / 1099511627776 + 1), (1 - trial (part d j) k w n f)) (∑ i ∈ range k, μ i) := by
  have a := EstN.sum (Z := fun u d => let i := if u < n then search k w u else 0; if u < n then f d (i % 32) (i / 32) else 0)
    fun i a => (h i a).congr fun z b d => by
      --> i : ℕ;  a : i < k;  z : ℕ;  b : z < w i;  d : Draw
      --> ⊢ (let i_1 := if ∑ i ∈ range i, w i + z < n then search k w (∑ i ∈ range i, w i + z) else 0; if ∑ i ∈ range i, w i + z < n then f d (i_1 % 32) (i_1 / 32) else 0) = f d i z
      have := sum_le_sum_of_subset (f := w) (range_mono (Nat.add_one_le_of_lt a))
      --> this : ∑ x ∈ range (i + 1), w x ≤ ∑ x ∈ range k, w x
      rw [sum_range_succ] at this
      --> this : ∑ x ∈ range i, w x + w i ≤ ∑ x ∈ range k, w x
      simp [search_spec l a b, show ∑ j ∈ range i, w j + z < n by omega]
  --> a : EstN (∑ i ∈ range k, w i) (fun u d => let i := if u < n then search k w u else 0; if u < n then f d (i % 32) (i / 32) else 0) (∑ i ∈ range k, 2 ^ 40 * μ i) 1
  unfold trial
  --> ⊢ EV (fun d => ∏ j ∈ range (n / 1099511627776 + 1), (1 - have u := randint (part d j) 0 ((n / 1099511627776 + 1) * 1099511627776); have i := if u < n then search k w u else 0; if u < n then f (part (part d j) 0) (i % 32) (i / 32) else 0)) (∑ i ∈ range k, μ i)
  generalize hm : n / 1099511627776 + 1 = m
  --> m : ℕ;  hm : n / 1099511627776 + 1 = m
  --> ⊢ EV (fun d => ∏ j ∈ range m, (1 - have u := randint (part d j) 0 (m * 1099511627776); …)) (∑ i ∈ range k, μ i)
  have p : 0 < m := by omega
  have := EV.prod (n := m) fun _ _ => ((a.pad (k := m * 1099511627776) (by omega) (by simp [e])).bind (by omega)).ev
  --> this : EV (fun d => ∏ i ∈ range m, (1 - let i_1 := if randint (part d i) 0 (m * 1099511627776) < n then search k w (randint (part d i) 0 (m * 1099511627776)) else 0; if randint (part d i) 0 (m * 1099511627776) < n then f (part (part d i) 0) (i_1 % 32) (i_1 / 32) else 0)) (∑ i ∈ range m, (∑ i ∈ range k, 2 ^ 40 * μ i) / ↑(m * 1099511627776))
  rwa [show ∑ _ ∈ range m, _ = ∑ i ∈ range k, μ i by simp [← mul_sum]; field_simp; ring] at this

lemma randint_le (d n) : (randint d 0 n : ℝ) ≤ uniform d 0 * n := by
  grw [randint, Nat.mod_le, Nat.floor_le (mul_nonneg n.cast_nonneg (show 0 ≤ uniform d 0 from unitInterval.nonneg _)), mul_comm]
lemma rceil_ge (h : rceil x < 2 ^ 60) : x ≤ rceil x := by simp only [rceil_eq] at h ⊢; split_ifs at h ⊢ with k; /-> k : x ≤ ↑(b_ceil x);  h : b_ceil x < 2 ^ 60  ⊢ x ≤ ↑(b_ceil x) -/ exacts [k, by omega]
lemma Est.thin {M} (h : Est X m M) (p : 0 < n) : Est (fun d => if randint d 0 n = 0 then n * X (Chance.part d 0) else 0) m (n * M) :=
  ((EstN.of (Z := fun i d => if i = 0 then n * X d else 0) (μ := fun i => if i = 0 then n * m else 0) fun i _ => by
    --> ⊢ Est (fun d => if i = 0 then ↑n * X d else 0) (if i = 0 then ↑n * m else 0) (↑n * M)
    split_ifs; exacts [by simpa using h.mul n, .zero (fun _ => rfl) rfl (mul_nonneg n.cast_nonneg h.nonneg)]).bind p).cast (by simp [p, p.ne']) le_rfl

variable [FA : Fact Facts]

lemma Idx.score (h : Idx A 0 r t) (e : mass (omeg r t) c (fs A) (res ff A) = m) : 0 ≤ m ∧ (m = 0 → avg XX A = 0) ∧
    Est (score · (FC A) r t (fs A) (res ff A) m) (m⁻¹ * avg XX A) 1 := by
  have P {f} (h : Par (-1) f) (k) : f (flips k A) = if k % 2 = 0 then f A else -f A := by
    by_cases e : k % 2 = 0 <;> simp only [flips, h.fif, ne_eq, e] <;> simp
  obtain ⟨p, -, q, -⟩ := FA.1.om
  --> p : 0 < b_lam;  q : 2 * b_lam ≤ ↑b_kf * 1073741824
  have R (k j) (l : j < 4) : b_lam ≤ omeg r t ∧ Est (plant · (FC (flips j A)) (2 * r + j % 2) (2 * t + j / 2) (res ff (flips j A)) k) (XR (flips j A)) ((omeg r t - b_lam) * res ff A ^ 2) := by
    obtain ⟨o, a, b, E⟩ := (h.ori l).plant k
    --> o : ℝ;  a : o ≥ 0;  b : b_lam * (1 + o) ≤ omeg ((2 * r + j % 2) / 2) ((2 * t + j / 2) / 2)
    --> E : Est (fun x => plant x (FC (flips j A)) (2 * r + j % 2) (2 * t + j / 2) (res ff (flips j A)) k) (XR (flips j A)) (b_lam * o * res ff (flips j A) ^ 2)
    rw [show (2 * r + j % 2) / 2 = r by omega, show (2 * t + j / 2) / 2 = t by omega] at b
    --> b : b_lam * (1 + o) ≤ omeg r t
    exact ⟨by nlinarith, E.mono (by simp only [P par_res, ite_pow, neg_sq, ite_self]; gcongr ?_ * _; /-> ⊢ b_lam * o ≤ omeg r t - b_lam -/ linarith)⟩
  have O (k) : Est (orient · (FC A) r t (res ff A) k) (avg XR A) _ := ((EstN.of fun j l => (R k j l).2).bind four_pos).congr
    (fun d => by simp only [orient_eq, Wo.spec h.3.2, Wo.spec h.4.2, h.2.flipf, P par_res]) (by simp [avg, sum_range_succ, flips, fif]) le_rfl
  --> O : ∀ (k : ℕ), Est (fun x => orient x (FC A) r t (res ff A) k) (avg XR A) ((omeg r t - b_lam) * res ff A ^ 2)
  have o := (R 0 0 four_pos).1
  --> o : b_lam ≤ omeg r t
  have X : avg XX A = LAM * res ff A * fs A + avg XR A := by simp [avg, XX, par_res _ _, par_fs _ _]; /-> ⊢ (LAM * res ff A * fs A + XR A + (LAM * res ff A * fs A + XR (Cfg.flip 0 A)) + (LAM * res ff A * fs A + XR (Cfg.flip 1 A)) + (LAM * res ff A * fs A + XR (Cfg.flip 1 (Cfg.flip 0 A)))) / 4 = LAM * res ff A * fs A + (XR A + XR (Cfg.flip 0 A) + XR (Cfg.flip 1 A) + XR (Cfg.flip 1 (Cfg.flip 0 A))) / 4 -/ ring
  have M : 2 * |LAM * res ff A * fs A| ≤ m ∧ |LAM * res ff A * fs A| + (omeg r t - b_lam) * res ff A ^ 2 ≤ m := by
    rw [← e, mass_def, abs_mul, abs_mul, abs_LAM, ← sq_abs (res ff A), ← sq_abs (fs A)]
    --> ⊢ (2 * (b_lam * |res ff A| * |fs A|) ≤ omeg r t * |res ff A| ^ 2 + if c = 1 then ↑b_kf * 2 ^ 30 * (|fs A| * |res ff A|) else omeg r t * |fs A| ^ 2) ∧ b_lam * |res ff A| * |fs A| + (omeg r t - b_lam) * |res ff A| ^ 2 ≤ omeg r t * |res ff A| ^ 2 + if c = 1 then ↑b_kf * 2 ^ 30 * (|fs A| * |res ff A|) else omeg r t * |fs A| ^ 2
    have x := abs_nonneg (fs A); have y := abs_nonneg (res ff A)
    --> x : 0 ≤ |fs A|;  y : 0 ≤ |res ff A|
    generalize |fs A| = u, |res ff A| = v at x y ⊢
    --> u v : ℝ;  x : 0 ≤ u;  y : 0 ≤ v
    --> ⊢ (2 * (b_lam * v * u) ≤ omeg r t * v ^ 2 + if c = 1 then ↑b_kf * 2 ^ 30 * (u * v) else omeg r t * u ^ 2) ∧ b_lam * v * u + (omeg r t - b_lam) * v ^ 2 ≤ omeg r t * v ^ 2 + if c = 1 then ↑b_kf * 2 ^ 30 * (u * v) else omeg r t * u ^ 2
    clear * - x y o p q
    split_ifs <;> constructor <;> nlinarith [mul_nonneg x y, sq_nonneg u, sq_nonneg v, sq_nonneg (u - v)]
  have m0 : 0 ≤ m := M.1.trans' (by positivity)
  refine ⟨m0, fun z => ?_, ?_⟩
  --> z : m = 0  ⊢ avg XX A = 0
  · have a := ((Est.const le_rfl).add (O 0)).mono M.2
    --> a : Est (fun d => LAM * res ff A * fs A + orient d (FC A) r t (res ff A) 0) (LAM * res ff A * fs A + avg XR A) m
    have := a.le
    --> this : ∀ (d : Draw), |LAM * res ff A * fs A + orient d (FC A) r t (res ff A) 0| ≤ m
    simp [z] at this; /-> this : ∀ (d : Draw), LAM * res ff A * fs A + orient d (FC A) r t (res ff A) 0 = 0 -/ simp [X, ← a.eq, this]
  --> ⊢ Est (fun x => Prog.score x (FC A) r t (fs A) (res ff A) m) (m⁻¹ * avg XX A) 1
  simp only [score_eq]
  --> ⊢ Est (fun x => (LAM * res ff A * fs A + if randint x 0 (if omeg r t * res ff A * res ff A / m < 15e-3 then 32 else 1) = 0 then ↑(if omeg r t * res ff A * res ff A / m < 15e-3 then 32 else 1) * orient (part x 0) (FC A) r t (res ff A) (b_effort r t (↑(if omeg r t * res ff A * res ff A / m < 15e-3 then 32 else 1) * (omeg r t * res ff A * res ff A / m))) else 0) / m) (m⁻¹ * avg XX A) 1
  generalize hj : ite (_ < (0.015 : ℝ)) 32 1 = j
  --> j : ℕ;  hj : (if omeg r t * res ff A * res ff A / m < 15e-3 then 32 else 1) = j
  --> ⊢ Est (fun x => (LAM * res ff A * fs A + if randint x 0 j = 0 then ↑j * orient (part x 0) (FC A) r t (res ff A) (b_effort r t (↑j * …)) else 0) / m) (m⁻¹ * avg XX A) 1
  generalize b_effort r t _ = k
  --> k : ℕ
  --> ⊢ Est (fun x => (LAM * res ff A * fs A + if randint x 0 j = 0 then ↑j * orient (part x 0) (FC A) r t (res ff A) k else 0) / m) (m⁻¹ * avg XX A) 1
  refine (((Est.const le_rfl).add ((O k).thin (n := j) (hj ▸ by positivity))).mul m⁻¹).congr (fun _ => div_eq_inv_mul ..) (by rw [X]) ?_
  --> ⊢ |m⁻¹| * (|LAM * res ff A * fs A| + ↑j * ((omeg r t - b_lam) * res ff A ^ 2)) ≤ 1
  rw [abs_inv, abs_of_nonneg m0]
  --> ⊢ m⁻¹ * (|LAM * res ff A * fs A| + ↑j * ((omeg r t - b_lam) * res ff A ^ 2)) ≤ 1
  rcases m0.eq_or_lt' with z | z
  --> z : m = 0
  · simp [z]
  --> z : 0 < m
  rw [inv_mul_le_one₀ z, ← hj]
  --> ⊢ |LAM * res ff A * fs A| + ↑(if omeg r t * res ff A * res ff A / m < 15e-3 then 32 else 1) * ((omeg r t - b_lam) * res ff A ^ 2) ≤ m
  simp only [div_lt_iff₀ z]
  --> ⊢ |LAM * res ff A * fs A| + ↑(if omeg r t * res ff A * res ff A < 15e-3 * m then 32 else 1) * ((omeg r t - b_lam) * res ff A ^ 2) ≤ m
  clear * - M p z
  split_ifs <;> push_cast <;> nlinarith [sq_nonneg (res ff A)]

lemma Idx.probe (h : Idx A 0 r t) (d S) (s0 : 0 ≤ S 0) : probe d (FC A) (rq A 0 r t) r t c S ρ = hit d (FC A) (rq A 0 r t) r t c (S 0) ρ := by
  simp only [Prog.probe, hit_eq, h.resid, h.own, h.intensity, ite_eq_right_iff, ite_ne_left_iff]
  refine fun ⟨⟨c, z⟩, e⟩ => (if_neg ?_).symm
  --> x✝ : (¬c✝ = 1 ∧ 0 ≠ ceiling (rq A 0 r t) r t) ∧ ((if c✝ = 1 then 0 else ceiling (rq A 0 r t) r t) ≤ randint d 0 ρ ∨ S 0 * ↑(if c✝ = 1 then 0 else ceiling (rq A 0 r t) r t) < uniform d 0 * ↑ρ * II A)
  --> c : ¬c✝ = 1;  z : 0 ≠ ceiling (rq A 0 r t) r t
  --> e : (if c✝ = 1 then 0 else ceiling (rq A 0 r t) r t) ≤ randint d 0 ρ ∨ S 0 * ↑(if c✝ = 1 then 0 else ceiling (rq A 0 r t) r t) < uniform d 0 * ↑ρ * II A
  --> ⊢ ¬(uniform d 0 * (↑ρ * U40) < mass (omeg r t) c✝ (lead (fdeg (FC A)) c✝ (ff A)) (res ff A) ∧ (c✝ = 1 ∨ uniform d 0 * (↑ρ * U40) * II A < S 0 * mass (omeg r t) c✝ (lead (fdeg (FC A)) c✝ (ff A)) (res ff A)))
  simp only [lead_eq, c, false_and, if_false] at e ⊢
  --> e : ceiling (rq A 0 r t) r t ≤ randint d 0 ρ ∨ S 0 * ↑(ceiling (rq A 0 r t) r t) < uniform d 0 * ↑ρ * II A
  --> ⊢ ¬(uniform d 0 * (↑ρ * U40) < mass (omeg r t) c✝ (ff A) (res ff A) ∧ (False ∨ uniform d 0 * (↑ρ * U40) * II A < S 0 * mass (omeg r t) c✝ (ff A) (res ff A)))
  suffices k : mass (omeg r t) _ (ff A) (res ff A) ≤ ceiling (rq A 0 r t) r t * U40 by
    --> k : mass (omeg r t) ?m.62 (ff A) (res ff A) ≤ ↑(ceiling (rq A 0 r t) r t) * U40
    refine fun ⟨a, b⟩ => ?_
    --> x✝ : uniform d 0 * (↑ρ * U40) < mass (omeg r t) c✝ (ff A) (res ff A) ∧ (False ∨ uniform d 0 * (↑ρ * U40) * II A < S 0 * mass (omeg r t) c✝ (ff A) (res ff A))
    --> a : uniform d 0 * (↑ρ * U40) < mass (omeg r t) c✝ (ff A) (res ff A)
    --> b : False ∨ uniform d 0 * (↑ρ * U40) * II A < S 0 * mass (omeg r t) c✝ (ff A) (res ff A)  ⊢ False
    grw [k] at a b
    --> k : mass (omeg r t) c✝ (ff A) (res ff A) ≤ ↑(ceiling (rq A 0 r t) r t) * U40
    --> a : uniform d 0 * (↑ρ * U40) < ↑(ceiling (rq A 0 r t) r t) * U40
    --> b : False ∨ uniform d 0 * (↑ρ * U40) * II A < S 0 * (↑(ceiling (rq A 0 r t) r t) * U40)
    rw [U40_eq, UNIT_eq] at a b
    --> a : uniform d 0 * (↑ρ * (1 / 2 ^ 65 * 33554432)) < ↑(ceiling (rq A 0 r t) r t) * (1 / 2 ^ 65 * 33554432)
    --> b : False ∨ uniform d 0 * (↑ρ * (1 / 2 ^ 65 * 33554432)) * II A < S 0 * (↑(ceiling (rq A 0 r t) r t) * (1 / 2 ^ 65 * 33554432))
    exact e.elim (fun e => by linarith only [a, (Nat.cast_le.2 e).trans (randint_le d ρ)]) fun e => by linarith only [b.resolve_left id, e]
  --> ⊢ mass (omeg r t) c✝ (ff A) (res ff A) ≤ ↑(ceiling (rq A 0 r t) r t) * U40
  simp only [ceiling_eq] at z ⊢
  have k := (ite_ne_left_iff.1 z.symm).1
  --> k : ¬((if rq A 0 r t < NQ then Prog.fast (rq A 0 r t) r t (Prog.own (rq A 0 r t) r t) 1073741824 else 1099511627776) = 1099511627776 ∨ b_rough (if rq A 0 r t < NQ then Prog.fast (rq A 0 r t) r t (Prog.own (rq A 0 r t) r t) 1073741824 else 1099511627776) (64 * b_oi r) (64 * b_oi t) (size (Prog.own (rq A 0 r t) r t)) = 1)
  --> ⊢ (long)
  have n := ite_ne_right_iff.1 (not_or.1 k).1
  --> n : rq A 0 r t < NQ ∧ Prog.fast (rq A 0 r t) r t (Prog.own (rq A 0 r t) r t) 1073741824 ≠ 1099511627776
  --> ⊢ (long)
  grw [U40_eq, UNIT_eq, if_neg k, if_pos n.1, Nat.cast_add, ← quad_ge, ← quad_ge]
  --> ⊢ … ≤ (↑(Prog.fast (rq A 0 r t) r t (Prog.own (rq A 0 r t) r t) 1073741824) ^ 2 * ↑(64 * b_oi r) * ↑(64 * b_oi t) / 2 ^ 28 + ↑(size (Prog.own (rq A 0 r t) r t)) ^ 2 * ↑(64 * b_oi r) * ↑(64 * b_oi t) / 2 ^ 28) * (1 / 2 ^ 65 * 33554432)
  rw [mass_def, if_neg c, omeg_def, ← sq_abs (ff A), ← h.own.1]
  --> ⊢ 2 ^ 36 * ↑(b_oi r) * ↑(b_oi t) * |res ff A| ^ 2 + 2 ^ 36 * ↑(b_oi r) * ↑(b_oi t) * |fval (Prog.own (rq A 0 r t) r t)| ^ 2 ≤ …
  grw [size_ge, h.fast n.1 hint_none n.2]; push_cast; /-> ⊢ 2 ^ 36 * ↑(b_oi r) * ↑(b_oi t) * (… / 2 ^ 46) ^ 2 + 2 ^ 36 * ↑(b_oi r) * ↑(b_oi t) * (↑(size (Prog.own (rq A 0 r t) r t)) / 2 ^ 46) ^ 2 ≤ (↑(Prog.fast (rq A 0 r t) r t (Prog.own (rq A 0 r t) r t) 1073741824) ^ 2 * (64 * ↑(b_oi r)) * (64 * ↑(b_oi t)) / 2 ^ 28 + … * (64 * ↑(b_oi r)) * (64 * ↑(b_oi t)) / 2 ^ 28) * (1 / 2 ^ 65 * 33554432) -/ linarith only

def XI (A : Cfg) : ℝ := if cov A = 1 then 0 else avg XX A / II A

lemma Idx.hit (h : Idx A 0 r t) (e : c = 1 ↔ cov A = 1) (s0 : 0 ≤ s) (s1 : s ≤ II A)
    (l : (if c = 1 then mass (omeg r t) 1 (fs A) (res ff A) else s * omeg r t) * 2 ^ 40 ≤ ρ) :
    Hit (Prog.probe · (FC A) (rq A 0 r t) r t c (fun _ => s) ρ) ρ ((if cov A = 1 then avg XX A else 0) + s * XI A) := by
  simp only [h.probe _ (fun _ => s) s0, hit_eq, FC_spec h.2.2, lead_fs e, h.resid, h.own, h.intensity, ← ite_and, show U40 = 1 / 2 ^ 40 by norm_num [U40_eq, UNIT_eq]]
  --> ⊢ Hit (fun x => if uniform x 0 * (↑ρ * (1 / 2 ^ 40)) < mass (omeg r t) c (fs A) (res ff A) ∧ (c = 1 ∨ uniform x 0 * (↑ρ * (1 / 2 ^ 40)) * II A < s * mass (omeg r t) c (fs A) (res ff A)) then Prog.score (part x 0) (FC A) r t (fs A) (res ff A) (mass (omeg r t) c (fs A) (res ff A)) else 0) ρ …
  generalize hM : mass _ c _ (res ff A) = M
  --> M : ℝ;  hM : mass (omeg r t) c (fs A) (res ff A) = M
  --> ⊢ Hit (fun x => if uniform x 0 * (↑ρ * (1 / 2 ^ 40)) < M ∧ (c = 1 ∨ … < s * M) then Prog.score (part x 0) (FC A) r t (fs A) (res ff A) M else 0) ρ …
  obtain ⟨M0, z, O⟩ := h.score hM
  --> M0 : 0 ≤ M;  z : M = 0 → avg XX A = 0
  --> O : Est (fun x => Prog.score x (FC A) r t (fs A) (res ff A) M) (M⁻¹ * avg XX A) 1
  have I0 := s0.trans s1
  --> I0 : 0 ≤ II A
  obtain ⟨θ, hθ⟩ : ∃ θ, θ = if c = 1 then 1 else s / II A := ⟨_, rfl⟩
  have θ0 : 0 ≤ θ := hθ ▸ by positivity
  have θ1 : θ * M ≤ M := mul_le_of_le_one_left M0 (hθ ▸ ite_le_one le_rfl (div_le_one_of_le₀ s1 I0))
  replace l : θ * M * 2 ^ 40 ≤ ρ := by
    grw [← l, hθ, ← hM]; split_ifs with k
    --> k : c = 1
    --> ⊢ 1 * mass (omeg r t) c (fs A) (res ff A) * 2 ^ 40 ≤ mass (omeg r t) 1 (fs A) (res ff A) * 2 ^ 40
    · simp [k]
    --> k : ¬c = 1  ⊢ s / II A * mass (omeg r t) c (fs A) (res ff A) * 2 ^ 40 ≤ s * omeg r t * 2 ^ 40
    rw [mass_eq, if_neg k, omeg_def, fs, if_neg fun x => k (e.2 x.1)]
    --> ⊢ s / II A * (2 ^ 36 * ↑(b_oi r) * ↑(b_oi t) * (res ff A * res ff A + ff A * ff A)) * 2 ^ 40 ≤ s * (2 ^ 36 * ↑(b_oi r) * ↑(b_oi t)) * 2 ^ 40
    grw [← sq, ← sq, res_sq h.has (e.not.1 k), div_mul_comm, mul_div_assoc, div_self_le_one]; /-> ⊢ 2 ^ 36 * ↑(b_oi r) * ↑(b_oi t) * 1 * s * 2 ^ 40 ≤ s * (2 ^ 36 * ↑(b_oi r) * ↑(b_oi t)) * 2 ^ 40 -/ linarith
  have z' (h : ρ = 0) : θ * M = 0 := by have := mul_nonneg θ0 M0; rify at h; /-> this : 0 ≤ θ * M;  h : ↑ρ = 0 -/ linarith
  have C := O.coin (p := θ * M * 2 ^ 40 / ρ) (by positivity) (div_le_one_of_le₀ l (by simp))
  --> C : Est (fun d => if uniform d 0 < θ * M * 2 ^ 40 / ↑ρ then Prog.score (part d 0) (FC A) r t (fs A) (res ff A) M else 0) (θ * M * 2 ^ 40 / ↑ρ * (M⁻¹ * avg XX A)) 1
  refine (fun {X} (h : Est X _ 1) => (⟨h.eq ▸ h, h.eq ▸ ?_⟩ : Hit X _ _)) (C.congr (fun d => if_congr ?_ rfl rfl) rfl le_rfl)
  swap
  --> X : Draw → ℝ;  h : Est X (θ * M * 2 ^ 40 / ↑ρ * (M⁻¹ * avg XX A)) 1
  --> ⊢ ↑ρ * (θ * M * 2 ^ 40 / ↑ρ * (M⁻¹ * avg XX A)) / 2 ^ 40 = (if cov A = 1 then avg XX A else 0) + s * XI A
  · simp only [XI, ← e]; rw [← @Nat.cast_eq_zero ℝ] at z'; clear * - hθ z z'; /-> z' : ↑ρ = 0 → θ * M = 0  ⊢ … = (if c = 1 then avg XX A else 0) + s * if c = 1 then 0 else avg XX A / II A -/ grind
  --> d : Draw
  --> ⊢ uniform d 0 * (↑ρ * (1 / 2 ^ 40)) < M ∧ (c = 1 ∨ uniform d 0 * (↑ρ * (1 / 2 ^ 40)) * II A < s * M) ↔ uniform d 0 < θ * M * 2 ^ 40 / ↑ρ
  have u0 : 0 ≤ uniform d 0 := unitInterval.nonneg _
  trans uniform d 0 * (ρ * (1 / 2 ^ 40)) < θ * M
  --> ⊢ … ↔ uniform d 0 * (↑ρ * (1 / 2 ^ 40)) < θ * M
  · have z0 : 0 ≤ uniform d 0 * (ρ * (1 / 2 ^ 40)) := by positivity
    generalize uniform d 0 * _ = z at z0 ⊢
    --> z : ℝ;  z0 : 0 ≤ z  ⊢ z < M ∧ (c = 1 ∨ z * II A < s * M) ↔ z < θ * M
    rw [show z * II A < s * M ↔ z < s / II A * M by
      rcases I0.eq_or_lt' with e | e
      --> e : II A = 0
      · simp [e, z0, (e ▸ s1).antisymm s0]
      --> e : 0 < II A
      · rw [div_mul_eq_mul_div, lt_div_iff₀ e]]
    --> ⊢ z < M ∧ (c = 1 ∨ z < s / II A * M) ↔ z < θ * M
    simp only [hθ, ite_mul, one_mul] at θ1 ⊢
    --> θ1 : (if c = 1 then M else s / II A * M) ≤ M
    --> ⊢ z < M ∧ (c = 1 ∨ z < s / II A * M) ↔ z < if c = 1 then M else s / II A * M
    clear * - θ1; grind
  --> ⊢ uniform d 0 * (↑ρ * (1 / 2 ^ 40)) < θ * M ↔ uniform d 0 < θ * M * 2 ^ 40 / ↑ρ
  rcases ρ.eq_zero_or_pos with e | e
  --> e : ρ = 0
  · simp [z' e, e, u0]
  --> e : ρ > 0
  · field_simp

lemma Idx.rq (h : Idx A ax r t) : Idx A 0 (sel ax r t) (sel ax t r) ∧ rq A 0 (sel ax r t) (sel ax t r) = rq A ax r t ∧
    omeg (sel ax r t) (sel ax t r) = omeg r t := by
  have := h.1
  --> this : ax < 2
  interval_cases ax <;> simp
  --> h : Idx A 0 r t;  this : 0 < 2  ⊢ Idx A 0 r t
  exacts [h, ⟨h.swap, rq_swap.symm, by simp [omeg_eq, mul_comm]⟩]

lemma Idx.dweight (h : Idx A ax r t) (hq : SD.rq A ax r t = q) (Q : q < NQ) (l : p < b_rlen r) : dweight (b_mb (2 * q + ax)) ax (b_ra t) (b_r0 r + p) =
    let e := b_r0 r + p; let h := memoh (2 * q + ax) (b_el e); if b_ok h = 1 ∧ covered h ax (b_erank (b_el e)) (b_ra t) ≠ 1 then b_ew e else 0 := by
  have w := (okFast_eq ..).1 ((okWords_eq _).1 (words_ok h.3.2.1 l)).2.2
  --> w : b_ess (b_fw (b_r0 r + p)) = b_ess (b_el (b_r0 r + p)) ∧ b_erank (b_fw (b_r0 r + p)) = b_erank (b_el (b_r0 r + p)) ∧ b_ecoef (b_fw (b_r0 r + p)) = b_ew (b_r0 r + p)
  have a : b_ok (memoh (2 * q + ax) (b_el (b_r0 r + p))) < 2 := by
    rw [memoh_eq, ← hq, h.memo l (hq ▸ Q), h.trec]; /-> ⊢ b_ok (if tfr (FC A) ax (b_rc r) (b_rc t) (esi r (b_r0 r + p)) = 0 then 281474976710656 else b_handle (record2 (tfr (FC A) ax (b_rc r) (b_rc t) (esi r (b_r0 r + p))) ax (b_scls (esi r (b_r0 r + p))) (b_rc t))) < 2 -/ split_ifs <;> simp [FA.1.handle.1, handle_ok (record_le h.1)]
  simp only [dweight_eq, w, ← memoh_eq, covered_eq, cv_eq]
  generalize b_ok _ = x, b_lane _ _ _ = y at a ⊢
  --> x y : ℕ;  a : x < 2
  --> ⊢ b_ew (b_r0 r + p) * (x * (1 - y % 2)) = if x = 1 ∧ y % 2 ≠ 1 then b_ew (b_r0 r + p) else 0
  rcases y.mod_two_eq_zero_or_one with e | e <;> interval_cases x <;> simp [e]

lemma Idx.dead (h : Idx A ax r t) (hq : SD.rq A ax r t = q) (Q : q < NQ) :
    ∑ p ∈ range (b_rlen r), Prog.dweight (b_mb (2 * q + ax)) ax (b_ra t) (b_r0 r + p) ≤ dead q ax r t := by
  have e := (FA.1.small.1 r h.3.2.1).1
  --> e : b_r0 r + b_rlen r < 4294967296
  have l := h.1
  --> l : ax < 2
  refine (by omega : ∀ x y : ℕ, x ≤ 1048576 → min y 144115188075855872 = min x 144115188075855872 → x ≤ y) _ _
    ((FA.1.sums r h.3.2.1).2.trans' (sum_le_sum fun p l => by simp only [h.dweight hq Q (mem_range.1 l)]; split_ifs <;> omega)) ?_
  --> ⊢ min (Prog.dead q ax r t) 144115188075855872 = min (∑ p ∈ range (b_rlen r), …) 144115188075855872
  interval_cases ax <;> simp only [dead_eq, one_ne_zero, if_true, if_false, loop_rec (deadx_eq _ _) e, loop_rec (deady_eq _ _) e, small_ok h.4.2.1 l Q]

lemma Idx.push2 (h : Idx A ax r t) (L : Liv A) (hq : SD.rq A ax r t = q) (Q : q < NQ) (V : fval v = ff A) (l : p < b_rlen r) :
    let w := eweight (b_mb (2 * q + ax)) ax r t v (skips v r t D) (b_r0 r + p); let P := Hit (push2 · q ax r t v D (b_r0 r + p)) (gain v r t D * w)
    (skips v r t D = 2 → w < 2 ^ 60) → (Bad A ax r t (b_r0 r + p) → P 0) ∧ ∀ B, Nb A ax r t (b_r0 r + p) B → P (shr B ax (ecf (b_r0 r + p)) A * XI B) := by
  have T := (h.memo l (hq ▸ Q)).trans h.trec
  --> T : MH (b_mb (2 * SD.rq A ax r t + ax) + b_ess (b_el (b_r0 r + p))) = if tfr (FC A) ax (b_rc r) (b_rc t) (esi r (b_r0 r + p)) = 0 then 281474976710656 else b_handle (record2 (tfr (FC A) ax (b_rc r) (b_rc t) (esi r (b_r0 r + p))) ax (b_scls (esi r (b_r0 r + p))) (b_rc t))
  have F := (rq_rec h.1 (hq ▸ Q)).1
  --> F : b_qf (SD.rq A ax r t) = FC A
  obtain ⟨-, a, -, -, -, -, -, b⟩ := (okCoef_eq ..).1 (coef_ok h.3.2.1 l)
  --> a : b_erank (b_el (b_r0 r + p)) = b_ra (b_erow (b_r0 r + p))
  --> b : ¬live r = 1 ∨ 9216 * |ecf (b_r0 r + p)| * ZZ (b_erow (b_r0 r + p)) * ↑(b_oi (b_erow (b_r0 r + p))) * b_kappa (b_rn r) (b_rn (b_erow (b_r0 r + p))) ≤ b_amp r * ↑(b_ws r) * ↑(b_ew (b_r0 r + p))
  have H (F c o) := @handle_ok (record2 F ax c o) _ (record_le h.1)
  --> H : ∀ (F c o : ℕ), b_ok (b_handle (record2 F ax c o)) = 1 ∧ b_hq (b_handle (record2 F ax c o)) = record2 F ax c o ∧ b_nb (b_handle (record2 F ax c o)) ≤ extent (b_handle (record2 F ax c o))
  have G (F c o) : (if record2 F ax c o < NQ then b_qf (record2 F ax c o) else F) = F :=
    ite_eq_right_iff.2 fun e => ((record_cases h.1 ..).resolve_right e.ne).2.1
  simp only [hq] at T F
  --> T : MH (b_mb (2 * q + ax) + b_ess (b_el (b_r0 r + p))) = …;  F : b_qf q = FC A
  simp only [push2_eq, push3_eq, eweight_eq, h.dweight hq Q l, memoh_eq, T, F, a]
  generalize b_r0 r + p = e at b
  --> e : ℕ
  --> b : ¬live r = 1 ∨ 9216 * |ecf e| * ZZ (b_erow e) * ↑(b_oi (b_erow e)) * b_kappa (b_rn r) (b_rn (b_erow e)) ≤ b_amp r * ↑(b_ws r) * ↑(b_ew e)
  --> ⊢ (long)
  refine fun W => ⟨fun b => .zero (by rcases b with b | b <;> simp only [b] <;> simp [FA.1.handle.1]), fun B n => ?_⟩
  --> B : Cfg;  n : Nb A ax r t e B  ⊢ (long)
  have C : covered (b_handle (SD.rq B ax (b_erow e) t)) ax (b_ra (b_erow e)) (b_ra t) = 1 ↔ cov B = 1 := by
    rw [cov, ← store_c.look h.1 n.sm n.x.2 n.y, Nat.cast_eq_one]; /-> ⊢ … ↔ covered (hd B ax (b_erow e) t) ax (b_ra (b_erow e)) (b_ra t) = 1 -/ rfl
  simp only [n.lt, n.fr, n.cls, n.sm.ne, if_false, H, G] at W ⊢
  --> W : skips v r t D = 2 → (if skips v r t D = 2 ∧ (if skips v r t D = 1 then b_ew e else if True ∧ covered (b_handle (record2 (FC B) ax (b_rc (b_erow e)) (b_rc t))) ax (b_ra (b_erow e)) (b_ra t) ≠ 1 then b_ew e else 0) ≠ 0 then xweight r t v e else if skips v r t D = 1 then b_ew e else if True ∧ covered (b_handle (record2 (FC B) ax (b_rc (b_erow e)) (b_rc t))) ax (b_ra (b_erow e)) (b_ra t) ≠ 1 then b_ew e else 0) < 2 ^ 60
  --> ⊢ (long)
  simp only [← rq.eq_1, ne_eq, C] at W ⊢
  --> W : skips v r t D = 2 → (if skips v r t D = 2 ∧ ¬(if skips v r t D = 1 then b_ew e else if True ∧ ¬cov B = 1 then b_ew e else 0) = 0 then xweight r t v e else if skips v r t D = 1 then b_ew e else if True ∧ ¬cov B = 1 then b_ew e else 0) < 2 ^ 60
  --> ⊢ (long)
  by_cases c : cov B = 1 <;> simp only [c, not_true, not_false_iff, true_and, ite_self, if_true, if_false] at W ⊢
  --> c : cov B = 1
  --> W : skips v r t D = 2 → (if skips v r t D = 2 ∧ ¬(if skips v r t D = 1 then b_ew e else 0) = 0 then xweight r t v e else if skips v r t D = 1 then b_ew e else 0) < 2 ^ 60
  --> ⊢ Hit (fun x => 0) (gain v r t D * if skips v r t D = 2 ∧ ¬(if skips v r t D = 1 then b_ew e else 0) = 0 then xweight r t v e else if skips v r t D = 1 then b_ew e else 0) (shr B ax (ecf e) A * XI B)
  · simpa [XI, c] using .zero fun _ => rfl
  --> c : ¬cov B = 1
  --> W : skips v r t D = 2 → (if skips v r t D = 2 ∧ ¬b_ew e = 0 then xweight r t v e else b_ew e) < 2 ^ 60
  --> ⊢ Hit (fun x => Prog.probe x (FC B) (SD.rq B ax (b_erow e) t) (sel ax (b_erow e) (across t e)) (sel ax (across t e) (b_erow e)) 0 (fun i => shareOf r v e) (if skips v r t D = 2 ∧ ¬b_ew e = 0 then xweight r t v e else gain v r t D * b_ew e)) (gain v r t D * if skips v r t D = 2 ∧ ¬b_ew e = 0 then xweight r t v e else b_ew e) (shr B ax (ecf e) A * XI B)
  obtain ⟨i, o⟩ := n.other h L
  --> i : Idx B ax (b_erow e) (b_row (deg B) (b_rc t) (b_ra t))
  --> o : ↑(b_oi (b_row (deg B) (b_rc t) (b_ra t))) ≤ ↑(b_op t) * b_kappa (deg A) (deg B)
  rw [show b_row _ _ _ = across t e by rw [across_eq, n.x.1]] at i o
  --> i : Idx B ax (b_erow e) (across t e);  o : ↑(b_oi (across t e)) ≤ ↑(b_op t) * b_kappa (deg A) (deg B)
  simp only [xweight_eq, show shareOf r v e = shr B ax (ecf e) A by rw [shareOf_eq, shr, h.3.ro, n.x.ro, V]] at W ⊢
  --> W : skips v r t D = 2 → (if skips v r t D = 2 ∧ ¬b_ew e = 0 then rceil (shr B ax (ecf e) A * omeg (b_erow e) (across t e) * 1099511627776) else b_ew e) < 2 ^ 60
  --> ⊢ (long)
  generalize across t e = y at i o W ⊢
  --> y : ℕ;  i : Idx B ax (b_erow e) y;  o : ↑(b_oi y) ≤ ↑(b_op t) * b_kappa (deg A) (deg B)
  --> W : skips v r t D = 2 → (if skips v r t D = 2 ∧ ¬b_ew e = 0 then rceil (shr B ax (ecf e) A * omeg (b_erow e) y * 1099511627776) else b_ew e) < 2 ^ 60
  --> ⊢ (long)
  rw [mul_ite, show ∀ a b, ite (skips v r t D = 2 ∧ ¬ b_ew e = 0) (gain v r t D * a) b = ite (skips v r t D = 2 ∧ ¬ b_ew e = 0) a b by simp +contextual [gain_eq]]
  generalize hρ : ite (skips v r t D = 2 ∧ ¬ b_ew e = 0) (rceil _) _ = ρ
  --> ρ : ℕ
  --> hρ : (if skips v r t D = 2 ∧ ¬b_ew e = 0 then rceil (shr B ax (ecf e) A * omeg (b_erow e) y * 1099511627776) else gain v r t D * b_ew e) = ρ
  --> ⊢ Hit (fun x => Prog.probe x (FC B) (SD.rq B ax (b_erow e) t) (sel ax (b_erow e) y) (sel ax y (b_erow e)) 0 (fun i => shr B ax (ecf e) A) ρ) ρ (shr B ax (ecf e) A * XI B)
  have Z := ZZ_nonneg n.x.2.1
  --> Z : 0 ≤ ZZ (b_erow e)
  have p := h.3.ro ▸ @amp_pos A ax _
  --> l : p✝ < b_rlen r;  a : b_erank (b_el (b_r0 r + p✝)) = b_ra (b_erow (b_r0 r + p✝))
  --> T : MH (b_mb (2 * q + ax) + b_ess (b_el (b_r0 r + p✝))) = if tfr (FC A) ax (b_rc r) (b_rc t) (esi r (b_r0 r + p✝)) = 0 then 281474976710656 else b_handle (record2 (tfr (FC A) ax (b_rc r) (b_rc t) (esi r (b_r0 r + p✝))) ax (b_scls (esi r (b_r0 r + p✝))) (b_rc t))
  --> p : 0 < b_amp r
  have := i.rq.1.hit (c := 0) (s := shr B ax (ecf e) A) (ρ := ρ) (by simpa) (by rw [shr, h.3.ro, n.x.ro]; positivity) (by
    --> ⊢ shr B ax (ecf e) A ≤ II B
    obtain ⟨x, m, rfl, b, k, d, rfl⟩ := n.ex
    --> x : El;  m : x ∈ els A;  h : Idx A (↑x.1.d % 2) r t;  hq : SD.rq A (↑x.1.d % 2) r t = q
    --> H : ∀ (F c o : ℕ), b_ok (b_handle (record2 F (↑x.1.d % 2) c o)) = 1 ∧ b_hq (b_handle (record2 F (↑x.1.d % 2) c o)) = record2 F (↑x.1.d % 2) c o ∧ b_nb (b_handle (record2 F (↑x.1.d % 2) c o)) ≤ extent (b_handle (record2 F (↑x.1.d % 2) c o))
    --> G : ∀ (F c o : ℕ), (if record2 F (↑x.1.d % 2) c o < NQ then b_qf (record2 F (↑x.1.d % 2) c o) else F) = F
    --> T : MH (b_mb (2 * q + ↑x.1.d % 2) + b_ess (b_el (b_r0 r + p✝))) = if tfr (FC A) (↑x.1.d % 2) (b_rc r) (b_rc t) (esi r (b_r0 r + p✝)) = 0 then 281474976710656 else b_handle (record2 (tfr (FC A) (↑x.1.d % 2) (b_rc r) (b_rc t) (esi r (b_r0 r + p✝))) (↑x.1.d % 2) (b_scls (esi r (b_r0 r + p✝))) (b_rc t))
    --> b : ecf e = ec A x;  k : ℕ;  d : Dir;  c : ¬cov (fif k d (et A x)) = 1
    --> o : ↑(b_oi y) ≤ ↑(b_op t) * b_kappa (deg A) (deg (fif k d (et A x)))
    --> n : Nb A (↑x.1.d % 2) r t e (fif k d (et A x))
    --> C : covered (b_handle (SD.rq (fif k d (et A x)) (↑x.1.d % 2) (b_erow e) t)) (↑x.1.d % 2) (b_ra (b_erow e)) (b_ra t) = 1 ↔ cov (fif k d (et A x)) = 1
    --> i : Idx (fif k d (et A x)) (↑x.1.d % 2) (b_erow e) y
    --> W : skips v r t D = 2 → (if skips v r t D = 2 ∧ ¬b_ew e = 0 then rceil (shr (fif k d (et A x)) (↑x.1.d % 2) (ecf e) A * omeg (b_erow e) y * 1099511627776) else b_ew e) < 2 ^ 60
    --> hρ : (if skips v r t D = 2 ∧ ¬b_ew e = 0 then rceil (shr (fif k d (et A x)) (↑x.1.d % 2) (ecf e) A * omeg (b_erow e) y * 1099511627776) else gain v r t D * b_ew e) = ρ
    --> ⊢ shr (fif k d (et A x)) (↑x.1.d % 2) (ecf e) A ≤ II (fif k d (et A x))
    simpa [shr, b, fif_inv II] using ((fif_inv Has).mp i.has).shr_le m) (by
    --> ⊢ (if 0 = 1 then mass (omeg (sel ax (b_erow e) y) (sel ax y (b_erow e))) 1 (fs B) (res ff B) else shr B ax (ecf e) A * omeg (sel ax (b_erow e) y) (sel ax y (b_erow e))) * 2 ^ 40 ≤ ↑ρ
    have b := b.neg_resolve_left (h.3.ro ▸ L.2 _ h.1)
    --> b : 9216 * |ecf e| * ZZ (b_erow e) * ↑(b_oi (b_erow e)) * b_kappa (b_rn r) (b_rn (b_erow e)) ≤ b_amp r * ↑(b_ws r) * ↑(b_ew e)
    rw [h.3.1, n.x.1] at b
    --> b : … * b_kappa (deg A) (deg B) ≤ b_amp r * ↑(b_ws r) * ↑(b_ew e)
    rw [if_neg (by omega), i.rq.2.2, ← hρ]; split_ifs at W ⊢ with k
    --> k : skips v r t D = 2 ∧ ¬b_ew e = 0
    --> W : skips v r t D = 2 → rceil (shr B ax (ecf e) A * omeg (b_erow e) y * 1099511627776) < 2 ^ 60
    --> ⊢ shr B ax (ecf e) A * omeg (b_erow e) y * 2 ^ 40 ≤ ↑(rceil (shr B ax (ecf e) A * omeg (b_erow e) y * 1099511627776))
    · exact (rceil_ge (W k.1)).trans' (by norm_num)
    --> k : ¬(skips v r t D = 2 ∧ ¬b_ew e = 0);  W : skips v r t D = 2 → b_ew e < 2 ^ 60
    --> ⊢ shr B ax (ecf e) A * omeg (b_erow e) y * 2 ^ 40 ≤ ↑(gain v r t D * b_ew e)
    rw [show gain v r t D * b_ew e = quad (size v) (b_ws r) (b_op t) * b_ew e by rw [gain_eq]; clear * - k; grind, shr, h.3.ro, n.x.ro, omeg_def, Nat.cast_mul, ← V, ← sq_abs]
    --> ⊢ 2.25 * ZZ (b_erow e) * (|ecf e| * |fval v| ^ 2 / b_amp r) * (2 ^ 36 * ↑(b_oi (b_erow e)) * ↑(b_oi y)) * 2 ^ 40 ≤ ↑(quad (size v) (b_ws r) (b_op t)) * ↑(b_ew e)
    grw [size_ge, o, ← quad_ge]
    --> ⊢ 2.25 * ZZ (b_erow e) * (|ecf e| * (↑(size v) / 2 ^ 46) ^ 2 / b_amp r) * (2 ^ 36 * ↑(b_oi (b_erow e)) * (↑(b_op t) * b_kappa (deg A) (deg B))) * 2 ^ 40 ≤ ↑(size v) ^ 2 * ↑(b_ws r) * ↑(b_op t) / 2 ^ 28 * ↑(b_ew e)
    field_simp
    --> ⊢ 2.25 * ZZ (b_erow e) * |ecf e| * ↑(size v) ^ 2 * 2 ^ 12 * ↑(b_oi (b_erow e)) * ↑(b_op t) * b_kappa (deg A) (deg B) ≤ ↑(size v) ^ 2 * b_amp r * ↑(b_op t) * ↑(b_ws r) * ↑(b_ew e)
    linear_combination (size v : ℝ) ^ 2 * b_op t * b)
  --> this : Hit (fun x => Prog.probe x (FC B) (SD.rq B 0 (sel ax (b_erow e) y) (sel ax y (b_erow e))) (sel ax (b_erow e) y) (sel ax y (b_erow e)) 0 (fun x => shr B ax (ecf e) A) ρ) ρ ((if cov B = 1 then avg XX B else 0) + shr B ax (ecf e) A * XI B)
  rw [i.rq.2.1] at this
  --> this : Hit (fun x => Prog.probe x (FC B) (SD.rq B ax (b_erow e) y) (sel ax (b_erow e) y) (sel ax y (b_erow e)) 0 (fun x => shr B ax (ecf e) A) ρ) ρ …
  simpa only [c, if_false, zero_add, SD.rq, n.y.same i.4.2, shr, h.3.ro, n.x.ro] using this

def PS (A : Cfg) (ax : ℕ) : ℝ := SA A ax fun c B => shr B ax c A * XI B
lemma avg_zero (h : res ff A = 0) : avg XX A = 0 := by simp [avg, XX, XR, par_res _ _, h]

lemma Idx.push (h : Idx A ax r t) (L : Liv A ∧ deg A ≤ 7) (hq : SD.rq A ax r t = q) (Q : q < NQ) (V : fval v = ff A) (K : Dead q ax r t D) (W : prate q ax r t v D < 2 ^ 60) :
    EstN (prate q ax r t v D) (fun u d => push d q ax r t v D u) (2 ^ 40 * PS A ax) 1 := by
  by_cases z : v = 9223372036854775808
  --> z : v = 9223372036854775808
  · simp [prate_eq, z, EstN, PS, SA, shr, ← V, fval_zero.2]
  --> z : ¬v = 9223372036854775808
  simp only [prate_eq, if_neg z, ← skips_eq, xrate_eq, push_eq] at W ⊢
  --> W : (if skips v r t D = 2 then ∑ p ∈ range (b_rlen r), eweight (b_mb (2 * q + ax)) ax r t v 2 (b_r0 r + p) else quad (size v) (b_ws r) (b_op t) * if skips v r t D = 1 then 1048576 else if skips v r t D = 3 ∧ D < 512 then 4200 * D + TW r else Prog.dead q ax r t) < 2 ^ 60
  --> ⊢ (long)
  have P (p) (l : p < b_rlen r) := h.push2 L.1 hq Q V l fun e => W.trans_le' (by grw [if_pos e, e, ← single_le_sum (fun _ _ => Nat.zero_le _) (mem_range.2 l)])
  --> P : ∀ p < b_rlen r, (Bad A ax r t (b_r0 r + p) → Hit (fun x => Prog.push2 x q ax r t v D (b_r0 r + p)) (gain v r t D * eweight (b_mb (2 * q + ax)) ax r t v (skips v r t D) (b_r0 r + p)) 0) ∧ ∀ (B : Cfg), Nb A ax r t (b_r0 r + p) B → Hit (fun x => Prog.push2 x q ax r t v D (b_r0 r + p)) (gain v r t D * eweight (b_mb (2 * q + ax)) ax r t v (skips v r t D) (b_r0 r + p)) (shr B ax (ecf (b_r0 r + p)) A * XI B)
  --> ⊢ (long)
  rw [show ∀ a b, ite (skips v r t D = 2) a (quad (size v) (b_ws r) (b_op t) * b) = gain v r t D * ite (skips v r t D = 2) a b by rw [gain_eq]; /-> ⊢ ∀ (a b : ℕ), … = (if skips v r t D = 2 then 1 else quad (size v) (b_ws r) (b_op t)) * if skips v r t D = 2 then a else b -/ split_ifs <;> simp]
  have G := h.dead hq Q
  --> G : ∑ p ∈ range (b_rlen r), Prog.dweight (b_mb (2 * q + ax)) ax (b_ra t) (b_r0 r + p) ≤ Prog.dead q ax r t
  --> ⊢ (long)
  clear W
  replace K (l : D < 512) : ∑ p ∈ range (b_rlen r), Prog.dweight (b_mb (2 * q + ax)) ax (b_ra t) (b_r0 r + p) ≤ 4200 * D + TW r := by
    grw [← Nat.add_sub_cancel' (FA.1.sums r h.3.2.1).1, sum_range_add, K l, TW_eq]
    --> ⊢ 4200 * D + ∑ x ∈ range (b_rlen r - b_flen r), Prog.dweight (b_mb (2 * q + ax)) ax (b_ra t) (b_r0 r + (b_flen r + x)) ≤ 4200 * D + ∑ p ∈ range (b_rlen r - b_flen r), b_ew (b_r0 r + (b_flen r + p))
    gcongr with p l
    --> p : ℕ;  l : p ∈ range (b_rlen r - b_flen r)
    --> ⊢ Prog.dweight (b_mb (2 * q + ax)) ax (b_ra t) (b_r0 r + (b_flen r + p)) ≤ b_ew (b_r0 r + (b_flen r + p))
    rw [mem_range] at l
    --> l : p < b_rlen r - b_flen r
    simp only [h.dweight hq Q (Nat.add_lt_of_lt_sub' l)]; /-> ⊢ (if b_ok (memoh (2 * q + ax) (b_el (b_r0 r + (b_flen r + p)))) = 1 ∧ covered (memoh (2 * q + ax) (b_el (b_r0 r + (b_flen r + p)))) ax (b_erank (b_el (b_r0 r + (b_flen r + p)))) (b_ra t) ≠ 1 then b_ew (b_r0 r + (b_flen r + p)) else 0) ≤ b_ew (b_r0 r + (b_flen r + p)) -/ split_ifs <;> omega
  generalize b_mb _ = mb, skips v r t D = k, gain v r t D = g at P G K ⊢
  --> mb k g : ℕ
  --> P : ∀ p < b_rlen r, (Bad A ax r t (b_r0 r + p) → Hit … (g * eweight mb ax r t v k (b_r0 r + p)) 0) ∧ ∀ (B : Cfg), Nb A ax r t (b_r0 r + p) B → Hit … (g * eweight mb ax r t v k (b_r0 r + p)) …
  --> G : ∑ p ∈ range (b_rlen r), Prog.dweight mb ax (b_ra t) (b_r0 r + p) ≤ Prog.dead q ax r t
  --> K : D < 512 → ∑ p ∈ range (b_rlen r), Prog.dweight mb ax (b_ra t) (b_r0 r + p) ≤ 4200 * D + TW r
  --> ⊢ EstN (g * if k = 2 then ∑ p ∈ range (b_rlen r), eweight mb ax r t v 2 (b_r0 r + p) else if k = 1 then 1048576 else if k = 3 ∧ D < 512 then 4200 * D + TW r else Prog.dead q ax r t) (fun u d => if epick mb ax r t v k (b_r0 r) (b_rlen r) (u / g) < b_rlen r then Prog.push2 d q ax r t v D (b_r0 r + epick mb ax r t v k (b_r0 r) (b_rlen r) (u / g)) else 0) (2 ^ 40 * PS A ax) 1
  have S := h.sum (φ := fun c B => shr B ax c A * XI B) (fun c B e => ⟨by rintro rfl; /-> B : Cfg;  e : shr B ax 0 A * XI B ≠ 0  ⊢ False -/ simp [shr] at e,
    by_contra fun k => e (by simp [XI, avg_zero (res_has (k ·.1.1)).1]), .inl L⟩) (fun p l b => ((P p l).1 b).2)
    fun p l B n => ((P p l).2 B n).2.trans (by simp [shr, fif_inv XI (by simp [XI])])
  --> S : ∑ p ∈ range (b_rlen r), (↑(g * eweight mb ax r t v k (b_r0 r + p)) * ∫ (d : Draw), (fun x => Prog.push2 x q ax r t v D (b_r0 r + p)) d ∂law) / 2 ^ 40 = SA A ax fun c B => shr B ax c A * XI B
  have p (j z) := @pick_spec j (b_rlen r) (b_r0 r) z (eweight mb ax r t v k) (epick mb ax r t v k) fun b k u => by rw [epick_eq]; simp
  --> p : ∀ (j z : ℕ), j ≤ b_rlen r → epick mb ax r t v k (b_r0 r) (b_rlen r) (∑ i ∈ range j, eweight mb ax r t v k (b_r0 r + i) + z) = j + if j < b_rlen r ∧ z < eweight mb ax r t v k (b_r0 r + j) then 0 else epick mb ax r t v k (b_r0 r + j) (b_rlen r - j) z
  have := EstN.sum (k := b_rlen r) (Z := fun u d => let p := epick mb ax r t v k (b_r0 r) (b_rlen r) u
      if p < b_rlen r then Prog.push2 d q ax r t v D (b_r0 r + p) else 0) fun j l =>
    (((h.cases l).elim ((P j l).1 · |>.1) fun ⟨B, n⟩ => ((P j l).2 B n).1).times (eweight mb ax r t v k (b_r0 r + j))).congr
      fun z e d => by simp [p j z l.le, l, e]
  --> this : EstN (∑ i ∈ range (b_rlen r), eweight mb ax r t v k (b_r0 r + i)) (fun u d => let p := epick mb ax r t v k (b_r0 r) (b_rlen r) u; if p < b_rlen r then Prog.push2 d q ax r t v D (b_r0 r + p) else 0) (∑ i ∈ range (b_rlen r), ↑(eweight mb ax r t v k (b_r0 r + i)) * ∫ (d : Draw), (fun x => Prog.push2 x q ax r t v D (b_r0 r + i)) d ∂law) 1
  refine cast (congrArg (EstN _ _ · 1) ?_) (EstN.div (k := g) fun _ => this.pad ?_ (by simp [p]))
  --> ⊢ ↑g * ∑ i ∈ range (b_rlen r), ↑(eweight mb ax r t v k (b_r0 r + i)) * ∫ (d : Draw), (fun x => Prog.push2 x q ax r t v D (b_r0 r + i)) d ∂law = 2 ^ 40 * PS A ax
  · simp only [PS, ← S, mul_sum]; congr! 1; push_cast; /-> a✝ : x✝ ∈ range (b_rlen r)  ⊢ ↑g * (↑(eweight mb ax r t v k (b_r0 r + x✝)) * ∫ (d : Draw), Prog.push2 d q ax r t v D (b_r0 r + x✝) ∂law) = 2 ^ 40 * ((↑g * ↑(eweight mb ax r t v k (b_r0 r + x✝)) * ∫ (d : Draw), Prog.push2 d q ax r t v D (b_r0 r + x✝) ∂law) / 2 ^ 40) -/ ring
  --> x✝ : g ≠ 0  ⊢ ∑ i ∈ range (b_rlen r), eweight mb ax r t v k (b_r0 r + i) ≤ …
  split_ifs with e f x
  --> e : k = 2
  --> ⊢ ∑ i ∈ range (b_rlen r), eweight mb ax r t v k (b_r0 r + i) ≤ ∑ p ∈ range (b_rlen r), eweight mb ax r t v 2 (b_r0 r + p)
  · rw [e]
  swap; /-> e : ¬k = 2;  f : ¬k = 1;  x : k = 3 ∧ D < 512  ⊢ ∑ i ∈ range (b_rlen r), eweight mb ax r t v k (b_r0 r + i) ≤ 4200 * D + TW r -/ simpa [eweight_eq, e, f] using K x.2
  --> e : ¬k = 2;  f : k = 1  ⊢ ∑ i ∈ range (b_rlen r), eweight mb ax r t v k (b_r0 r + i) ≤ 1048576
  all_goals simp [eweight_eq, G, e, f, FA.1.sums r h.3.2.1]

lemma Idx.srate (h : Idx A 0 r t) (hq : SD.rq A 0 r t = q) (Q : q < NQ) (hv : Prog.own q r t = v) (C : c = 1 ↔ cov A = 1) (H : Hint q r t n) (l : srate q c r t v n < 2 ^ 60) :
    (if c = 1 then mass (omeg r t) 1 (fs A) (res ff A) else selfs A * omeg r t) * 2 ^ 40 ≤ srate q c r t v n := by
  have a := h.resid; have b := h.own.1; have f := h.fast (hq ▸ Q) (S := n) (hq ▸ H); have g := h.finer (v := v) Q; have F := (rq_rec h.1 (hq ▸ Q)).1
  --> a : Prog.resid (FC A) (SD.rq A 0 r t) r t (Prog.own (SD.rq A 0 r t) r t) = res ff A
  --> b : fval (Prog.own (SD.rq A 0 r t) r t) = ff A
  --> f : have R := Prog.fast (SD.rq A 0 r t) r t (Prog.own (SD.rq A 0 r t) r t) n; R ≠ 1099511627776 → |res ff A| ≤ ↑R / 2 ^ 46
  --> g : |Prog.resid (b_qf q) q r t v| ≤ |Prog.finer q r t v|;  F : b_qf (SD.rq A 0 r t) = FC A
  simp only [hq, hv] at a b f F
  --> a : Prog.resid (FC A) q r t v = res ff A;  b : fval v = ff A
  --> f : Prog.fast q r t v n ≠ 1099511627776 → |res ff A| ≤ ↑(Prog.fast q r t v n) / 2 ^ 46
  --> F : b_qf q = FC A
  simp only [srate_eq, crate_eq, erate_eq, rceil_eq, F, a, b, h.3.1] at l g ⊢
  --> g : |res ff A| ≤ |Prog.finer q r t v|  ⊢ (long)
  generalize hR : ite (b_try _ _ _ _ = 1) _ 1099511627776 = R at l ⊢
  --> R : ℕ
  --> hR : (if b_try r (64 * b_oi r) (64 * b_oi t) (size v) = 1 then Prog.fast q r t v n else 1099511627776) = R
  --> ⊢ (long)
  replace f (e : R ≠ 1099511627776) : |res ff A| ≤ R / 2 ^ 46 := by clear * - f e hR; grind
  split_ifs at l ⊢ with c e k e
  --> C : c✝ = 1 ↔ cov A = 1;  c : c✝ = 1
  --> e : R = 1099511627776 ∨ b_rough R (64 * b_oi r) (64 * b_oi t) (size v) = 1
  --> k : mass (omeg r t) 1 (lead (deg A) 1 (ff A)) (Prog.finer q r t v) * 1099511627776 ≤ ↑(b_ceil (mass (omeg r t) 1 (lead (deg A) 1 (ff A)) (Prog.finer q r t v) * 1099511627776))
  --> l : b_ceil (mass (omeg r t) 1 (lead (deg A) 1 (ff A)) (Prog.finer q r t v) * 1099511627776) < 2 ^ 60
  --> ⊢ mass (omeg r t) 1 (fs A) (res ff A) * 2 ^ 40 ≤ ↑(b_ceil (mass (omeg r t) 1 (lead (deg A) 1 (ff A)) (Prog.finer q r t v) * 1099511627776))
  · rw [← lead_fs (c ▸ C)]
    --> ⊢ mass (omeg r t) 1 (lead (deg A) 1 (ff A)) (res ff A) * 2 ^ 40 ≤ …
    nth_rw 1 [mass_def, if_pos rfl, omeg_def] at k ⊢
    --> k : (2 ^ 36 * ↑(b_oi r) * ↑(b_oi t) * |Prog.finer q r t v| ^ 2 + ↑b_kf * 2 ^ 30 * (|lead (deg A) 1 (ff A)| * |Prog.finer q r t v|)) * 1099511627776 ≤ …
    --> ⊢ (2 ^ 36 * ↑(b_oi r) * ↑(b_oi t) * |res ff A| ^ 2 + ↑b_kf * 2 ^ 30 * (|lead (deg A) 1 (ff A)| * |res ff A|)) * 2 ^ 40 ≤ …
    grw [g]; /-> ⊢ (2 ^ 36 * ↑(b_oi r) * ↑(b_oi t) * |Prog.finer q r t v| ^ 2 + ↑b_kf * 2 ^ 30 * (|lead (deg A) 1 (ff A)| * |Prog.finer q r t v|)) * 2 ^ 40 ≤ … -/ linarith only [k]
  --> C : c✝ = 1 ↔ cov A = 1;  c : c✝ = 1
  --> e : R = 1099511627776 ∨ b_rough R (64 * b_oi r) (64 * b_oi t) (size v) = 1
  --> k : ¬mass (omeg r t) 1 (lead (deg A) 1 (ff A)) (Prog.finer q r t v) * 1099511627776 ≤ ↑(b_ceil (mass (omeg r t) 1 (lead (deg A) 1 (ff A)) (Prog.finer q r t v) * 1099511627776))
  --> l : 1152921504606846976 < 2 ^ 60
  --> ⊢ mass (omeg r t) 1 (fs A) (res ff A) * 2 ^ 40 ≤ ↑1152921504606846976
  · omega
  --> C : c✝ = 1 ↔ cov A = 1;  c : c✝ = 1
  --> e : ¬(R = 1099511627776 ∨ b_rough R (64 * b_oi r) (64 * b_oi t) (size v) = 1)
  --> l : quad R (64 * b_oi r) (64 * b_oi t) + (size v * R / 2048 + 1) * (b_kf / 2048 + 1) < 2 ^ 60
  --> ⊢ mass (omeg r t) 1 (fs A) (res ff A) * 2 ^ 40 ≤ ↑(quad R (64 * b_oi r) (64 * b_oi t) + (size v * R / 2048 + 1) * (b_kf / 2048 + 1))
  · grw [mass_def, if_pos rfl, omeg_def, abs_fs, ← b, Nat.cast_add, Nat.cast_mul]
    --> ⊢ (2 ^ 36 * ↑(b_oi r) * ↑(b_oi t) * |res ff A| ^ 2 + ↑b_kf * 2 ^ 30 * (|fval v| * |res ff A|)) * 2 ^ 40 ≤ ↑(quad R (64 * b_oi r) (64 * b_oi t)) + ↑(size v * R / 2048 + 1) * ↑(b_kf / 2048 + 1)
    have k (x : ℕ) : (x / 2048 : ℝ) ≤ (x / 2048 + 1 : ℕ) := by rw [div_le_iff₀' (by norm_num)]; norm_cast; /-> ⊢ x ≤ 2048 * (x / 2048 + 1) -/ omega
    grw [← quad_ge, ← k, ← k, size_ge, f (not_or.1 e).1]; push_cast; /-> ⊢ (2 ^ 36 * ↑(b_oi r) * ↑(b_oi t) * (↑R / 2 ^ 46) ^ 2 + ↑b_kf * 2 ^ 30 * (↑(size v) / 2 ^ 46 * (↑R / 2 ^ 46))) * 2 ^ 40 ≤ ↑R ^ 2 * (64 * ↑(b_oi r)) * (64 * ↑(b_oi t)) / 2 ^ 28 + ↑(size v) * ↑R / 2048 * (↑b_kf / 2048) -/ linarith only
  --> C : c✝ = 1 ↔ cov A = 1;  c : ¬c✝ = 1;  e : v = 9223372036854775808;  l : 0 < 2 ^ 60
  --> ⊢ selfs A * omeg r t * 2 ^ 40 ≤ ↑0
  · simp [selfs, ← b, fval_zero.2 e]
  --> C : c✝ = 1 ↔ cov A = 1;  c : ¬c✝ = 1;  e : ¬v = 9223372036854775808
  --> l : quad (size v * (12 * deg A + 13)) (64 * b_oi r) (64 * b_oi t) < 2 ^ 60
  --> ⊢ selfs A * omeg r t * 2 ^ 40 ≤ ↑(quad (size v * (12 * deg A + 13)) (64 * b_oi r) (64 * b_oi t))
  · rw [selfs, omeg_def, ← sq_abs (ff A), ← b]
    --> ⊢ (12 * ↑(deg A) + 13) ^ 2 * |fval v| ^ 2 * (2 ^ 36 * ↑(b_oi r) * ↑(b_oi t)) * 2 ^ 40 ≤ …
    grw [← quad_ge, size_ge]; push_cast; /-> ⊢ (12 * ↑(deg A) + 13) ^ 2 * (↑(size v) / 2 ^ 46) ^ 2 * (2 ^ 36 * ↑(b_oi r) * ↑(b_oi t)) * 2 ^ 40 ≤ (↑(size v) * (12 * ↑(deg A) + 13)) ^ 2 * (64 * ↑(b_oi r)) * (64 * ↑(b_oi t)) / 2 ^ 28 -/ linarith only

def TOT (A : Cfg) : ℝ := PS A 0 + PS A 1 + ((if cov A = 1 then avg XX A else 0) + selfs A * XI A)
def WT (A : Cfg) : ℝ := mu1 A 0 * mu1 A 1 * TOT A

lemma Row.mult (h : Row A ax r) : mu1 A ax = b_mult r ∧ 0 < b_mult r := by
  simp only [FA.1.mult r h.2.1, mu1, h.eq, Wo.spec h.2]; /-> ⊢ (if XW A ax 0 = XW A ax 1 then 1 else if True then 2 else 0) = ↑(if XW A ax 0 = XW A ax 1 then 1 else 2) ∧ 0 < if XW A ax 0 = XW A ax 1 then 1 else 2 -/ split_ifs <;> simp
lemma Idx.slot (h : Idx A 0 r t) (L : Liv A ∧ deg A ≤ 7) (hq : SD.rq A 0 r t = q) (Q : q < NQ)
    (H : Hints q r t n) (e : rate q (covered (b_handle q) 0 (b_ra r) (b_ra t)) r t (Prog.own q r t) n = ρ) (l : ρ < 2 ^ 60) :
    EstN ρ (fun z d => slot d q r t n z) (2 ^ 40 * WT A) 1 := by
  obtain ⟨V, C⟩ := hq ▸ h.own
  --> V : fval (Prog.own q r t) = ff A;  C : ↑(covered (b_handle q) 0 (b_ra r) (b_ra t)) = cov A
  have M {ax r} (h : Row A ax r) := h.mult
  --> M : ∀ {ax r : ℕ}, Row A ax r → mu1 A ax = ↑(b_mult r) ∧ 0 < b_mult r
  simp only [← e, rate_eq, slot_eq, WT, M h.3, M h.4, ← Nat.cast_mul, mul_left_comm (2 ^ 40 : ℝ)] at l ⊢
  --> l : b_mult r * b_mult t * (prate q 0 r t (Prog.own q r t) (n / 4294967296 % 1024) + prate q 1 t r (Prog.own q r t) (n / 4398046511104) + Prog.srate q (covered (b_handle q) 0 (b_ra r) (b_ra t)) r t (Prog.own q r t) (n % 4294967296)) < 2 ^ 60
  --> ⊢ EstN (b_mult r * b_mult t * (prate q 0 r t (Prog.own q r t) (n / 4294967296 % 1024) + prate q 1 t r (Prog.own q r t) (n / 4398046511104) + Prog.srate q (covered (b_handle q) 0 (b_ra r) (b_ra t)) r t (Prog.own q r t) (n % 4294967296))) (fun z d => slot2 d q (covered (b_handle q) 0 (b_ra r) (b_ra t)) r t (Prog.own q r t) n (z / (b_mult r * b_mult t))) (↑(b_mult r * b_mult t) * (2 ^ 40 * TOT A)) 1
  generalize hv : Prog.own q r t = v, hc : covered _ _ _ _ = c at V C l ⊢
  --> v c : ℕ;  hv : Prog.own q r t = v;  hc : covered (b_handle q) 0 (b_ra r) (b_ra t) = c
  --> V : fval v = ff A;  C : ↑c = cov A
  --> l : b_mult r * b_mult t * (prate q 0 r t v (n / 4294967296 % 1024) + prate q 1 t r v (n / 4398046511104) + Prog.srate q c r t v (n % 4294967296)) < 2 ^ 60
  --> ⊢ EstN (b_mult r * b_mult t * (prate q 0 r t v (n / 4294967296 % 1024) + prate q 1 t r v (n / 4398046511104) + Prog.srate q c r t v (n % 4294967296))) (fun z d => slot2 d q c r t v n (z / (b_mult r * b_mult t))) … 1
  refine EstN.div (Z := fun z d => slot2 d q c r t v n z) fun _ => ?_
  --> x✝ : b_mult r * b_mult t ≠ 0  ⊢ EstN … (fun z d => slot2 d q c r t v n z) (2 ^ 40 * TOT A) 1
  rw [TOT, mul_add, mul_add]
  --> ⊢ EstN … (fun z d => slot2 d q c r t v n z) (2 ^ 40 * PS A 0 + 2 ^ 40 * PS A 1 + 2 ^ 40 * ((if cov A = 1 then avg XX A else 0) + selfs A * XI A)) 1
  replace l := l.trans_le' (Nat.le_mul_of_pos_left _ (mul_pos (M h.3).2 (M h.4).2))
  --> l : … + … < 2 ^ 60
  obtain ⟨a, b⟩ := h.hit (c := c) (by simp [← C]) (by unfold selfs; positivity) h.has.self_le
    (h.srate hq Q hv (by simp [← C]) H.1 (by omega))
  --> a : Est (fun x => Prog.probe x (FC A) (SD.rq A 0 r t) r t c (fun x => selfs A) (Prog.srate q c r t v (n % 4294967296))) (∫ (d : Draw), (fun x => Prog.probe x (FC A) (SD.rq A 0 r t) r t c (fun x => selfs A) (Prog.srate q c r t v (n % 4294967296))) d ∂law) 1
  --> b : (↑(Prog.srate q c r t v (n % 4294967296)) * ∫ (d : Draw), (fun x => Prog.probe x (FC A) (SD.rq A 0 r t) r t c (fun x => selfs A) (Prog.srate q c r t v (n % 4294967296))) d ∂law) / 2 ^ 40 = (if cov A = 1 then avg XX A else 0) + selfs A * XI A
  rw [← b, mul_div_cancel₀ _ (by simp)]
  --> ⊢ EstN … (fun z d => slot2 d q c r t v n z) (2 ^ 40 * PS A 0 + 2 ^ 40 * PS A 1 + ↑(Prog.srate q c r t v (n % 4294967296)) * ∫ (d : Draw), (fun x => Prog.probe x (FC A) (SD.rq A 0 r t) r t c (fun x => selfs A) (Prog.srate q c r t v (n % 4294967296))) d ∂law) 1
  exact (((h.push L hq Q V H.2.1 (by omega)).congr (by simp +contextual [slot2_eq])).add ((h.swap.push L (rq_swap.trans hq) Q V H.2.2 (by rw [Nat.sub_zero]; omega)).congr (by simp +contextual [slot2_eq]))).add
    ((a.times _).congr (by simp [slot2_eq, add_assoc, ← hq, rq_rec h.1 (hq ▸ Q), selfs, V, h.3.1, mul_pow]))

lemma WT_supp (h : WT A ≠ 0) : mu1 A 0 * mu1 A 1 ≠ 0 ∧ ¬ (ff A = 0 ∧ cov A = 0) :=
  ⟨left_ne_zero_of_mul h, fun k => h (by simp [WT, TOT, PS, SA, shr, selfs, k])⟩
lemma WT_ne (h : mu1 A 0 * mu1 A 1 ≠ 0 ∧ ¬ (ff A = 0 ∧ cov A = 0)) : Idx A 0 (ro A 0) (ro A 1) ∧ Ins (hd A 0 (ro A 0) (ro A 1)) 0 (b_ra (ro A 0)) (b_ra (ro A 1)) := by
  simp only [WT, mul_ne_zero_iff] at h
  --> h : (mu1 A 0 ≠ 0 ∧ mu1 A 1 ≠ 0) ∧ ¬(ff A = 0 ∧ cov A = 0)
  obtain ⟨σ, S, H, e⟩ : ∃ σ S, Store σ S ∧ ext σ S A ≠ 0 := by
    by_contra! k
    --> k : ∀ (σ : ℝ) (S : ℕ → ℕ → ℕ → ℕ → ℝ), Store σ S → ext σ S A = 0  ⊢ False
    exact h.2 (by simp [TOT, PS, SA, shr, selfs, ff, cov, k _ _ store_f, k _ _ store_c])
  have i := (H.liv e).1.has.idx (mu1_ne h.1.1) (mu1_ne h.1.2) two_pos
  --> i : Idx A 0 (ro A 0) (ro A (1 - 0))
  exact ⟨i, H.ins' i.1 (H.look i.1 i.2 i.3.2 i.4.2 ▸ e)⟩

lemma hs_WT : HasSum WT (∑' A, XX A) := by
  have w := (fs_of_sm fun _ h => (WT_ne (WT_supp h)).1.2).hs
  --> w : HasSum (fun x => WT x) (∑' (A : Cfg), WT A)
  have n := (hs_avg (hsum XX (by unfold XX XR; fun_prop))).sub
    (net_els.null fs_ff.sq fun A e => 2.25 * ZZ (ro (et A e) (e.1.d % 2)) * |ec A e| / b_amp (ro A (e.1.d % 2)) * XI (et A e))
  --> n : HasSum (fun b => avg XX b - ∑ i ∈ els b, (ff (et b i) ^ 2 * (2.25 * ZZ (ro (et (et b i) (er b i)) (↑(er b i).1.d % 2)) * |ec (et b i) (er b i)| / b_amp (ro (et b i) (↑(er b i).1.d % 2)) * XI (et (et b i) (er b i))) - ff b ^ 2 * (2.25 * ZZ (ro (et b i) (↑i.1.d % 2)) * |ec b i| / b_amp (ro b (↑i.1.d % 2)) * XI (et b i)))) (∑' (A : Cfg), XX A - 0)
  rw [sub_zero] at n
  --> n : HasSum … (∑' (A : Cfg), XX A)
  refine (hs_avg w).unique (n.congr_fun fun A => ?_) ▸ w
  --> A : Cfg
  --> ⊢ avg (fun x => WT x) A = avg XX A - ∑ i ∈ els A, (ff (et A i) ^ 2 * (2.25 * ZZ (ro (et (et A i) (er A i)) (↑(er A i).1.d % 2)) * |ec (et A i) (er A i)| / b_amp (ro (et A i) (↑(er A i).1.d % 2)) * XI (et (et A i) (er A i))) - ff A ^ 2 * (2.25 * ZZ (ro (et A i) (↑i.1.d % 2)) * |ec A i| / b_amp (ro A (↑i.1.d % 2)) * XI (et A i)))
  have t (d) (A : Cfg) : TOT (A.flip d) = TOT A := by simp [TOT, PS, SA_flip, shr, selfs, XI]
  have e : avg XX A = (if cov A = 1 then avg XX A else 0) + II A * XI A := by
    unfold XI; split_ifs with c
    --> c : cov A = 1  ⊢ avg XX A = avg XX A + II A * 0
    · simp
    --> c : ¬cov A = 1  ⊢ avg XX A = 0 + II A * (avg XX A / II A)
    rw [zero_add, mul_div_cancel_of_imp' fun e => avg_zero (by_cases (fun h => by nlinarith [res_sq h c]) (res_has · |>.1))]
  rw [sum_congr rfl (g := fun e : El => shr A (e.1.d % 2) (ec A e) (et A e) * XI A - shr (et A e) (e.1.d % 2) (ec A e) A * XI (et A e))
    fun e m => by simp only [er_spec m, er_ax, shr]; ring, sum_sub_distrib, ← sum_mul, ← SA_add, ← SA_add fun ax c B => shr B ax c A * XI B, avg]
  --> ⊢ (WT A + WT (Cfg.flip 0 A) + WT (Cfg.flip 1 A) + WT (Cfg.flip 1 (Cfg.flip 0 A))) / 4 = avg XX A - ((SA A 0 (shr A 0) + SA A 1 (shr A 1)) * XI A - ((SA A 0 fun c B => shr B 0 c A * XI B) + SA A 1 fun c B => shr B 1 c A * XI B))
  simp [WT, t, mu1_flip]
  --> ⊢ (mu1 A 0 * mu1 A 1 * TOT A + (2 - mu1 A 0) * mu1 A 1 * TOT A + mu1 A 0 * (2 - mu1 A 1) * TOT A + (2 - mu1 A 0) * (2 - mu1 A 1) * TOT A) / 4 = …
  unfold TOT PS; rw [II] at e; /-> e : avg XX A = (if cov A = 1 then avg XX A else 0) + (SA A 0 (shr A 0) + SA A 1 (shr A 1) + selfs A) * XI A  ⊢ (long) -/ linear_combination -e

lemma ev_batch {μ : ℕ → ℝ} (h : ∀ q < NQ, EV (block · q) (μ q)) : EV (fun d => ∏ k ∈ range 64, batch (part d k) k) (∑ q ∈ range NQ, μ q) := by
  obtain ⟨a, b, c⟩ := FA.1.cut
  --> a : b_cut 0 = 0;  b : b_cut 64 = NQ;  c : ∀ k < 64, b_cut k ≤ b_cut (k + 1)
  have s (n) (l : n ≤ 64) : ∑ q ∈ range (b_cut n), μ q = ∑ k ∈ range n, ∑ i ∈ range (b_cut (k + 1) - b_cut k), μ (b_cut k + i) := by
    induction' n with n ih
    --> l : 0 ≤ 64
    --> ⊢ ∑ q ∈ range (b_cut 0), μ q = ∑ k ∈ range 0, ∑ i ∈ range (b_cut (k + 1) - b_cut k), μ (b_cut k + i)
    · simp [a]
    --> ih : n ≤ 64 → ∑ q ∈ range (b_cut n), μ q = ∑ k ∈ range n, ∑ i ∈ range (b_cut (k + 1) - b_cut k), μ (b_cut k + i)
    --> l : n + 1 ≤ 64
    --> ⊢ ∑ q ∈ range (b_cut (n + 1)), μ q = ∑ k ∈ range (n + 1), ∑ i ∈ range (b_cut (k + 1) - b_cut k), μ (b_cut k + i)
    rw [sum_range_succ, ← ih (by omega), ← sum_range_add, Nat.add_sub_cancel' (c n l)]
  have m (n) (l : n ≤ 64) : b_cut n ≤ NQ := by
    induction' l using Nat.decreasingInduction with n l ih; /-> l : n < 64;  ih : b_cut (n + 1) ≤ NQ -/ exacts [(c n l).trans ih, b.le]
  rw [← b, s 64 le_rfl]
  --> ⊢ EV … (∑ k ∈ range 64, ∑ i ∈ range (b_cut (k + 1) - b_cut k), μ (b_cut k + i))
  refine EV.prod (Z := fun k d => batch d k) fun k l => ?_
  --> k : ℕ;  l : k < 64
  --> ⊢ EV (fun d => batch d k) (∑ i ∈ range (b_cut (k + 1) - b_cut k), μ (b_cut k + i))
  simp only [batch_eq]
  --> ⊢ EV (fun d => ∏ i ∈ range (b_cut (k + 1) - b_cut k), block (part d i) (b_cut k + i)) …
  exact EV.prod (Z := fun i d => block d (b_cut k + i)) fun i e => h _ (by have := m (k + 1) l; /-> i : ℕ;  e : i < b_cut (k + 1) - b_cut k;  this : b_cut (k + 1) ≤ NQ  ⊢ b_cut k + i < NQ -/ omega)

abbrev At (q b a : ℕ) (A : Cfg) : Prop := Idx A 0 (qsig q 0 + a) (qsig q 1 + b) ∧
  rq A 0 (qsig q 0 + a) (qsig q 1 + b) = q ∧ b_ra (qsig q 0 + a) = a ∧ b_ra (qsig q 1 + b) = b
lemma enum {W : Cfg → ℝ} (w : HasSum W x) (ne : ∀ {A}, W A ≠ 0 → mu1 A 0 * mu1 A 1 ≠ 0 ∧ ¬ (ff A = 0 ∧ cov A = 0)) : ∃ C : ℕ → ℕ → ℕ → Cfg,
    (∀ q b a, q < NQ → Ins (b_handle q) 0 a b → At q b a (C q b a)) ∧
    x = ∑ q ∈ range NQ, ∑ b ∈ range (b_nb (b_handle q)), ∑ a ∈ range (b_top (col (b_handle q) b)), W (C q b a) := by
  have WT_ne {A} (h) := @WT_ne A _ (ne h)
  --> WT_ne : ∀ {A : Cfg}, W A ≠ 0 → Idx A 0 (ro A 0) (ro A 1) ∧ Ins (hd A 0 (ro A 0) (ro A 1)) 0 (b_ra (ro A 0)) (b_ra (ro A 1))
  let F := fun q b a A => if rq A 0 (ro A 0) (ro A 1) = q then if b_ra (ro A 1) = b then if b_ra (ro A 0) = a then W A else 0 else 0 else 0
  have E (q b a) (Q : q < NQ) (I : Ins (b_handle q) 0 a b) : ∃ A, HasSum (F q b a) (W A) ∧ At q b a A := by
    obtain ⟨A, i, e⟩ := entry_ex Q I
    --> A : Cfg;  i : Idx A 0 (qsig q 0 + a) (qsig q 1 + b)
    --> e : rq A 0 (qsig q 0 + a) (qsig q 1 + b) = q ∧ b_ra (qsig q 0 + a) = a ∧ b_ra (qsig q 1 + b) = b
    refine ⟨A, cast (congrArg (HasSum _) (by simp [F, i.3.ro, i.4.ro, e])) (hasSum_single A fun B => not_imp_comm.1 fun k => ?_), i, e⟩
    --> B : Cfg;  k : ¬F q b a B = 0  ⊢ B = A
    simp only [F, ite_ne_right_iff] at k
    --> k : rq B 0 (ro B 0) (ro B 1) = q ∧ b_ra (ro B 1) = b ∧ b_ra (ro B 0) = a ∧ W B ≠ 0
    have j := (WT_ne k.2.2.2).1
    --> j : Idx B 0 (ro B 0) (ro B 1)
    have j := ((WT_ne k.2.2.2).2.idx j.1 j.2 j.3.2 j.4.2).1
    --> j : Idx B 0 (qsig (record2 (FC B) 0 (b_rc (ro B 0)) (b_rc (ro B 1))) 0 + b_ra (ro B 0)) (qsig (record2 (FC B) 0 (b_rc (ro B 0)) (b_rc (ro B 1))) (1 - 0) + b_ra (ro B 1))
    simp only [← rq.eq_1, k] at j
    --> j : Idx B 0 (qsig q 0 + a) (qsig q (1 - 0) + b)
    refine FC_inj j.2.2 i.2.2 (by rw [← (rq_rec j.1 (k.1 ▸ Q)).1, ← (rq_rec i.1 (e.1.trans_lt Q)).1, k.1, e.1]) (funext fun ⟨d, k⟩ => ?_)
    --> x✝ : Gap;  d : Dir;  k : ℕ  ⊢ word B (d, k) = word A (d, k)
    obtain ⟨ax, a, s, b, rfl⟩ := dir_surj d
    --> I : Ins (b_handle q) 0 a✝ b✝;  i : Idx A 0 (qsig q 0 + a✝) (qsig q 1 + b✝)
    --> e : rq A 0 (qsig q 0 + a✝) (qsig q 1 + b✝) = q ∧ b_ra (qsig q 0 + a✝) = a✝ ∧ b_ra (qsig q 1 + b✝) = b✝
    --> k✝ : rq B 0 (ro B 0) (ro B 1) = q ∧ b_ra (ro B 1) = b✝ ∧ b_ra (ro B 0) = a✝ ∧ W B ≠ 0
    --> j : Idx B 0 (qsig q 0 + a✝) (qsig q (1 - 0) + b✝);  ax : ℕ;  a : ax < 2;  s : ℕ;  b : s < 2
    --> ⊢ word B (dir ax s, k) = word A (dir ax s, k)
    rw [← (i.2.hw _).2, ← (j.2.hw _).2, ← XW, ← XW]
    --> ⊢ ltr (XW B ax s) k = ltr (XW A ax s) k
    clear * - a b i j
    interval_cases ax <;> interval_cases s <;> simp only [← i.3.2.2.1, ← i.3.2.2.2, ← i.4.2.2.1, ← i.4.2.2.2, j.3.eq, j.4.eq]
  have : Nonempty Cfg := ⟨⟨{0}, by simp⟩⟩
  choose! m H E using E
  --> m : ℕ → ℕ → ℕ → Cfg
  --> H : ∀ (q b a : ℕ), q < NQ → Ins (b_handle q) 0 a b → HasSum (F q b a) (W (m q b a))
  --> E : ∀ (q b a : ℕ), q < NQ → Ins (b_handle q) 0 a b → At q b a (m q b a)
  refine ⟨m, E, ?_⟩
  --> ⊢ x = ∑ q ∈ range NQ, ∑ b ∈ range (b_nb (b_handle q)), ∑ a ∈ range (b_top (col (b_handle q) b)), W (m q b a)
  rw [(w.congr_fun fun A => ?_).unique (hasSum_sum (s := range NQ) fun q Q => hasSum_sum (s := range (b_nb (b_handle q))) fun b x =>
    hasSum_sum (s := range (b_top (col (b_handle q) b))) fun a y =>
    H q b a (mem_range.1 Q) (by simp [Ins]; /-> w : HasSum W x✝;  q : ℕ;  Q : q ∈ range NQ;  b : ℕ;  x : b ∈ range (b_nb (b_handle q));  a : ℕ;  y : a ∈ range (b_top (col (b_handle q) b))  ⊢ b < b_nb (b_handle q) ∧ a < b_top (col (b_handle q) b) -/ exact ⟨mem_range.1 x, mem_range.1 y⟩))]
  --> A : Cfg
  --> ⊢ ∑ i ∈ range NQ, ∑ i_1 ∈ range (b_nb (b_handle i)), ∑ i_2 ∈ range (b_top (col (b_handle i) i_1)), F i i_1 i_2 A = W A
  · by_cases h : W A = 0
    --> h : W A = 0
    · simp [F, h]
    --> h : ¬W A = 0
    have i := (WT_ne h).2
    --> i : Ins (hd A 0 (ro A 0) (ro A 1)) 0 (b_ra (ro A 0)) (b_ra (ro A 1))
    have := (i.rcd two_pos).1
    --> this : record2 (FC A) 0 (b_rc (ro A 0)) (b_rc (ro A 1)) < NQ
    simp [Ins, hd] at i; simp [F, sum_ite_irrel]; simp [rq, i, this]

theorem ev_blocks : EV (fun d => ∏ k ∈ range 64, batch (part d k) k) (∑' A, XX A) := by
  obtain ⟨C, c, e⟩ := enum hs_WT WT_supp
  --> C : ℕ → ℕ → ℕ → Cfg;  c : ∀ (q b a : ℕ), q < NQ → Ins (b_handle q) 0 a b → At q b a (C q b a)
  --> e : ∑' (A : Cfg), XX A = ∑ q ∈ range NQ, ∑ b ∈ range (b_nb (b_handle q)), ∑ a ∈ range (b_top (col (b_handle q) b)), WT (C q b a)
  rw [e]; clear e
  --> ⊢ EV … (∑ q ∈ range NQ, ∑ b ∈ range (b_nb (b_handle q)), ∑ a ∈ range (b_top (col (b_handle q) b)), WT (C q b a))
  let T := fun q b a => hint (pairs q (col (b_handle q) b) (qsig q 0) (qsig q 1) (b / 2)) a b
  have E (q b a) (Q : q < NQ) (I : Ins (b_handle q) 0 a b) : let ρ := entry q (col (b_handle q) b) (qsig q 0) (qsig q 1) a b (T q b a)
      ρ < 2 ^ 60 → EstN ρ (fun z d => slot d q (qsig q 0 + a) (qsig q 1 + b) (T q b a) z) (2 ^ 40 * WT (C q b a)) 1 := by
    obtain ⟨i, e⟩ := c q b a Q I
    --> i : Idx (C q b a) 0 (qsig q 0 + a) (qsig q 1 + b)
    --> e : rq (C q b a) 0 (qsig q 0 + a) (qsig q 1 + b) = q ∧ b_ra (qsig q 0 + a) = a ∧ b_ra (qsig q 1 + b) = b
    have H : Hints q (qsig q 0 + a) (qsig q 1 + b) (T q b a) := by
      have x := pair_near i.3.2.1 i.4.2.1 two_pos Q
      --> x : Hint2 q 0 (qsig q 0 + a) (qsig q 1 + b) (pair q 0 (qsig q 0 + a) (b_ra (qsig q 1 + b) / 2))
      have y := pair_near i.4.2.1 i.3.2.1 one_lt_two Q
      --> y : Hint2 q 1 (qsig q 1 + b) (qsig q 0 + a) (pair q 1 (qsig q 1 + b) (b_ra (qsig q 0 + a) / 2))
      simp only [e] at x y; refine hints_of ?_ ?_ e.2 <;> clear * - x y <;> rw [pairs_eq] <;> split_ifs <;> try omega
      --> x : Hint2 q 0 (qsig q 0 + a) (qsig q 1 + b) (pair q 0 (qsig q 0 + a) (b / 2))
      --> y : Hint2 q 1 (qsig q 1 + b) (qsig q 0 + a) (pair q 1 (qsig q 1 + b) (a / 2))
      --> h✝ : b_want (col (b_handle q) b) (a / 2 * 4 + a % 2) = 0
      --> ⊢ Hint2 q 0 (qsig q 0 + a) (qsig q 1 + b) 144115188075855872
      · exact hint2_none (lt_irrefl _)
      --> x : Hint2 q 0 (qsig q 0 + a) (qsig q 1 + b) (pair q 0 (qsig q 0 + a) (b / 2))
      --> y : Hint2 q 1 (qsig q 1 + b) (qsig q 0 + a) (pair q 1 (qsig q 1 + b) (a / 2))
      --> h✝¹ : ¬b_want (col (b_handle q) b) (a / 2 * 4 + a % 2) = 0;  h✝ : (a / 2 * 4 + a % 2) % 4 < 2
      --> ⊢ Hint2 q 0 (qsig q 0 + a) (qsig q 1 + b) (pair q 0 (qsig q 0 + ((a / 2 * 4 + a % 2) / 4 * 2 + (a / 2 * 4 + a % 2) % 2)) (b / 2))
      · rwa [show _ * 2 + _ = a by omega]
      --> x : Hint2 q 0 (qsig q 0 + a) (qsig q 1 + b) (pair q 0 (qsig q 0 + a) (b / 2))
      --> y : Hint2 q 1 (qsig q 1 + b) (qsig q 0 + a) (pair q 1 (qsig q 1 + b) (a / 2))
      --> h✝ : b_want (col (b_handle q) b) (a / 2 * 4 + 2 + b % 2) = 0
      --> ⊢ Hint2 q 1 (qsig q 1 + b) (qsig q 0 + a) 144115188075855872
      · exact hint2_none (lt_irrefl _)
      --> x : Hint2 q 0 (qsig q 0 + a) (qsig q 1 + b) (pair q 0 (qsig q 0 + a) (b / 2))
      --> y : Hint2 q 1 (qsig q 1 + b) (qsig q 0 + a) (pair q 1 (qsig q 1 + b) (a / 2))
      --> h✝¹ : ¬b_want (col (b_handle q) b) (a / 2 * 4 + 2 + b % 2) = 0;  h✝ : ¬(a / 2 * 4 + 2 + b % 2) % 4 < 2
      --> ⊢ Hint2 q 1 (qsig q 1 + b) (qsig q 0 + a) (pair q 1 (qsig q 1 + (2 * (b / 2) + (a / 2 * 4 + 2 + b % 2) % 2)) ((a / 2 * 4 + 2 + b % 2) / 4))
      · rwa [show 2 * _ + _ = b by omega, show _ / 4 = a / 2 by omega]
    exact i.slot (Ins.idx i.1 i.2 i.3.2 i.4.2 (by simpa only [hd, ← rq.eq_1, e])).2 e.1 Q H (by
        --> ⊢ rate q (covered (b_handle q) 0 (b_ra (qsig q 0 + a)) (b_ra (qsig q 1 + b))) (qsig q 0 + a) (qsig q 1 + b) (own q (qsig q 0 + a) (qsig q 1 + b)) (T q b a) = …
        simp [entry_eq, own_eq, vat_eq, addr_eq, covered_eq, e])
  refine ev_batch fun q Q => ?_
  --> q : ℕ;  Q : q < NQ  ⊢ EV (fun x => block x q) (∑ b ∈ range (b_nb (b_handle q)), …)
  simp only [block_eq, sel_zero]
  --> ⊢ EV (fun x => ∏ j ∈ range ((b_nb (b_handle q) + 1) / 2), band (part x j) q (col (b_handle q) (2 * j)) (qsig q 0) (qsig q 1) j) …
  have S {Z : ℕ → Draw → ℝ} {m : ℕ → ℝ} {n N} (k) (l : N ≤ k * n) (h : ∀ i < n, EV (Z i) (∑ j ∈ range (min k (N - k * i)), m (k * i + j))) :
      EV (fun d => ∏ i ∈ range n, Z i (part d i)) (∑ a ∈ range N, m a) := by
    refine cast (congrArg _ (.trans ?_ (by rw [← min_eq_right l]))) (EV.prod h); clear * -
    --> ⊢ ∑ i ∈ range n, ∑ j ∈ range (min k (N - k * i)), m (k * i + j) = ∑ a ∈ range (min (k * n) N), m a
    induction' n with n ih
    --> ⊢ ∑ i ∈ range 0, ∑ j ∈ range (min k (N - k * i)), m (k * i + j) = ∑ a ∈ range (min (k * 0) N), m a
    · simp
    --> ih : ∑ i ∈ range n, ∑ j ∈ range (min k (N - k * i)), m (k * i + j) = ∑ a ∈ range (min (k * n) N), m a
    --> ⊢ ∑ i ∈ range (n + 1), ∑ j ∈ range (min k (N - k * i)), m (k * i + j) = ∑ a ∈ range (min (k * (n + 1)) N), m a
    rw [sum_range_succ, ih, mul_add_one, show min (_ + _) _ = min (k * n) N + min k (N - k * n) by omega, sum_range_add]
    --> ⊢ ∑ a ∈ range (min (k * n) N), m a + ∑ j ∈ range (min k (N - k * n)), m (k * n + j) = ∑ x ∈ range (min (k * n) N), m x + ∑ x ∈ range (min k (N - k * n)), m (min (k * n) N + x)
    congr! 4 with j l; rw [mem_range] at l; /-> j : ℕ;  l : j < min k (N - k * n)  ⊢ k * n = min (k * n) N -/ omega
  refine S (Z := fun j d => band d q (col (b_handle q) (2 * j)) _ _ j) 2 (by omega) fun j _ => ?_
  --> j : ℕ;  x✝ : j < (b_nb (b_handle q) + 1) / 2
  --> ⊢ EV (fun d => band d q (col (b_handle q) (2 * j)) (qsig q 0) (qsig q 1) j) (∑ j_1 ∈ range (min 2 (b_nb (b_handle q) - 2 * j)), ∑ a ∈ range (b_top (col (b_handle q) (2 * j + j_1))), WT (C q (2 * j + j_1) a))
  simp only [band_eq]
  --> ⊢ EV (fun d => ∏ b ∈ …, ∏ i ∈ range ((b_top (col (b_handle q) (2 * j)) + 31) / 32), chunk (part (part d b) i) q (col (b_handle q) (2 * j)) (qsig q 0) (qsig q 1) (32 * i) (2 * j + b) fun i => pairs q (col (b_handle q) (2 * j)) (qsig q 0) (qsig q 1) j i) (∑ j_1 ∈ range (min 2 (b_nb (b_handle q) - 2 * j)), …)
  generalize hc : col _ (2 * j) = c
  --> c : ℕ;  hc : col (b_handle q) (2 * j) = c
  --> ⊢ EV (fun d => ∏ b ∈ …, ∏ i ∈ range ((b_top c + 31) / 32), chunk (part (part d b) i) q c (qsig q 0) (qsig q 1) (32 * i) (2 * j + b) fun i => pairs q c (qsig q 0) (qsig q 1) j i) …
  refine EV.prod (Z := fun b d => ∏ i ∈ range ((b_top c + 31) / 32), chunk (part d i) q c (qsig q 0) (qsig q 1) (32 * i) (2 * j + b) (pairs q c (qsig q 0) (qsig q 1) j)) fun b x => ?_
  --> b : ℕ;  x : b < min 2 (b_nb (b_handle q) - 2 * j)
  --> ⊢ EV (fun d => ∏ i ∈ range ((b_top c + 31) / 32), chunk (part d i) q c (qsig q 0) (qsig q 1) (32 * i) (2 * j + b) (pairs q c (qsig q 0) (qsig q 1) j)) (∑ a ∈ range (b_top (col (b_handle q) (2 * j + b))), WT (C q (2 * j + b) a))
  replace E (a) := E q (2 * j + b) a Q
  --> E : ∀ (a : ℕ), Ins (b_handle q) 0 a (2 * j + b) → let ρ := entry q (col (b_handle q) (2 * j + b)) (qsig q 0) (qsig q 1) a (2 * j + b) (T q (2 * j + b) a); ρ < 2 ^ 60 → EstN ρ (fun z d => slot d q (qsig q 0 + a) (qsig q 1 + (2 * j + b)) (T q (2 * j + b) a) z) (2 ^ 40 * WT (C q (2 * j + b) a)) 1
  have y : (2 * j + b) / 2 = j ∧ 2 * j + b < b_nb (b_handle q) := by omega
  simp only [T, Ins, sel_zero, y, true_and, show col (b_handle q) (2 * j + b) = c by simp [← hc, col_eq, seek_eq, y]] at E ⊢
  --> E : ∀ a < b_top c, entry q c (qsig q 0) (qsig q 1) a (2 * j + b) (hint (pairs q c (qsig q 0) (qsig q 1) j) a (2 * j + b)) < 2 ^ 60 → EstN (entry q c (qsig q 0) (qsig q 1) a (2 * j + b) (hint (pairs q c (qsig q 0) (qsig q 1) j) a (2 * j + b))) (fun z d => slot d q (qsig q 0 + a) (qsig q 1 + (2 * j + b)) (hint (pairs q c (qsig q 0) (qsig q 1) j) a (2 * j + b)) z) (2 ^ 40 * WT (C q (2 * j + b) a)) 1
  --> ⊢ EV … (∑ x ∈ range (b_top c), WT (C q (2 * j + b) x))
  refine S (Z := fun i d => chunk d q c _ _ (32 * i) _ _) 32 (by omega) fun i _ => ?_
  --> i : ℕ;  x✝ : i < (b_top c + 31) / 32
  --> ⊢ EV (fun d => chunk d q c (qsig q 0) (qsig q 1) (32 * i) (2 * j + b) (pairs q c (qsig q 0) (qsig q 1) j)) (∑ j_1 ∈ range (min 32 (b_top c - 32 * i)), WT (C q (2 * j + b) (32 * i + j_1)))
  simp only [chunk]; split_ifs with e
  --> e : ∑ x ∈ range (min 32 (b_top c - 32 * i)), entry q c (qsig q 0) (qsig q 1) (32 * i + x) (2 * j + b) (hint (pairs q c (qsig q 0) (qsig q 1) j) (32 * i + x) (2 * j + b)) < 1152921504606846976
  --> ⊢ (long)
  exacts [est_trial (min_le_left ..) rfl fun j l => E _ (by omega) (e.trans_le' (by grw [← single_le_sum (fun _ _ => Nat.zero_le _) (mem_range.2 l)])), .zero]

lemma hs_exactly : HasSum (fun A => res ff A * (ff A - fs A)) (∑ k ∈ range 64, ∑ i ∈ range (NQ / 64 + 1), if 64 * i + k < NQ then exactly (64 * i + k) else 0) := by
  have z (A) (h : ff A = 0) : res ff A * (ff A - fs A) = 0 := by simp [fs, h]
  have w := ((fs_ff.mono z).mul' (F := fun A => mu1 A 0 * mu1 A 1)).hs
  --> w : HasSum (fun A => mu1 A 0 * mu1 A 1 * (res ff A * (ff A - fs A))) (∑' (A : Cfg), mu1 A 0 * mu1 A 1 * (res ff A * (ff A - fs A)))
  obtain ⟨C, c, e⟩ := enum w fun h => ⟨left_ne_zero_of_mul h, fun k => right_ne_zero_of_mul h (z _ k.1)⟩
  --> C : ℕ → ℕ → ℕ → Cfg;  c : ∀ (q b a : ℕ), q < NQ → Ins (b_handle q) 0 a b → At q b a (C q b a)
  --> e : ∑' (A : Cfg), mu1 A 0 * mu1 A 1 * (res ff A * (ff A - fs A)) = ∑ q ∈ range NQ, ∑ b ∈ range (b_nb (b_handle q)), ∑ a ∈ range (b_top (col (b_handle q) b)), mu1 (C q b a) 0 * mu1 (C q b a) 1 * (res ff (C q b a) * (ff (C q b a) - fs (C q b a)))
  refine hs_congr (hs_avg w) (fun A => by simp [avg, mu1_flip, par_res _ _, par_ff _ _, par_fs _ _]; ring) (e.trans ?_)
  --> ⊢ ∑ q ∈ range NQ, ∑ b ∈ range (b_nb (b_handle q)), ∑ a ∈ range (b_top (col (b_handle q) b)), mu1 (C q b a) 0 * mu1 (C q b a) 1 * (res ff (C q b a) * (ff (C q b a) - fs (C q b a))) = ∑ k ∈ range 64, …
  clear e w
  rw [sum_comm (s := range 64), ← sum_blocks fun q => if q < NQ then exactly q else 0, ← sum_filter]
  --> ⊢ … = ∑ a ∈ range (64 * (NQ / 64 + 1)) with a < NQ, exactly a
  refine sum_congr (by ext; simp; omega) fun q Q => .trans (sum_congr rfl fun b x => ?_) (exactly_eq q).symm
  --> q : ℕ;  Q : q ∈ {a ∈ range (64 * (NQ / 64 + 1)) | a < NQ};  b : ℕ;  x : b ∈ range (b_nb (b_handle q))
  --> ⊢ … = exact1 q (col (b_handle q) b) b (b_big (fdeg (b_qf q)))
  replace Q := (mem_filter.1 Q).2
  --> Q : q < NQ
  rw [exact1_eq, ite_eq_right_iff.2 fun e => (sum_eq_zero fun a y => if_pos (sum_eq_zero_iff.1 e a y)).symm]
  --> ⊢ … = ∑ x ∈ range (b_top (col (b_handle q) b)), if isbig (col (b_handle q) b) x b (b_big (fdeg (b_qf q))) = 0 then 0 else exact2 q (qsig q 0 + x) (qsig q 1 + b)
  refine sum_congr rfl fun a y => ?_
  --> a : ℕ;  y : a ∈ range (b_top (col (b_handle q) b))
  --> ⊢ … = if isbig (col (b_handle q) b) a b (b_big (fdeg (b_qf q))) = 0 then 0 else exact2 q (qsig q 0 + a) (qsig q 1 + b)
  obtain ⟨i, e⟩ := c q b a Q (by simp [Ins]; /-> ⊢ b < b_nb (b_handle q) ∧ a < b_top (col (b_handle q) b) -/ exact ⟨mem_range.1 x, mem_range.1 y⟩)
  --> i : Idx (C q b a) 0 (qsig q 0 + a) (qsig q 1 + b)
  --> e : rq (C q b a) 0 (qsig q 0 + a) (qsig q 1 + b) = q ∧ b_ra (qsig q 0 + a) = a ∧ b_ra (qsig q 1 + b) = b
  have o := i.own; have r := i.resid; have F := (rq_rec i.1 (e.1.trans_lt Q)).1
  --> o : fval (own (rq (C q b a) 0 (qsig q 0 + a) (qsig q 1 + b)) (qsig q 0 + a) (qsig q 1 + b)) = ff (C q b a) ∧ ↑(covered (b_handle (rq (C q b a) 0 (qsig q 0 + a) (qsig q 1 + b))) 0 (b_ra (qsig q 0 + a)) (b_ra (qsig q 1 + b))) = cov (C q b a)
  --> r : resid (FC (C q b a)) (rq (C q b a) 0 (qsig q 0 + a) (qsig q 1 + b)) (qsig q 0 + a) (qsig q 1 + b) (own (rq (C q b a) 0 (qsig q 0 + a) (qsig q 1 + b)) (qsig q 0 + a) (qsig q 1 + b)) = res ff (C q b a)
  --> F : b_qf (rq (C q b a) 0 (qsig q 0 + a) (qsig q 1 + b)) = FC (C q b a)
  rw [e.1] at o r F
  --> o : fval (own q (qsig q 0 + a) (qsig q 1 + b)) = ff (C q b a) ∧ ↑(covered (b_handle q) 0 (b_ra (qsig q 0 + a)) (b_ra (qsig q 1 + b))) = cov (C q b a)
  --> r : resid (FC (C q b a)) q (qsig q 0 + a) (qsig q 1 + b) (own q (qsig q 0 + a) (qsig q 1 + b)) = res ff (C q b a)
  --> F : b_qf q = FC (C q b a)
  rw [isbig_eq, show fv _ a b = own q (qsig q 0 + a) (qsig q 1 + b) by simp [own_eq, vat_eq, addr_eq, e]]
  --> ⊢ … = if (if b_big (fdeg (b_qf q)) < adiff (own q (qsig q 0 + a) (qsig q 1 + b)) 9223372036854775808 then 1 else 0) = 0 then 0 else …
  simp only [exact2_eq, F, r, o, i.3.1, FC_spec i.2.2, Nat.cast_mul, ← i.3.mult.1, ← i.4.mult.1]
  --> ⊢ … = if (if b_big (deg (C q b a)) < … then 1 else 0) = 0 then 0 else mu1 (C q b a) 0 * mu1 (C q b a) (1 - 0) * (res ff (C q b a) * (ff (C q b a) - lead (deg (C q b a)) (covered (b_handle q) 0 (b_ra (qsig q 0 + a)) (b_ra (qsig q 1 + b))) (ff (C q b a))))
  rw [lead_fs (by simp [← o.2]), eq_comm, ite_eq_right_iff]
  --> ⊢ … → 0 = … * (res ff (C q b a) * (ff (C q b a) - fs (C q b a)))
  intro k
  --> k : (if b_big (deg (C q b a)) < adiff (own q (qsig q 0 + a) (qsig q 1 + b)) 9223372036854775808 then 1 else 0) = 0
  rw [fs, if_neg]; /-> ⊢ 0 = mu1 (C q b a) 0 * mu1 (C q b a) (1 - 0) * (res ff (C q b a) * (ff (C q b a) - ff (C q b a))) -/ simp
  --> ⊢ ¬(cov (C q b a) = 1 ∧ (↑(b_big (deg (C q b a))) + 0.5) * UNIT < |ff (C q b a)|)
  refine fun h => h.2.not_ge ?_
  --> h : cov (C q b a) = 1 ∧ (↑(b_big (deg (C q b a))) + 0.5) * UNIT < |ff (C q b a)|
  --> ⊢ |ff (C q b a)| ≤ (↑(b_big (deg (C q b a))) + 0.5) * UNIT
  simp at k; rify at k
  --> k : ↑(adiff (own q (qsig q 0 + a) (qsig q 1 + b)) 9223372036854775808) ≤ ↑(b_big (deg (C q b a)))
  rw [cast_adiff] at k; push_cast at k
  --> k : (if 9223372036854775808 ≤ own q (qsig q 0 + a) (qsig q 1 + b) then ↑… - 9223372036854775808 else 9223372036854775808 - ↑(own q (qsig q 0 + a) (qsig q 1 + b))) ≤ ↑(b_big (deg (C q b a)))
  rw [← o.1, fval_def, UNIT_eq, abs_le]; /-> ⊢ -((↑(b_big (deg (C q b a))) + 0.5) * (1 / 2 ^ 65)) ≤ (↑(own q (qsig q 0 + a) (qsig q 1 + b)) - 2 ^ 63) / 2 ^ 65 ∧ (↑(own q (qsig q 0 + a) (qsig q 1 + b)) - 2 ^ 63) / 2 ^ 65 ≤ (↑(b_big (deg (C q b a))) + 0.5) * (1 / 2 ^ 65) -/ split_ifs at k with h <;> rify at h <;> constructor <;> linarith only [h, k]
end
end SD
end
section

namespace SD
open Finset Function Prog Chance

variable [FA : Fact Facts]

lemma quadr_ok (n) (x : ℝ) (h : grid n 0 ≤ x) : 1.0021 ≤ x * quadr n x := by
  obtain ⟨a, z, b, c, d⟩ := FA.1.tau
  --> a : ∀ t < 32, 0 ≤ b_tau t ∧ 0 ≤ b_time t ∧ b_tau t * (BETA ^ 500) ^ 2 ≤ BETA ^ (2 * b_lt t)
  --> z : b_time 0 = 0;  b : 1e-3 ≤ b_tau 0;  c : 0 < NT 1;  d : 0 < NT 2
  replace a (t) (l : t ∈ range (NT n)) := a t (by simp [NT_eq] at l; /-> t : ℕ;  l : t < b_nt (if n = 1 then 1 else 0) ∧ t < 32  ⊢ t < 32 -/ omega)
  --> a : ∀ t ∈ range (NT n), 0 ≤ b_tau t ∧ 0 ≤ b_time t ∧ b_tau t * (BETA ^ 500) ^ 2 ≤ BETA ^ (2 * b_lt t)
  obtain ⟨m, l, G, N⟩ : ∃ m < 2, grid (m + 1) = grid n ∧ NT (m + 1) = NT n :=
    ⟨if n = 1 then 0 else 1, by split_ifs with e <;> simp [funext_iff, grid_eq, NT_eq, e]⟩
  have x0 : 0 < x := h.trans_lt' (by rw [grid_eq]; /-> ⊢ 0 < (if n = 1 then 5e-32 else 25e-48) * 1.002 ^ 0 -/ split_ifs <;> norm_num)
  have q (x) : 0.001 ≤ quadr n x := by
    grw [quadr_eq, ← single_le_sum (fun t l => mul_nonneg (a t l).1 (Real.exp_nonneg _)) (mem_range.2 (show 0 < _ by rw [← N]; interval_cases m; /-> l : 0 < 2;  G : grid (0 + 1) = grid n;  N : NT (0 + 1) = NT n  ⊢ 0 < NT (0 + 1) -/ exacts [c, d]))]
    --> ⊢ 1e-3 ≤ b_tau 0 * Real.exp (-(b_time 0 * x))
    simpa [z]
  have k (i) : i ≤ b_ngrid → x < grid n i → 1.0021 ≤ x * quadr n x := by
    induction' i with i ih <;> intro u v
    --> u : 0 ≤ b_ngrid;  v : x < grid n 0
    · linarith
    --> ih : i ≤ b_ngrid → x < grid n i → 1.0021 ≤ x * quadr n x;  u : i + 1 ≤ b_ngrid
    --> v : x < grid n (i + 1)
    refine (lt_or_ge x (grid n i)).elim (ih (by omega)) fun w => (FA.1.quad.1 i u m l).trans ?_
    --> w : grid n i ≤ x  ⊢ grid (m + 1) i * quadr (m + 1) (grid (m + 1) (i + 1)) ≤ x * quadr n x
    rw [G, quadr_eq, N, ← quadr_eq]
    --> ⊢ grid n i * quadr n (grid n (i + 1)) ≤ x * quadr n x
    refine mul_le_mul w ?_ (by linarith [q (grid n (i + 1))]) x0.le
    --> ⊢ quadr n (grid n (i + 1)) ≤ quadr n x
    rw [quadr_eq, quadr_eq]; /-> ⊢ ∑ t ∈ range (NT n), b_tau t * Real.exp (-(b_time t * grid n (i + 1))) ≤ ∑ t ∈ range (NT n), b_tau t * Real.exp (-(b_time t * x)) -/ gcongr with t l <;> simp only [a t l]
  refine (lt_or_ge x _).elim (k _ le_rfl) fun w => ?_
  --> w : grid n b_ngrid ≤ x
  have : 2000 ≤ x := by grw [FA.1.quad.2, ← w, grid_eq, grid_eq]; gcongr; /-> ⊢ (if 2 = 1 then 5e-32 else 25e-48) ≤ if n = 1 then 5e-32 else 25e-48 -/ split_ifs <;> first | omega | norm_num
  nlinarith only [q x, this]

lemma cert_ok (s : SIDE ≠ 1) : CertOk := by
  have D : Prog.DD = DD := by ext; /-> x✝² x✝¹ x✝ : ℕ  ⊢ Prog.DD x✝² x✝¹ x✝ = DD x✝² x✝¹ x✝ -/ simp [DD_eq, DD]
  have G : Prog.gram = gram := by ext; /-> x✝² x✝¹ x✝ : ℕ  ⊢ Prog.gram x✝² x✝¹ x✝ = gram x✝² x✝¹ x✝ -/ simp [gram_eq, gram, Cert.W]
  have E : Prog.de = de := by ext; /-> x✝¹ x✝ : ℕ  ⊢ Prog.de x✝¹ x✝ = de x✝¹ x✝ -/ simp [de_eq, de]
  have k {P : ℕ → Prop} (h : SIDE = 1 ∨ ∀ y < 36, ¬ kindOk y ∨ P y) (y) (e : KOk y) : P y := (h.resolve_left s y e.1).neg_resolve_left e.2
  have p {n a b} (h : psd (boxn n) a) (e : ∀ i < bx n, ∀ j < bx n, a i j = b i j) : Psd (bx n) b := fun x => (h x).trans_eq (by simp +contextual only [bx_num, e, ← mem_range])
  refine ⟨fun y e => p (k FA.1.p1 y e) (by simp [G]), fun y e => p (k FA.1.p2 y e) fun i a j b => ?_, fun y e => p (k FA.1.p3 y e) (by norm_num [D, Cert.blocks]),
    k (bx_num ▸ FA.1.mu), FA.1.c, fun m l => E ▸ FA.1.star m l, fun n x h => (quadr_ok n x (by simpa [grid_eq] using h)).trans_eq (congrArg _ (quadr_eq ..)), fun n t l => ?_⟩
  --> y : ℕ;  e : KOk y;  i : ℕ;  a : i < bx (y / 4);  j : ℕ;  b : j < bx (y / 4)
  --> ⊢ (∑ l ∈ range (boxn (y / 4)), Prog.DW y i l * Prog.DW y j l + MU0 * Prog.gram y i j - if i = j then b_mu y i else 0) = ∑ l ∈ range (bx (y / 4)), DW y i l * DW y j l + 1e-44 * gram y i j - if i = j then Cert.mu y i else 0
  · rw [← mem_range] at a b
    --> a : i ∈ range (bx (y / 4));  b : j ∈ range (bx (y / 4))
    simp +contextual only [DW_eq, eq_true (show kindOk y from e.2), bx_num, ← mem_range, a, b, and_self, if_true, D, G, MU0_eq]; /-> ⊢ (∑ x ∈ range (bx (y / 4)), (∑ x_1 ∈ range (bx (y / 4)), DD y x x_1 * b_W y i x_1) * ∑ x_1 ∈ range (bx (y / 4)), DD y x x_1 * b_W y j x_1 + 1e-44 * gram y i j - if i = j then b_mu y j else 0) = … - if i = j then Cert.mu y j else 0 -/ rfl
  --> n t : ℕ;  l : t < Cert.NT n
  --> ⊢ 0 ≤ Cert.tau t ∧ ∀ (y : ℕ), KOk y → ∀ m < 9, y / 4 ≤ m → Cert.tm (36 * m + y) t ≤ Cert.c m (y / 4) * Cert.time t
  replace l : t < 32 := l.trans_le (by simp [Cert.NT, NT_eq])
  exact ⟨(FA.1.tau.1 t l).1, fun y e m a b => (((FA.1.eu.resolve_left s y e.1 m a t l).neg_resolve_left e.2).resolve_left b.not_gt).2.2⟩

lemma final : LAM * (BOUND - (0.4 - ip src ff - ip (res ff) ff - ip (res ff) (AA QQ alpha NJ (if SIDE = 1 then 0 else 1) (res ff)))) ≤ 0 := by
  have a := ev_blocks.markov (c := LAM * (BOUND - E0)) (by
    --> ⊢ 1 / 10 ^ 9 < law.real {d | 1e9 * Real.exp (LAM * (BOUND - E0)) ≤ ∏ k ∈ range 64, batch (part d k) k}
    have h := FA.1.chance
    --> h : 1 / 10 ^ 9 < law.real {d | Passes d}
    norm_num only [passes_eq, and_true] at h ⊢; /-> h : 1 / 1000000000 < law.real {d | 1000000000 * Real.exp (LAM * (BOUND - E0)) ≤ ∏ k ∈ range 64, batch (part d k) k}  ⊢ 1 / 1000000000 < law.real {d | 1000000000 * Real.exp (LAM * (BOUND - E0)) ≤ ∏ k ∈ range 64, batch (part d k) k} -/ exact h)
  --> a : LAM * (BOUND - E0) + ∑' (A : Cfg), XX A ≤ 0
  rw [← symm_AA.squash fs_ff.res (hp 0) fun _ => (hp_pos ..).ne']
  --> ⊢ LAM * (BOUND - (0.4 - ip src ff - ip (res ff) ff - ip (res ff) fun A => res ff A / hp 0 A * AA QQ alpha NJ (if SIDE = 1 then 0 else 1) (fun B => squash (res ff A / hp 0 A) (hp 0 B) (res ff B)) A)) ≤ 0
  generalize h : (fun A => res ff A / hp 0 A * _) = F
  --> F : Cfg → ℝ
  --> h : (fun A => res ff A / hp 0 A * AA QQ alpha NJ (if SIDE = 1 then 0 else 1) (fun B => squash (res ff A / hp 0 A) (hp 0 B) (res ff B)) A) = F
  --> ⊢ LAM * (BOUND - (0.4 - ip src ff - ip (res ff) ff - ip (res ff) F)) ≤ 0
  rw [(((((fs_ff.res.ip ff).sub hs_exactly).add (fs_ff.res.ip F)).mul_left LAM).congr_fun fun A => by rw [← h]; unfold XX XR YY; ring : HasSum XX _).tsum_eq] at a
  --> a : LAM * (BOUND - E0) + LAM * ((ip (res ff) ff - ∑ k ∈ range 64, ∑ i ∈ range (NQ / 64 + 1), if 64 * i + k < NQ then exactly (64 * i + k) else 0) + ip (res ff) F) ≤ 0
  rw [ip_src, show ff (one 2) = -ff (one 0) by simpa [flip_one, fd] using par_ff 0 (one 0), ff_one.1, chi]
  --> ⊢ LAM * (BOUND - (0.4 - √0.24 * (-fval V0 - fval V0) - ip (res ff) ff - ip (res ff) F)) ≤ 0
  rw [E0_eq] at a; /-> a : LAM * (BOUND - (0.4 + 2 * √0.24 * fval V0 - …)) + LAM * ((ip (res ff) ff - ∑ k ∈ range 64, ∑ i ∈ range (NQ / 64 + 1), if 64 * i + k < NQ then exactly (64 * i + k) else 0) + ip (res ff) F) ≤ 0 -/ linarith

theorem upper_side (s : SIDE = 1) : value ≤ BOUND := by
  have a := final
  --> a : LAM * (BOUND - (0.4 - ip src ff - ip (res ff) ff - ip (res ff) (AA QQ alpha NJ (if SIDE = 1 then 0 else 1) (res ff)))) ≤ 0
  simp only [LAM_eq, NJ_eq, s, if_true, show alpha = alp b_a0 b_a1 by ext; simp [alpha_eq, alp, s]] at a
  --> a : -b_lam * (BOUND - (0.4 - ip src ff - ip (res ff) ff - ip (res ff) (AA QQ (alp b_a0 b_a1) 4 0 (res ff)))) ≤ 0
  nlinarith [upper (q := QQ) fs_ff (fun n h => (QQ_ne h).2.lt_of_ne fun e => h (e ▸ FA.1.qq.1.resolve_left (by omega))) b_a0 b_a1, FA.1.om.1]

theorem lower_side (s : SIDE ≠ 1) : BOUND ≤ value := by
  have a := final
  --> a : LAM * (BOUND - (0.4 - ip src ff - ip (res ff) ff - ip (res ff) (AA QQ alpha NJ (if SIDE = 1 then 0 else 1) (res ff)))) ≤ 0
  simp only [LAM_eq, NJ_eq, s, if_false, show alpha = 1 by ext; simp [alpha_eq, s]] at a
  --> a : b_lam * (BOUND - (0.4 - ip src ff - ip (res ff) ff - ip (res ff) (AA QQ 1 2 1 (res ff)))) ≤ 0
  refine le_trans (by nlinarith [FA.1.om.1]) (lower (q := QQ) (cert_ok s) fs_ff (fun A => by simp [par_ff 0 A]) (fun n h => by linarith [QQ_ne h]) fun A e => ?_)
  --> A : Cfg;  e : res ff A ≠ 0  ⊢ deg A < 9 ∧ ∀ (g : Gap), word A g + 3 < BX g
  have h := not_imp_comm.1 (res_has · |>.1) e
  --> h : Has A
  clear e
  induction A using canon with
  --> d : Dir;  B : Cfg;  i : Has B → deg B < 9 ∧ ∀ (g : Gap), word B g + 3 < BX g;  h : Has (Cfg.flip d B)
  --> ⊢ deg (Cfg.flip d B) < 9 ∧ ∀ (g : Gap), word (Cfg.flip d B) g + 3 < BX g
  | inv d B i => simp only [has_flip, deg_flip, word_flip] at h ⊢; /-> h : Has B  ⊢ deg B < 9 ∧ ∀ (g : Gap), word B (fg d g) + 3 < BX g -/ exact (i h).imp_right fun k g => k (fg d g)
  --> a : sw A 0 = 0;  b : sw A 1 = 0
  | base A a b => exact ⟨Nat.lt_succ_of_le h.1.2, (h.idx a b two_pos).box⟩
end SD
end
theorem main : Facts → Lower (0.2625040998189) := fun h => (show Prog.BOUND = 0.2625040998189 by reveal; krfl) ▸ @SD.lower_side ⟨h⟩ (by rw [Prog.SIDE_eq]; /-> ⊢ 0 ≠ 1 -/ decide)
```

## Numerical facts for the upper bound

The proof assumes some finite numerical facts, as the proposition `Facts`, with their definitions in the namespace `Numerics`. They were checked in ball arithmetic by a generated program, which isn't shown.

Some assertions are random. `Passes d` says that those hold for a draw `d` of independent uniform numbers, whose law is `Chance.law`. Of them, `Facts` says only that they hold with probability above 10⁻⁹.

## Proof for the upper bound

What is the same as in the lower bound's proof, or nearly so, is left out.

```lean
-- Left out here: 1119 repetitive declarations (_aux_Proof___elabRules_tacticKrfl_1, check_iff, _aux_Proof___elabRules_tacticKhot__1, …, chance).
section
theorem Prog.SIDE_eq : Prog.«SIDE» = 1 := by reveal; krfl

-- Left out here: 958 repetitive declarations (Dir, Gap, Wd, …, lower_side).
end
theorem main : Facts → Upper (0.26250409984255) := fun h => (show Prog.BOUND = 0.26250409984255 by reveal; krfl) ▸ @SD.upper_side ⟨h⟩ Prog.SIDE_eq
```
